# Lyapunov exponent of a periodic Lorentz gas: bounds proved in Lean

## Problem

A point moves in straight lines in the plane and bounces elastically off disks of radius 2/5, one centred at each point of the square lattice. The number is the positive Lyapunov exponent per collision, with the natural logarithm. It is defined here as the long-run mean of log(1 + τB), the log of the factor by which a narrow beam of curvature B widens in a free flight of length τ. The beam starts flat, from the invariant law of collisions: a uniform point of a disk's edge, at an angle φ to the normal with density cos(φ)/2.

## Result

The exact value is between 1.7025531593404668892354 and 1.7025531593404669245264. The gap is 2.1e-17 of its size.

## The claim in Lean 4

```lean
import Mathlib

namespace Problem

noncomputable section

def radius : ℝ := 2 / 5

/-- A beam that is leaving the disk at the origin from the point `radius * normal`. The plane is `ℂ`,
and `normal` and `velocity` are unit vectors. -/
structure Beam where
  normal : ℂ
  velocity : ℂ
  curvature : ℝ

def position (b : Beam) (t : ℝ) : ℂ := radius * b.normal + t * b.velocity

/-- The displacement of `z` from the nearest point of the lattice. -/
def offset (z : ℂ) : ℂ := ⟨z.re - round z.re, z.im - round z.im⟩

def flight (b : Beam) : ℝ := sInf {t : ℝ | 0 < t ∧ ‖offset (position b t)‖ ≤ radius}

/-- The beam just after its next collision, moved back to the disk at the origin. -/
def bounce (b : Beam) : Beam :=
  let n : ℂ := offset (position b (flight b)) / radius
  let cosine : ℝ := -(b.velocity.re * n.re + b.velocity.im * n.im)
  { normal := n
    velocity := b.velocity + 2 * cosine * n
    curvature := b.curvature / (1 + flight b * b.curvature) + 2 / (radius * cosine) }

def start (θ φ : ℝ) : Beam := ⟨⟨Real.cos θ, Real.sin θ⟩, ⟨Real.cos (θ + φ), Real.sin (θ + φ)⟩, 0⟩

def widening (b : Beam) : ℝ := Real.log (1 + flight b * b.curvature)

def meanWidening (k : ℕ) : ℝ :=
  (∫ θ in 0..2 * Real.pi, ∫ φ in -(Real.pi / 2)..Real.pi / 2,
    Real.cos φ * widening (bounce^[k] (start θ φ))) / (4 * Real.pi)

end

end Problem

noncomputable def value : ℝ :=
  Filter.limsup (fun n : ℕ => (∑ k ∈ Finset.range n, Problem.meanWidening k) / (n : ℝ)) Filter.atTop

def Lower (b : ℝ) : Prop := b ≤ value

def Upper (b : ℝ) : Prop := value ≤ b
```

## Numerical facts for the lower bound

The proof assumes some finite numerical facts, as the proposition `Facts`, with their definitions in the namespace `Numerics`. They were checked in ball arithmetic by a generated program, which isn't shown.

## Proof for the lower bound

Comments that start with `-->` or `/->` are Lean's own output: what is new in the first goal and its hypotheses before the next tactic, apart from very long entries. In them, … is a subterm that hasn't changed since that goal or hypothesis was last shown.

```lean
namespace LG
macro "opts" : command => `(set_option maxHeartbeats 300000 set_option autoImplicit false set_option tactic.hygienic false
  set_option linter.all false)
macro "fp" : tactic => `(tactic| (intros; first | fun_prop (disch := first | assumption | exact le_of_eq ‹_› | fail) | fun_prop))
syntax "gr" (ppSpace colGt ident)* : tactic
macro_rules | `(tactic| gr $hs*) => `(tactic| (clear * - $hs*; grind))

end LG
/-! Averages over the unit circle, and fixed points of analytic self-maps of the disk. -/
noncomputable section
namespace LG
opts
open Set Filter Topology Metric ComplexConjugate

macro "AD " f:term:max : term => `(∀ t : ℂ, ‖t‖ ≤ 1 → AnalyticAt ℂ ($f : ℂ → ℂ) t)
macro "CS " f:term:max : term => `(∀ t : ℂ, ‖t‖ = 1 → ContinuousAt ($f : ℂ → ℂ) t)
section
variable {E F G : Type} [NormedAddCommGroup E] [NormedSpace ℂ E] [NormedAddCommGroup F] [NormedSpace ℂ F] [NormedAddCommGroup G] [NormedSpace ℂ G]
@[fun_prop] theorem an_fst {p} : AnalyticAt ℂ (fun p : E × F => p.1) p := analyticAt_fst
@[fun_prop] theorem an_snd {p} : AnalyticAt ℂ (fun p : E × F => p.2) p := analyticAt_snd
@[fun_prop] theorem an_mk {p} {f : E → F} {g : E → G} (a : AnalyticAt ℂ f p) (b : AnalyticAt ℂ g p) : AnalyticAt ℂ (fun p => (f p, g p)) p := a.prod b
end
def av (f : ℂ → ℂ) : ℂ := Real.circleAverage f 0 1
def Av (f : ℂ → ℂ) (x : ℂ) : Prop := CircleIntegrable f 0 1 ∧ av f = x
variable {f g : ℂ → ℂ} {x y z d : ℂ} {K : ℝ}

theorem av_cs (h : CS f) : Av f (av f) :=
  ⟨ContinuousOn.circleIntegrable zero_le_one fun t a => (h t (by simpa using a)).continuousWithinAt, rfl⟩
theorem Av.add (a : Av f x) (b : Av g y) : Av (fun t => f t+g t) (x+y) := ⟨a.1.add b.1, a.2 ▸ b.2 ▸ Real.circleAverage_add a.1 b.1⟩
theorem Av.sub (a : Av f x) (b : Av g y) : Av (fun t => f t-g t) (x-y) := ⟨a.1.sub b.1, a.2 ▸ b.2 ▸ Real.circleAverage_sub a.1 b.1⟩
theorem Av.mul (a : Av f x) (y : ℂ) : Av (fun t => y*f t) (y*x) := ⟨IntervalIntegrable.const_mul a.1 y, a.2 ▸ Real.circleAverage_smul (a := y)⟩
theorem Av.congr (a : Av f x) (b : ∀ t : ℂ, ‖t‖ = 1 → f t = g t) (c : x = y := by rfl) : Av g y :=
  have e : EqOn f g (sphere 0 |1|) := fun t a => b t (by simpa using a)
  ⟨(circleIntegrable_congr e).1 a.1, c ▸ a.2 ▸ Real.circleAverage_congr_sphere e.symm⟩
theorem Av.le (a : Av f x) (b : ∀ t : ℂ, ‖t‖ = 1 → ‖f t‖ ≤ K) : ‖x‖ ≤ K := by
  grw [← a.2, av, Real.circleAverage, norm_smul, intervalIntegral.norm_integral_le_of_norm_le_const fun t _ => b _ (by simp)]
  --> ⊢ ‖(2 * Real.pi)⁻¹‖ * (K * |2 * Real.pi - 0|) ≤ K
  simp; field_simp; /-> ⊢ K ≤ K -/ rfl
theorem dcl (a : AD f) : DiffContOnCl ℂ f (ball 0 |1|) :=
  DifferentiableOn.diffContOnCl_ball (fun t h => (a t (by simpa using h)).differentiableWithinAt) subset_rfl
theorem av_an (a : AD f) : Av f (f 0) := ⟨(av_cs (by fp)).1, (dcl a).circleAverage⟩
theorem av_const (x : ℂ) : Av (fun _ => x) x := av_an (by fp)
theorem Av.sum {s : Finset ℕ} {f : ℕ → ℂ → ℂ} {x : ℕ → ℂ} (a : ∀ i, Av (f i) (x i)) : Av (fun t => ∑ i ∈ s, f i t) (∑ i ∈ s, x i) := by
  induction s using Finset.cons_induction with
  --> ⊢ Av (fun t => ∑ i ∈ ∅, f i t) (∑ i ∈ ∅, x i)
  | empty => exact av_const 0
  --> i : ℕ;  h : i ∉ s;  ih : Av (fun t => ∑ i ∈ s, f i t) (∑ i ∈ s, x i)
  --> ⊢ Av (fun t => ∑ i ∈ Finset.cons i s h, f i t) (∑ i ∈ Finset.cons i s h, x i)
  | cons i s h ih => simpa only [Finset.sum_cons] using (a i).add ih
theorem av_le (a : CS f) (b : ∀ t : ℂ, ‖t‖ = 1 → ‖f t‖ ≤ K) : ‖av f‖ ≤ K := (av_cs a).le b
theorem ne0 (a : ‖x‖ = 1) : x ≠ 0 := by rintro rfl; /-> a : ‖0‖ = 1  ⊢ False -/ simp at a
theorem no_pos (a : AD f) (b : ∀ t : ℂ, ‖t‖ = 1 → 0 < (t*f t).re) : False := by
  obtain ⟨z, c, d⟩ := Complex.exists_mem_frontier_isMaxOn_norm isBounded_ball (by simp) (dcl (f := fun t => Complex.exp (-(t*f t))) (by fp))
  --> z : ℂ;  c : z ∈ frontier (ball 0 |1|)
  --> d : IsMaxOn (norm ∘ fun t => Complex.exp (-(t * f t))) (closure (ball 0 |1|)) z
  have d := @d 0 (subset_closure (by simp)); have b := b z (by simpa [frontier_ball] using c)
  --> d : 0 ∈ {x | (fun x => … x ≤ (norm ∘ fun t => Complex.exp (-(t * f t))) z) x};  b : 0 < (z * f z).re
  simp [Complex.norm_exp] at d b; /-> d : z.re * (f z).re ≤ z.im * (f z).im;  b : z.im * (f z).im < z.re * (f z).re -/ linarith
theorem factor (a : AD f) (b : f y = 0) : ∃ q : ℂ → ℂ, AD q ∧ ∀ t, f t = (t-y)*q t := by
  refine ⟨dslope f y, fun t h => ?_, fun t => by simpa [b] using (sub_smul_dslope f y t).symm⟩
  --> t : ℂ;  h : ‖t‖ ≤ 1  ⊢ AnalyticAt ℂ (dslope f y) t
  obtain rfl | e := eq_or_ne t y
  --> b : f t = 0  ⊢ AnalyticAt ℂ (dslope f t) t
  · obtain ⟨p, c⟩ := a t h; /-> p : FormalMultilinearSeries ℂ ℂ ℂ;  c : HasFPowerSeriesAt f p t -/ exact c.has_fpower_series_dslope_fslope.analyticAt
  --> e : t ≠ y
  · refine .congr ?_ (dslope_eventuallyEq_slope_of_ne f e).symm
    --> ⊢ AnalyticAt ℂ (slope f y) t
    have := sub_ne_zero.2 e; rw [slope_fun_def_field]; /-> this : t - y ≠ 0  ⊢ AnalyticAt ℂ (fun b => (f b - f y) / (b - y)) t -/ fp

structure Self (g : ℂ → ℂ) : Prop where
  an : AD g
  lt : ∀ t : ℂ, ‖t‖ ≤ 1 → ‖g t‖ < 1
def fix (g : ℂ → ℂ) : ℂ := Classical.epsilon fun t => ‖t‖ ≤ 1 ∧ g t = t
def kap (g : ℂ → ℂ) : ℂ := (1-deriv g (fix g))⁻¹
namespace Self
variable (S : Self g)
include S
theorem pos (a : ‖x‖ = 1) : 0 < (1-x⁻¹*g x).re :=
  sub_pos.2 ((Complex.re_le_norm _).trans_lt (by simpa [a] using S.lt x a.le))
theorem ne (a : ‖x‖ = 1) : x-g x ≠ 0 := fun e => (S.lt x a.le).ne (sub_eq_zero.1 e ▸ a)
theorem spec : ‖fix g‖ ≤ 1 ∧ g (fix g) = fix g := by
  apply Classical.epsilon_spec (p := fun t => ‖t‖ ≤ 1 ∧ g t = t)
  --> ⊢ ∃ y, ‖y‖ ≤ 1 ∧ g y = y
  by_contra! h
  --> h : ∀ (y : ℂ), ‖y‖ ≤ 1 → g y ≠ y  ⊢ False
  refine no_pos (f := fun t => (t-g t)⁻¹) (fun t a => (analyticAt_id.sub (S.an t a)).inv (sub_ne_zero.2 (h t a).symm)) fun t a => ?_
  --> t : ℂ;  a : ‖t‖ = 1  ⊢ 0 < (t * (t - g t)⁻¹).re
  have := ne0 a
  --> this : t ≠ 0
  rw [show t*(t-g t)⁻¹ = (1-t⁻¹*g t)⁻¹ by field_simp, Complex.inv_re]
  --> ⊢ 0 < (1 - t⁻¹ * g t).re / Complex.normSq (1 - t⁻¹ * g t)
  exact div_pos (S.pos a) (Complex.normSq_pos.2 (Complex.ne_zero_of_re_pos (S.pos a)))
theorem fix_lt : ‖fix g‖ < 1 := S.spec.2 ▸ S.lt _ S.spec.1
theorem simple : ∃ q : ℂ → ℂ, AD q ∧ (∀ t, t-g t = (t-fix g)*q t) ∧ (∀ t, ‖t‖ ≤ 1 → q t ≠ 0) ∧ 1-deriv g (fix g) = q (fix g) := by
  have an := S.an; have y1 := S.fix_lt
  --> an : ∀ (t : ℂ), ‖t‖ ≤ 1 → AnalyticAt ℂ g t;  y1 : ‖fix g‖ < 1
  obtain ⟨q, a, b⟩ := @factor (fun t => t-g t) (fix g) (by fp) (by simp [S.spec.2])
  --> q : ℂ → ℂ;  a : ∀ (t : ℂ), ‖t‖ ≤ 1 → AnalyticAt ℂ q t;  b : ∀ (t : ℂ), t - g t = (t - fix g) * q t
  generalize fix g = y at *
  --> y : ℂ;  y1 : ‖y‖ < 1;  b : ∀ (t : ℂ), t - g t = (t - y) * q t
  --> ⊢ ∃ q, … ∧ (∀ (t : ℂ), t - g t = (t - y) * q t) ∧ (∀ (t : ℂ), ‖t‖ ≤ 1 → q t ≠ 0) ∧ 1 - deriv g y = q y
  refine ⟨q, a, b, fun z c d => ?_, ?_⟩
  --> z : ℂ;  c : ‖z‖ ≤ 1;  d : q z = 0  ⊢ False
  · obtain ⟨r, e, f⟩ := factor a d
    --> r : ℂ → ℂ;  e : ∀ (t : ℂ), ‖t‖ ≤ 1 → AnalyticAt ℂ r t;  f : ∀ (t : ℂ), q t = (t - z) * r t
    have z1 := S.lt z c; rw [show g z = z by linear_combination -b z-(z-y)*d] at z1
    --> z1 : ‖z‖ < 1
    have n {y t : ℂ} (a : ‖y‖ < 1) (b : ‖t‖ ≤ 1) : 1-conj y*t ≠ 0 := (isUnit_one_sub_of_norm_lt_one (by simp; grw [b]; simpa)).ne_zero
    refine no_pos (f := fun t => r t/(1-conj y*t)/(1-conj z*t)) (fun t h => by have := n y1 h; have := n z1 h; fp) fun t h => ?_
    --> t : ℂ;  h : ‖t‖ = 1  ⊢ 0 < (t * (r t / (1 - (starRingEnd ℂ) y * t) / (1 - (starRingEnd ℂ) z * t))).re
    have t0 := ne0 h; have i := S.ne h; rw [b, f, ← mul_assoc] at i; have i := left_ne_zero_of_mul i
    --> t0 : t ≠ 0;  i✝ : (t - y) * (t - z) * r t ≠ 0;  i : (t - y) * (t - z) ≠ 0
    refine (div_pos (S.pos h) (Complex.normSq_pos.2 i)).trans_eq ?_
    --> ⊢ (1 - t⁻¹ * g t).re / Complex.normSq ((t - y) * (t - z)) = …
    rw [← Complex.div_ofReal_re, ← Complex.mul_conj, map_mul, map_sub, map_sub, ← Complex.inv_eq_conj h]
    --> ⊢ ((1 - t⁻¹ * g t) / ((t - y) * (t - z) * ((t⁻¹ - (starRingEnd ℂ) y) * (t⁻¹ - (starRingEnd ℂ) z)))).re = …
    obtain ⟨_, _⟩ := mul_ne_zero_iff.1 i
    --> left : t - y ≠ 0;  right : t - z ≠ 0
    congr 1; field_simp; rw [b, f]; /-> ⊢ (t - y) * ((t - z) * r t) / ((1 - t * (starRingEnd ℂ) y) * (1 - t * (starRingEnd ℂ) z)) = (t - y) * (t - z) * r t / ((1 - t * (starRingEnd ℂ) y) * (1 - t * (starRingEnd ℂ) z)) -/ ring
  --> ⊢ 1 - deriv g y = q y
  · refine ((hasDerivAt_id' y).fun_sub (an y y1.le).differentiableAt.hasDerivAt).unique ?_
    --> ⊢ HasDerivAt (fun i => i - g i) (q y) y
    simpa [b] using ((hasDerivAt_id' y).sub_const y).fun_mul (a y y1.le).differentiableAt.hasDerivAt
theorem uniq (a : ‖x‖ ≤ 1) (b : g x = x) : fix g = x := by
  obtain ⟨q, -, c, d, -⟩ := S.simple
  --> q : ℂ → ℂ;  c : ∀ (t : ℂ), t - g t = (t - fix g) * q t;  d : ∀ (t : ℂ), ‖t‖ ≤ 1 → q t ≠ 0
  symm; /-> ⊢ x = fix g -/ simpa [b, d x a, sub_eq_zero] using c x
theorem der_ne : 1-deriv g (fix g) ≠ 0 := by obtain ⟨q, -, -, d, e⟩ := S.simple; /-> q : ℂ → ℂ;  d : ∀ (t : ℂ), ‖t‖ ≤ 1 → q t ≠ 0;  e : 1 - deriv g (fix g) = q (fix g) -/ exact e ▸ d _ S.spec.1
theorem res (a : AD f) : Av (fun t => f t/(1-t⁻¹*g t)) (kap g*f (fix g)) := by
  obtain ⟨q, b, c, d, e⟩ := S.simple
  --> q : ℂ → ℂ;  b : ∀ (t : ℂ), ‖t‖ ≤ 1 → AnalyticAt ℂ q t;  c : ∀ (t : ℂ), t - g t = (t - fix g) * q t
  --> d : ∀ (t : ℂ), ‖t‖ ≤ 1 → q t ≠ 0;  e : 1 - deriv g (fix g) = q (fix g)
  have : Av _ _ := ⟨(av_cs fun t h => ?_).1, (dcl fun t h => (a t h).fun_div (b t h) (d t h)).circleAverage_smul_div (w := fix g) (by simpa using S.fix_lt)⟩
  --> this : Av (fun z => ((z - 0) / (z - fix g)) • (f z / q z)) (f (fix g) / q (fix g))
  · refine this.congr (fun t h => ?_) (by rw [kap, e]; /-> ⊢ f (fix g) / q (fix g) = (q (fix g))⁻¹ * f (fix g) -/ ring)
    --> t : ℂ;  h : ‖t‖ = 1  ⊢ ((t - 0) / (t - fix g)) • (f t / q t) = f t / (1 - t⁻¹ * g t)
    have := ne0 h; simp; rw [div_mul_div_comm, ← c]; /-> this : t ≠ 0  ⊢ t * f t / (t - g t) = f t / (1 - t⁻¹ * g t) -/ field_simp
  --> t : ℂ;  h : ‖t‖ = 1  ⊢ ContinuousAt (fun z => ((z - 0) / (z - fix g)) • (f z / q z)) t
  · have := left_ne_zero_of_mul (c t ▸ S.ne h); have := d t h.le; /-> this✝ : t - fix g ≠ 0;  this : q t ≠ 0 -/ fp
end Self

theorem der_cast {r : ℝ → ℝ} {t : ℝ} (a : HasDerivAt f d t) (b : |t| < 1) (c : ∀ t : ℝ, |t| ≤ 1 → f t = r t) : HasDerivAt r d.re t ∧ d = d.re := by
  have e := (continuous_abs.tendsto t).eventually_le_const b
  --> e : ∀ᶠ (a : ℝ) in 𝓝 t, |a| ≤ 1
  have h : HasDerivAt r d.re t := a.real_of_complex.congr_of_eventuallyEq (e.mono fun t h => by simp [c t h])
  exact ⟨h, a.comp_ofReal.unique (h.ofReal_comp.congr_of_eventuallyEq (e.mono c))⟩
abbrev IsR (f : ℂ → ℂ) : Prop := ∀ t : ℝ, |t| ≤ 1 → f t = (f t).re
theorem Self.ivt (S : Self g) (R : IsR g) {a b : ℝ} (ha : |a| ≤ 1) (hb : |b| ≤ 1) (i : a ≤ (g a).re) (j : (g b).re ≤ b) : ∃ t ∈ uIcc a b, fix g = t := by
  have m (t) (h : t ∈ uIcc a b) : |t| ≤ 1 := by rw [mem_uIcc] at h; /-> h : a ≤ t ∧ t ≤ b ∨ b ≤ t ∧ t ≤ a -/ gr h ha hb
  obtain ⟨t, c, d⟩ := exists_mem_uIcc_isFixedPt (f := fun t : ℝ => (g t).re) (fun t h => by
    --> t : ℝ;  h : t ∈ uIcc a b  ⊢ ContinuousWithinAt (fun t => (g ↑t).re) (uIcc a b) t
    have := (S.an t (by simpa using m t h)).continuousAt; exact ContinuousAt.continuousWithinAt (by fp)) i j
  --> t : ℝ;  c : t ∈ uIcc a b;  d : Function.IsFixedPt (fun t => (g ↑t).re) t
  exact ⟨t, c, S.uniq (by simpa using m t c) (by rw [R t (m t c)]; /-> ⊢ ↑(g ↑t).re = ↑t -/ exact congrArg _ d)⟩
theorem Self.re_lt (S : Self g) {t : ℝ} (h : |t| ≤ 1) : |(g t).re| < 1 := (Complex.abs_re_le_norm _).trans_lt (S.lt _ (by simpa))
theorem Self.real (S : Self g) (R : IsR g) : ∃ t : ℝ, |t| < 1 ∧ fix g = t ∧ kap g = (kap g).re ∧
    ∀ x : ℝ, |x| ≤ 1 → (x ≤ (g x).re → x ≤ t) ∧ ((g x).re ≤ x → t ≤ x) := by
  have i := (abs_lt.1 (S.re_lt (t := -1) (by simp))).1.le; have j := (abs_lt.1 (S.re_lt (t := 1) (by simp))).2.le
  --> i : -1 ≤ (g ↑(-1)).re;  j : (g ↑1).re ≤ 1
  obtain ⟨t, -, e⟩ := S.ivt R (by simp) (by simp) i j
  --> t : ℝ;  e : fix g = ↑t
  have h : |t| < 1 := by simpa [e] using S.fix_lt
  refine ⟨t, h, e, ?_, fun x a => ⟨fun b => ?_, fun b => ?_⟩⟩
  --> ⊢ kap g = ↑(kap g).re
  · rw [kap, e, (der_cast (S.an t (e ▸ S.spec.1)).differentiableAt.hasDerivAt h R).2]; /-> ⊢ (1 - ↑(deriv g ↑t).re)⁻¹ = ↑(1 - ↑(deriv g ↑t).re)⁻¹.re -/ norm_cast
  --> x : ℝ;  a : |x| ≤ 1;  b : x ≤ (g ↑x).re  ⊢ x ≤ t
  · have := S.ivt R a (by simp) b j; simp [e, mem_uIcc] at this; /-> this : x ≤ t ∧ t ≤ 1 ∨ 1 ≤ t ∧ t ≤ x -/ gr this a
  --> x : ℝ;  a : |x| ≤ 1;  b : (g ↑x).re ≤ x  ⊢ t ≤ x
  · have := S.ivt R (by simp) a i b; simp [e, mem_uIcc] at this; /-> this : -1 ≤ t ∧ t ≤ x ∨ x ≤ t ∧ t ≤ -1 -/ gr this a

section
variable {X : Type} [NormedAddCommGroup X] [NormedSpace ℂ X] [CompleteSpace X] {G : X × ℂ → ℂ} {p : X}
omit [CompleteSpace X] in
theorem der_snd (a : AnalyticAt ℂ G (p,y)) : HasDerivAt (fun t => G (p,t)) (fderiv ℂ G (p,y) (0,1)) y :=
  a.differentiableAt.hasFDerivAt.comp_hasDerivAt y ((hasDerivAt_const y p).prodMk (hasDerivAt_id y))
def dT (G : X × ℂ → ℂ) (q : X × ℂ) : ℂ := deriv (fun t => G (q.1,t)) q.2
omit [CompleteSpace X] in
theorem an_dT {q} (a : AnalyticAt ℂ G q) : AnalyticAt ℂ (dT G) q :=
  (((ContinuousLinearMap.apply ℂ ℂ ((0,1) : X × ℂ)).analyticAt _).comp a.fderiv).congr (a.eventually_analyticAt.mono fun _ h => (der_snd h).deriv.symm)
def Fam (G : X × ℂ → ℂ) (p : X) : Prop := ∀ t : ℂ, ‖t‖ ≤ 1 → AnalyticAt ℂ G (p,t) ∧ ‖G (p,t)‖ < 1
omit [CompleteSpace X] in
theorem Fam.self (a : Fam G p) : Self fun t => G (p,t) := ⟨fun t h => (a t h).1.curry_right, fun t h => (a t h).2⟩
omit [CompleteSpace X] in
theorem Fam.ev (a : Fam G p) : ∀ᶠ q in 𝓝 p, Fam G q := by
  simp only [Fam, ← mem_closedBall_zero_iff] at *
  --> a : ∀ t ∈ closedBall 0 1, AnalyticAt ℂ G (p, t) ∧ ‖G (p, t)‖ < 1
  --> ⊢ ∀ᶠ (q : X) in 𝓝 p, ∀ t ∈ closedBall 0 1, AnalyticAt ℂ G (q, t) ∧ ‖G (q, t)‖ < 1
  exact (isCompact_closedBall ..).eventually_forall_of_forall_eventually fun t h => (a t h).1.eventually_analyticAt.and (Tendsto.eventually_lt_const (a t h).2 (a t h).1.continuousAt.norm)
theorem Fam.an (a : Fam G p) : AnalyticAt ℂ (fun q => fix fun t => G (q,t)) p := by
  have S := a.self; have b := (a _ S.spec.1).1; have n := S.der_ne; have e := S.spec.2; have l := S.fix_lt
  --> S : Self fun t => G (p, t);  b : AnalyticAt ℂ G (p, fix fun t => G (p, t))
  --> n : 1 - deriv (fun t => G (p, t)) (fix fun t => G (p, t)) ≠ 0
  --> e : G (p, fix fun t => G (p, t)) = fix fun t => G (p, t);  l : ‖fix fun t => G (p, t)‖ < 1
  generalize (fix fun t => G (p,t)) = y at *
  --> y : ℂ;  b : AnalyticAt ℂ G (p, y);  n : 1 - deriv (fun t => G (p, t)) y ≠ 0;  e : G (p, y) = y
  --> l : ‖y‖ < 1
  have c : ContDiffAt ℂ ⊤ (fun q => q.2-G q) (p,y) := (analyticAt_snd.sub b).contDiffAt
  have i : (fderiv ℂ (fun q => q.2-G q) (p,y) ∘L .inr ℂ X ℂ).IsInvertible := ⟨.unitsEquivAut ℂ (.mk0 _ n), by
    --> ⊢ ↑((ContinuousLinearEquiv.unitsEquivAut ℂ) (Units.mk0 (1 - deriv (fun t => G (p, t)) y) n)) = fderiv ℂ (fun q => q.2 - G q) (p, y) ∘SL ContinuousLinearMap.inr ℂ X ℂ
    ext; /-> ⊢ … 1 = (… ∘SL ContinuousLinearMap.inr ℂ X ℂ) 1 -/ simp [(hasFDerivAt_snd.fun_sub b.differentiableAt.hasFDerivAt).fderiv, (der_snd b).deriv]⟩
  have j := (c.contDiffAt_implicitFunction (by simp) i).analyticAt
  --> j : AnalyticAt ℂ (c.implicitFunction ⋯ i) (p, y).1
  apply j.congr
  --> ⊢ c.implicitFunction ⋯ i =ᶠ[𝓝 (p, y).1] fun q => fix fun t => G (q, t)
  filter_upwards [a.ev, c.eventually_apply_implicitFunction (by simp) i, Tendsto.eventually_le_const (u := 1) (by simpa [c.implicitFunction_apply_self]) j.continuousAt.norm] with q u v w
  --> q : X;  u : Fam G q;  v : c.implicitFunction ⋯ i q - G (q, c.implicitFunction ⋯ i q) = y - G (p, y)
  --> w : ‖c.implicitFunction ⋯ i q‖ ≤ 1  ⊢ c.implicitFunction ⋯ i q = fix fun t => G (q, t)
  exact (u.self.uniq w (by linear_combination e-v)).symm
theorem Fam.kap (a : Fam G p) : AnalyticAt ℂ (fun q => kap fun t => G (q,t)) p :=
  (analyticAt_const.sub ((an_dT (a _ a.self.spec.1).1).comp₂ analyticAt_id a.an)).inv a.self.der_ne
end
theorem Fam.der {G : ℂ × ℂ → ℂ} (a : Fam G x) (b : HasDerivAt (fun z => G (z,fix fun t => G (x,t))) d x) :
    HasDerivAt (fun z => fix fun t => G (z,t)) (LG.kap (fun t => G (x,t))*d) x := by
  have c := a.an.differentiableAt.hasDerivAt; have e := (a _ a.self.spec.1).1; have f := e.differentiableAt.hasFDerivAt
  --> c : HasDerivAt (fun q => fix fun t => G (q, t)) (deriv (fun q => fix fun t => G (q, t)) x) x
  --> e : AnalyticAt ℂ G (x, fix fun t => G (x, t))
  --> f : HasFDerivAt G (fderiv ℂ G (x, fix fun t => G (x, t))) (x, fix fun t => G (x, t))
  have i := b.unique (f.comp x (hasFDerivAt_prodMk_left (𝕜 := ℂ) x (fix fun t => G (x,t)))).hasDerivAt
  --> i : d = (fderiv ℂ G (x, fix fun t => G (x, t)) ∘SL ContinuousLinearMap.inl ℂ ℂ ℂ) 1
  change d = fderiv ℂ G _ (1,0) at i
  --> i : d = (fderiv ℂ G (x, fix fun t => G (x, t))) (1, 0)
  have j := c.unique ((f.comp_hasDerivAt x ((hasDerivAt_id' x).prodMk c)).congr_of_eventuallyEq (a.ev.mono fun z h => h.self.spec.2.symm))
  --> j : deriv (fun q => fix fun t => G (q, t)) x = (fderiv ℂ G (x, fix fun t => G (x, t))) (1, deriv (fun q => fix fun t => G (q, t)) x)
  have k (L : ℂ × ℂ →L[ℂ] ℂ) (z) : L (1,z) = L (1,0) + z*L (0,1) := by rw [← smul_eq_mul, ← L.map_smul, ← L.map_add]; /-> ⊢ L (1, z) = L ((1, 0) + z • (0, 1)) -/ simp
  rw [k, ← i, ← (der_snd e).deriv] at j
  --> j : … = d + … * deriv (fun t => G (x, t)) (fix fun t => G (x, t))
  refine c.congr_deriv ((eq_inv_mul_iff_mul_eq₀ a.self.der_ne).2 (by linear_combination j))

open MeasureTheory in
theorem av_swap {k : ℂ → ℝ → ℂ} (h : ∀ t l, ‖t‖ = 1 → l ∈ uIcc 0 K → ContinuousAt (fun q : ℂ × ℝ => k q.1 q.2) (t,l)) (e : 0 ≤ K := by positivity) :
    Av (fun t => ∫ l in 0..K, k t l) (∫ l in 0..K, av (k · l)) := by
  have C : ContinuousOn (fun q : ℝ × ℝ => k (circleMap 0 1 q.1) q.2) (uIcc 0 (2*Real.pi) ×ˢ uIcc 0 K) := fun q m =>
    ((h (circleMap 0 1 q.1) _ (by simp) m.2).comp₂ (g := fun q : ℝ × ℝ => circleMap 0 1 q.1) (by fp) continuousAt_snd).continuousWithinAt
  have I := (C.integrableOn_compact (μ := volume) (isCompact_uIcc.prod isCompact_uIcc)).mono_set (prod_mono uIoc_subset_uIcc uIoc_subset_uIcc)
  --> I : IntegrableOn (fun q => k (circleMap 0 1 q.1) q.2) (uIoc 0 (2 * Real.pi) ×ˢ uIoc 0 K) volume
  constructor
  --> ⊢ CircleIntegrable (fun t => ∫ (l : ℝ) in 0..K, k t l) 0 1
  · rw [IntegrableOn, Measure.volume_eq_prod, ← Measure.prod_restrict, uIoc_of_le e] at I
    --> I : Integrable … ((volume.restrict (uIoc 0 (2 * Real.pi))).prod (volume.restrict (Ioc 0 K)))
    simp only [intervalIntegral.integral_of_le e]; /-> ⊢ CircleIntegrable (fun t => ∫ (l : ℝ) in Ioc 0 K, k t l ∂volume) 0 1 -/ exact intervalIntegrable_iff.2 I.integral_prod_left
  --> ⊢ (av fun t => ∫ (l : ℝ) in 0..K, k t l) = ∫ (l : ℝ) in 0..K, av fun x => k x l
  rw [av, Real.circleAverage, intervalIntegral_intervalIntegral_swap (F := fun t l => k (circleMap 0 1 t) l) I, ← intervalIntegral.integral_smul]; /-> ⊢ ∫ (x : ℝ) in 0..K, (2 * Real.pi)⁻¹ • ∫ (x_1 : ℝ) in 0..2 * Real.pi, k (circleMap 0 1 x_1) x = … -/ rfl
theorem Av.swap {k : ℂ → ℂ → ℂ} (a : Av f x) (b : ∀ z, ‖z‖ = 1 → Av (k · z) (f z)) (h : ∀ t z, ‖t‖ = 1 → ‖z‖ = 1 → ContinuousAt (fun q : ℂ × ℂ => k q.1 q.2) (t,z)) :
    Av (fun t => av (k t)) x := by
  refine ((av_swap (K := 2*Real.pi) (k := fun t l => k t (circleMap 0 1 l)) fun t l e _ => ?_).mul (2*Real.pi:ℝ)⁻¹).congr (by simp [av, Real.circleAverage]) ?_
  --> t : ℂ;  l : ℝ;  e : ‖t‖ = 1;  x✝ : l ∈ uIcc 0 (2 * Real.pi)
  --> ⊢ ContinuousAt (fun q => k q.1 (circleMap 0 1 q.2)) (t, l)
  · have := h t (circleMap 0 1 l) e (by simp); /-> this : ContinuousAt (fun q => k q.1 q.2) (t, circleMap 0 1 l) -/ fp
  --> ⊢ ((↑(2 * Real.pi))⁻¹ * ∫ (l : ℝ) in 0..2 * Real.pi, av fun x => k x (circleMap 0 1 l)) = x
  · simp only [fun l => (b (circleMap 0 1 l) (by simp)).2, ← a.2]; /-> ⊢ (↑(2 * Real.pi))⁻¹ * ∫ (l : ℝ) in 0..2 * Real.pi, f (circleMap 0 1 l) = av f -/ simp [av, Real.circleAverage]

/-- The integral between the fixed points of two maps, as an average over the circle. -/
theorem between {a b : ℂ → ℂ} (A : Self a) (B : Self b) (ra : IsR a) (rb : IsR b) (h : AD f) :
    Av (fun t => f t*∫ l : ℝ in 0..1, (b t-a t)/(1-t⁻¹*(a t+l*(b t-a t)))) (∫ t : ℝ in (fix a).re..(fix b).re, f t) := by
  let G (q : ℂ × ℂ) := a q.2+q.1*(b q.2-a q.2)
  have aa := A.an; have ab := B.an
  --> aa : ∀ (t : ℂ), ‖t‖ ≤ 1 → AnalyticAt ℂ a t;  ab : ∀ (t : ℂ), ‖t‖ ≤ 1 → AnalyticAt ℂ b t
  have F (l : ℝ) (m : l ∈ uIcc 0 1) : Fam G (l:ℂ) := fun t h => ⟨by unfold G; fp, by
    --> l : ℝ;  m : l ∈ uIcc 0 1;  t : ℂ;  h : ‖t‖ ≤ 1  ⊢ ‖G (↑l, t)‖ < 1
    simpa using (convex_ball (0:ℂ) 1).add_smul_sub_mem (x := a t) (y := b t) (t := l) (by simpa using A.lt t h) (by simpa using B.lt t h) (by simpa using m)⟩
  have R (l m) := (F l m).self.real fun t h => by simp only [G]; rw [ra t h, rb t h]; /-> l : ℝ;  m : l ∈ uIcc 0 1;  t : ℝ;  h : |t| ≤ 1  ⊢ ↑(a ↑t).re + ↑l * (↑(b ↑t).re - ↑(a ↑t).re) = ↑(↑(a ↑t).re + ↑l * (↑(b ↑t).re - ↑(a ↑t).re)).re -/ norm_cast
  --> R : ∀ l ∈ uIcc 0 1, ∃ t, |t| < 1 ∧ (fix fun t => G (↑l, t)) = ↑t ∧ (kap fun t => G (↑l, t)) = ↑(kap fun t => G (↑l, t)).re ∧ ∀ (x : ℝ), |x| ≤ 1 → (x ≤ (G (↑l, ↑x)).re → x ≤ t) ∧ ((G (↑l, ↑x)).re ≤ x → t ≤ x)
  let y (l : ℂ) := fix fun t => G (l,t)
  let J (l : ℂ) := kap (fun t => G (l,t))*(b (y l)-a (y l))
  have D (l : ℝ) (m) : HasDerivAt y (J l) l := (F l m).der ((hasDerivAt_mul_const (b (y l)-a (y l))).const_add (a (y l)))
  simp only [← intervalIntegral.integral_const_mul, ← mul_div_assoc]
  --> ⊢ Av (fun t => ∫ (x : ℝ) in 0..1, f t * (b t - a t) / (1 - t⁻¹ * (a t + ↑x * (b t - a t)))) …
  refine (av_swap fun t l e m => ?_).congr (fun _ _ => rfl) ?_
  --> t : ℂ;  l : ℝ;  e : ‖t‖ = 1;  m : l ∈ uIcc 0 1
  --> ⊢ ContinuousAt (fun q => f q.1 * (b q.1 - a q.1) / (1 - q.1⁻¹ * (a q.1 + ↑q.2 * (b q.1 - a q.1)))) (t, l)
  · have := Complex.ne_zero_of_re_pos ((F l m).self.pos e); have := ne0 e; /-> this✝ : 1 - t⁻¹ * G (↑l, t) ≠ 0;  this : t ≠ 0 -/ fp
  --> ⊢ (∫ (l : ℝ) in 0..1, av fun x => f x * (b x - a x) / (1 - x⁻¹ * (a x + ↑l * (b x - a x)))) = ∫ (t : ℝ) in (fix a).re..(fix b).re, f ↑t
  have e := intervalIntegral.integral_deriv_smul_comp' (g := fun t : ℝ => f t) (fun l m => (D l m).real_of_complex) (fun l m => by
    --> l : ℝ;  m : l ∈ uIcc 0 1  ⊢ ContinuousWithinAt (fun l => (J ↑l).re) (uIcc 0 1) l
    have u := (F l m).self.spec.1
    --> u : ‖fix fun t => G (↑l, t)‖ ≤ 1
    have : ContinuousAt J l := ((F l m).kap.mul (((ab _ u).sub (aa _ u)).comp_of_eq (F l m).an rfl)).continuousAt
    exact ContinuousAt.continuousWithinAt (by clear_value J; fp)) (by
    --> ⊢ ContinuousOn (fun t => f ↑t) ((fun x => (y ↑x).re) '' uIcc 0 1)
    rintro _ ⟨l, m, rfl⟩; /-> l : ℝ;  m : l ∈ uIcc 0 1  ⊢ ContinuousWithinAt (fun t => f ↑t) ((fun x => (y ↑x).re) '' uIcc 0 1) ((fun x => (y ↑x).re) l) -/ exact ((h _ (by simpa using (Complex.abs_re_le_norm _).trans (F l m).self.spec.1)).continuousAt.comp Complex.continuous_ofReal.continuousAt).continuousWithinAt)
  --> e : ∫ (x : ℝ) in 0..1, (J ↑x).re • ((fun t => f ↑t) ∘ fun x => (y ↑x).re) x = ∫ (x : ℝ) in (y ↑0).re..(y ↑1).re, f ↑x
  refine .trans ?_ (e.trans (by simp [y, G]))
  --> ⊢ … = ∫ (x : ℝ) in 0..1, (J ↑x).re • ((fun t => f ↑t) ∘ fun x => (y ↑x).re) x
  refine intervalIntegral.integral_congr fun l m => ((F l m).self.res (f := fun t => f t*(b t-a t)) (by fp)).2.trans ?_
  --> l : ℝ;  m : l ∈ uIcc 0 1
  --> ⊢ (kap fun t => G (↑l, t)) * (f (fix fun t => G (↑l, t)) * (b (fix fun t => G (↑l, t)) - a (fix fun t => G (↑l, t)))) = (J ↑l).re • … l
  obtain ⟨t, u, v, w, -⟩ := R l m
  --> t : ℝ;  u : |t| < 1;  v : (fix fun t => G (↑l, t)) = ↑t
  --> w : (kap fun t => G (↑l, t)) = ↑(kap fun t => G (↑l, t)).re
  simp only [J, y]; rw [v, w, ra t u.le, rb t u.le]; simp [v]; /-> ⊢ ↑(kap fun t => G (↑l, t)).re * (f ↑t * (↑(b ↑t).re - ↑(a ↑t).re)) = ↑(kap fun t => G (↑l, t)).re * (↑(b ↑t).re - ↑(a ↑t).re) * f ↑t -/ ring

end LG
end
/-! Integrals of bounded measurable functions. -/
noncomputable section
namespace LG
opts
open Set MeasureTheory
variable {f g φ ψ a b c : ℝ → ℝ} {M x y z s t δ : ℝ} {G G' : ℝ → ℝ → ℝ}

theorem in_le (h : t ∈ uIcc x y) (a : |x| ≤ M) (b : |y| ≤ M) : |t| ≤ M := by rw [mem_uIcc] at h; /-> h : x ≤ t ∧ t ≤ y ∨ y ≤ t ∧ t ≤ x -/ grind
theorem in_lt (h : t ∈ uIcc x y) (a : |x| < M) (b : |y| < M) : |t| < M := by rw [mem_uIcc] at h; grind
theorem ii_of {E : Type} [NormedAddCommGroup E] {f : ℝ → E} (m : AEStronglyMeasurable f (volume.restrict (uIoc x y))) (b : ∀ t ∈ uIcc x y, ‖f t‖ ≤ M) : IntervalIntegrable f volume x y :=
  (intervalIntegrable_const (c := M)).mono_fun' m (ae_restrict_of_forall_mem measurableSet_uIoc fun t h => b t (uIoc_subset_uIcc h))
theorem int_le (b : ∀ t ∈ uIcc x y, |f t| ≤ M) : |∫ t in x..y, f t| ≤ M*|x-y| :=
  abs_sub_comm x y ▸ intervalIntegral.norm_integral_le_of_norm_le_const (f := f) fun t h => b t (uIoc_subset_uIcc h)
def B1 (f : ℝ → ℝ) (M : ℝ) : Prop := Measurable f ∧ ∀ t, |f t| ≤ M
theorem B1.ii (h : B1 f M) : IntervalIntegrable f volume x y := ii_of h.1.aestronglyMeasurable fun t _ => h.2 t
theorem B1.comp (h : B1 f M) (m : Measurable φ) : B1 (fun t => f (φ t)) M := ⟨h.1.comp m, fun _ => h.2 _⟩
theorem B1.add (h : B1 f M) (x y z : ℝ) : (∫ t in x..y, f t) + ∫ t in y..z, f t = ∫ t in x..z, f t := intervalIntegral.integral_add_adjacent_intervals h.ii h.ii

/-- Substitution, with no need for monotonicity or for a continuous integrand. -/
theorem B1.subst (h : B1 g M) (m : Continuous φ) (c : Continuous ψ) (d : ∀ t ∈ uIcc x y, HasDerivAt φ (ψ t) t) :
    ∫ t in φ x..φ y, g t = ∫ t in x..y, g (φ t)*ψ t := by
  obtain ⟨C, C0, k⟩ := (isCompact_uIcc (a := x) (b := y) |>.image c).isBounded.exists_pos_norm_le
  --> C : ℝ;  C0 : C > 0;  k : ∀ x_1 ∈ ψ '' uIcc x y, ‖x_1‖ ≤ C
  refine eq_of_forall_dist_le fun ε e => ?_
  --> ε : ℝ;  e : ε > 0  ⊢ dist (∫ (t : ℝ) in φ x..φ y, g t) (∫ (t : ℝ) in x..y, g (φ t) * ψ t) ≤ ε
  have fin (x y : ℝ) : IsFiniteMeasure (volume.restrict (uIoc x y)) := by unfold uIoc; /-> ⊢ IsFiniteMeasure (volume.restrict (Ioc (min x y) (max x y))) -/ infer_instance
  have i : Integrable g (volume.restrict (uIoc (φ x) (φ y)) + (volume.restrict (uIoc x y)).map φ) := .of_bound h.1.aestronglyMeasurable M (.of_forall h.2)
  obtain ⟨f, u, v⟩ := i.exists_boundedContinuous_integral_sub_le (ε := ε/(1+C)) (by positivity)
  --> f : BoundedContinuousFunction ℝ ℝ
  --> u : ∫ (x : ℝ), ‖g x - f x‖ ∂(volume.restrict (uIoc (φ x) (φ y)) + Measure.map φ (volume.restrict (uIoc x y))) ≤ ε / (1 + C)
  --> v : Integrable (⇑f) (volume.restrict (uIoc (φ x) (φ y)) + Measure.map φ (volume.restrict (uIoc x y)))
  have j := (i.sub' v).norm
  --> j : Integrable (fun a => ‖g a - f a‖) (volume.restrict (uIoc (φ x) (φ y)) + Measure.map φ (volume.restrict (uIoc x y)))
  rw [integral_add_measure j.left_of_add_measure j.right_of_add_measure, integral_map m.aemeasurable j.right_of_add_measure.1] at u
  --> u : (∫ (x : ℝ) in uIoc (φ x) (φ y), ‖g x - f x‖) + ∫ (x : ℝ) in uIoc x y, ‖g (φ x) - f (φ x)‖ ∂volume ≤ ε / (1 + C)
  have p := @intervalIntegral.norm_integral_le_integral_norm_uIoc _ _ _ (φ x) (φ y) (fun t => g t-f t) volume
  --> p : ‖∫ (x : ℝ) in φ x..φ y, g x - f x‖ ≤ ∫ (x : ℝ) in uIoc (φ x) (φ y), ‖g x - f x‖ ∂volume
  have q : ‖∫ t in x..y, g (φ t)*ψ t - f (φ t)*ψ t‖ ≤ (∫ t in uIoc x y, ‖g (φ t)-f (φ t)‖)*C := by
    rw [intervalIntegral.norm_integral_eq_norm_integral_uIoc, ← integral_mul_const]
    --> ⊢ ‖∫ (x : ℝ) in uIoc x y, g (φ x) * ψ x - f (φ x) * ψ x ∂volume‖ ≤ ∫ (a : ℝ) in uIoc x y, ‖g (φ a) - f (φ a)‖ * C
    refine norm_integral_le_of_norm_le ((j.right_of_add_measure.comp_measurable m.measurable).mul_const C) (ae_restrict_of_forall_mem measurableSet_uIoc fun t h => ?_)
    --> t : ℝ;  h : t ∈ uIoc x y  ⊢ ‖g (φ t) * ψ t - f (φ t) * ψ t‖ ≤ ‖g (φ t) - f (φ t)‖ * C
    grw [← sub_mul, norm_mul, k _ ⟨t, uIoc_subset_uIcc h, rfl⟩]
  rw [intervalIntegral.integral_sub h.ii (f.continuous.intervalIntegrable ..), ← intervalIntegral.integral_comp_mul_deriv d c.continuousOn f.continuous] at p
  --> p : ‖(∫ (x : ℝ) in φ x..φ y, g x) - ∫ (x : ℝ) in x..y, (⇑f ∘ φ) x * ψ x‖ ≤ …
  rw [intervalIntegral.integral_sub ((h.comp m.measurable).ii.mul_continuousOn c.continuousOn) (Continuous.intervalIntegrable (by fp) ..)] at q
  --> q : ‖(∫ (x : ℝ) in x..y, g (φ x) * ψ x) - ∫ (x : ℝ) in x..y, f (φ x) * ψ x‖ ≤ …
  refine (dist_triangle_right ..).trans ((add_le_add p q).trans ?_)
  --> ⊢ ∫ (x : ℝ) in uIoc (φ x) (φ y), ‖g x - f x‖ ∂volume + (∫ (t : ℝ) in uIoc x y, ‖g (φ t) - f (φ t)‖) * C ≤ ε
  grw [← (le_div_iff₀ (by positivity)).1 u, add_mul]
  --> ⊢ … ≤ (∫ (x : ℝ) in uIoc (φ x) (φ y), ‖g x - f x‖) * (1 + C) + (∫ (x : ℝ) in uIoc x y, ‖g (φ x) - f (φ x)‖ ∂volume) * (1 + C)
  gcongr; /-> ⊢ ∫ (x : ℝ) in uIoc (φ x) (φ y), ‖g x - f x‖ ∂volume ≤ (∫ (x : ℝ) in uIoc (φ x) (φ y), ‖g x - f x‖) * (1 + C) -/ exacts [le_mul_of_one_le_right (by positivity) (by linarith), by linarith]

def B2 (G : ℝ → ℝ → ℝ) (M : ℝ) : Prop := Measurable ↿G ∧ ∀ s t, |G s t| ≤ M
def II (G : ℝ → ℝ → ℝ) (x y : ℝ) (a b : ℝ → ℝ) : ℝ := ∫ s in x..y, ∫ t in a s..b s, G s t
def L2 (G : ℝ → ℝ → ℝ) : Prop := ∀ x y z t, IntegrableOn ↿G (uIcc x y ×ˢ uIcc z t)
def En (a : ℝ → ℝ) : Prop := Measurable a ∧ ∀ s, |s| ≤ 1 → |a s| ≤ 1
namespace B2
variable (h : B2 G M)
include h
theorem b1 (s : ℝ) : B1 (G s) M := ⟨h.1.of_uncurry_left, h.2 s⟩
theorem flip : B2 (fun s t => G t s) M := ⟨h.1.comp measurable_swap, fun _ _ => h.2 ..⟩
theorem meas (ma : Measurable a) (mb : Measurable b) : Measurable fun s => ∫ t in a s..b s, G s t := by
  apply Measurable.sub <;> simp only [← integral_indicator measurableSet_Ioc] <;>
    exact (StronglyMeasurable.integral_prod_right (Measurable.ite (measurableSet_setOf.2 (by simp only [mem_Ioc]; fp)) h.1 measurable_const).stronglyMeasurable).measurable
theorem le1 (e : |x-y| ≤ δ) : |∫ t in x..y, G s t| ≤ M*δ := by
  have := (abs_nonneg _).trans (h.2 0 0); /-> this : 0 ≤ M -/ grw [int_le fun t _ => h.2 s t, e]
theorem ii (hx : |x| ≤ 1) (hy : |y| ≤ 1) (A : En a) (B : En b) : IntervalIntegrable (fun s => ∫ t in a s..b s, G s t) volume x y :=
  ii_of (h.meas A.1 B.1).aestronglyMeasurable fun s m => h.le1 ((abs_sub ..).trans (add_le_add (A.2 s (in_le m hx hy)) (B.2 s (in_le m hx hy))))
theorem add_t (hx : |x| ≤ 1) (hy : |y| ≤ 1) (A : En a) (B : En b) (C : En c) : II G x y a b + II G x y b c = II G x y a c := by
  simp only [II, ← intervalIntegral.integral_add (h.ii hx hy A B) (h.ii hx hy B C), (h.b1 _).add]
theorem add_s (hx : |x| ≤ 1) (hy : |y| ≤ 1) (hz : |z| ≤ 1) (A : En a) (B : En b) : II G x y a b + II G y z a b = II G x z a b :=
  intervalIntegral.integral_add_adjacent_intervals (h.ii hx hy A B) (h.ii hy hz A B)
theorem le (hx : |x| ≤ 1) (hy : |y| ≤ 1) (e : ∀ s, |s| ≤ 1 → |a s-b s| ≤ δ) (f : |x-y| ≤ z) : |II G x y a b| ≤ M*δ*z := by
  have := (abs_nonneg _).trans (h.le1 (s := 0) (e x hx))
  --> this : 0 ≤ M * δ
  grw [← f]; /-> ⊢ |II G x y a b| ≤ M * δ * |x - y| -/ exact int_le fun s m => h.le1 (e s (in_le m hx hy))
theorem l2 (c : Continuous fun p : ℝ × ℝ => G' p.1 p.2) : L2 fun s t => G s t*G' s t := fun _ _ _ _ =>
  have k := isCompact_uIcc.prod isCompact_uIcc
  (IntegrableOn.of_bound k.measure_lt_top h.1.aestronglyMeasurable M (.of_forall fun _ => h.2 ..)).mul_continuousOn c.continuousOn k
end B2
theorem L2.swap (h : L2 G) (x y z t : ℝ) : ∫ s in x..y, ∫ t in z..t, G s t = ∫ t in z..t, ∫ s in x..y, G s t :=
  intervalIntegral_intervalIntegral_swap ((h ..).mono_set (prod_mono uIoc_subset_uIcc uIoc_subset_uIcc))
theorem L2.tri (h : L2 G) (x y : ℝ) : ∫ s in x..y, ∫ t in s..y, G s t = ∫ t in x..y, ∫ s in x..t, G s t := by
  wlog e : x ≤ y generalizing x y G
  --> this : ∀ {G : ℝ → ℝ → ℝ}, L2 G → ∀ (x y : ℝ), x ≤ y → ∫ (s : ℝ) in x..y, ∫ (t : ℝ) in s..y, G s t = ∫ (t : ℝ) in x..y, ∫ (s : ℝ) in x..t, G s t
  --> e : ¬x ≤ y
  · simpa [intervalIntegral.integral_symm _ y, intervalIntegral.integral_symm x, eq_comm] using @this (fun s t => G t s) (fun _ _ _ _ => (h ..).swap) y x (le_of_not_ge e)
  --> e : x ≤ y
  have k : L2 fun s t => if s < t then G s t else 0 := fun _ _ _ _ => (h ..).indicator (measurableSet_lt measurable_fst measurable_snd)
  convert k.swap x y x y using 1 <;> refine intervalIntegral.integral_congr fun s m => ?_ <;> rw [uIcc_of_le e] at m <;>
    simp only [intervalIntegral.integral_of_le, e, m.1, m.2, integral_Ioc_eq_integral_Ioo, ← integral_indicator measurableSet_Ioo, indicator] <;> congr 1 with t <;> gr m

/-- A function that crosses zero only upwards has no change of sign between two points of the same sign. -/
theorem one_way (e : z = 1 ∨ z = -1) (d : ∀ t ∈ uIcc x y, HasDerivAt f (g t) t ∧ (f t = 0 → 0 < g t)) (a : 0 < z*f x) (b : 0 < z*f y) (m : t ∈ uIcc x y) : 0 < z*f t := by
  have k (u v) (hu : u ∈ uIcc x y) (hv : v ∈ uIcc x y) (l : u ≤ v) (p : 0 ≤ f u) : 0 ≤ f v := by
    have d (t) (m : t ∈ Icc u v) := d t (ordConnected_uIcc.out hu hv m)
    --> d : ∀ t ∈ Icc u v, HasDerivAt f (g t) t ∧ (f t = 0 → 0 < g t)
    simpa using image_le_of_deriv_right_lt_deriv_boundary (f := -f) (fun t m => (d t m).1.neg.continuousAt.continuousWithinAt)
      (fun t m => (d t ⟨m.1, m.2.le⟩).1.neg.hasDerivWithinAt) (by simpa) (hasDerivAt_const · 0) (fun t m => by simpa using (d t ⟨m.1, m.2.le⟩).2) ⟨l, le_rfl⟩
  have w (t) (m : t ∈ uIcc x y) : 0 ≤ z*f t := by
    have p := k x t (by simp) m; have q := k y t (by simp) m; have r := k t x m (by simp); have s := k t y m (by simp)
    --> p : x ≤ t → 0 ≤ f x → 0 ≤ f t;  q : y ≤ t → 0 ≤ f y → 0 ≤ f t;  r : t ≤ x → 0 ≤ f t → 0 ≤ f x
    --> s : t ≤ y → 0 ≤ f t → 0 ≤ f y
    rw [mem_uIcc] at m; /-> m : x ≤ t ∧ t ≤ y ∨ y ≤ t ∧ t ≤ x -/ rcases e with rfl | rfl <;> gr p q r s m a b
  refine (w t m).lt_of_ne fun h => ?_
  --> h : 0 = z * f t  ⊢ False
  have i : IsLocalMin (z*f ·) t := IsMinOn.isLocalMin (fun s m => h.ge.trans (w s m)) (Icc_mem_nhds (by rw [mem_uIcc] at m; gr m h a b) (by rw [mem_uIcc] at m; /-> m : x ≤ t ∧ t ≤ y ∨ y ≤ t ∧ t ≤ x  ⊢ t < max x y -/ gr m h a b))
  have i := i.hasDerivAt_eq_zero ((d t m).1.const_mul z); have j := (d t m).2
  --> i : z * g t = 0;  j : f t = 0 → 0 < g t
  rcases e with rfl | rfl <;> gr i j h

end LG
end
/-! Taylor models on the unit polydisk, the meaning of the machine's operations, and a tactic that follows them. -/
noncomputable section
namespace LG
opts
open Set MeasureTheory

notation "R3" => ℝ → ℝ → ℝ → ℝ
notation "C3" => ℂ × ℂ × ℂ → ℂ
structure In (s u t : ℂ) : Prop where (hs : ‖s‖ ≤ 1) (hu : ‖u‖ ≤ 1) (ht : ‖t‖ ≤ 1)
structure InR (s u t : ℝ) : Prop where (hs : |s| ≤ 1) (hu : |u| ≤ 1) (ht : |t| ≤ 1)
theorem nr {x : ℝ} (h : |x| ≤ 1) : ‖(x:ℂ)‖ ≤ 1 := by simpa
theorem z1 : |(0:ℝ)| ≤ 1 := by simp
theorem InR.c {s u t} (h : InR s u t) : In s u t := ⟨nr h.1, nr h.2, nr h.3⟩
theorem in0 : InR 0 0 0 := ⟨z1, z1, z1⟩
def mon {K : Type} [Monoid K] (m : ℕ) (s u t : K) : K := s^(m%256)*u^(m/256%256)*t^(m/65536)
structure TM where (n : ℕ) (m : ℕ → ℕ) (c : ℕ → ℝ) (err : ℝ) (int : ℤ)
abbrev Fr := ℕ → TM
def O : TM := ⟨0, 0, 0, 0, 0⟩
def K (x : ℝ) (m : ℕ) : TM := ⟨1, fun i => if i < 1 then m else 0, fun i => if i < 1 then x else 0, 0, ⌊x*2^60⌋⟩
structure Dk (f : ℂ → ℂ) (k : ℝ) : Prop where (an : AD f) (le : ∀ t : ℂ, ‖t‖ ≤ 1 → ‖f t‖ ≤ k)
macro "An " f:term:max : term => `(∀ p : ℂ × ℂ × ℂ, ‖p.1‖ ≤ 1 → ‖p.2.1‖ ≤ 1 → ‖p.2.2‖ ≤ 1 → AnalyticAt ℂ ($f : C3) p)
namespace TM
variable (X Y : TM)
abbrev e : ℝ := |X.err|
abbrev L : ℝ := ∑ i ∈ .range X.n, |X.c i|
abbrev N : ℝ := X.L+X.e
abbrev pe : ℝ := X.L*Y.e+X.e*Y.N
def ev (s u t : ℂ) : ℂ := ∑ i ∈ .range X.n, X.c i*mon (X.m i) s u t
def rv (s u t : ℝ) : ℝ := ∑ i ∈ .range X.n, X.c i*mon (X.m i) s u t
def v : ℝ := X.rv 0 0 0
def cx (s u t z : ℂ) : Prop := In s u t → ‖z-X.ev s u t‖ ≤ X.e
def re (s u t z : ℝ) : Prop := X.cx s u t z
structure is (c : ℝ) : Prop where cx {s u t} : X.cx s u t c
structure Ext (f : C3) (r : R3) : Prop where
  a3 : An f
  cx {s u t} : X.cx s u t (f (s,u,t))
  eq {s u t : ℝ} : InR s u t → f (s,u,t) = r s u t
def has (r : R3) : Prop := ∃ f, X.Ext f r
structure an (σ υ y : ℂ → ℂ) : Prop where (ad : AD y) (pt : ∀ t, X.cx (σ t) (υ t) t (y t))
def lin (σ υ ω : ℂ → ℂ) : ℂ := av fun t => ω t*X.ev (σ t) (υ t) t⁻¹
def op (σ υ ω : ℂ → ℂ) (k : ℝ) (I : ℂ) : Prop := Dk σ 1 → Dk υ 1 → Dk ω k → ‖I-X.lin σ υ ω‖ ≤ k*X.e
def mask (m : ℕ) : Prop := ∀ s u t, X.ev s u t = X.ev (if m%2 = 1 then s else 0) (if m/2%2 = 1 then u else 0) (if m/4%2 = 1 then t else 0)
end TM

section
variable (R X Y Z W : TM)
structure Chk : Prop where lt : R.N < 1
structure Chk7 : Prop where lt : R.N < 7/8
structure Any0 : Prop where m : R.mask 0
structure Any1 : Prop where m : R.mask 1
structure Any4 : Prop where m : R.mask 4
structure Any5 : Prop where m : R.mask 5
structure Any7 : Prop where m : R.mask 7
structure Mask1 : Prop where m : R.mask 1
structure Mask5 : Prop where m : R.mask 5
structure Ld : Prop where le {s u t} : In s u t → ‖X.ev s u t-R.ev s u t‖+X.e ≤ R.e
def Fma (s u t v : ℂ) (ε : ℝ) : Prop := In s u t → ‖v+Z.ev s u t*W.ev s u t-R.ev s u t‖+ε+Z.pe W ≤ R.e
structure Mad : Prop where fma {s u t} : Fma R Z W s u t (X.ev s u t*Y.ev s u t) (X.pe Y)
structure Noise : Prop where fma {s u t} : Fma R Z W s u t 0 (X.N*Y.N)
structure Nrm : Prop where fma {s u t} : Fma R Z W s u t (X.N*Y.ev s u t) (X.N*Y.e)
structure CompS : Prop where fma {s u t y} : Chk Y → Y.cx s u t y → Fma R Z W s u t (X.ev y u t) X.e
structure CompT : Prop where fma {s u t y} : Chk Y → Y.cx s u t y → Fma R Z W s u t (X.ev s u y) X.e
structure Scale : Prop where cx {s u t x} : X.cx s u t x → R.cx s u t (x*Y.int)
structure Divi : Prop where cx {s u t x} : X.cx s u t x → R.cx s u t (x/Y.int)
structure Deriv : Prop where gen {s u t f} : 0 < Y.int → ‖t‖+1/Y.int ≤ 1 → X.an (fun _ => s) (fun _ => u) f → R.cx s u t (deriv f t)
structure AvgS : Prop where
  gen {s u t} {f : ℝ → ℂ} : AEStronglyMeasurable f (volume.restrict (uIoc 0 1)) → (∀ l : ℝ, |l| ≤ 1 → X.cx (l*s) u t (f l)) → R.cx s u t (∫ l in 0..1, f l)
structure AvgT : Prop where
  gen {s u t} {f : ℝ → ℂ} : AEStronglyMeasurable f (volume.restrict (uIoc 0 1)) → (∀ l : ℝ, |l| ≤ 1 → X.cx s u (l*t) (f l)) → R.cx s u t (∫ l in 0..1, f l)
/-- Like `Fma` at `1/t` on the circle, up to positive powers of `t`. -/
def Fm1 (σ υ v : ℂ → ℂ) (ε : ℝ) : Prop := Dk σ 1 → Dk υ 1 → ∃ J : ℂ → ℂ, AD J ∧ ∀ t : ℂ, ‖t‖ = 1 → Fma R Z W (σ t) (υ t) t⁻¹ (v t+t*J t) ε
structure Mad1 : Prop where fm1 {σ υ y} : Y.an σ υ y → Fm1 R Z W σ υ (fun t => y t*X.ev (σ t) (υ t) t⁻¹) (Y.N*X.e)
structure CompS1 : Prop where fm1 {σ υ y} : Chk Y → Y.an σ υ y → Fm1 R Z W σ υ (fun t => X.ev (y t) (υ t) t⁻¹) X.e
structure CompU1 : Prop where fm1 {σ υ y} : Chk Y → Y.an σ υ y → Fm1 R Z W σ υ (fun t => X.ev (σ t) (y t) t⁻¹) X.e
structure Mad2 : Prop where fma {s u t y} : Y.an (fun _ => s) (fun _ => u) y → Fma R Z W s u t (X.lin (fun _ => s) (fun _ => u) y) (Y.N*X.e)
structure Back : Prop where
  fma {s u t} {x y : ℂ → ℂ} : Chk7 Y → Y.an (fun _ => s) (fun _ => u) y → CS x → (∀ z, X.cx s u z⁻¹ (x z)) → Fma R Z W s u t (av fun z => x z/(1-t*y z)) 0
end

section
open Lean Meta Elab Tactic
theorem conv {α : Type} (P : α → Prop) {a : α} (b : α) (h : P a) (e : a = b) : P b := e ▸ h
macro "tmeq" : tactic => `(tactic| ((try funext _ _ _); (try push_cast) <;> ring1))
def valued (ty : Expr) : Bool := [``TM.cx, ``TM.re, ``TM.is, ``TM.has, ``TM.op].any ty.isAppOf
mutual
/-- Proves a fact about a Taylor model, from the latest hypothesis that is about it. -/
partial def tmFind (ty : Expr) : TacticM Expr := do
  let G := ty.getAppFn.constName; let g := G.updatePrefix .anonymous
  let R := ty.getAppArgs[0]?.getD ty; let mut hs : List (Name × Option Expr) := []
  for d in ← getLCtx do
    let b := (← instantiateMVars d.type).cleanupAnnotations.getForallBody
    if !d.isImplementationDetail && G.getRoot == `LG && b.getAppArgs[0]? == R then hs := (b.getAppFn.constName, d.toExpr) :: hs
  if R.isConstOf ``O then hs := [(``O, none)]
  if R.isAppOf ``K then hs := [(match R.appArg!.nat? with | some 0 => ``K | some 1 => `LG.Ks | some 256 => `LG.Ku | _ => `LG.Kt, none)]
  for (H, h) in hs do
    for k in if H == G then [Name.anonymous] else [g, `has, `is] do
      let s ← saveState; let env ← getEnv; let up := ``TM ++ k ++ g
      if H != G && !(env.contains (H ++ k) && (k == g || env.contains up)) then continue
      let e := if H == G then h.get! else .const (if k == g then H ++ k else up) []
      let (ms, _, c) ← forallMetaTelescope (← instantiateMVars (← inferType e))
      if let (true, some h, some m) := (k == g, h, ← ms.findM? fun m => return (← inferType m).isAppOf H) then
        discard <| isDefEq m (mkAppN h (← forallMetaTelescope (← inferType h)).1)
      if ← withReducible (isDefEq c ty) then return ← tmFill e ms
      s.restore
  let some h ← withReducible (findLocalDeclWithType? ty) | throwError "tm: can't prove {ty}"
  return .fvar h
partial def tmFill (e : Expr) (ms : Array Expr) : TacticM Expr := do
  for m in ms do
    if !(← m.mvarId!.isAssigned) && (← isProof m) then m.mvarId!.assign (← tmSolve (← inferType m))
  instantiateMVars (mkAppN e ms)
partial def tmSolve (ty : Expr) : TacticM Expr := do
  let ty := (← Core.betaReduce (← instantiateMVars ty)).cleanupAnnotations
  if ty.isForall then return ← forallTelescope ty fun xs b => do mkLambdaFVars xs (← tmSolve b)
  if !valued ty then return ← tmFind ty
  let v ← mkFreshExprMVar (← inferType ty.appArg!); let p ← tmFind (.app ty.appFn! v); let v ← Core.betaReduce (← instantiateMVars v)
  let r ← simpOnlyNames [``mul_zero, ``add_zero, ``one_mul, ``mul_one, ``neg_mul, ``Complex.ofReal_zero, ``Complex.ofReal_one, ``Complex.ofReal_neg] v
  let cv := mkApp2 (.const ``conv []) (← inferType v) ty.appFn!
  let p := mkApp4 cv v r.expr p (← r.getProof)
  if ← withReducible (isDefEq ty.appArg! r.expr) then return p
  let e ← mkFreshExprSyntheticOpaqueMVar (← mkEq r.expr ty.appArg!)
  appendGoals (← evalTacticAt (← `(tactic| try tmeq)) e.mvarId!)
  return mkApp4 cv r.expr ty.appArg! p e
end
elab "tm" : tactic => withMainContext do (← getMainGoal).assign (← tmSolve (← getMainTarget))
def tmTerm (t : Term) : TacticM Expr := do
  let e ← elabTermForApply t; let ty ← instantiateMVars (← inferType e); let (ms, _, _) ← forallMetaTelescope ty
  if ← isProof e then tmFill e ms else tmSolve (mkAppN e ms)
elab "tm! " t:term : tactic => withMainContext do
  let p ← instantiateMVars (← tmTerm t)
  liftMetaTactic1 fun g => do return (← g.note `this p (← Core.betaReduce (← instantiateMVars (← inferType p)))).2
/-- Fills in the remaining arguments of a lemma, or the value in a statement about a Taylor model. -/
macro "get " p:rcasesPat " := " t:term : tactic => `(tactic| (tm! $t; revert $(mkIdent `this); rintro $p:rcasesPat))
end

variable {R X Y Z W : TM}
section
variable {s u t x y z w v : ℂ} {ε k : ℝ}
theorem mon_le (h : In s u t) (m : ℕ) : ‖mon m s u t‖ ≤ 1 := by simp [mon]; grw [h.1, h.2, h.3]; /-> ⊢ 1 ^ (m % 256) * 1 ^ (m / 256 % 256) * 1 ^ (m / 65536) ≤ 1 -/ simp
theorem TM.ev_le (X : TM) (h : In s u t) : ‖X.ev s u t‖ ≤ X.L := norm_sum_le_of_le _ fun i _ => by grw [norm_mul, mon_le h]; /-> ⊢ ‖↑(X.c i)‖ * 1 ≤ |X.c i| -/ simp
theorem TM.ev_cx (X : TM) : X.cx s u t (X.ev s u t) := by simp [TM.cx]
theorem TM.cx.le (a : X.cx s u t x) (h : In s u t) : ‖x‖ ≤ X.N := (norm_le_insert' ..).trans (add_le_add (X.ev_le h) (a h))
theorem Chk.c (k : Chk X) (h : In s u t) (a : X.cx s u t x) : ‖x‖ < 1 := (a.le h).trans_lt k.1
theorem Chk7.Chk (k : Chk7 X) : Chk X := ⟨k.1.trans (by norm_num)⟩
theorem TM.cx.mul (a : X.cx s u t x) (b : Y.cx s u t y) (h : In s u t) : ‖x*y-X.ev s u t*Y.ev s u t‖ ≤ X.pe Y := by
  exact le_of_eq_of_le (by ring_nf) (norm_add_le_of_le (norm_mul_le_of_le (X.ev_le h) (b h)) (norm_mul_le_of_le (a h) (b.le h)))
theorem tri3 {a b c : ℝ} (i : ‖x‖+a+b ≤ c) (j : ‖y‖ ≤ a) (k : ‖z‖ ≤ b) (e : w = x+y+z) : ‖w‖ ≤ c := by grw [e, norm_add₃_le, j, k, i]
theorem Fma.near (f : Fma R Z W s u t v ε) (a : In s u t → ‖x-v‖ ≤ ε) (b : Z.cx s u t z) (c : W.cx s u t w) : R.cx s u t (x+z*w) :=
  fun h => tri3 (f h) (a h) (b.mul c h) (by ring)
theorem Ld.cx (f : Ld R X) (a : X.cx s u t x) : R.cx s u t x := fun h => by linarith [f.1 h, a h, norm_sub_le_norm_sub_add_norm_sub x (X.ev s u t) (R.ev s u t)]
section
variable (c : Z.cx s u t z) (d : W.cx s u t w)
include c d
theorem Mad.cx {f : Mad R X Y Z W} (a : X.cx s u t x) (b : Y.cx s u t y) : R.cx s u t (x*y+z*w) := f.1.near (a.mul b) c d
theorem Nrm.cx {f : Nrm R X Y Z W} (b : Y.cx s u t y) : R.cx s u t (X.N*y+z*w) :=
  f.1.near (fun h => by grw [← mul_sub, norm_mul, b h, Complex.norm_of_nonneg (by positivity)]) c d
theorem Noise.cx {f : Noise R X Y Z W} (b : Y.cx s u t y) : R.cx s u t (X.N*y+z*w) :=
  f.1.near (fun h => by grw [sub_zero, norm_mul, b.le h, Complex.norm_of_nonneg (by positivity)]) c d
theorem CompS.cx {f : CompS R X Y Z W} (k : Chk Y) (b : Y.cx s u t y) (a : X.cx y u t x) : R.cx s u t (x+z*w) := (f.1 k b).near (fun h => a ⟨(k.c h b).le, h.2, h.3⟩) c d
theorem CompT.cx {f : CompT R X Y Z W} (k : Chk Y) (b : Y.cx s u t y) (a : X.cx s u y x) : R.cx s u t (x+z*w) := (f.1 k b).near (fun h => a ⟨h.1, h.2, (k.c h b).le⟩) c d
end
theorem Noise.gen (f : Noise R X Y Z W) (z w) (a : ‖v-z*w‖ ≤ X.N*Y.N) (c : Z.cx s u t z := by tm) (d : W.cx s u t w := by tm) : R.cx s u t v := by
  simpa using f.1.near (x := v-z*w) (fun _ => by simpa) c d
@[simp] theorem K_ev {c m} : (K c m).ev s u t = c*mon m s u t := by simp [K, TM.ev]
@[simp] theorem O_ev : O.ev s u t = 0 := rfl
@[simp] theorem O_err : O.err = 0 := rfl
theorem O.is : O.is 0 := ⟨O.ev_cx⟩
theorem K.is {c} : (K c 0).is c := ⟨by simp [TM.cx, mon]⟩
theorem Ks.cx {c} : (K c 1).cx s u t (c*s) := by simp [TM.cx, mon]
theorem Kt.cx {c} : (K c 65536).cx s u t (c*t) := by simp [TM.cx, mon]
theorem TM.ev_re (X : TM) (s u t : ℝ) : X.ev s u t = X.rv s u t := by simp [ev, rv, mon]
theorem Any0.is (f : Any0 R) : R.is R.v := ⟨by intros; rw [TM.cx, f.1]; /-> s u t : ℂ  ⊢ In s u t → ‖↑R.v - R.ev (if 0 % 2 = 1 then s else 0) (if 0 / 2 % 2 = 1 then u else 0) (if 0 / 4 % 2 = 1 then t else 0)‖ ≤ R.e -/ simp [TM.v, ← R.ev_re]⟩
theorem Any1.cx (f : Any1 R) : R.cx s u t (R.ev s 0 0) := by rw [TM.cx, f.1 s u]; /-> ⊢ In s u t → ‖R.ev s 0 0 - R.ev (if 1 % 2 = 1 then s else 0) (if 1 / 2 % 2 = 1 then u else 0) (if 1 / 4 % 2 = 1 then t else 0)‖ ≤ R.e -/ simp
theorem Any4.cx (f : Any4 R) : R.cx s u t (R.ev 0 0 t) := by rw [TM.cx, f.1 s u]; /-> ⊢ In s u t → ‖R.ev 0 0 t - R.ev (if 4 % 2 = 1 then s else 0) (if 4 / 2 % 2 = 1 then u else 0) (if 4 / 4 % 2 = 1 then t else 0)‖ ≤ R.e -/ simp
theorem Any7.cx (f : Any7 R) : R.cx s u t (R.ev s u t) := R.ev_cx
@[fun_prop] theorem TM.ev_an {E : Type} [NormedAddCommGroup E] [NormedSpace ℂ E] {a b c : E → ℂ} {p : E} (X : TM) (ha : AnalyticAt ℂ a p) (hb : AnalyticAt ℂ b p) (hc : AnalyticAt ℂ c p) :
    AnalyticAt ℂ (fun q => X.ev (a q) (b q) (c q)) p := Finset.analyticAt_fun_sum _ fun _ _ => by unfold mon; /-> ⊢ AnalyticAt ℂ (fun q => ↑(X.c x✝¹) * (a q ^ (X.m x✝¹ % 256) * b q ^ (X.m x✝¹ / 256 % 256) * c q ^ (X.m x✝¹ / 65536))) p -/ fp
@[fun_prop] theorem TM.ev_cont (X : TM) : Continuous fun p : ℂ × ℂ × ℂ => X.ev p.1 p.2.1 p.2.2 := by unfold ev mon; /-> ⊢ Continuous fun p => ∑ i ∈ Finset.range X.n, ↑(X.c i) * (p.1 ^ (X.m i % 256) * p.2.1 ^ (X.m i / 256 % 256) * p.2.2 ^ (X.m i / 65536)) -/ fp
@[fun_prop] theorem TM.rv_cont (X : TM) : Continuous fun p : ℝ × ℝ × ℝ => X.rv p.1 p.2.1 p.2.2 := by unfold rv mon; /-> ⊢ Continuous fun p => ∑ i ∈ Finset.range X.n, X.c i * (p.1 ^ (X.m i % 256) * p.2.1 ^ (X.m i / 256 % 256) * p.2.2 ^ (X.m i / 65536)) -/ fp
@[fun_prop] theorem TM.rv_meas (X : TM) : Measurable fun p : ℝ × ℝ × ℝ => X.rv p.1 p.2.1 p.2.2 := X.rv_cont.measurable

variable {σ υ ω f g : ℂ → ℂ} {I J : ℂ} {a c : ℝ}
theorem Dk.inv (a : Dk σ 1) (b : Dk υ 1) (h : ‖t‖ = 1) : In (σ t) (υ t) t⁻¹ := ⟨a.2 t h.le, b.2 t h.le, by simp [h]⟩
theorem Dk.pos (a : Dk ω k) : 0 ≤ k := (norm_nonneg _).trans (a.2 0 (by simp))
theorem Dk.mul (i : Dk f a) (j : Dk g c) : Dk (fun t => f t*g t) (a*c) := ⟨fun t h => (i.1 t h).mul (j.1 t h), fun t h => norm_mul_le_of_le (i.2 t h) (j.2 t h)⟩
theorem dk_const (h : ‖s‖ ≤ k) : Dk (fun _ => s) k := ⟨by fp, fun _ _ => h⟩
theorem TM.an.dk (h : Y.an σ υ f) (a : Dk σ 1) (b : Dk υ 1) : Dk f Y.N := ⟨h.1, fun t i => (h.2 t).le ⟨a.2 t i, b.2 t i, i⟩⟩
theorem Dk.self (h : Dk f k) (a : k < 1) : Self f := ⟨h.1, fun t i => (h.2 t i).trans_lt a⟩
theorem Self.dk (h : Self f) : Dk f 1 := ⟨h.1, fun t i => (h.2 t i).le⟩
theorem TM.av (X : TM) (a : Dk σ 1) (b : Dk υ 1) (c : Dk ω k) : Av (fun t => ω t*X.ev (σ t) (υ t) t⁻¹) (X.lin σ υ ω) :=
  av_cs fun t h => by cases a; cases b; cases c; have := ne0 h; /-> an : ∀ (t : ℂ), ‖t‖ ≤ 1 → AnalyticAt ℂ σ t;  le : ∀ (t : ℂ), ‖t‖ ≤ 1 → ‖σ t‖ ≤ 1;  an_1 : ∀ (t : ℂ), ‖t‖ ≤ 1 → AnalyticAt ℂ υ t;  le_1 : ∀ (t : ℂ), ‖t‖ ≤ 1 → ‖υ t‖ ≤ 1;  an_2 : ∀ (t : ℂ), ‖t‖ ≤ 1 → AnalyticAt ℂ ω t;  le_2 : ∀ (t : ℂ), ‖t‖ ≤ 1 → ‖ω t‖ ≤ k;  this : t ≠ 0  ⊢ ContinuousAt (fun t => ω t * X.ev (σ t) (υ t) t⁻¹) t -/ fp
theorem Dk.av_le (c : Dk ω k) (a : Av f I) (b : ∀ t : ℂ, ‖t‖ = 1 → ‖g t‖ ≤ ε) (e : ∀ t, f t = ω t*g t := by intro; ring) : ‖I‖ ≤ k*ε :=
  a.le fun t h => e t ▸ norm_mul_le_of_le (c.2 t h.le) (b t h)
theorem op_of (a : Av (fun t => ω t*f t) I) (b : ∀ t : ℂ, ‖t‖ = 1 → X.cx (σ t) (υ t) t⁻¹ (f t)) : X.op σ υ ω k I :=
  fun i j l => l.av_le (a.sub (X.av i j l)) fun t h => b t h (i.inv j h)
theorem TM.op.le (a : X.op σ υ ω k I) (i : Dk σ 1) (j : Dk υ 1) (l : Dk ω k) : ‖I‖ ≤ k*X.N := by
  grw [norm_le_insert' I (X.lin σ υ ω), a i j l, l.av_le (X.av i j l) fun t h => X.ev_le (i.inv j h), mul_add]
theorem Any7.op (f : Any7 X) : X.op σ υ ω k (X.lin σ υ ω) := fun i j l => op_of (X.av i j l) (fun _ _ => X.ev_cx) i j l
theorem O.op : O.op σ υ ω k 0 := op_of (by simpa using av_const 0) fun _ _ => O.ev_cx
theorem Ld.op (f : Ld R X) (a : X.op σ υ ω k I) : R.op σ υ ω k I := fun i j l => by
  --> ⊢ ‖I - R.lin σ υ ω‖ ≤ k * R.e
  linarith [l.av_le ((X.av i j l).sub (R.av i j l)) fun t h => le_sub_right_of_add_le (f.1 (i.inv j h)), a i j l, norm_sub_le_norm_sub_add_norm_sub I (X.lin σ υ ω) (R.lin σ υ ω)]
theorem TM.is.op_mul (a : X.is c) (b : Y.op σ υ ω k I) (i : Dk σ 1) (j : Dk υ 1) (l : Dk ω k) :
    ∃ J, Av (fun t => ω t*(X.ev (σ t) (υ t) t⁻¹*Y.ev (σ t) (υ t) t⁻¹)) J ∧ ‖c*I-J‖ ≤ k*X.pe Y := by
  refine ⟨_, (and_iff_left_of_imp fun m => ?_).2 (av_cs fun t h => by cases i; cases j; cases l; have := ne0 h; /-> t : ℂ;  h : ‖t‖ = 1;  an : ∀ (t : ℂ), ‖t‖ ≤ 1 → AnalyticAt ℂ σ t;  le : ∀ (t : ℂ), ‖t‖ ≤ 1 → ‖σ t‖ ≤ 1;  an_1 : ∀ (t : ℂ), ‖t‖ ≤ 1 → AnalyticAt ℂ υ t;  le_1 : ∀ (t : ℂ), ‖t‖ ≤ 1 → ‖υ t‖ ≤ 1;  an_2 : ∀ (t : ℂ), ‖t‖ ≤ 1 → AnalyticAt ℂ ω t;  le_2 : ∀ (t : ℂ), ‖t‖ ≤ 1 → ‖ω t‖ ≤ k;  this : t ≠ 0  ⊢ ContinuousAt (fun t => ω t * (X.ev (σ t) (υ t) t⁻¹ * Y.ev (σ t) (υ t) t⁻¹)) t -/ fp)⟩
  --> m : Av (fun t => ω t * (X.ev (σ t) (υ t) t⁻¹ * Y.ev (σ t) (υ t) t⁻¹)) (LG.av fun t => ω t * (X.ev (σ t) (υ t) t⁻¹ * Y.ev (σ t) (υ t) t⁻¹))
  --> ⊢ ‖↑c * I - LG.av fun t => ω t * (X.ev (σ t) (υ t) t⁻¹ * Y.ev (σ t) (υ t) t⁻¹)‖ ≤ k * X.pe Y
  have := l.av_le (((Y.av i j l).mul c).sub m) fun t h => norm_mul_le_of_le (a.1 (i.inv j h)) (Y.ev_le (i.inv j h))
  --> this : ‖↑c * Y.lin σ υ ω - LG.av fun t => ω t * (X.ev (σ t) (υ t) t⁻¹ * Y.ev (σ t) (υ t) t⁻¹)‖ ≤ k * (X.e * Y.L)
  exact le_of_eq_of_le (by ring_nf) ((norm_add_le_of_le this (norm_mul_le_of_le (a.1.le in0.c) (b i j l))).trans_eq (by simp only [pe, N]; /-> ⊢ k * (X.e * Y.L) + (X.L + X.e) * (k * Y.e) = k * (X.L * Y.e + X.e * (Y.L + Y.e)) -/ ring))
theorem Fm1.near (F : Fm1 R Z W σ υ f ε) (b : Z.is c) (d : W.op σ υ ω k J) (i : Dk σ 1) (j : Dk υ 1) (l : Dk ω k) (a : Av (fun t => ω t*f t) x) (e : ‖I-x‖ ≤ k*ε) :
    ‖I+c*J-R.lin σ υ ω‖ ≤ k*R.e := by
  obtain ⟨g, u, v⟩ := F i j; obtain ⟨y, m, n⟩ := b.op_mul d i j l; have := l.1
  --> g : ℂ → ℂ;  u : ∀ (t : ℂ), ‖t‖ ≤ 1 → AnalyticAt ℂ g t
  --> v : ∀ (t : ℂ), ‖t‖ = 1 → Fma R Z W (σ t) (υ t) t⁻¹ (f t + t * g t) ε;  y : ℂ
  --> m : Av (fun t => ω t * (Z.ev (σ t) (υ t) t⁻¹ * W.ev (σ t) (υ t) t⁻¹)) y
  --> n : ‖↑c * J - y‖ ≤ k * Z.pe W;  this : ∀ (t : ℂ), ‖t‖ ≤ 1 → AnalyticAt ℂ ω t
  have := l.av_le (((a.add (@av_an (fun t => ω t*(t*g t)) (by fp))).add m).sub (R.av i j l)) fun t h => le_sub_right_of_add_le (le_sub_right_of_add_le (v t h (i.inv j h)))
  --> this : ‖x + ω 0 * (0 * g 0) + y - R.lin σ υ ω‖ ≤ k * (R.e - Z.pe W - ε)
  exact tri3 ((add_le_add_left (add_le_add_left this _) _).trans_eq (by ring)) e n (by ring)
theorem fm1_of (F : ∀ t, Fma R Z W (σ t) (υ t) t⁻¹ (f t) ε) : Fm1 R Z W σ υ f ε := fun _ _ => ⟨fun _ => 0, by fp, by simp [F]⟩
theorem Mad.op (F : Mad R X Y Z W) (p : X.is a) (q : Y.op σ υ ω k I) (b : Z.is c) (d : W.op σ υ ω k J) : R.op σ υ ω k (a*I+c*J) := fun i j l =>
  have ⟨_, m, n⟩ := p.op_mul q i j l; (fm1_of fun _ => F.1).near b d i j l m n
theorem Noise.ope (F : Noise R X Y (K 1 0) W) (d : W.op σ υ ω k J) (e : ‖I-J‖ ≤ k*(X.N*Y.N)) : R.op σ υ ω k I := fun i j l => by
  --> ⊢ ‖I - R.lin σ υ ω‖ ≤ k * R.e
  simpa using (fm1_of fun _ => F.1).near (I := I-J) (x := 0) K.is d i j l (by simp [av_const]) (by simpa)
theorem Mad1.op (F : Mad1 R X Y Z W) (p : Y.an σ υ f) (q : X.op σ υ (fun t => ω t*f t) (k*Y.N) I) (b : Z.is c) (d : W.op σ υ ω k J) : R.op σ υ ω k (I+c*J) := fun i j l =>
  have m := l.mul (p.dk i j); (F.1 p).near b d i j l ((X.av i j m).congr fun _ _ => mul_assoc ..) (mul_assoc k _ _ ▸ q i j m)
theorem CompS1.op (F : CompS1 R X Y Z W) (e : Chk Y) (p : Y.an σ υ f) (q : X.op f υ ω k I) (b : Z.is c) (d : W.op σ υ ω k J) : R.op σ υ ω k (I+c*J) := fun i j l =>
  have m := ((p.dk i j).self e.1).dk; (F.1 e p).near b d i j l (X.av m j l) (q m j l)
theorem CompU1.op (F : CompU1 R X Y Z W) (e : Chk Y) (p : Y.an σ υ f) (q : X.op σ f ω k I) (b : Z.is c) (d : W.op σ υ ω k J) : R.op σ υ ω k (I+c*J) := fun i j l =>
  have m := ((p.dk i j).self e.1).dk; (F.1 e p).near b d i j l (X.av i m l) (q i m l)
theorem Noise.op0 (F : Noise R X Y O O) (e : ‖I‖ ≤ k*(X.N*Y.N)) : R.op σ υ ω k I := fun i j l => by
  --> ⊢ ‖I - R.lin σ υ ω‖ ≤ k * R.e
  simpa using (fm1_of fun _ => F.1).near (I := I) (x := 0) O.is O.op i j l (by simp [av_const]) (by simpa)
end

section
variable {s u t x y z w v : ℝ}
theorem TM.is.re (a : X.is x) : X.re s u t x := a.1
theorem TM.re.le (a : X.re s u t x) (h : InR s u t) : |x| ≤ X.N := by simpa using TM.cx.le a h.c
theorem TM.le (X : TM) (h : InR s u t) {x} (a : X.re s u t x) : |x| ≤ X.N := a.le h
theorem Chk.r (k : Chk X) (h : InR s u t) (a : X.re s u t x) : |x| < 1 := (a.le h).trans_lt k.1
theorem re_of (a : InR s u t → X.re s u t x) : X.re s u t x := fun h => a (by cases h; constructor <;> simp_all) h
theorem Ld.re (f : Ld R X) (a : X.re s u t x) : R.re s u t x := f.cx a
theorem Ld.is (f : Ld R X) (a : X.is x) : R.is x := ⟨f.cx a.1⟩
theorem Scale.re (f : Scale R X Y) (a : X.re s u t x) : R.re s u t (x*Y.int) := by simpa [TM.re] using f.cx a
theorem Scale.is (f : Scale R X Y) (a : X.is x) : R.is (x*Y.int) := ⟨by simp [f.cx a.1]⟩
theorem Divi.is (f : Divi R X Y) (a : X.is x) : R.is (x/Y.int) := ⟨by simp [f.cx a.1]⟩
section
variable (c : Z.re s u t z) (d : W.re s u t w)
include c d
theorem Mad.re {f : Mad R X Y Z W} (a : X.re s u t x) (b : Y.re s u t y) : R.re s u t (x*y+z*w) := by unfold TM.re at *; /-> c : Z.cx ↑s ↑u ↑t ↑z;  d : W.cx ↑s ↑u ↑t ↑w;  a : X.cx ↑s ↑u ↑t ↑x;  b : Y.cx ↑s ↑u ↑t ↑y  ⊢ R.cx ↑s ↑u ↑t ↑(x * y + z * w) -/ tm
theorem Nrm.re {f : Nrm R X Y Z W} (b : Y.re s u t y) : R.re s u t (X.N*y+z*w) := by unfold TM.re at *; /-> c : Z.cx ↑s ↑u ↑t ↑z;  d : W.cx ↑s ↑u ↑t ↑w;  b : Y.cx ↑s ↑u ↑t ↑y  ⊢ R.cx ↑s ↑u ↑t ↑(X.N * y + z * w) -/ tm
theorem Noise.re {f : Noise R X Y Z W} (b : Y.re s u t y) : R.re s u t (X.N*y+z*w) := by unfold TM.re at *; tm
theorem CompS.re {f : CompS R X Y Z W} (k : Chk Y) (b : Y.re s u t y) (a : X.re y u t x) : R.re s u t (x+z*w) := by unfold TM.re at *; /-> c : Z.cx ↑s ↑u ↑t ↑z;  d : W.cx ↑s ↑u ↑t ↑w;  b : Y.cx ↑s ↑u ↑t ↑y;  a : X.cx ↑y ↑u ↑t ↑x  ⊢ R.cx ↑s ↑u ↑t ↑(x + z * w) -/ tm
theorem CompT.re {f : CompT R X Y Z W} (k : Chk Y) (b : Y.re s u t y) (a : X.re s u y x) : R.re s u t (x+z*w) := by unfold TM.re at *; /-> c : Z.cx ↑s ↑u ↑t ↑z;  d : W.cx ↑s ↑u ↑t ↑w;  b : Y.cx ↑s ↑u ↑t ↑y;  a : X.cx ↑s ↑u ↑y ↑x  ⊢ R.cx ↑s ↑u ↑t ↑(x + z * w) -/ tm
end
theorem Noise.genr (f : Noise R X Y Z W) (z w) (a : |v-z*w| ≤ X.N*Y.N) (c : Z.re s u t z := by tm) (d : W.re s u t w := by tm) : R.re s u t v := f.gen z w (mod_cast a) c d
theorem Mad.is (f : Mad R X Y Z W) (a : X.is x) (b : Y.is y) (c : Z.is z) (d : W.is w) : R.is (x*y+z*w) := ⟨by tm⟩
theorem Nrm.is (f : Nrm R X Y Z W) (b : Y.is y) (c : Z.is z) (d : W.is w) : R.is (X.N*y+z*w) := ⟨by tm⟩
theorem Noise.is (f : Noise R X Y Z W) (b : Y.is y) (c : Z.is z) (d : W.is w) : R.is (X.N*y+z*w) := ⟨by tm⟩
end

variable {x y z w : R3} {f : C3} {s u t c : ℝ}
theorem TM.Ext.has (a : X.Ext f x) : X.has x := ⟨f, a⟩
theorem TM.has.re (a : X.has x) : X.re s u t (x s u t) := re_of fun h => have ⟨_, a⟩ := a; conv (X.cx s u t) _ a.cx (a.eq h)
theorem TM.is.has (a : X.is c) : X.has fun _ _ _ => c := ⟨fun _ => c, by intros; fp, a.1, by simp⟩
theorem TM.has.congr (a : X.has x) (e : ∀ s u t, InR s u t → x s u t = y s u t) : X.has y := a.imp fun _ a => ⟨a.1, a.2, fun h => e _ _ _ h ▸ a.3 h⟩
theorem TM.has_rv (X : TM) : X.has X.rv := ⟨fun p => X.ev p.1 p.2.1 p.2.2, by intros; fp, X.ev_cx, fun _ => X.ev_re ..⟩
theorem Ks.has : (K c 1).has fun s _ _ => c*s := (TM.has_rv _).congr (by simp [K, TM.rv, mon])
theorem Ku.has : (K c 256).has fun _ u _ => c*u := (TM.has_rv _).congr (by simp [K, TM.rv, mon])
theorem Kt.has : (K c 65536).has fun _ _ t => c*t := (TM.has_rv _).congr (by simp [K, TM.rv, mon])
theorem Any7.has (f : Any7 R) : R.has R.rv := R.has_rv
theorem Any1.has (f : Any1 R) : R.has fun s _ _ => R.rv s 0 0 := R.has_rv.congr fun s u t _ => by simp only [← Complex.ofReal_inj, ← R.ev_re]; /-> ⊢ R.ev ↑s ↑u ↑t = R.ev ↑s ↑0 ↑0 -/ apply f.1
theorem Any4.has (f : Any4 R) : R.has fun _ _ t => R.rv 0 0 t := R.has_rv.congr fun s u t _ => by simp only [← Complex.ofReal_inj, ← R.ev_re]; /-> ⊢ R.ev ↑s ↑u ↑t = R.ev ↑0 ↑0 ↑t -/ apply f.1
theorem Any5.has (f : Any5 R) : R.has fun s _ t => R.rv s 0 t := R.has_rv.congr fun s u t _ => by simp only [← Complex.ofReal_inj, ← R.ev_re]; /-> ⊢ R.ev ↑s ↑u ↑t = R.ev ↑s ↑0 ↑t -/ apply f.1
theorem Ld.Ext (F : Ld R X) (a : X.Ext f x) : R.Ext f x := ⟨a.1, F.cx a.2, a.3⟩
theorem Ld.has (F : Ld R X) (a : X.has x) : R.has x := a.imp fun _ => F.Ext
theorem Scale.has (F : Scale R X Y) : X.has x → R.has fun s u t => x s u t*Y.int
  | ⟨f, a, b, c⟩ => ⟨(f · *Y.int), by intros; fp, F.cx b, by simp +contextual [c]⟩
theorem Mad.has (F : Mad R X Y Z W) : X.has x → Y.has y → Z.has z → W.has w → R.has fun s u t => x s u t*y s u t+z s u t*w s u t
  | ⟨a, _, _, _⟩, ⟨b, _, _, _⟩, ⟨c, _, _, _⟩, ⟨d, _, _, _⟩ => ⟨fun p => a p*b p+c p*d p, by intros; fp, by tm, by simp +contextual [*]⟩
theorem CompS.has (F : CompS R X Y Z W) (k : Chk Y) : X.has x → Y.has y → Z.has z → W.has w → R.has fun s u t => x (y s u t) u t+z s u t*w s u t
  | ⟨a, _, _, e⟩, ⟨b, g⟩, ⟨c, _, _, _⟩, ⟨d, _, _, _⟩ => ⟨fun p => a (b p,p.2)+c p*d p, fun p i j l => by have := g.1; have := (k.c ⟨i, j, l⟩ g.cx).le; fp, by dsimp only; /-> ⊢ ∀ {s u t : ℂ}, R.cx s u t (a (b (s, u, t), u, t) + c (s, u, t) * d (s, u, t)) -/ tm,
    fun h => by simp [g.3 h, e ⟨(k.r h g.has.re).le, h.2, h.3⟩, *]⟩
theorem CompT.has (F : CompT R X Y Z W) (k : Chk Y) : X.has x → Y.has y → Z.has z → W.has w → R.has fun s u t => x s u (y s u t)+z s u t*w s u t
  | ⟨a, _, _, e⟩, ⟨b, g⟩, ⟨c, _, _, _⟩, ⟨d, _, _, _⟩ => ⟨fun p => a (p.1,p.2.1,b p)+c p*d p, fun p i j l => by have := g.1; have := (k.c ⟨i, j, l⟩ g.cx).le; fp, by dsimp only; /-> ⊢ ∀ {s u t : ℂ}, R.cx s u t (a (s, u, b (s, u, t)) + c (s, u, t) * d (s, u, t)) -/ tm,
    fun h => by simp [g.3 h, e ⟨h.1, h.2, (k.r h g.has.re).le⟩, *]⟩

def cl (x : ℝ) : ℝ := max (-1) (min 1 x)
theorem cl_le (x : ℝ) : |cl x| ≤ 1 := by unfold cl; /-> ⊢ |max (-1) (min 1 x)| ≤ 1 -/ grind
theorem cl_eq (h : |t| ≤ 1) : cl t = t := by unfold cl; /-> ⊢ max (-1) (min 1 t) = t -/ grind
@[simp] theorem cl_zero : cl 0 = 0 := cl_eq z1
theorem cl_in (s u t : ℝ) : InR (cl s) (cl u) (cl t) := ⟨cl_le _, cl_le _, cl_le _⟩
@[fun_prop] theorem cl_cont : Continuous cl := by unfold cl; /-> ⊢ Continuous fun x => max (-1) (min 1 x) -/ fp
def cl3 (x : R3) (s u t : ℝ) : ℝ := x (cl s) (cl u) (cl t)
theorem InR.cl (h : InR s u t) : cl3 x s u t = x s u t := by rw [cl3, cl_eq h.1, cl_eq h.2, cl_eq h.3]
theorem TM.has.cont : X.has x → Continuous fun p : ℝ × ℝ × ℝ => cl3 x p.1 p.2.1 p.2.2
  | ⟨f, a, _, e⟩ => .congr (f := fun p => (f (cl p.1, cl p.2.1, cl p.2.2)).re) (continuous_iff_continuousAt.2 fun p => by
    --> ⊢ ContinuousAt (fun p => (f (↑(cl p.1), ↑(cl p.2.1), ↑(cl p.2.2))).re) p
    obtain ⟨i, j, k⟩ := (cl_in p.1 p.2.1 p.2.2).c; have := (a (_,_,_) i j k).continuousAt; fp) fun p => by simp [e (cl_in ..), cl3]

end LG
end
namespace LG
inductive FKonst (i : ℕ → Fr) (o : Fr) : Prop
  | mk (v0 v1 v2 v3 v4 v5 : TM) (m_v0 : Any1 v0) (o0 : Ld (o 0) v0) (m_v1 : Any1 v1) (o1 : Ld (o 1) v1) (m_v2 : Any1 v2) (o2 : Ld (o 2) v2) (m_v3 : Any1 v3) (o3 : Ld (o 3) v3) (m_v4 : Any1 v4) (o4 : Ld (o 4) v4) (m_v5 : Any1 v5) (o5 : Ld (o 5) v5)
inductive Rcp (z0 x k : TM) : Prop
  | mk (nq rho n2 e v4 v5 : TM) (m_nq : Any7 nq) (d_rho : Mad rho nq x (K ((1)) 0) (K ((1)) 0)) (d_n2 : Noise n2 rho (K ((2)) 0) O O) (k_n2 : Chk n2) (d_e : Noise e rho n2 (K ((1)) 0) (K ((1)) 0)) (d_v4 : Mad v4 (K (-(1)) 0) k O O) (d_v5 : Mad v5 v4 rho v4 e) (d_z0 : Mad z0 nq v5 O O)
inductive Cs0 (co si x C S : TM) : Prop
  | mk (x2 v2 : TM) (d_x2 : Mad x2 x x O O) (k_x2 : Chk x2) (d_co : CompS co C x2 O O) (d_v2 : CompS v2 S x2 O O) (d_si : Mad si x v2 O O)
inductive Cs (co si c r C S : TM) : Prop
  | mk (c0 s0 c1 s1 v4 v5 v6 : TM) (bCs0 : Cs0 c0 s0 c C S) (bCs0' : Cs0 c1 s1 r C S) (d_v4 : Mad v4 (K ((4)) 0) c0 O O) (d_v5 : Mad v5 (K ((4)) 0) s0 O O) (d_v6 : Mad v6 (K (-(1)) 0) v5 O O) (d_co : Mad co v4 c1 v6 s1) (d_si : Mad si v5 c1 v4 s1)
inductive FRootF (i : ℕ → Fr) (o : Fr) : Prop
  | mk (C S c a b sb sa co si eps TV : TM) (d_C : Ld C (i 8 0)) (d_S : Ld S (i 8 1)) (m_c : Any0 c) (m_a : Any1 a) (d_b : Mad b (K ((1)) 0) a (K ((1)) 0) (K ((1)) 0)) (bRcp : Rcp sb (K ((5/4)) 0) (K ((1)) 0)) (d_sa : Mad sa (K (-(1)) 0) sb O O) (bCs : Cs co si (K (-(1/4)) 0) (K ((5/16)) 1) C S) (o0 : Ld (o 0) c) (o1 : Ld (o 1) (K ((1/4)) 0)) (o2 : Ld (o 2) si) (o3 : Ld (o 3) co) (o4 : Ld (o 4) O) (o5 : Ld (o 5) (K ((1)) 0)) (o17 : Ld (o 17) co) (o6 : Ld (o 6) sa) (o7 : Ld (o 7) sb) (o8 : Ld (o 8) a) (o9 : Ld (o 9) b) (m_eps : Any0 eps) (o23 : Ld (o 23) eps) (m_TV : Any0 TV) (o24 : Ld (o 24) TV)
inductive FGoalO (i : ℕ → Fr) (o : Fr) : Prop
  | mk (c r a b Pr dr Dm de et P d D eps TV : TM) (m_c : Any0 c) (m_r : Any0 r) (m_a : Any1 a) (m_b : Any1 b) (m_Pr : Any4 Pr) (o18 : Ld (o 18) Pr) (m_dr : Any5 dr) (o19 : Ld (o 19) dr) (m_Dm : Any0 Dm) (o20 : Ld (o 20) Dm) (m_de : Any4 de) (o21 : Ld (o 21) de) (m_et : Any4 et) (o22 : Ld (o 22) et) (d_P : Mad P (K ((1)) 1) de (K ((1)) 0) Pr) (d_d : Mad d (K ((1)) 256) et (K ((1)) 0) dr) (d_D : Noise D Dm (K ((1)) 0) O O) (o0 : Ld (o 0) c) (o1 : Ld (o 1) r) (o2 : Ld (o 2) P) (o3 : Ld (o 3) d) (o4 : Ld (o 4) D) (o5 : Ld (o 5) (K ((1)) 0)) (k7_a : Chk7 a) (k7_b : Chk7 b) (o8 : Ld (o 8) a) (o9 : Ld (o 9) b) (m_eps : Any0 eps) (o23 : Ld (o 23) eps) (m_TV : Any7 TV) (o24 : Ld (o 24) TV)
inductive Trit (y : TM) : Prop
  | mk (e ky : TM) (m_e : Any0 e) (d_y : Scale y (K ((1)) 0) e) (d_ky : Mad ky (K ((1/2)) 0) y O O) (k_ky : Chk ky)
inductive Inver (m z0 x k : TM) : Prop
  | mk (xm : TM) (m_m : Any0 m) (d_xm : Scale xm x m) (bRcp : Rcp z0 xm k)
inductive Recip (f m : TM) : Prop
  | mk (kf : TM) (d_f : Divi f (K ((1)) 0) m) (d_kf : Mad kf (K ((1)) 0) (K ((1)) 0) (K (-(1)) 0) f) (k_kf : Chk kf)
inductive Canon (n y m c1 ch sh cn sn ir w DP rho i1 ly F c r P C S K2 : TM) : Prop
  | mk (k nr rt v5 v9 v10 DP0 v20 v22 v23 : TM) (m_k : Any0 k) (m_n : Any0 n) (bTrit : Trit y) (m_nr : Any0 nr) (d_rt : Mad rt r (K ((1)) 65536) O O) (d_v5 : Scale v5 (K ((1/4)) 0) k) (d_c1 : Mad c1 (K ((1)) 0) c (K ((1)) 0) v5) (bCs : Cs ch sh c1 rt C S) (d_v9 : Mad v9 (K ((2)) 0) sh O O) (d_v10 : Mad v10 (K (-(1)) 0) v9 O O) (d_cn : Mad cn v10 sh (K ((1)) 0) (K ((1)) 0)) (d_sn : Mad sn v9 ch O O) (bInver : Inver m ir r (K ((1)) 0)) (d_w : Mad w ir K2 O O) (d_DP0 : Deriv DP0 P nr) (d_DP : Scale DP DP0 m) (bRecip : Recip rho nr) (bRecip' : Recip i1 n) (d_v20 : Mad v20 (K ((5/4)) 0) i1 O O) (d_ly : Mad ly y v20 O O) (d_v22 : Mad v22 (K (-(5/4)) 0) sn ly cn) (d_v23 : Mad v23 (K ((1/2)) 0) i1 O O) (d_F : Mad F v23 P (K ((1)) 0) v22)
inductive Slope (z0 DP rho Y : TM) : Prop
  | mk (kn : TM) (d_kn : Noise kn Y (K ((1)) 0) (K ((1)) 0) rho) (k_kn : Chk kn) (k_Y : Chk Y) (d_z0 : CompT z0 DP Y O O)
inductive Flight (c2 r2 i4 Y h2 cc Lc Jo P C S m ch sh cn sn ir w DP rho i1 ly F : TM) : Prop
  | mk (kr rt cb sb v7 v8 v9 L v11 v12 Y1 nq v15 v16 v17 v18 v19 v20 dl e Yb v24 v25 v26 v27 DPb v29 rh krh Y2 v34 v35 DPY Pi gk g v43 v44 v46 kP kp v49 kL : TM) (m_c2 : Any0 c2) (m_r2 : Any0 r2) (d_kr : Mad kr (K ((1)) 0) (K ((1)) 0) (K (-(1)) 0) r2) (k_kr : Chk kr) (d_rt : Mad rt r2 (K ((1)) 65536) O O) (bCs : Cs cb sb c2 rt C S) (d_i4 : Mad i4 (K ((1/4)) 0) i1 O O) (d_v7 : Mad v7 (K (-(1)) 0) sb O O) (d_v8 : Mad v8 (K ((1/2)) 0) i1 O O) (d_v9 : Mad v9 (K (-(1)) 0) i4 O O) (d_L : Mad L (K ((5/4)) 0) cn ly sn) (d_v11 : Mad v11 (K (-(1)) 0) w O O) (d_v12 : Mad v12 v11 v8 O O) (m_Y1 : Any7 Y1) (m_nq : Any7 nq) (k_Y1 : Chk Y1) (d_v15 : CompT v15 ch Y1 O O) (d_v16 : CompT v16 sh Y1 O O) (d_v17 : Mad v17 sb v15 cb v16) (d_v18 : CompT v18 F Y1 v8 v17) (d_v19 : Scale v19 v18 m) (d_v20 : Mad v20 v11 nq O O) (d_dl : Mad dl v20 v19 O O) (d_e : Nrm e dl (K ((2)) 0) (K ((1)) 0) (K ((1/18014398509481984)) 0)) (d_Yb : Noise Yb e (K ((1)) 0) (K ((1)) 0) Y1) (k_Yb : Chk Yb) (d_v24 : CompT v24 ch Yb O O) (d_v25 : CompT v25 sh Yb O O) (d_v26 : Mad v26 cb v24 v7 v25) (d_v27 : CompT v27 L Yb v9 v26) (bSlope : Slope DPb DP rho Yb) (d_v29 : Mad v29 v12 DPb (K ((1)) 0) v27) (d_rh : Mad rh nq v29 (K ((1)) 0) (K ((1)) 0)) (d_krh : Noise krh rh (K ((2)) 0) O O) (k_krh : Chk krh) (d_Y2 : Mad Y2 (K ((1)) 0) Y1 (K ((1)) 0) dl) (d_Y : Noise Y rh e (K ((1)) 0) Y2) (k_Y : Chk Y) (d_v34 : CompT v34 ch Y O O) (d_v35 : CompT v35 sh Y O O) (d_h2 : Mad h2 sb v34 cb v35) (d_cc : Mad cc cb v34 v7 v35) (d_Lc : CompT Lc L Y v9 cc) (bSlope' : Slope DPY DP rho Y) (d_Pi : Mad Pi v12 DPY (K ((1)) 0) Lc) (d_gk : Mad gk i4 ir O O) (bRcp : Rcp g Pi gk) (d_v43 : Mad v43 r2 cc O O) (d_v44 : Mad v44 v43 g O O) (d_Jo : Scale Jo v44 m) (d_v46 : CompT v46 P Y O O) (d_kP : Mad kP (K ((13/16)) 0) v46 O O) (k_kP : Chk kP) (d_kp : Mad kp w DPY O O) (k_kp : Chk kp) (d_v49 : CompT v49 L Y O O) (d_kL : Mad kL (K (-(1/2)) 0) v49 (K ((1)) 0) (K ((1)) 0)) (k_kL : Chk kL)
inductive Pivot (Pd DY q J WJ d D W y i1 i4 Y cc Lc Jo : TM) : Prop
  | mk (v0 v1 v2 v3 kl v5 v10 v12 v13 kpi : TM) (d_v0 : Mad v0 (K (-(1)) 0) i4 O O) (d_v1 : Mad v1 y y O O) (d_v2 : Mad v2 (K ((2)) 0) (K ((1)) 0) (K (-(2)) 0) v1) (d_v3 : Mad v3 (K ((1)) 0) (K ((1)) 0) (K (-(1)) 0) i1) (d_kl : Mad kl v2 v3 O O) (k_kl : Chk kl) (k_Y : Chk Y) (d_v5 : CompT v5 d Y O O) (d_Pd : Mad Pd v0 v5 (K ((1)) 0) Lc) (d_DY : CompT DY D Y O O) (bRcp : Rcp q Pd i4) (d_J : Mad J cc q O O) (d_v10 : CompT v10 W Y O O) (d_WJ : Mad WJ v10 Jo O O) (d_v12 : Noise v12 DY (K ((1)) 0) (K ((1)) 0) (K ((45/32)) 0)) (d_v13 : Mad v13 v0 v12 (K ((1)) 0) Pd) (d_kpi : Mad kpi (K (-(1/2)) 0) v13 (K ((1)) 0) (K ((1)) 0)) (k_kpi : Chk kpi)
inductive Labels (A d2 D2 Kf DY q J cc Kp Kx : TM) : Prop
  | mk (v0 v1 z v3 v4 v8 : TM) (d_v0 : Mad v0 DY q O O) (d_v1 : Mad v1 (K ((4)) 0) v0 O O) (d_z : Mad z v1 v0 O O) (k_z : Chk z) (d_v3 : CompS v3 Kx z O O) (d_v4 : Mad v4 v3 J O O) (d_d2 : Mad d2 cc v4 (K ((1)) 0) cc) (d_Kf : Mad Kf J v4 O O) (d_D2 : Mad D2 DY Kf O O) (d_v8 : CompS v8 Kp z O O) (d_A : Mad A v8 q O O)
inductive Norml (f z0 x : TM) : Prop
  | mk (m : TM) (m_m : Any0 m) (bRecip : Recip f m) (d_z0 : Scale z0 x m)
inductive Range (Qa Qb sa sb : TM) : Prop
  | mk (v2 ks : TM) (d_Qa : Mad Qa (K ((1)) 0) (K ((1)) 1) (K (-(1)) 0) sa) (d_Qb : Mad Qb (K ((1)) 0) sb (K (-(1)) 0) (K ((1)) 1)) (d_v2 : Mad v2 (K ((1)) 0) sa (K (-(1)) 0) sb) (d_ks : Mad ks (K ((1/2)) 0) v2 (K ((1)) 0) (K ((1)) 0)) (k_ks : Chk ks)
inductive Below (x Qa Qb : TM) : Prop
  | mk (pa pb v2 v3 v4 ko : TM) (m_pa : Any1 pa) (m_pb : Any1 pb) (d_v2 : Nrm v2 pa (K ((1)) 0) (K ((1)) 0) pa) (d_v3 : Nrm v3 pb (K ((1)) 0) (K ((1)) 0) pb) (d_v4 : Mad v4 v2 Qa v3 Qb) (d_ko : Mad ko (K ((1)) 0) x (K ((1)) 0) v4) (k_ko : Chk ko)
inductive StepEnd (Ya a Y r r2 cc1 sn P h2 y1 y4 y5 Qa Qb : TM) : Prop
  | mk (v1 v2 v3 v4 u1 u2 v7 u3 v9 u4 : TM) (k_a : Chk a) (d_Ya : CompT Ya Y a O O) (d_v1 : Mad v1 r2 a (K ((1)) 0) cc1) (d_v2 : Mad v2 r Ya (K ((1)) 0) v1) (k_Ya : Chk Ya) (d_v3 : CompT v3 sn Ya O O) (d_v4 : Mad v4 y5 v3 (K ((1)) 0) y1) (d_u1 : Mad u1 (K (-(1)) 0) v2 (K ((1/2)) 0) (K ((1)) 0)) (d_u2 : Mad u2 (K ((1)) 0) v2 (K ((1/2)) 0) (K ((1)) 0)) (d_v7 : CompT v7 P Ya O O) (d_u3 : Mad u3 y4 v7 (K ((1)) 0) v4) (d_v9 : CompT v9 h2 a O O) (d_u4 : Mad u4 y4 v9 (K ((1)) 0) v4) (bBelow : Below u1 Qa Qb) (bBelow' : Below u2 Qa Qb) (bBelow'' : Below u3 Qa Qb) (bBelow''' : Below u4 Qa Qb)
inductive IntegO (z0 A a b e : TM) : Prop
  | mk (a1 b1 Ha H J : TM) (d_a1 : Mad a1 (K ((1)) 0) a O O) (d_b1 : Mad b1 (K ((1)) 0) b O O) (k7_a : Chk7 a) (d_Ha : Back Ha a1 a O O) (k7_b : Chk7 b) (d_H : Back H b1 b (K (-(1)) 0) Ha) (d_J : AvgT J H) (d_z0 : Mad1 z0 J A (K ((1)) 0) e)
inductive FStepO (i : ℕ → Fr) (o : Fr) : Prop
  | mk (c r P d D W C S K2 n y m c1 ch sh cn sn ir w DP rho i1 ly F c2 r2 i4 Y h2 cc Lc Jo Kp Pd DY q J WJ Kx A d2 D2 Kf WA WK f W2 cc1 Qa Qb y4 y5 v52 y1 a Ya b Yb V9 : TM) (d_c : Ld c (i 0 0)) (d_r : Ld r (i 0 1)) (d_P : Ld P (i 0 2)) (d_d : Ld d (i 0 3)) (d_D : Ld D (i 0 4)) (d_W : Ld W (i 0 5)) (d_C : Ld C (i 8 0)) (d_S : Ld S (i 8 1)) (d_K2 : Ld K2 (i 8 4)) (bCanon : Canon n y m c1 ch sh cn sn ir w DP rho i1 ly F c r P C S K2) (bFlight : Flight c2 r2 i4 Y h2 cc Lc Jo P C S m ch sh cn sn ir w DP rho i1 ly F) (d_Kp : Ld Kp (i 8 2)) (bPivot : Pivot Pd DY q J WJ d D W y i1 i4 Y cc Lc Jo) (d_Kx : Ld Kx (i 8 3)) (bLabels : Labels A d2 D2 Kf DY q J cc Kp Kx) (d_WA : Mad WA WJ A O O) (d_WK : Mad WK WJ Kf O O) (bNorml : Norml f W2 WK) (d_cc1 : Mad cc1 (K ((1)) 0) c2 (K ((1)) 0) c1) (bRange : Range Qa Qb (K (-(1)) 0) (K ((1)) 0)) (d_y4 : Mad y4 (K ((1/4)) 0) y O O) (d_y5 : Mad y5 (K (-(5/2)) 0) y4 O O) (d_v52 : Mad v52 (K ((5)) 0) y4 O O) (d_y1 : Mad y1 v52 y O O) (m_a : Any1 a) (k7_a : Chk7 a) (bStepEnd : StepEnd Ya a Y r r2 cc1 sn P h2 y1 y4 y5 Qa Qb) (m_b : Any1 b) (k7_b : Chk7 b) (bStepEnd' : StepEnd Yb b Y r r2 cc1 sn P h2 y1 y4 y5 Qa Qb) (bIntegO : IntegO V9 WA a b O) (o10 : Ld (o 10) V9) (o0 : Ld (o 0) c2) (o1 : Ld (o 1) r2) (o2 : Ld (o 2) h2) (o3 : Ld (o 3) d2) (o4 : Ld (o 4) D2) (o5 : Ld (o 5) W2) (o8 : Ld (o 8) Ya) (o9 : Ld (o 9) Yb) (o13 : Ld (o 13) a) (o14 : Ld (o 14) b) (o15 : Ld (o 15) f) (k7_Y : Chk7 Y) (o16 : Ld (o 16) Y)
inductive Primt (z0 A a b : TM) : Prop
  | mk (Ab Fa Fb v3 : TM) (d_Ab : AvgT Ab A) (k_a : Chk a) (d_Fa : CompT Fa Ab a O O) (k_b : Chk b) (d_Fb : CompT Fb Ab b O O) (d_v3 : Mad v3 (K (-(1)) 0) a O O) (d_z0 : Mad z0 b Fb v3 Fa)
inductive Prims (z0 A a b : TM) : Prop
  | mk (Ab Fa Fb v3 : TM) (d_Ab : AvgS Ab A) (k_a : Chk a) (d_Fa : CompS Fa Ab a O O) (k_b : Chk b) (d_Fb : CompS Fb Ab b O O) (d_v3 : Mad v3 (K (-(1)) 0) a O O) (d_z0 : Mad z0 b Fb v3 Fa)
inductive IntegC (z0 A W0 sa sb a b : TM) : Prop
  | mk (u1 u2 : TM) (bPrimt : Primt u1 A a b) (d_u2 : Mad u2 W0 u1 O O) (bPrims : Prims z0 u2 sa sb)
inductive FStepC (i : ℕ → Fr) (o : Fr) : Prop
  | mk (c r P d D W W0 C S K2 n y m c1 ch sh cn sn ir w DP rho i1 ly F c2 r2 i4 Y h2 cc Lc Jo Kp Pd DY q J WJ Kx A d2 D2 Kf WA WK f W2 sa sb cc1 Qa Qb y4 y5 v55 y1 a Ya b Yb Vi : TM) (d_c : Ld c (i 0 0)) (d_r : Ld r (i 0 1)) (d_P : Ld P (i 0 2)) (d_d : Ld d (i 0 3)) (d_D : Ld D (i 0 4)) (d_W : Ld W (i 0 5)) (d_W0 : Ld W0 (i 0 17)) (d_C : Ld C (i 8 0)) (d_S : Ld S (i 8 1)) (d_K2 : Ld K2 (i 8 4)) (bCanon : Canon n y m c1 ch sh cn sn ir w DP rho i1 ly F c r P C S K2) (bFlight : Flight c2 r2 i4 Y h2 cc Lc Jo P C S m ch sh cn sn ir w DP rho i1 ly F) (d_Kp : Ld Kp (i 8 2)) (bPivot : Pivot Pd DY q J WJ d D W y i1 i4 Y cc Lc Jo) (d_Kx : Ld Kx (i 8 3)) (bLabels : Labels A d2 D2 Kf DY q J cc Kp Kx) (d_WA : Mad WA WJ A O O) (d_WK : Mad WK WJ Kf O O) (bNorml : Norml f W2 WK) (m_sa : Any0 sa) (k_sa : Chk sa) (m_sb : Any0 sb) (k_sb : Chk sb) (d_cc1 : Mad cc1 (K ((1)) 0) c2 (K ((1)) 0) c1) (bRange : Range Qa Qb sa sb) (d_y4 : Mad y4 (K ((1/4)) 0) y O O) (d_y5 : Mad y5 (K (-(5/2)) 0) y4 O O) (d_v55 : Mad v55 (K ((5)) 0) y4 O O) (d_y1 : Mad y1 v55 y O O) (m_a : Any1 a) (k_a : Chk a) (bStepEnd : StepEnd Ya a Y r r2 cc1 sn P h2 y1 y4 y5 Qa Qb) (m_b : Any1 b) (k_b : Chk b) (bStepEnd' : StepEnd Yb b Y r r2 cc1 sn P h2 y1 y4 y5 Qa Qb) (bIntegC : IntegC Vi WA W0 sa sb a b) (o10 : Ld (o 10) Vi) (o0 : Ld (o 0) c2) (o1 : Ld (o 1) r2) (o2 : Ld (o 2) h2) (o3 : Ld (o 3) d2) (o4 : Ld (o 4) D2) (o5 : Ld (o 5) W2) (o17 : Ld (o 17) W0) (o6 : Ld (o 6) sa) (o7 : Ld (o 7) sb) (o8 : Ld (o 8) Ya) (o9 : Ld (o 9) Yb) (o11 : Ld (o 11) sa) (o12 : Ld (o 12) sb) (o13 : Ld (o 13) a) (o14 : Ld (o 14) b) (o15 : Ld (o 15) f)
inductive LabelsR (A d2 D2 Kf Pd J cc n Kp Kn : TM) : Prop
  | mk (v v2 v4 v8 v16 v5 v6 w w1 v1 iw iv x xv v14 z v16' zv kN v19 v20 v21 v22 v24 : TM) (m_v : Any0 v) (d_v2 : Mad v2 v v O O) (d_v4 : Mad v4 v2 v2 O O) (d_v8 : Mad v8 v4 v4 O O) (d_v16 : Mad v16 v8 v8 O O) (d_v5 : Scale v5 v16 n) (d_v6 : Mad v6 (K ((4)) 0) v5 O O) (d_w : Mad w v6 Pd O O) (d_w1 : Mad w1 (K ((1)) 0) w (K ((1)) 0) (K ((1)) 0)) (d_v1 : Mad v1 (K ((1)) 0) v (K ((1)) 0) (K ((1)) 0)) (bRcp : Rcp iw w1 (K ((1)) 0)) (bRcp' : Rcp iv v1 (K ((1)) 0)) (d_x : Mad x (K (-(2)) 0) iw (K ((1)) 0) (K ((1)) 0)) (d_xv : Mad xv (K (-(2)) 0) iv (K ((1)) 0) (K ((1)) 0)) (d_v14 : Mad v14 (K ((4)) 0) x O O) (d_z : Mad z v14 x O O) (d_v16' : Mad v16' (K ((4)) 0) xv O O) (d_zv : Mad zv v16' xv O O) (d_kN : Scale kN Kn n) (k_kN : Chk kN) (d_v19 : Mad v19 (K ((1/8)) 0) x O O) (d_v20 : Mad v20 (K (-(2)) 0) xv O O) (k_z : Chk z) (d_v21 : CompS v21 Kp z O O) (k_zv : Chk zv) (d_v22 : CompS v22 Kp zv O O) (d_A : Mad A v19 v21 v20 v22) (d_v24 : Mad v24 (K ((1/2)) 0) J O O) (d_D2 : Mad D2 cc v24 O O) (d_d2 : Mad d2 (K ((1)) 0) cc (K ((1)) 0) D2) (d_Kf : Mad Kf (K (-(1/8)) 0) D2 O O)
inductive FStepR (i : ℕ → Fr) (o : Fr) : Prop
  | mk (c r P d D W W0 C S K2 n y m c1 ch sh cn sn ir w DP rho i1 ly F c2 r2 i4 Y h2 cc Lc Jo Kp Pd DY q J WJ Kn A d2 D2 Kf WA WK f W2 sa sb cc1 Qa Qb y4 y5 v55 y1 a Ya b Yb Vi : TM) (d_c : Ld c (i 0 0)) (d_r : Ld r (i 0 1)) (d_P : Ld P (i 0 2)) (d_d : Ld d (i 0 3)) (d_D : Ld D (i 0 4)) (d_W : Ld W (i 0 5)) (d_W0 : Ld W0 (i 0 17)) (d_C : Ld C (i 8 0)) (d_S : Ld S (i 8 1)) (d_K2 : Ld K2 (i 8 4)) (bCanon : Canon n y m c1 ch sh cn sn ir w DP rho i1 ly F c r P C S K2) (bFlight : Flight c2 r2 i4 Y h2 cc Lc Jo P C S m ch sh cn sn ir w DP rho i1 ly F) (d_Kp : Ld Kp (i 8 2)) (bPivot : Pivot Pd DY q J WJ d D W y i1 i4 Y cc Lc Jo) (d_Kn : Ld Kn (i 8 5)) (bLabelsR : LabelsR A d2 D2 Kf Pd J cc n Kp Kn) (d_WA : Mad WA WJ A O O) (d_WK : Mad WK WJ Kf O O) (bNorml : Norml f W2 WK) (m_sa : Any0 sa) (k_sa : Chk sa) (m_sb : Any0 sb) (k_sb : Chk sb) (d_cc1 : Mad cc1 (K ((1)) 0) c2 (K ((1)) 0) c1) (bRange : Range Qa Qb sa sb) (d_y4 : Mad y4 (K ((1/4)) 0) y O O) (d_y5 : Mad y5 (K (-(5/2)) 0) y4 O O) (d_v55 : Mad v55 (K ((5)) 0) y4 O O) (d_y1 : Mad y1 v55 y O O) (m_a : Any1 a) (k_a : Chk a) (bStepEnd : StepEnd Ya a Y r r2 cc1 sn P h2 y1 y4 y5 Qa Qb) (m_b : Any1 b) (k_b : Chk b) (bStepEnd' : StepEnd Yb b Y r r2 cc1 sn P h2 y1 y4 y5 Qa Qb) (bIntegC : IntegC Vi WA W0 sa sb a b) (o10 : Ld (o 10) Vi) (o0 : Ld (o 0) c2) (o1 : Ld (o 1) r2) (o2 : Ld (o 2) h2) (o3 : Ld (o 3) d2) (o4 : Ld (o 4) D2) (o5 : Ld (o 5) W2) (o17 : Ld (o 17) W0) (o6 : Ld (o 6) sa) (o7 : Ld (o 7) sb) (o8 : Ld (o 8) Ya) (o9 : Ld (o 9) Yb) (o11 : Ld (o 11) sa) (o12 : Ld (o 12) sb) (o13 : Ld (o 13) a) (o14 : Ld (o 14) b) (o15 : Ld (o 15) f)
inductive Antis (z0 p0 p1 : TM) : Prop
  | mk (av : TM) (d_av : AvgS av p1) (d_z0 : Mad z0 (K ((1)) 1) av (K ((1)) 0) p0)
inductive Subst (c2 r2 P2 d2 D2 Ws W0s c r P d D W W0 y0 y1 ph : TM) : Prop
  | mk (Y v3 v5 v7 v9 : TM) (d_Y : Mad Y y1 (K ((1)) 65536) (K ((1)) 0) y0) (d_c2 : Mad c2 r y0 (K ((1)) 0) c) (d_r2 : Mad r2 r y1 O O) (k_Y : Chk Y) (d_v3 : CompT v3 P Y O O) (k_ph : Chk ph) (d_P2 : CompS P2 v3 ph O O) (d_v5 : CompT v5 d Y O O) (d_d2 : CompS d2 v5 ph O O) (d_v7 : CompT v7 D Y O O) (d_D2 : CompS D2 v7 ph O O) (d_v9 : CompT v9 W Y O O) (d_Ws : CompS Ws v9 ph O O) (d_W0s : CompS W0s W0 ph O O)
inductive FRepar (i : ℕ → Fr) (o : Fr) : Prop
  | mk (c r P d D W W0 a b y0 y1 p0 p1 sa sb ph c2 r2 P2 d2 D2 Ws W0s ka ik v25 W1 f1 W2 v29 W01 f2 W02 f m iy v36 v37 a2 v39 v40 b2 s0 s1 : TM) (d_c : Ld c (i 0 0)) (d_r : Ld r (i 0 1)) (d_P : Ld P (i 0 2)) (d_d : Ld d (i 0 3)) (d_D : Ld D (i 0 4)) (d_W : Ld W (i 0 5)) (d_W0 : Ld W0 (i 0 17)) (m_a : Any1 a) (k_a : Chk a) (m_b : Any1 b) (k_b : Chk b) (m_y0 : Any0 y0) (m_y1 : Any0 y1) (m_p0 : Any0 p0) (m_p1 : Any1 p1) (m_sa : Any0 sa) (m_sb : Any0 sb) (bAntis : Antis ph p0 p1) (k_ph : Chk ph) (bSubst : Subst c2 r2 P2 d2 D2 Ws W0s c r P d D W W0 y0 y1 ph) (m_ka : Any1 ka) (bRcp : Rcp ik ka (K ((1)) 0)) (d_v25 : Mad v25 y1 ik O O) (d_W1 : Mad W1 v25 Ws O O) (bNorml : Norml f1 W2 W1) (d_v29 : Mad v29 p1 ka O O) (d_W01 : Mad W01 v29 W0s O O) (bNorml' : Norml f2 W02 W01) (d_f : Mad f f1 f2 O O) (bInver : Inver m iy y1 (K ((1)) 0)) (d_v36 : CompS v36 a ph (K (-(1)) 0) y0) (d_v37 : Scale v37 v36 m) (d_a2 : Mad a2 iy v37 O O) (k_a2 : Chk a2) (d_v39 : CompS v39 b ph (K (-(1)) 0) y0) (d_v40 : Scale v40 v39 m) (d_b2 : Mad b2 iy v40 O O) (k_b2 : Chk b2) (k_sa : Chk sa) (d_s0 : CompS s0 ph sa O O) (k_sb : Chk sb) (d_s1 : CompS s1 ph sb O O) (o0 : Ld (o 0) c2) (o1 : Ld (o 1) r2) (o2 : Ld (o 2) P2) (o3 : Ld (o 3) d2) (o4 : Ld (o 4) D2) (o5 : Ld (o 5) W2) (o17 : Ld (o 17) W02) (o10 : Ld (o 10) O) (o6 : Ld (o 6) s0) (o7 : Ld (o 7) s1) (o8 : Ld (o 8) a) (o9 : Ld (o 9) b) (o11 : Ld (o 11) sa) (o12 : Ld (o 12) sb) (o13 : Ld (o 13) a2) (o14 : Ld (o 14) b2) (o15 : Ld (o 15) f)
inductive Flg (x y : TM) : Prop
  | mk (e : TM) (bTrit : Trit e) (d_x : Mad x e e O O) (d_y : Mad y (K ((1)) 0) (K ((1)) 0) (K (-(1)) 0) x)
inductive Antit (z0 p0 p1 : TM) : Prop
  | mk (av : TM) (d_av : AvgT av p1) (d_z0 : Mad z0 (K ((1)) 65536) av (K ((1)) 0) p0)
inductive SlivC (z0 W W0 e0 v : TM) : Prop
  | mk (e1 : TM) (d_e1 : Noise e1 W0 e0 O O) (d_z0 : Noise z0 W e1 (K ((1)) 0) v)
inductive FFan (i : ℕ → Fr) (o : Fr) : Prop
  | mk (c r P d D W W0 es fs et ft t1 l x y0 y1 p0 p1 sg t0 s0 s1 v22 v23 ph ro no v27 c2 r2 P2 d2 D2 Ws W0s v35 v36 v37 v38 v39 W1 f W2 sa sb a b a2 b2 v49 v50 mis e0 V9 : TM) (d_c : Ld c (i 0 0)) (d_r : Ld r (i 0 1)) (d_P : Ld P (i 0 2)) (d_d : Ld d (i 0 3)) (d_D : Ld D (i 0 4)) (d_W : Ld W (i 0 5)) (d_W0 : Ld W0 (i 0 17)) (bFlg : Flg es fs) (bFlg' : Flg et ft) (m_W0 : Mask1 W0) (m_t1 : Any0 t1) (m_l : Any0 l) (m_x : Any1 x) (m_y0 : Any0 y0) (m_y1 : Any0 y1) (m_p0 : Any0 p0) (m_p1 : Any4 p1) (bAntit : Antit sg p0 p1) (d_t0 : Mad t0 (K (-(1)) 0) t1 O O) (k_t0 : Chk t0) (d_s0 : CompT s0 sg t0 O O) (k_t1 : Chk t1) (d_s1 : CompT s1 sg t1 O O) (d_v22 : Mad v22 (K ((1)) 0) sg (K (-(1)) 0) s0) (d_v23 : Mad v23 l (K ((1)) 1) (K ((1)) 0) (K ((1/2)) 0)) (d_ph : Mad ph v23 v22 (K ((1)) 0) s0) (k_ph : Chk ph) (bRcp : Rcp ro l (K ((1/2)) 0)) (k_ro : Chk ro) (d_no : Mad no (K (-(1)) 0) ro O O) (d_v27 : Mad v27 y1 t1 (K ((1)) 0) y0) (bSubst : Subst c2 r2 P2 d2 D2 Ws W0s c r P d D W W0 y0 y1 ph) (d_v35 : Mad v35 l y1 O O) (d_v36 : Mad v36 (K ((1)) 0) fs (K (-(1)) 0) es) (d_v37 : Mad v37 v36 v35 O O) (d_v38 : Mad v38 v37 v22 O O) (d_v39 : Mad v39 v38 W0s O O) (d_W1 : Mad W1 v39 Ws O O) (bNorml : Norml f W2 W1) (d_sa : Mad sa fs s0 es s1) (d_sb : Mad sb fs s1 es s0) (k_x : Chk x) (d_a : Mad a ft x et v27) (d_b : Mad b ft v27 et x) (d_a2 : Mad a2 ft t0 et t1) (d_b2 : Mad b2 ft t1 et t0) (d_v49 : Mad v49 y1 (K ((1)) 65536) (K ((1)) 0) y0) (k_sg : Chk sg) (d_v50 : CompS v50 x sg (K (-(1)) 0) v49) (d_mis : Mad mis v50 p1 O O) (d_e0 : Noise e0 mis (K ((2)) 0) O O) (o0 : Ld (o 0) c2) (o1 : Ld (o 1) r2) (o2 : Ld (o 2) P2) (o3 : Ld (o 3) d2) (o4 : Ld (o 4) D2) (o5 : Ld (o 5) W2) (o17 : Ld (o 17) (K ((1)) 0)) (o6 : Ld (o 6) sa) (o7 : Ld (o 7) sb) (o8 : Ld (o 8) a) (o9 : Ld (o 9) b) (o11 : Ld (o 11) no) (o12 : Ld (o 12) ro) (o13 : Ld (o 13) a2) (o14 : Ld (o 14) b2) (o15 : Ld (o 15) f) (bSlivC : SlivC V9 W W0 e0 O) (o10 : Ld (o 10) V9)
inductive Dis (z0 x y k e : TM) : Prop
  | mk (df : TM) (d_df : Mad df (K ((1)) 0) x (K (-(1)) 0) y) (d_z0 : Noise z0 df k (K ((1)) 0) e)
inductive SlivO (z0 W e0 v : TM) : Prop
  | mk (v0 : TM) (d_v0 : Mad v0 (K ((2)) 0) e0 O O) (d_z0 : Noise z0 W v0 (K ((1)) 0) v)
inductive AdjO (z0 W a b c d v : TM) : Prop
  | mk (g1 g2 : TM) (bDis : Dis g1 a c (K ((4)) 0) O) (bDis' : Dis g2 b d (K ((4)) 0) g1) (bSlivO : SlivO z0 W g2 v)
inductive FFinO (i : ℕ → Fr) (o : Fr) : Prop
  | mk (W Aa Ab Ba Bb Vc Va TV eps tot v10 kf : TM) (d_W : Ld W (i 0 5)) (d_Aa : Ld Aa (i 2 8)) (d_Ab : Ld Ab (i 2 9)) (k7_Aa : Chk7 Aa) (k7_Ab : Chk7 Ab) (d_Ba : Ld Ba (i 3 8)) (d_Bb : Ld Bb (i 3 9)) (k7_Ba : Chk7 Ba) (k7_Bb : Chk7 Bb) (d_Vc : Ld Vc (i 2 10)) (bAdjO : AdjO Va W Aa Ab Ba Bb Vc) (d_TV : Ld TV (i 3 24)) (d_eps : Ld eps (i 3 23)) (d_tot : Mad tot (K ((1)) 0) Va (K (-(1)) 0) TV) (d_v10 : Mad v10 (K (-(63/64)) 0) eps (K ((1)) 0) (K ((1)) 0)) (d_kf : Noise kf tot (K ((1)) 0) (K ((1)) 0) v10) (k_kf : Chk kf)
inductive AdjC (z0 W W0 sa sb a b sc sd c d v : TM) : Prop
  | mk (g1 g2 g3 g4 : TM) (bDis : Dis g1 sa sc (K ((2)) 0) O) (bDis' : Dis g2 sb sd (K ((2)) 0) g1) (bDis'' : Dis g3 a c (K ((2)) 0) g2) (bDis''' : Dis g4 b d (K ((2)) 0) g3) (bSlivC : SlivC z0 W W0 g4 v)
inductive FFinC (i : ℕ → Fr) (o : Fr) : Prop
  | mk (W W0 Asa Asb Aa Ab Bsa Bsb Ba Bb Vc Va TV eps tot v15 kf : TM) (d_W : Ld W (i 0 5)) (d_W0 : Ld W0 (i 0 17)) (d_Asa : Ld Asa (i 2 6)) (d_Asb : Ld Asb (i 2 7)) (d_Aa : Ld Aa (i 2 8)) (d_Ab : Ld Ab (i 2 9)) (k_Asa : Chk Asa) (k_Asb : Chk Asb) (k_Aa : Chk Aa) (k_Ab : Chk Ab) (d_Bsa : Ld Bsa (i 3 6)) (d_Bsb : Ld Bsb (i 3 7)) (d_Ba : Ld Ba (i 3 8)) (d_Bb : Ld Bb (i 3 9)) (k_Bsa : Chk Bsa) (k_Bsb : Chk Bsb) (k_Ba : Chk Ba) (k_Bb : Chk Bb) (d_Vc : Ld Vc (i 2 10)) (bAdjC : AdjC Va W W0 Asa Asb Aa Ab Bsa Bsb Ba Bb Vc) (d_TV : Ld TV (i 3 24)) (d_eps : Ld eps (i 3 23)) (d_tot : Mad tot (K ((1)) 0) Va (K (-(1)) 0) TV) (d_v15 : Mad v15 (K (-(1)) 0) eps (K ((1)) 0) (K ((1)) 0)) (d_kf : Noise kf tot (K ((1)) 0) (K ((1)) 0) v15) (k_kf : Chk kf)
inductive Pull (z0 V1 Y k : TM) : Prop
  | mk (Vt dV e : TM) (m_Vt : Any7 Vt) (d_dV : Mad dV (K ((1)) 0) V1 (K (-(1)) 0) Vt) (d_e : Noise e dV k O O) (k7_Y : Chk7 Y) (d_z0 : Back z0 Vt Y (K ((1)) 0) e)
inductive FBackO (i : ℕ → Fr) (o : Fr) : Prop
  | mk (W Aa Ab Ba Bb Vc Va f VF V1 Ra Rb Y Y0 dY v15 ro om k v19 v20 amp V9 : TM) (d_W : Ld W (i 1 5)) (d_Aa : Ld Aa (i 2 8)) (d_Ab : Ld Ab (i 2 9)) (k7_Aa : Chk7 Aa) (k7_Ab : Chk7 Ab) (d_Ba : Ld Ba (i 1 13)) (d_Bb : Ld Bb (i 1 14)) (k7_Ba : Chk7 Ba) (k7_Bb : Chk7 Bb) (d_Vc : Ld Vc (i 2 10)) (bAdjO : AdjO Va W Aa Ab Ba Bb Vc) (d_f : Ld f (i 1 15)) (d_VF : Ld VF (i 1 10)) (d_V1 : Mad V1 f Va (K ((1)) 0) VF) (d_Ra : Ld Ra (i 1 8)) (d_Rb : Ld Rb (i 1 9)) (k7_Ra : Chk7 Ra) (k7_Rb : Chk7 Rb) (o8 : Ld (o 8) Ra) (o9 : Ld (o 9) Rb) (d_Y : Ld Y (i 1 16)) (m_Y0 : Any4 Y0) (d_dY : Mad dY (K ((1)) 0) Y (K (-(1)) 0) Y0) (d_v15 : Nrm v15 dY (K ((1)) 0) O O) (d_ro : Nrm ro Y0 (K ((1)) 0) (K ((1)) 0) v15) (k_ro : Chk ro) (d_om : Mad om (K ((1)) 0) (K ((1)) 0) (K (-(1)) 0) ro) (bRcp : Rcp k om (K ((1/2)) 0)) (d_v19 : Noise v19 dY k O O) (d_v20 : Mad v20 k v19 O O) (d_amp : Mad amp (K ((4)) 0) v20 (K ((1)) 0) (K ((1)) 0)) (bPull : Pull V9 V1 Y amp) (o10 : Ld (o 10) V9)
inductive FJoinO (i : ℕ → Fr) (o : Fr) : Prop
  | mk (W Aa Ab Ba Bb V1 V2 v g1 V9 : TM) (d_W : Ld W (i 0 5)) (d_Aa : Ld Aa (i 1 8)) (d_Ab : Ld Ab (i 1 9)) (k7_Aa : Chk7 Aa) (k7_Ab : Chk7 Ab) (d_Ba : Ld Ba (i 2 8)) (d_Bb : Ld Bb (i 2 9)) (k7_Ba : Chk7 Ba) (k7_Bb : Chk7 Bb) (d_V1 : Ld V1 (i 1 10)) (d_V2 : Ld V2 (i 2 10)) (d_v : Mad v (K ((1)) 0) V1 (K ((1)) 0) V2) (bDis : Dis g1 Ba Ab (K ((4)) 0) O) (bSlivO : SlivO V9 W g1 v) (o10 : Ld (o 10) V9) (o8 : Ld (o 8) Aa) (o9 : Ld (o 9) Bb)
inductive LookEnd (z0 a Xi Y : TM) : Prop
  | mk (Ph x0 x1 x2 x3 x4 x5 x6 : TM) (k_Xi : Chk Xi) (d_Ph : CompS Ph a Xi O O) (k7_a : Chk7 a) (d_x0 : Noise x0 a (K ((1)) 0) O O) (k_x0 : Chk x0) (d_x1 : CompT x1 Ph x0 O O) (k_x1 : Chk x1) (d_x2 : CompT x2 Ph x1 O O) (k_x2 : Chk x2) (d_x3 : CompT x3 Ph x2 O O) (k_x3 : Chk x3) (d_x4 : CompT x4 Ph x3 O O) (k_x4 : Chk x4) (d_x5 : CompT x5 Ph x4 O O) (k_x5 : Chk x5) (d_x6 : CompT x6 Ph x5 O O) (k_x6 : Chk x6) (d_z0 : CompT z0 Y x6 O O)
inductive Look (Y WY M er a b c r P d D W tc tr ta tb Pr dr Dm de et eps TV : TM) : Prop
  | mk (f0 f1 k ep v4 m ir v7 Jo v9 v10 v11 y0 v13 m1 id m2 ie v19 v20 Xi dX v23 v24 U v26 kD M1 v29 e1 Ya Yb : TM) (bFlg : Flg f0 f1) (m_k : Any0 k) (d_ep : Mad ep (K ((1)) 0) f1 (K (-(1)) 0) f0) (d_v4 : Mad v4 (K (-(1)) 0) ep O O) (bInver : Inver m ir r (K ((1)) 0)) (d_v7 : Scale v7 tr m) (d_Jo : Mad Jo ir v7 O O) (d_v9 : Scale v9 (K (-(1/4)) 0) k) (d_v10 : Mad v10 (K ((1)) 0) tc (K ((1)) 0) v9) (d_v11 : Mad v11 ep v10 (K (-(1)) 0) c) (d_y0 : Scale y0 v11 m) (d_v13 : Mad v13 ep Jo O O) (d_Y : Mad Y v13 (K ((1)) 65536) ir y0) (k_Y : Chk Y) (bInver' : Inver m1 id de ep) (bInver'' : Inver m2 ie et (K ((1)) 0)) (d_v19 : CompT v19 P Y v4 Pr) (d_v20 : Scale v20 v19 m1) (d_Xi : Mad Xi id v20 O O) (k_Xi : Chk Xi) (m_Xi : Mask5 Xi) (d_dX : CompS dX dr Xi O O) (d_v23 : CompT v23 d Y (K (-(1)) 0) dX) (d_v24 : Scale v24 v23 m2) (d_U : Mad U ie v24 O O) (k_U : Chk U) (d_v26 : Mad v26 (K ((1)) 0) (K ((1)) 0) (K (-(1)) 0) Dm) (d_kD : Noise kD D (K ((1)) 0) (K ((1)) 0) v26) (k_kD : Chk kD) (d_M1 : CompS1 M1 TV Xi O O) (d_v29 : CompT v29 W Y O O) (d_WY : Mad WY Jo v29 O O) (d_M : CompU1 M M1 U O O) (d_e1 : Noise e1 eps (K ((1)) 0) O O) (d_er : Noise er WY e1 O O) (bLookEnd : LookEnd Ya ta Xi Y) (bLookEnd' : LookEnd Yb tb Xi Y) (d_a : Mad a f1 Ya f0 Yb) (d_b : Mad b f1 Yb f0 Ya)
inductive FLookO (i : ℕ → Fr) (o : Fr) : Prop
  | mk (c r P d D W tc tr ta tb Pr dr Dm de et eps TV Y WY M er a b V1 V9 : TM) (d_c : Ld c (i 0 0)) (d_r : Ld r (i 0 1)) (d_P : Ld P (i 0 2)) (d_d : Ld d (i 0 3)) (d_D : Ld D (i 0 4)) (d_W : Ld W (i 0 5)) (d_tc : Ld tc (i 3 0)) (d_tr : Ld tr (i 3 1)) (d_ta : Ld ta (i 3 8)) (d_tb : Ld tb (i 3 9)) (d_Pr : Ld Pr (i 3 18)) (d_dr : Ld dr (i 3 19)) (d_Dm : Ld Dm (i 3 20)) (d_de : Ld de (i 3 21)) (d_et : Ld et (i 3 22)) (d_eps : Ld eps (i 3 23)) (d_TV : Ld TV (i 3 24)) (bLook : Look Y WY M er a b c r P d D W tc tr ta tb Pr dr Dm de et eps TV) (d_V1 : Mad1 V1 M WY (K ((1)) 0) er) (bPull : Pull V9 V1 Y (K ((1)) 0)) (o10 : Ld (o 10) V9) (o8 : Ld (o 8) a) (o9 : Ld (o 9) b)
inductive Segment (T a b : TM) : Prop
  | mk (v0 v1 : TM) (d_v0 : Mad v0 (K ((1)) 0) (K ((1)) 0) (K ((1)) 0) (K ((1)) 65536)) (d_v1 : Mad v1 (K ((1/2)) 0) b (K (-(1/2)) 0) a) (d_T : Mad T v1 v0 (K ((1)) 0) a) (k_T : Chk T)
inductive Crude (A er P d D W T : TM) : Prop
  | mk (v0 v1 v2 z kz lo g : TM) (k_T : Chk T) (d_v0 : CompT v0 P T O O) (d_v1 : Mad v1 (K ((17/16)) 0) v0 O O) (d_v2 : CompT v2 d T v1 v0) (d_z : Noise z D (K ((1)) 0) (K ((1)) 0) v2) (d_kz : Noise kz z (K ((5/16)) 0) O O) (k_kz : Chk kz) (d_lo : Nrm lo z (K (-(1)) 0) (K ((1)) 0) (K ((7/2)) 0)) (bRcp : Rcp g lo (K ((1/2)) 0)) (d_A : Mad A g W O O) (d_er : CompT er A T O O)
inductive LeafO (z0 A er a b : TM) : Prop
  | mk (f0 f1 x0 k0 k1 g1 g2 g3 e1 e : TM) (bFlg : Flg f0 f1) (m_x0 : Any0 x0) (d_k0 : Mad k0 (K ((4)) 0) f0 O O) (d_k1 : Mad k1 (K ((1/2)) 0) f1 O O) (bDis : Dis g1 a x0 k1 O) (bDis' : Dis g2 b x0 k1 g1) (bDis'' : Dis g3 a b k0 g2) (d_e1 : Noise e1 er g3 O O) (d_e : Mad e (K ((2)) 0) e1 O O) (bIntegO : IntegO z0 A a b e)
inductive FLeafO (i : ℕ → Fr) (o : Fr) : Prop
  | mk (P d D W a b T A er V9 : TM) (d_P : Ld P (i 0 2)) (d_d : Ld d (i 0 3)) (d_D : Ld D (i 0 4)) (d_W : Ld W (i 0 5)) (m_a : Any1 a) (m_b : Any1 b) (k7_a : Chk7 a) (k7_b : Chk7 b) (bSegment : Segment T a b) (bCrude : Crude A er P d D W T) (bLeafO : LeafO V9 A er a b) (o10 : Ld (o 10) V9) (o8 : Ld (o 8) a) (o9 : Ld (o 9) b)
inductive CorrEnd (e y r c1 f1 Qa Qb : TM) : Prop
  | mk (v0 v1 u1 u2 u3 : TM) (d_v0 : Mad v0 r e (K ((1)) 0) c1) (d_v1 : Mad v1 y v0 O O) (d_u1 : Mad u1 (K ((1)) 0) (K ((1)) 0) (K (-(1)) 0) v1) (d_u2 : Mad u2 (K ((1)) 0) v1 (K ((7/8)) 0) (K ((1)) 0)) (k_e : Chk e) (d_u3 : CompT u3 f1 e (K ((1)) 0) (K ((1)) 0)) (bBelow : Below u1 Qa Qb) (bBelow' : Below u2 Qa Qb) (bBelow'' : Below u3 Qa Qb)
inductive Corr (A er r P d D W y c1 x w DP rho a b T Qa Qb : TM) : Prop
  | mk (q DPT kp v3 qT v5 rel krel v8 kd f1 v12 v13 : TM) (d_q : Mad q y P (K ((1)) 0) (K ((1)) 0)) (bSlope : Slope DPT DP rho T) (d_kp : Mad kp w DPT O O) (k_kp : Chk kp) (k_T : Chk T) (d_v3 : CompT v3 x T O O) (d_qT : CompT qT q T O O) (d_v5 : Mad v5 (K ((3)) 0) v3 O O) (d_rel : Noise rel qT (K ((3)) 0) (K ((3)) 0) v5) (d_krel : Mad krel (K ((3)) 0) rel O O) (k_krel : Chk krel) (d_v8 : CompT v8 d T O O) (d_kd : Noise kd D (K ((1)) 0) (K ((1)) 0) v8) (k_kd : Chk kd) (d_f1 : Mad f1 (K (-(5/2)) 0) x (K ((1)) 0) q) (d_A : Mad A x W O O) (d_v12 : CompT v12 W T O O) (d_v13 : Mad v13 v3 v12 O O) (d_er : Mad er v13 rel O O) (bCorrEnd : CorrEnd a y r c1 f1 Qa Qb) (bCorrEnd' : CorrEnd b y r c1 f1 Qa Qb)
inductive FCorO (i : ℕ → Fr) (o : Fr) : Prop
  | mk (c r P d D W C S K2 n y m c1 ch sh cn sn ir w DP rho i1 ly F a b T x Qa Qb A er V9 : TM) (d_c : Ld c (i 0 0)) (d_r : Ld r (i 0 1)) (d_P : Ld P (i 0 2)) (d_d : Ld d (i 0 3)) (d_D : Ld D (i 0 4)) (d_W : Ld W (i 0 5)) (d_C : Ld C (i 8 0)) (d_S : Ld S (i 8 1)) (d_K2 : Ld K2 (i 8 4)) (bCanon : Canon n y m c1 ch sh cn sn ir w DP rho i1 ly F c r P C S K2) (m_a : Any1 a) (m_b : Any1 b) (k7_a : Chk7 a) (k7_b : Chk7 b) (bSegment : Segment T a b) (d_x : Mad x y sn O O) (bRange : Range Qa Qb (K (-(1)) 0) (K ((1)) 0)) (bCorr : Corr A er r P d D W y c1 x w DP rho a b T Qa Qb) (bLeafO : LeafO V9 A er a b) (o10 : Ld (o 10) V9) (o8 : Ld (o 8) a) (o9 : Ld (o 9) b)
inductive FSlivO (i : ℕ → Fr) (o : Fr) : Prop
  | mk (W a b g V9 : TM) (d_W : Ld W (i 0 5)) (m_a : Any1 a) (m_b : Any1 b) (k7_a : Chk7 a) (k7_b : Chk7 b) (bDis : Dis g a b (K ((4)) 0) O) (bSlivO : SlivO V9 W g O) (o10 : Ld (o 10) V9) (o8 : Ld (o 8) a) (o9 : Ld (o 9) b)
inductive FBackC (i : ℕ → Fr) (o : Fr) : Prop
  | mk (W W0 Asa Asb Aa Ab Bsa Bsb Ba Bb Vc Va f VF V1 Rsa Rsb Ra Rb : TM) (d_W : Ld W (i 1 5)) (d_W0 : Ld W0 (i 1 17)) (d_Asa : Ld Asa (i 2 6)) (d_Asb : Ld Asb (i 2 7)) (d_Aa : Ld Aa (i 2 8)) (d_Ab : Ld Ab (i 2 9)) (k_Asa : Chk Asa) (k_Asb : Chk Asb) (k_Aa : Chk Aa) (k_Ab : Chk Ab) (d_Bsa : Ld Bsa (i 1 11)) (d_Bsb : Ld Bsb (i 1 12)) (d_Ba : Ld Ba (i 1 13)) (d_Bb : Ld Bb (i 1 14)) (k_Bsa : Chk Bsa) (k_Bsb : Chk Bsb) (k_Ba : Chk Ba) (k_Bb : Chk Bb) (d_Vc : Ld Vc (i 2 10)) (bAdjC : AdjC Va W W0 Asa Asb Aa Ab Bsa Bsb Ba Bb Vc) (d_f : Ld f (i 1 15)) (d_VF : Ld VF (i 1 10)) (d_V1 : Mad V1 f Va (K ((1)) 0) VF) (d_Rsa : Ld Rsa (i 1 6)) (d_Rsb : Ld Rsb (i 1 7)) (d_Ra : Ld Ra (i 1 8)) (d_Rb : Ld Rb (i 1 9)) (k_Rsa : Chk Rsa) (k_Rsb : Chk Rsb) (k_Ra : Chk Ra) (k_Rb : Chk Rb) (o6 : Ld (o 6) Rsa) (o7 : Ld (o 7) Rsb) (o8 : Ld (o 8) Ra) (o9 : Ld (o 9) Rb) (o10 : Ld (o 10) V1)
inductive FJoinC (i : ℕ → Fr) (o : Fr) : Prop
  | mk (W W0 Asa Asb Aa Ab Bsa Bsb Ba Bb V1 V2 v g1 g2 g3 V9 : TM) (d_W : Ld W (i 0 5)) (d_W0 : Ld W0 (i 0 17)) (d_Asa : Ld Asa (i 1 6)) (d_Asb : Ld Asb (i 1 7)) (d_Aa : Ld Aa (i 1 8)) (d_Ab : Ld Ab (i 1 9)) (k_Asa : Chk Asa) (k_Asb : Chk Asb) (k_Aa : Chk Aa) (k_Ab : Chk Ab) (d_Bsa : Ld Bsa (i 2 6)) (d_Bsb : Ld Bsb (i 2 7)) (d_Ba : Ld Ba (i 2 8)) (d_Bb : Ld Bb (i 2 9)) (k_Bsa : Chk Bsa) (k_Bsb : Chk Bsb) (k_Ba : Chk Ba) (k_Bb : Chk Bb) (d_V1 : Ld V1 (i 1 10)) (d_V2 : Ld V2 (i 2 10)) (d_v : Mad v (K ((1)) 0) V1 (K ((1)) 0) V2) (bDis : Dis g1 Bsa Asa (K ((2)) 0) O) (bDis' : Dis g2 Bsb Asb (K ((2)) 0) g1) (bDis'' : Dis g3 Ba Ab (K ((2)) 0) g2) (bSlivC : SlivC V9 W W0 g3 v) (o10 : Ld (o 10) V9) (o6 : Ld (o 6) Asa) (o7 : Ld (o 7) Asb) (o8 : Ld (o 8) Aa) (o9 : Ld (o 9) Bb)
inductive FLookC (i : ℕ → Fr) (o : Fr) : Prop
  | mk (c r P d D W W0 tc tr ta tb Pr dr Dm de et eps TV Y WY M er a b V1 sa sb V2 V9 : TM) (d_c : Ld c (i 0 0)) (d_r : Ld r (i 0 1)) (d_P : Ld P (i 0 2)) (d_d : Ld d (i 0 3)) (d_D : Ld D (i 0 4)) (d_W : Ld W (i 0 5)) (d_W0 : Ld W0 (i 0 17)) (d_tc : Ld tc (i 3 0)) (d_tr : Ld tr (i 3 1)) (d_ta : Ld ta (i 3 8)) (d_tb : Ld tb (i 3 9)) (d_Pr : Ld Pr (i 3 18)) (d_dr : Ld dr (i 3 19)) (d_Dm : Ld Dm (i 3 20)) (d_de : Ld de (i 3 21)) (d_et : Ld et (i 3 22)) (d_eps : Ld eps (i 3 23)) (d_TV : Ld TV (i 3 24)) (bLook : Look Y WY M er a b c r P d D W tc tr ta tb Pr dr Dm de et eps TV) (d_V1 : Mad2 V1 M WY (K ((1)) 0) er) (m_sa : Any0 sa) (m_sb : Any0 sb) (d_V2 : Mad V2 W0 V1 O O) (bPrims : Prims V9 V2 sa sb) (o10 : Ld (o 10) V9) (o6 : Ld (o 6) sa) (o7 : Ld (o 7) sb) (o8 : Ld (o 8) a) (o9 : Ld (o 9) b)
inductive LeafC (z0 A er W0 sa sb a b : TM) : Prop
  | mk (v0 ba v2 e1 e Vi : TM) (d_v0 : Mad v0 (K ((1)) 0) sb (K (-(1)) 0) sa) (d_ba : Mad ba (K ((1)) 0) b (K (-(1)) 0) a) (d_v2 : Noise v2 ba v0 O O) (d_e1 : Noise e1 W0 v2 O O) (d_e : Noise e er e1 O O) (bIntegC : IntegC Vi A W0 sa sb a b) (d_z0 : Mad z0 (K ((1)) 0) Vi (K ((1)) 0) e)
inductive FLeafC (i : ℕ → Fr) (o : Fr) : Prop
  | mk (P d D W W0 sa sb a b T A er V9 : TM) (d_P : Ld P (i 0 2)) (d_d : Ld d (i 0 3)) (d_D : Ld D (i 0 4)) (d_W : Ld W (i 0 5)) (d_W0 : Ld W0 (i 0 17)) (m_sa : Any0 sa) (m_sb : Any0 sb) (m_a : Any1 a) (m_b : Any1 b) (k_sa : Chk sa) (k_sb : Chk sb) (k_a : Chk a) (k_b : Chk b) (bSegment : Segment T a b) (bCrude : Crude A er P d D W T) (bLeafC : LeafC V9 A er W0 sa sb a b) (o10 : Ld (o 10) V9) (o6 : Ld (o 6) sa) (o7 : Ld (o 7) sb) (o8 : Ld (o 8) a) (o9 : Ld (o 9) b)
inductive FCorC (i : ℕ → Fr) (o : Fr) : Prop
  | mk (c r P d D W W0 C S K2 n y m c1 ch sh cn sn ir w DP rho i1 ly F sa sb a b T x Qa Qb A er V9 : TM) (d_c : Ld c (i 0 0)) (d_r : Ld r (i 0 1)) (d_P : Ld P (i 0 2)) (d_d : Ld d (i 0 3)) (d_D : Ld D (i 0 4)) (d_W : Ld W (i 0 5)) (d_W0 : Ld W0 (i 0 17)) (d_C : Ld C (i 8 0)) (d_S : Ld S (i 8 1)) (d_K2 : Ld K2 (i 8 4)) (bCanon : Canon n y m c1 ch sh cn sn ir w DP rho i1 ly F c r P C S K2) (m_sa : Any0 sa) (m_sb : Any0 sb) (m_a : Any1 a) (m_b : Any1 b) (k_sa : Chk sa) (k_sb : Chk sb) (k_a : Chk a) (k_b : Chk b) (bSegment : Segment T a b) (d_x : Mad x y sn O O) (bRange : Range Qa Qb sa sb) (bCorr : Corr A er r P d D W y c1 x w DP rho a b T Qa Qb) (bLeafC : LeafC V9 A er W0 sa sb a b) (o10 : Ld (o 10) V9) (o6 : Ld (o 6) sa) (o7 : Ld (o 7) sb) (o8 : Ld (o 8) a) (o9 : Ld (o 9) b)
inductive FSlivC (i : ℕ → Fr) (o : Fr) : Prop
  | mk (W W0 sa sb a b k g V9 : TM) (d_W : Ld W (i 0 5)) (d_W0 : Ld W0 (i 0 17)) (m_sa : Any0 sa) (m_sb : Any0 sb) (m_a : Any1 a) (m_b : Any1 b) (k_sa : Chk sa) (k_sb : Chk sb) (k_a : Chk a) (k_b : Chk b) (bDis : Dis k sa sb (K ((1)) 0) O) (bDis' : Dis g a b k O) (bSlivC : SlivC V9 W W0 g O) (o10 : Ld (o 10) V9) (o6 : Ld (o 6) sa) (o7 : Ld (o 7) sb) (o8 : Ld (o 8) a) (o9 : Ld (o 9) b)
inductive FJoinS (i : ℕ → Fr) (o : Fr) : Prop
  | mk (W W0 Asa Asb Aa Ab Bsa Bsb Ba Bb V1 V2 v g1 g2 g3 V9 : TM) (d_W : Ld W (i 0 5)) (d_W0 : Ld W0 (i 0 17)) (d_Asa : Ld Asa (i 1 6)) (d_Asb : Ld Asb (i 1 7)) (d_Aa : Ld Aa (i 1 8)) (d_Ab : Ld Ab (i 1 9)) (k_Asa : Chk Asa) (k_Asb : Chk Asb) (k_Aa : Chk Aa) (k_Ab : Chk Ab) (d_Bsa : Ld Bsa (i 2 6)) (d_Bsb : Ld Bsb (i 2 7)) (d_Ba : Ld Ba (i 2 8)) (d_Bb : Ld Bb (i 2 9)) (k_Bsa : Chk Bsa) (k_Bsb : Chk Bsb) (k_Ba : Chk Ba) (k_Bb : Chk Bb) (d_V1 : Ld V1 (i 1 10)) (d_V2 : Ld V2 (i 2 10)) (d_v : Mad v (K ((1)) 0) V1 (K ((1)) 0) V2) (bDis : Dis g1 Bsa Asb (K ((2)) 0) O) (bDis' : Dis g2 Ba Aa (K ((2)) 0) g1) (bDis'' : Dis g3 Bb Ab (K ((2)) 0) g2) (bSlivC : SlivC V9 W W0 g3 v) (o10 : Ld (o 10) V9) (o6 : Ld (o 6) Asa) (o7 : Ld (o 7) Bsb) (o8 : Ld (o 8) Aa) (o9 : Ld (o 9) Ab)
inductive FCorR (i : ℕ → Fr) (o : Fr) : Prop
  | mk (c r P d D W C S K2 n y m c1 ch sh cn sn ir w DP rho i1 ly F sa sb a b T x Qa Qb A er Kn v35 kN v37 v38 v39 f2 au1 bu1 : TM) (d_c : Ld c (i 0 0)) (d_r : Ld r (i 0 1)) (d_P : Ld P (i 0 2)) (d_d : Ld d (i 0 3)) (d_D : Ld D (i 0 4)) (d_W : Ld W (i 0 5)) (d_C : Ld C (i 8 0)) (d_S : Ld S (i 8 1)) (d_K2 : Ld K2 (i 8 4)) (bCanon : Canon n y m c1 ch sh cn sn ir w DP rho i1 ly F c r P C S K2) (m_sa : Any0 sa) (m_sb : Any0 sb) (m_a : Any1 a) (m_b : Any1 b) (k_sa : Chk sa) (k_sb : Chk sb) (k_a : Chk a) (k_b : Chk b) (bSegment : Segment T a b) (d_x : Mad x y sn O O) (bRange : Range Qa Qb sa sb) (bCorr : Corr A er r P d D W y c1 x w DP rho a b T Qa Qb) (d_Kn : Ld Kn (i 8 5)) (d_v35 : Scale v35 Kn n) (d_kN : Mad kN (K (-(1)) 0) v35 (K ((2)) 0) (K ((1)) 0)) (k_kN : Chk kN) (d_v37 : Mad v37 (K (-(1)) 0) y O O) (d_v38 : Mad v38 (K ((1/2)) 0) i1 O O) (d_v39 : Mad v39 (K (-(5/2)) 0) x (K ((1)) 0) (K ((1)) 0)) (d_f2 : Mad f2 v37 F v38 v39) (d_au1 : CompT au1 f2 a (K ((1)) 0) (K ((1)) 0)) (bBelow : Below au1 Qa Qb) (d_bu1 : CompT bu1 f2 b (K ((1)) 0) (K ((1)) 0)) (bBelow' : Below bu1 Qa Qb) (o6 : Ld (o 6) sa) (o7 : Ld (o 7) sb) (o8 : Ld (o 8) a) (o9 : Ld (o 9) b) (o10 : Ld (o 10) O)
inductive FGoalC (i : ℕ → Fr) (o : Fr) : Prop
  | mk (sa sb a b eps TV V9 : TM) (m_sa : Any0 sa) (m_sb : Any0 sb) (m_a : Any1 a) (m_b : Any1 b) (k_sa : Chk sa) (k_sb : Chk sb) (k_a : Chk a) (k_b : Chk b) (o6 : Ld (o 6) sa) (o7 : Ld (o 7) sb) (o8 : Ld (o 8) a) (o9 : Ld (o 9) b) (m_eps : Any0 eps) (o23 : Ld (o 23) eps) (m_TV : Any0 TV) (o24 : Ld (o 24) TV) (d_V9 : Noise V9 eps (K ((1)) 0) (K ((1)) 0) TV) (o10 : Ld (o 10) V9)

end LG
/-! Fixed-point arithmetic: what each word of a frame's memory satisfies. -/
noncomputable section
namespace LG
opts
open Numerics Finset
set_option allowUnsafeReducibility true in
attribute [irreducible] I1 I2 PR QR QRGo VF VO VOP VN NL BK OFF IB MW M0 VI INV V0 VOf CHAIN LX RN RL VAR OUT OB NO TY NT NV NF FT FW BAT BASE REF FO FI FS GR B0 BLen PAGES RT FIN TOP SIZE Z

abbrev ok (p : Prop) [Decidable p] : ℕ := if p then 1 else 0
theorem ok_iff {p} {_ : Decidable p} : (if p then 1 else 0) = 1 ↔ p := by simp
def sn (w : ℕ) : ℤ := if w%2 = 0 then 1 else -1
def sv (w : ℕ) : ℤ := sn w*(w/2:ℕ)
theorem sv_eq (w) : sv w = if w%2 = 0 then (w/2:ℤ) else -(w/2) := by simp [sv, sn]
@[simp] theorem sn_abs (w) : |(sn w:ℝ)| = 1 := by unfold sn; /-> ⊢ |↑(if w % 2 = 0 then 1 else -1)| = 1 -/ split <;> simp
@[simp] theorem sv_two (w) : sv (2*w) = w := by simp [sv_eq]
theorem sv_zig (a b) : sv (zig a b) = a-b := by rw [sv_eq, zig]; /-> ⊢ (if (2 * a - 2 * b + ((2 * b + if a ≠ b then 1 else 0) - 2 * a)) % 2 = 0 then ↑(2 * a - 2 * b + ((2 * b + if a ≠ b then 1 else 0) - 2 * a)) / 2 else -(↑(2 * a - 2 * b + ((2 * b + if a ≠ b then 1 else 0) - 2 * a)) / 2)) = ↑a - ↑b -/ split_ifs <;> omega
def mh (x y : ℕ) := x/2^30*(y/2^30)+(x/2^30*(y%2^30)+y/2^30*(x%2^30))/2^30
def mr (x y : ℕ) := (x/2^30*(y%2^30)+y/2^30*(x%2^30))%2^30*2^30+x%2^30*(y%2^30)
def m3 (x y u v : ℕ) := (x%2^30*(y%2^30)+x/2^30*v+y/2^30*u)/2^30
def ml (x y u v : ℕ) := (x/2^30*(y%2^30)+y/2^30*(x%2^30))%2^30+m3 x y u v
def mf (x y u v : ℕ) := min (x/2^30*(y/2^30)) (2^32)*2^30+(x/2^30*(y%2^30)+y/2^30*(x%2^30)+m3 x y u v)
theorem mf_eq {x y u v} : mf x y u v < 2^62 → mf x y u v = mh x y*2^30+ml x y u v := by unfold mf mh ml; omega
theorem mh_eq (x y) : x*y = mh x y*2^60+mr x y ∧ mr x y < 2^61 := by
  have := Nat.mul_lt_mul'' (x.mod_lt (y := 2^30) (by simp)) (y.mod_lt (y := 2^30) (by simp))
  --> this : x % 2 ^ 30 * (y % 2 ^ 30) < 2 ^ 30 * 2 ^ 30
  have : x*y = x/2^30*(y/2^30)*2^60+(x/2^30*(y%2^30)+y/2^30*(x%2^30))*2^30+x%2^30*(y%2^30) :=
    (congrArg₂ (·*·) (x.div_add_mod (2^30)) (y.div_add_mod (2^30))).symm.trans (by ring)
  unfold mh mr; /-> ⊢ x * y = (x / 2 ^ 30 * (y / 2 ^ 30) + (x / 2 ^ 30 * (y % 2 ^ 30) + y / 2 ^ 30 * (x % 2 ^ 30)) / 2 ^ 30) * 2 ^ 60 + ((x / 2 ^ 30 * (y % 2 ^ 30) + y / 2 ^ 30 * (x % 2 ^ 30)) % 2 ^ 30 * 2 ^ 30 + x % 2 ^ 30 * (y % 2 ^ 30)) ∧ (x / 2 ^ 30 * (y % 2 ^ 30) + y / 2 ^ 30 * (x % 2 ^ 30)) % 2 ^ 30 * 2 ^ 30 + x % 2 ^ 30 * (y % 2 ^ 30) < 2 ^ 61 -/ omega
/-- The number with high part `a` and low part `b`, in a frame of width `D`. -/
def cb (D : ℕ) (a b : ℝ) : ℝ := (a+D*b/2^30)/2^60
def ulp (D : ℕ) : ℝ := cb D (if 2*D+1 = 3 then 0 else 1:ℕ) 3
def mc (s x y : ℕ) := x/2^30*(y/2^30)+((if s = 3 then 0 else 1073741823)+(x/2^30*(y%2^30)+y/2^30*(x%2^30)))/2^30
theorem mul_ok {D} (d : D < 2) (x y) {u v} (i : u < 2^30) (j : v < 2^30) : |cb D (mc (2*D+1) x y) (ml x y u v)-cb D x u*cb D y v| ≤ ulp D := by
  have h : mc 3 x y = mh x y ∧ mc 1 x y*2^60 ≤ mh x y*2^60+mr x y+2^60 ∧ mh x y*2^60+mr x y ≤ mc 1 x y*2^60+2^60 := by
    have := Nat.mul_lt_mul'' (x.mod_lt (y := 2^30) (by simp)) (y.mod_lt (y := 2^30) (by simp)); simp only [mc, mh, mr, Nat.reduceEqDiff, reduceIte]; /-> this : x % 2 ^ 30 * (y % 2 ^ 30) < 2 ^ 30 * 2 ^ 30  ⊢ (long) -/ omega
  have a := (mh_eq x y).1
  --> a : x * y = mh x y * 2 ^ 60 + mr x y
  have b : ∃ r ≤ 3*2^90, (x*2^30+u)*(y*2^30+v) = (mh x y*2^30+ml x y u v)*2^90+r := by
    have := Nat.mul_lt_mul'' (x.mod_lt (y := 2^30) (by simp)) j
    --> this : x % 2 ^ 30 * v < 2 ^ 30 * 2 ^ 30
    have := Nat.mul_lt_mul'' (show y%2^30*2^30+v < 2^60 by omega) i
    --> this : (y % 2 ^ 30 * 2 ^ 30 + v) * u < 2 ^ 60 * 2 ^ 30
    have e : (x*2^30+u)*(y*2^30+v) = x/2^30*(y/2^30)*2^120+(x/2^30*(y%2^30)+y/2^30*(x%2^30))*2^90+(x%2^30*(y%2^30)+x/2^30*v+y/2^30*u)*2^60+x%2^30*v*2^30+(y%2^30*2^30+v)*u :=
      (congrArg₂ (fun x y => (x*2^30+u)*(y*2^30+v)) (x.div_add_mod (2^30)) (y.div_add_mod (2^30))).symm.trans (by ring)
    clear a h; use (x%2^30*(y%2^30)+x/2^30*v+y/2^30*u)%2^30*2^60+x%2^30*v*2^30+(y%2^30*2^30+v)*u; rw [e]; clear e; unfold mh ml m3; omega
  obtain ⟨r, b, c⟩ := b; rify at a b c h
  --> r : ℕ;  a : ↑x * ↑y = ↑(mh x y) * 2 ^ 60 + ↑(mr x y);  b : ↑r ≤ 3 * 2 ^ 90
  --> c : (↑x * 2 ^ 30 + ↑u) * (↑y * 2 ^ 30 + ↑v) = (↑(mh x y) * 2 ^ 30 + ↑(ml x y u v)) * 2 ^ 90 + ↑r
  --> h : ↑(mc 3 x y) = ↑(mh x y) ∧ ↑(mc 1 x y) * 2 ^ 60 ≤ ↑(mh x y) * 2 ^ 60 + ↑(mr x y) + 2 ^ 60 ∧ ↑(mh x y) * 2 ^ 60 + ↑(mr x y) ≤ ↑(mc 1 x y) * 2 ^ 60 + 2 ^ 60
  rw [abs_le]; /-> ⊢ -ulp D ≤ … ∧ cb D ↑(mc (2 * D + 1) x y) ↑(ml x y u v) - cb D ↑x ↑u * cb D ↑y ↑v ≤ ulp D -/ interval_cases D <;> norm_num [cb, ulp] <;> constructor <;> linarith [r.cast_nonneg (α := ℝ)]
theorem int_ok {D} (d : D < 2) (k x p l) : |cb D (intHi k x p (if 2*D+1 = 3 then l else 0)) (intLo k x p l)-cb D x l*if k = 1 then (p:ℝ) else (p:ℝ)⁻¹| ≤ ulp D := by
  have m (a b : ℕ) : (a%b:ℕ) = (a-b*(a/b:ℕ):ℝ) := eq_sub_of_add_eq (mod_cast a.mod_add_div b)
  have u : cb D (1-D) 1 ≤ ulp D ∧ 0 ≤ cb D (1-D) 1 := by interval_cases D <;> norm_num [cb, ulp]
  unfold intHi intLo; rw [Nat.max_zero]; by_cases e : k = 1 <;> simp only [e, ↓reduceIte]
  --> e : k = 1
  --> ⊢ |cb D ↑(x * p + (if 2 * D + 1 = 3 then l else 0) / 32768 * p / 32768) ↑(l / 32768 * p % 32768 * 32768 + l % 32768 * p) - cb D ↑x ↑l * ↑p| ≤ ulp D
  · refine le_trans (abs_nonpos_iff.2 ?_) (u.2.trans u.1); /-> ⊢ cb D ↑(x * p + (if 2 * D + 1 = 3 then l else 0) / 32768 * p / 32768) ↑(l / 32768 * p % 32768 * 32768 + l % 32768 * p) - cb D ↑x ↑l * ↑p = 0 -/ interval_cases D <;> simp [cb, m] <;> ring
  --> e : ¬k = 1
  --> ⊢ |cb D ↑(x / p) ↑((x % p * 32768 + l / 32768) / p * 32768 + ((x % p * 32768 + l / 32768) % p * 32768 + l % 32768) / p) - cb D ↑x ↑l * (↑p)⁻¹| ≤ ulp D
  obtain rfl | p0 := p.eq_zero_or_pos
  --> ⊢ |cb D ↑(x / 0) ↑((x % 0 * 32768 + l / 32768) / 0 * 32768 + ((x % 0 * 32768 + l / 32768) % 0 * 32768 + l % 32768) / 0) - cb D ↑x ↑l * (↑0)⁻¹| ≤ ulp D
  · simpa [cb] using u.2.trans u.1
  --> p0 : p > 0
  have (a : ℕ) : |-((a%p:ℕ)/p)*cb D (1-D) 1| ≤ ulp D := by grw [abs_mul, abs_neg, abs_of_nonneg u.2, abs_of_nonneg, Nat.mod_lt a p0, div_self, one_mul, u.1] <;> first | exact u.2 | positivity
  interval_cases D <;> [convert this x using 2; convert this ((x%p*2^15+l/2^15)%p*2^15+l%2^15) using 2] <;> simp [cb, m] <;> field_simp <;> ring
theorem carry (a r) : sn (high a r)*(high a r/2*2^30+low (high a r) r%2^30:ℕ) = sv a*2^30+sv r := by
  generalize e : high a r = b; simp only [high] at e; simp only [sv_eq, sn, low]; split_ifs at e <;> split_ifs <;> omega

def rest (m p : ℕ → ℕ) (I : ℕ → ℕ → ℕ) (U ld k n X : ℕ) : ℕ :=
  let P g := ∑ j ∈ range n, (if k%4 = 0 then m j else I (k%4) j)*ok (p j ≠ g)
  if k > 8 then ld else if k < 4 then zig (P 1) (P 0) else 2*(P 2+X*U)
def plus (x y : ℕ) := zig (x/2*(1-x%2)+y/2*(1-y%2)) (x/2*(x%2)+y/2*(y%2))
def offs (m p : ℕ → ℕ) (n z : ℕ) := ∑ j ∈ range n, if m j ≤ z then z-m j+2*(m j*p j) else 2*n*z
theorem offs_eq {m p n z} (e : offs m p n z < 2*(n*z)) (t : ℕ → ℤ) (h : ∀ j, m j ≤ z → t j = 2*m j*p j-m j) : offs m p n z = n*z+∑ j ∈ range n, t j := by
  rw [show (n*z:ℤ) = ∑ _ ∈ range n, (z:ℤ) by simp, offs, Nat.cast_sum, ← sum_add_distrib]; congr! 1 with j i
  --> j : ℕ;  i : j ∈ range n  ⊢ ↑(if m j ≤ z then z - m j + 2 * (m j * p j) else 2 * n * z) = ↑z + t j
  have := (single_le_sum (by simp) i).trans_lt e; by_cases l : m j ≤ z; swap; /-> this : (if m j ≤ z then z - m j + 2 * (m j * p j) else 2 * n * z) < 2 * (n * z);  l : ¬m j ≤ z -/ simp [l, mul_assoc] at this
  --> this : (if m j ≤ z then z - m j + 2 * (m j * p j) else 2 * n * z) < 2 * (n * z);  l : m j ≤ z
  simp [l, h j l]; /-> ⊢ ↑z - ↑(m j) + 2 * (↑(m j) * ↑(p j)) = ↑z + (2 * ↑(m j) * ↑(p j) - ↑(m j)) -/ ring
def hot (F : Bool) (m p g : ℕ → ℕ) (I : ℕ → ℕ → ℕ) (C ld w k n X o : ℕ) : ℕ :=
  let z := X%2^62; let y := offs m p n z
  let r := if k = 0 ∧ X > 0 then if y < 2*(n*z) then zig (n*z) y+1 else 0 else if k = 7 then 2*(g (o-1)+if n = 1 then g X else ∑ j ∈ range n, g (X+j))+1 else if k = 8 then C+1 else
    bif F then if k = 9 then ld+1 else if k = 4 then 2*(∑ j ∈ range n, m j+X)+1 else 0 else 0
  if 15 < w ∧ w < 19 then 2*(if k = 0 then m 0 else I k 0)+p 0+1 else bif F then if w = 32 then plus (2*m 0+p 0) (2*m 1+p 1)+1 else r else r
def orEl (r s : ℕ) := if r > 0 then r-1 else s
@[simp] theorem orEl_eq (r s) : orEl (r+1) s = r ∧ orEl 0 s = s := by simp [orEl]
theorem orEl_if {c} [Decidable c] (a b s) : orEl (if c then a else b) s = if c then orEl a s else orEl b s := by split <;> rfl
theorem pass_eq {F m p I g U C l l' w X o k n} (b : ∀ j, p j < 2) (ew : w = 16*n+k) (u : F = true → U = 1) (h : k < 8) : sv (orEl (hot F m p g I C l w k n X o) (rest m p I U l' k n X)) =
    if k < 7 then ∑ j ∈ range n, (if k < 4 then sn (p j) else 1)*(if k%4 = 0 then m j else I (k%4) j : ℕ)+(if k < 4 then 0 else X : ℕ)*U else g (o-1)+∑ j ∈ range n, (g (X+j):ℤ) := by
  have b (j) : p j = 0 ∨ p j = 1 := by have := b j; /-> this : p j < 2 -/ omega
  have f (x j) : (2*x+p j)/2 = x ∧ (2*x+p j)%2 = p j ∧ sv (2*x+p j) = sn (p j)*x ∧ ok (p j ≠ 2) = 1 ∧ (x*ok (p j ≠ 1):ℕ)-(x*ok (p j ≠ 0):ℕ) = sn (p j)*x := by
    rcases b j with i | i <;> simp [i, sv, sn, ok] <;> omega
  have t (x y) : sv (plus x y) = sv x+sv y := by
    rw [plus, sv_zig]; /-> ⊢ ↑(x / 2 * (1 - x % 2) + y / 2 * (1 - y % 2)) - ↑(x / 2 * (x % 2) + y / 2 * (y % 2)) = sv x + sv y -/ rcases x.mod_two_eq_zero_or_one with a | a <;> rcases y.mod_two_eq_zero_or_one with c | c <;> simp [sv_eq, a, c] <;> ring
  generalize ev : ite (k < 7) _ (_:ℤ) = v
  --> v : ℤ
  --> ev : (if k < 7 then ∑ j ∈ range n, (if k < 4 then sn (p j) else 1) * ↑(if k % 4 = 0 then m j else I (k % 4) j) + ↑(if k < 4 then 0 else X) * ↑U else ↑(g (o - 1)) + ∑ j ∈ range n, ↑(g (X + j))) = v
  --> ⊢ sv (orEl (hot F m p g I C l w k n X o) (rest m p I U l' k n X)) = v
  have er (e : k ≠ 7) : sv (rest m p I U l' k n X) = v := by
    simp only [rest, ← ev, apply_ite sv, sv_two, sv_zig]; clear * - h e f
    interval_cases k <;> simp +decide only [↓reduceIte, Nat.cast_sum, ← sum_sub_distrib, f, (f 0 _).2.2.2.1] at e ⊢ <;> simp
  have i {c a b s} [Decidable c] (x : c → sv (orEl a s) = v) (y : ¬c → sv (orEl b s) = v) : sv (orEl (if c then a else b) s) = v := by split; /-> h✝ : c  ⊢ sv (orEl a s) = v -/ exacts [x ‹_›, y ‹_›]
  delta hot; extract_lets z y r; clear_value z
  --> z y r : ℕ
  --> ⊢ sv (orEl (if 15 < w ∧ w < 19 then (2 * if k = 0 then m 0 else I k 0) + p 0 + 1 else bif F then if w = 32 then plus (2 * m 0 + p 0) (2 * m 1 + p 1) + 1 else r else r) (rest m p I U l' k n X)) = v
  have : sv (orEl r (rest m p I U l' k n X)) = v := by
    refine i (fun c => i (fun e => ?_) fun _ => er (by omega)) fun _ => i (fun c => ?_) fun c => i (by omega) fun _ => ?_
    --> c : k = 0 ∧ X > 0;  e : y < 2 * (n * z)  ⊢ sv (orEl (zig (n * z) y + 1) (rest m p I U l' k n X)) = v
    · rw [(orEl_eq _ _).1, sv_zig, offs_eq e (fun j => -(sn (p j)*m j)) fun j _ => by rcases b j with i | i <;> simp [i, sn]; ring]; /-> ⊢ ↑(n * z) - (↑n * ↑z + ∑ j ∈ range n, -(sn (p j) * ↑(m j))) = v -/ simp [← ev, c]
    --> x✝ : ¬(k = 0 ∧ X > 0);  c : k = 7
    --> ⊢ sv (orEl (2 * (g (o - 1) + if n = 1 then g X else ∑ j ∈ range n, g (X + j)) + 1) (rest m p I U l' k n X)) = v
    · simp +contextual [← ev, c]
    --> x✝¹ : ¬(k = 0 ∧ X > 0);  c : ¬k = 7;  x✝ : ¬k = 8
    --> ⊢ sv (orEl (bif F then if k = 9 then l + 1 else if k = 4 then 2 * (∑ j ∈ range n, m j + X) + 1 else 0 else 0) (rest m p I U l' k n X)) = v
    cases F; /-> u : false = true → U = 1  ⊢ sv (orEl (bif false then … else 0) (rest m p I U l' k n X)) = v -/ exact er c
    --> u : true = true → U = 1  ⊢ sv (orEl (bif true then … else 0) (rest m p I U l' k n X)) = v
    exact i (by omega) fun _ => i (fun c => by simp [← ev, c, u]) fun _ => er c
  refine i (fun c => ?_) fun _ => ?_
  --> c : 15 < w ∧ w < 19
  --> ⊢ sv (orEl ((2 * if k = 0 then m 0 else I k 0) + p 0 + 1) (rest m p I U l' k n X)) = v
  · simp only [orEl_eq, f, ← ev]; /-> ⊢ sn (p 0) * ↑(if k = 0 then m 0 else I k 0) = if k < 7 then ∑ j ∈ range n, (if k < 4 then sn (p j) else 1) * ↑(if k % 4 = 0 then m j else I (k % 4) j) + ↑(if k < 4 then 0 else X) * ↑U else ↑(g (o - 1)) + ∑ j ∈ range n, ↑(g (X + j)) -/ simp [show k < 7 ∧ k < 4 ∧ k%4 = k ∧ n = 1 by omega]
  --> x✝ : ¬(15 < w ∧ w < 19)  ⊢ sv (orEl (bif F then … else r) (rest m p I U l' k n X)) = v
  cases F; /-> u : false = true → U = 1  ⊢ sv (orEl (bif false then … else r) (rest m p I U l' k n X)) = v -/ exact this
  --> u : true = true → U = 1  ⊢ sv (orEl (bif true then … else r) (rest m p I U l' k n X)) = v
  exact i (fun c => by simp [t, f, ← ev, sum_range_succ, show k = 0 ∧ n = 2 by omega]) fun _ => this
section
variable (L F : Bool) (R : ℕ → ℕ) (W X B s o : ℕ)
def opA (j : ℕ) := B%2^32+s*(PR (W/1048576+j%2^32)%2^32)
def opC (j : ℕ) := B%2^32+s*(PR (W/1048576+j%2^32)/2^32)
def tP (j : ℕ) := ok (R (opA W B s j)%2 ≠ R (opC W B s j)%2)
def tF (f : ℕ → ℕ → ℕ → ℕ → ℕ) (j : ℕ) := f (R (opA W B s j)/2) (R (opC W B s j)/2) (R (opA W B s j+1)%2^30) (R (opC W B s j+1)%2^30)
def tM (j : ℕ) := tF R W B s (fun x y u v => bif L then ml x y u v else mc s x y) j
def tI (k j : ℕ) := tF R W B s (fun x y u _ => bif L then intLo k x y u else intHi k x y (bif F then 0 else u)) j
def ph (l : ℕ) := hot F (fun j => tM L R W B s j) (fun j => tP R W B s j) (fun a => bif L then R (B+s*a+1)%2^30 else R (B+s*a)/2) (fun k j => tI L F R W B s k j) (bif L then 0 else W/16*X) l (W%1048576) (W%16) (W/16%65536) X o
def pr (l : ℕ) := rest (fun j => tM L R W B s j) (fun j => tP R W B s j) (fun k j => tI L F R W B s k j) (bif L then 3 else if s = 3 then 0 else 1) l (W%16) (W/16%65536) X
def ps (l' l : ℕ) := orEl (ph L F R W X B s o l') (pr L F R W X B s l)
def smal : ℕ :=
  let m j := tF R W B 3 mf j; let p j := tP R W B 3 j; let k := W%16; let n := W/16%65536; let z := 9223372036854775807/max (n*n) 5%2^62; let y := offs m (fun j => ok (p j ≤ k)) n z
  let h := R (B+3*(o-1))/2; let t := ∑ j ∈ range n, (min (R (B+3*(X+j))/2) (2^26)*2^30+R (B+3*(X+j)+1)%2^30)
  if W%1048576 = 16 then if m 0 < 2^61 then 2*(2*m 0+p 0)+2 else 2*(2*tM true R W B 3 0+p 0)+1 else
  if k = 7 then if h < 2^23 ∧ n < 128 then if t < 2^56 then 4*(h*2^30+R (B+3*(o-1)+1)%2^30+t)+2 else 0 else 0 else
  if k = 0 ∧ X > 4611686018427387903 ∨ k = 4 then if y < 2*(n*z) then 2*zig (y+(if k < 4 then 0 else X)*3) (n*z)+2 else 0 else 0
end
theorem ok_lt (p) [Decidable p] : ok p < 2 := by unfold ok; /-> ⊢ (if p then 1 else 0) < 2 -/ split <;> simp
theorem low20 (W : ℕ) : W%1048576 = 16*(W/16%65536)+W%16 := by omega
theorem smal_eq {R W X B o l x y} (g : ℕ) (ex : ps false false R W X B 3 o 0 0 = x) (ey : ps true false R W X B 3 o 0 l = y) :
    let f := orEl (if g > 0 then smal R W X B o else 0) (2*y); f = 2*y ∨ W%16 < 8 ∧ ∃ r, f = 2*r+1 ∧ sv r = sv x*2^30+sv y := by
  let P a := orEl a (2*y) = 2*y ∨ W%16 < 8 ∧ ∃ r, orEl a (2*y) = 2*r+1 ∧ sv r = sv x*2^30+sv y
  have i {c a b} [Decidable c] (x : c → P a) (y : P b) : P (if c then a else b) := by split; /-> h✝ : c  ⊢ P a -/ exacts [x ‹_›, y]
  have z : P 0 := .inl (orEl_eq 0 _).2
  have b (j) : tP R W B 3 j < 2 := ok_lt _
  have px h := (congrArg sv ex).symm.trans (pass_eq b (low20 W) nofun h); have py h := (congrArg sv ey).symm.trans (pass_eq b (low20 W) nofun h)
  have w {r} (k : W%16 < 8) (h : W%16 < 8 → sv r = sv x*2^30+sv y) : P (2*r+2) := .inr ⟨k, r, (orEl_eq _ _).1, h k⟩
  have m {j} (h : tF R W B 3 mf j < 2^62) : tF R W B 3 mf j = tM false R W B 3 j*2^30+tM true R W B 3 j := by simp only [tM, tF] at h ⊢; rw [mf_eq h]; /-> h : mf (R (opA W B 3 j) / 2) (R (opC W B 3 j) / 2) (R (opA W B 3 j + 1) % 2 ^ 30) (R (opC W B 3 j + 1) % 2 ^ 30) < 2 ^ 62  ⊢ (long) -/ simp [mc, mh]
  show P _; refine i (fun _ => ?_) z; delta smal; extract_lets m' p k' n c s h t
  --> x✝ : g > 0;  m' p : ℕ → ℕ;  k' n c s h t : ℕ
  --> ⊢ P (if W % 1048576 = 16 then if m' 0 < 2 ^ 61 then 2 * (2 * m' 0 + p 0) + 2 else 2 * (2 * tM true R W B 3 0 + p 0) + 1 else if k' = 7 then if h < 2 ^ 23 ∧ n < 128 then if t < 2 ^ 56 then 4 * (h * 2 ^ 30 + R (B + 3 * (o - 1) + 1) % 2 ^ 30 + t) + 2 else 0 else 0 else if k' = 0 ∧ X > 4611686018427387903 ∨ k' = 4 then if s < 2 * (n * c) then 2 * zig (s + (if k' < 4 then 0 else X) * 3) (n * c) + 2 else 0 else 0)
  refine i (fun e => ?_) (i (fun (e : W%16 = 7) => i (fun _ => i (fun l => ?_) z) z) (i (fun e => i (fun l => ?_) z) z))
  --> e : W % 1048576 = 16
  --> ⊢ P (if m' 0 < 2 ^ 61 then 2 * (2 * m' 0 + p 0) + 2 else 2 * (2 * tM true R W B 3 0 + p 0) + 1)
  · have a : W%16 = 0 ∧ W/16%65536 = 1 := by clear * - e; omega
    refine i (fun l => w (by simp [a]) fun k => ?_) (.inl (by rw [(orEl_eq _ _).1, ← ey]; /-> ⊢ 2 * (2 * tM true R W B 3 0 + p 0) = 2 * ps true false R W X B 3 o 0 l -/ simp [ps, ph, hot, e, a, p]))
    --> ey : ps true false R W X B 3 o 0 l✝ = y;  l : m' 0 < 2 ^ 61;  k : W % 16 < 8
    --> ⊢ sv (2 * m' 0 + p 0) = sv x * 2 ^ 30 + sv y
    have f (x) {p} (h : p < 2) : sv (2*x+p) = sn p*x := by clear * - h; interval_cases p <;> simp [sv, sn] <;> omega
    rw [px k, py k, f _ (b 0)]; simp [a, m', m (l.trans (by simp))]; /-> ⊢ sn (tP R W B 3 0) * (↑(tM false R W B 3 0) * 1073741824 + ↑(tM true R W B 3 0)) = sn (tP R W B 3 0) * ↑(tM false R W B 3 0) * 1073741824 + sn (tP R W B 3 0) * ↑(tM true R W B 3 0) -/ ring
  --> ey : ps true false R W X B 3 o 0 l✝ = y;  e : W % 16 = 7;  x✝ : h < 2 ^ 23 ∧ n < 128;  l : t < 2 ^ 56
  --> ⊢ P (4 * (h * 2 ^ 30 + R (B + 3 * (o - 1) + 1) % 2 ^ 30 + t) + 2)
  · rw [show ∀ a : ℕ, 4*a = 2*(2*a) by clear * -; omega]; refine w (by simp [e]) fun k => ?_
    --> k : W % 16 < 8  ⊢ sv (2 * (h * 2 ^ 30 + R (B + 3 * (o - 1) + 1) % 2 ^ 30 + t)) = sv x * 2 ^ 30 + sv y
    have : t = ∑ j ∈ range n, (R (B+3*(X+j))/2*2^30+R (B+3*(X+j)+1)%2^30) := sum_congr rfl fun j i => by have := (single_le_sum (by simp) i).trans_lt l; clear * - this; /-> j : ℕ;  this : min (R (B + 3 * (X + j)) / 2) (2 ^ 26) * 2 ^ 30 + R (B + 3 * (X + j) + 1) % 2 ^ 30 < 2 ^ 56  ⊢ min (R (B + 3 * (X + j)) / 2) (2 ^ 26) * 2 ^ 30 + R (B + 3 * (X + j) + 1) % 2 ^ 30 = R (B + 3 * (X + j)) / 2 * 2 ^ 30 + R (B + 3 * (X + j) + 1) % 2 ^ 30 -/ omega
    rw [px k, py k, sv_two, this]; simp [e, h, n, sum_add_distrib, ← sum_mul]; ring
  --> ey : ps true false R W X B 3 o 0 l✝ = y;  e : k' = 0 ∧ X > 4611686018427387903 ∨ k' = 4
  --> l : s < 2 * (n * c)  ⊢ P (2 * zig (s + (if k' < 4 then 0 else X) * 3) (n * c) + 2)
  have e : W%16 = 0 ∨ W%16 = 4 := e.imp_left (·.1)
  refine w (by clear * - e; omega) fun k => ?_
  --> k : W % 16 < 8  ⊢ sv (zig (s + (if k' < 4 then 0 else X) * 3) (n * c)) = sv x * 2 ^ 30 + sv y
  rw [px k, py k, sv_zig, Nat.cast_add, offs_eq l (fun j => (if W%16 < 4 then sn (p j) else 1)*(tM false R W B 3 j*2^30+tM true R W B 3 j : ℕ)) fun j l => ?_]
  · rcases e with e | e <;> simp [e, p, k', n, mul_add, sum_add_distrib, ← mul_assoc, ← sum_mul] <;> ring
  --> ey : ps true false R W X B 3 o 0 l✝¹ = y;  j : ℕ;  l : m' j ≤ c
  --> ⊢ (if W % 16 < 4 then sn (p j) else 1) * ↑(tM false R W B 3 j * 2 ^ 30 + tM true R W B 3 j) = 2 * ↑(m' j) * ↑(ok (p j ≤ k')) - ↑(m' j)
  have := b j; rw [← m (l.trans_lt (Nat.mod_lt _ (by simp)))]; simp +zetaDelta only; clear * - e this
  --> this : tP R W B 3 j < 2
  --> ⊢ (if W % 16 < 4 then sn (tP R W B 3 j) else 1) * ↑(tF R W B 3 mf j) = 2 * ↑(tF R W B 3 mf j) * ↑(ok (tP R W B 3 j ≤ W % 16)) - ↑(tF R W B 3 mf j)
  rcases e with e | e <;> rcases Nat.le_one_iff_eq_zero_or_eq_one.1 (Nat.le_of_lt_succ this) with i | i <;> simp [e, i, sn, ok] <;> ring
def word (R : ℕ → ℕ) (D B I i l : ℕ) (l' : ℕ × ℕ × ℕ × ℕ) : ℕ :=
  let a := i-B; let o := a/3; let y := R (i-1); let p := if D = 0 then a else o; let v L l := ps L false R (I1 (I+p)) (I2 (I+p)) (B+1) 3 p 0 l
  orEl (if D = 0 then ph false true R (I1 (I+a)) (I2 (I+a)) B 1 a l'.2.2.2 else if a%3 = 1 then if y%2 = 1 then 2*(y/2^32)+y/2%2+1 else 0 else if a%3 = 2 then low y (R (i-2)/2)+1 else
    if l'.2.2.1 > 0 then smal R (I1 (I+o)) (I2 (I+o)) (B+1) o else 0) (if D = 0 then pr false true R (I1 (I+p)) (I2 (I+p)) B 1 l else if a%3 = 1 then high (v false l'.1) (y/2) else 2*v true l'.2.1)
def past (M : ℕ → ℕ) (i a : ℕ) := if a < i then M a else 2
def Mach (M PT : ℕ → ℕ) : Prop := ∀ i, ∃ l l', M i = word (past M i) (PT (i/16)%2) (PT (i/16)/2^32) (PT (i/16)/2%2^31) i l l'
theorem junk1 {p} {_ : Decidable (Z%2 = 7 ∧ p)} (a b : ℕ) : (if Z%2 = 7 ∧ p then a else b) = b := by simp [Z]
theorem past_eq (M i a) : past M i a = if a < i then M a else 2 := id rfl
theorem junk2 (a b : ℕ) : (if dead Z = 7 then a else b) = b := by simp [dead, Z]
theorem cond2 (a b : ℕ) : (bif true then a else b) = a ∧ (bif false then a else b) = b := by simp
theorem mach_fix {h F} {PT : ℕ → ℕ} (H : ∀ (M : ℕ → ℕ) i, ∃ l l', F i (fun y _ => M y) = word (past M i) (PT (i/16)%2) (PT (i/16)/2^32) (PT (i/16)/2%2^31) i l l') :
    Mach (WellFounded.Nat.fix (motive := fun _ => ℕ) h F) PT := fun i => by rw [WellFounded.Nat.fix_eq]; /-> ⊢ ∃ l l', (F i fun y x => WellFounded.Nat.fix h F y) = word (past (WellFounded.Nat.fix h F) i) (PT (i / 16) % 2) (PT (i / 16) / 2 ^ 32) (PT (i / 16) / 2 % 2 ^ 31) i l l' -/ exact H ..
theorem sum_fin (n) (f : Fin n → ℕ) : ∑ j, f j = ∑ j ∈ range n, if h : j < n then f ⟨j, h⟩ else 0 := by simp [sum_range]
theorem sum_lt (n) (f : ℕ → ℕ) {_ : ∀ j, Decidable (j < n)} : ∑ j ∈ range n, (if j < n then f j else 0) = ∑ j ∈ range n, f j := by simp [sum_range]
macro "mach " T:ident : tactic => `(tactic| (
  delta $T:ident; refine mach_fix fun M i => ?_; beta_reduce; simp +instances only [↓Prod.exists, ↓dite_eq_ite, dite_eq_ite, ↓sum_fin, sum_lt, ↓junk1, ↓junk2, word, ps, ph, pr, orEl, hot, plus, offs, tI, tM, tF, tP, opA, opC, intHi, Nat.zero_add, add_zero, rest, smal, mf, ml, m3, mc, high, low, past_eq, ok, zig, ↓cond2, Nat.reducePow, Nat.mod_mod]; (iterate 5 apply Exists.intro); with_reducible rfl))
theorem mach_MID {a b c d} : Mach (run.MID a b c d) b := by mach run.MID
theorem mach_T {a b c d e f g h} : Mach (run.T a b c d e f g h) f := by mach run.T

structure Sto where (M : ℕ → ℕ) (B D : ℕ)
namespace Sto
variable (S : Sto) (a : ℕ)
def H := S.M (S.B+S.D+(2*S.D+1)*a)
def L := S.M (S.B+S.D+(2*S.D+1)*a+1)%2^30
def mg := cb S.D (S.H a/2:ℕ) (S.L a)
def v := sn (S.H a)*S.mg a
def w (k b : ℕ) : ℝ := if k = 0 then S.v b else if k = 1 then sv (S.H b) else (sv (S.H b):ℝ)⁻¹
theorem abs_v : |S.v a| = S.mg a := by simp [v, mg, cb]; /-> ⊢ 0 ≤ (↑(S.H a / 2) + ↑S.D * ↑(S.L a) / 2 ^ 30) / 2 ^ 60 -/ positivity
def term (k d : ℕ) := S.v (d%2^32)*S.w k (d/2^32)
structure Ins (o W X : ℕ) : Prop where
  con : W%16 = 8 → S.H o = W/16*X ∧ S.v o = sv (W/16*X)/2^60
  pos : W%16/4 = 1 → 0 ≤ S.v o
  tail : W%16 = 7 → 0 < o → X+W/16%65536 ≤ o → S.v o = |S.v (o-1)|+∑ j ∈ range (W/16%65536), |S.v (X+j)|
  sum k : (∀ j ∈ range (W/16%65536), PR (W/1048576+j)%2^32 < o ∧ PR (W/1048576+j)/2^32 < o) → k < 3 →
    (W%16 = k → |S.v o-∑ j ∈ range (W/16%65536), S.term k (PR (W/1048576+j))| ≤ (W/16%65536:ℕ)*ulp S.D) ∧
    (W%16 = k+4 → ∑ j ∈ range (W/16%65536), |S.term k (PR (W/1048576+j))|+X*ulp S.D ≤ S.v o+(W/16%65536:ℕ)*ulp S.D)
def Run (t : ℕ) : Prop := ∀ o < SIZE t, S.Ins o (I1 (IB t+o)) (I2 (IB t+o))
def Agree (R : ℕ → ℕ) (o : ℕ) : Prop := ∀ a < o, R (S.B+S.D+(2*S.D+1)*a) = S.H a ∧ (S.D = 1 → R (S.B+S.D+(2*S.D+1)*a+1)%2^30 = S.L a)
variable {S}
theorem term_ok (d : S.D < 2) (k a b) (x y : ℕ) (i : x = if k = 0 then mc (2*S.D+1) (S.H a/2) (S.H b/2) else intHi k (S.H a/2) (S.H b/2) (if 2*S.D+1 = 3 then S.L a else 0))
    (j : S.D = 1 → y = if k = 0 then ml (S.H a/2) (S.H b/2) (S.L a) (S.L b) else intLo k (S.H a/2) (S.H b/2) (S.L a)) :
    |sn (ok (S.H a%2 ≠ S.H b%2))*cb S.D x y-S.v a*S.w k b| ≤ ulp S.D := by
  have e (a b) : sn (ok (a%2 ≠ b%2)) = sn a*sn b := by unfold sn ok; /-> ⊢ (if (if a % 2 ≠ b % 2 then 1 else 0) % 2 = 0 then 1 else -1) = (if a % 2 = 0 then 1 else -1) * if b % 2 = 0 then 1 else -1 -/ gr
  have f (a) : (sn a:ℝ)⁻¹ = sn a := by unfold sn; /-> ⊢ (↑(if a % 2 = 0 then 1 else -1))⁻¹ = ↑(if a % 2 = 0 then 1 else -1) -/ split <;> simp
  have g {x y z : ℝ} (h : |x-y| ≤ ulp S.D) (e : z = sn (S.H a)*sn (S.H b)*y) : |sn (S.H a)*sn (S.H b)*x-z| ≤ ulp S.D := by simpa [e, ← mul_sub]
  have {z} (h : S.D = 1 → y = z) : cb S.D x y = cb S.D x z := by clear i j g; interval_cases S.D <;> simp_all [cb]
  rw [this j, i, e, Int.cast_mul, w]; by_cases k0 : k = 0 <;> simp only [k0, ↓reduceIte]
  --> k0 : k = 0
  --> ⊢ |↑(sn (S.H a)) * ↑(sn (S.H b)) * cb S.D ↑(mc (2 * S.D + 1) (S.H a / 2) (S.H b / 2)) ↑(ml (S.H a / 2) (S.H b / 2) (S.L a) (S.L b)) - S.v a * S.v b| ≤ ulp S.D
  · exact g (mul_ok d _ _ (Nat.mod_lt _ (by simp)) (Nat.mod_lt _ (by simp))) (by simp only [v, mg, L]; /-> ⊢ ↑(sn (S.H a)) * cb S.D ↑(S.H a / 2) ↑(S.M (S.B + S.D + (2 * S.D + 1) * a + 1) % 2 ^ 30) * (↑(sn (S.H b)) * cb S.D ↑(S.H b / 2) ↑(S.M (S.B + S.D + (2 * S.D + 1) * b + 1) % 2 ^ 30)) = ↑(sn (S.H a)) * ↑(sn (S.H b)) * (cb S.D ↑(S.H a / 2) ↑(S.M (S.B + S.D + (2 * S.D + 1) * a + 1) % 2 ^ 30) * cb S.D ↑(S.H b / 2) ↑(S.M (S.B + S.D + (2 * S.D + 1) * b + 1) % 2 ^ 30)) -/ ring)
  --> k0 : ¬k = 0
  --> ⊢ |↑(sn (S.H a)) * ↑(sn (S.H b)) * cb S.D ↑(intHi k (S.H a / 2) (S.H b / 2) (if 2 * S.D + 1 = 3 then S.L a else 0)) ↑(intLo k (S.H a / 2) (S.H b / 2) (S.L a)) - S.v a * if k = 1 then ↑(sv (S.H b)) else (↑(sv (S.H b)))⁻¹| ≤ ulp S.D
  · exact g (int_ok d ..) (by simp only [v, mg, sv, Int.cast_mul, Int.cast_natCast, mul_inv, f]; /-> ⊢ (↑(sn (S.H a)) * cb S.D ↑(S.H a / 2) ↑(S.L a) * if k = 1 then ↑(sn (S.H b)) * ↑(S.H b / 2) else ↑(sn (S.H b)) * (↑(S.H b / 2))⁻¹) = ↑(sn (S.H a)) * ↑(sn (S.H b)) * (cb S.D ↑(S.H a / 2) ↑(S.L a) * if k = 1 then ↑(S.H b / 2) else (↑(S.H b / 2))⁻¹) -/ split <;> ring)
theorem ins {F R R' o W X l l' l1 x y} (d : S.D < 2) (s : S.B+3*o+3 < 2^32) (r : S.Agree R o) (r' : S.Agree R' o) (ex : ps false F R W X (S.B+S.D) (2*S.D+1) o l1 l = x) (ey : ps true false R' W X (S.B+S.D) (2*S.D+1) o 0 l' = y)
    (f : F = (S.D == 0)) (e : S.D = 0 ∧ S.H o = x ∨ S.D = 1 ∧ sn (S.H o)*(S.H o/2*2^30+S.L o:ℕ) = sv x*2^30+sv y ∧ (W%16 = 8 → S.H o = high x y)) : S.Ins o W X := by
  have eB : (S.B+S.D)%2^32 = S.B+S.D := by clear * - s d; omega
  have eJ (j) (h : j ∈ range (W/16%65536)) : j%2^32 = j := by rw [mem_range] at h; clear * - h; /-> h : j < W / 16 % 65536 -/ omega
  have eF (u : ℕ) : (bif F then 0 else u) = if 2*S.D+1 = 3 then u else 0 := by clear * - f d; interval_cases S.D <;> simp [f]
  have ev : S.v o = cb S.D (sv x) (sv y) := by
    obtain ⟨d, e⟩ | ⟨d, e, -⟩ := e <;> simp only [v, mg, cb, d]
    --> d : S.D = 0;  e : S.H o = x
    --> ⊢ ↑(sn (S.H o)) * ((↑(S.H o / 2) + ↑0 * ↑(S.L o) / 2 ^ 30) / 2 ^ 60) = (↑(sv x) + ↑0 * ↑(sv y) / 2 ^ 30) / 2 ^ 60
    · rw [e, sv, Int.cast_mul, Int.cast_natCast]; /-> ⊢ ↑(sn x) * ((↑(x / 2) + ↑0 * ↑(S.L o) / 2 ^ 30) / 2 ^ 60) = (↑(sn x) * ↑(x / 2) + ↑0 * ↑(sv y) / 2 ^ 30) / 2 ^ 60 -/ ring
    --> d : S.D = 1;  e : sn (S.H o) * ↑(S.H o / 2 * 2 ^ 30 + S.L o) = sv x * 2 ^ 30 + sv y
    --> ⊢ ↑(sn (S.H o)) * ((↑(S.H o / 2) + ↑1 * ↑(S.L o) / 2 ^ 30) / 2 ^ 60) = (↑(sv x) + ↑1 * ↑(sv y) / 2 ^ 30) / 2 ^ 60
    have := congrArg (Int.cast (R := ℝ)) e; rw [Int.cast_mul, Int.cast_natCast] at this; push_cast at this ⊢; /-> this : ↑(sn (S.H o)) * (↑(S.H o / 2) * 1073741824 + ↑(S.L o)) = ↑(sv x) * 1073741824 + ↑(sv y)  ⊢ ↑(sn (S.H o)) * ((↑(S.H o / 2) + 1 * ↑(S.L o) / 2 ^ 30) / 2 ^ 60) = (↑(sv x) + 1 * ↑(sv y) / 2 ^ 30) / 2 ^ 60 -/ linarith only [this]
  have b (R j) : tP R W (S.B+S.D) (2*S.D+1) j < 2 := ok_lt _
  have px h := (congrArg sv ex).symm.trans (pass_eq (b R) (low20 W) (by simp +contextual [f]) h); have py h := (congrArg sv ey).symm.trans (pass_eq (b R') (low20 W) nofun h)
  simp +contextual only [tM, tI, tF, tP, opA, opC, eB, eJ, eF, cond2] at px py
  refine ⟨fun k => ?_, ?_, ?_, ?_⟩
  --> k : W % 16 = 8  ⊢ S.H o = W / 16 * X ∧ S.v o = ↑(sv (W / 16 * X)) / 2 ^ 60
  · clear px py; have : ¬(15 < W%1048576 ∧ W%1048576 < 19) ∧ W%1048576 ≠ 32 := by clear * - k; omega
    simp only [ps, ph, hot, this, k, Nat.reduceEqDiff, false_and, ↓reduceIte, Bool.cond_self, orEl_eq, cond2] at ex ey; subst ey; rw [ex]
    --> ex : W / 16 * X = x
    --> e : S.D = 0 ∧ S.H o = x ∨ S.D = 1 ∧ … = sv x * 2 ^ 30 + sv 0 ∧ (W % 16 = 8 → S.H o = high x 0)
    --> ev : S.v o = cb S.D ↑(sv x) ↑(sv 0)  ⊢ S.H o = x ∧ S.v o = ↑(sv x) / 2 ^ 60
    exact ⟨by rcases e with e | ⟨-, -, e⟩ <;> simp [e, k, high], by simp [ev, cb, sv]⟩
  --> ⊢ W % 16 / 4 = 1 → 0 ≤ S.v o
  all_goals clear ex ey e eB
  · intro k; rw [ev, px, py, cb] <;> try omega
    --> k : W % 16 / 4 = 1  ⊢ (long)
    simp only [show ¬W%16 < 4 by omega, ↓reduceIte]; positivity
  --> ⊢ W % 16 = 7 → 0 < o → X + W / 16 % 65536 ≤ o → S.v o = |S.v (o - 1)| + ∑ j ∈ range (W / 16 % 65536), |S.v (X + j)|
  · intro k o0 n; rw [ev, px, py, if_neg, if_neg] <;> try omega
    --> k : W % 16 = 7;  o0 : 0 < o;  n : X + W / 16 % 65536 ≤ o
    --> ⊢ cb S.D ↑(↑(R (S.B + S.D + (2 * S.D + 1) * (o - 1)) / 2) + ∑ x ∈ range (W / 16 % 65536), ↑(R (S.B + S.D + (2 * S.D + 1) * (X + x)) / 2)) ↑(↑(R' (S.B + S.D + (2 * S.D + 1) * (o - 1) + 1) % 2 ^ 30) + ∑ x ∈ range (W / 16 % 65536), ↑(R' (S.B + S.D + (2 * S.D + 1) * (X + x) + 1) % 2 ^ 30)) = …
    have (a) (h : a < o) : |S.v a| = cb S.D (R (S.B+S.D+(2*S.D+1)*a)/2:ℕ) (R' (S.B+S.D+(2*S.D+1)*a+1)%2^30:ℕ) := by
      rw [abs_v, mg, (r a h).1]; obtain e | e : S.D = 0 ∨ S.D = 1 := by omega
      --> ⊢ cb S.D ↑(S.H a / 2) ↑(S.L a) = cb S.D ↑(S.H a / 2) ↑(R' (S.B + S.D + (2 * S.D + 1) * a + 1) % 2 ^ 30)
      exacts [by simp [cb, e], by rw [(r' a h).2 e]]
    rw [this _ (by omega), sum_congr rfl fun j h => this (X+j) (by gr h n)]
    --> ⊢ … = cb S.D ↑(R (S.B + S.D + (2 * S.D + 1) * (o - 1)) / 2) ↑(R' (S.B + S.D + (2 * S.D + 1) * (o - 1) + 1) % 2 ^ 30) + ∑ j ∈ range (W / 16 % 65536), cb S.D ↑(R (S.B + S.D + (2 * S.D + 1) * (X + j)) / 2) ↑(R' (S.B + S.D + (2 * S.D + 1) * (X + j) + 1) % 2 ^ 30)
    simp only [cb, Int.cast_add, Int.cast_sum, Int.cast_natCast, ← sum_div, sum_add_distrib, ← mul_sum]; /-> ⊢ (… + … + ↑S.D * … / 2 ^ 30) / 2 ^ 60 = (… + ↑S.D * … / 2 ^ 30) / 2 ^ 60 + (∑ x ∈ range (W / 16 % 65536), ↑(R (S.B + S.D + (2 * S.D + 1) * (X + x)) / 2) + (↑S.D * ∑ i ∈ range (W / 16 % 65536), ↑(R' (S.B + S.D + (2 * S.D + 1) * (X + i) + 1) % 2 ^ 30)) / 2 ^ 30) / 2 ^ 60 -/ ring
  --> ⊢ ∀ (k : ℕ), (∀ j ∈ range (W / 16 % 65536), PR (W / 1048576 + j) % 2 ^ 32 < o ∧ PR (W / 1048576 + j) / 2 ^ 32 < o) → k < 3 → (W % 16 = k → |S.v o - ∑ j ∈ range (W / 16 % 65536), S.term k (PR (W / 1048576 + j))| ≤ ↑(W / 16 % 65536) * ulp S.D) ∧ (W % 16 = k + 4 → ∑ j ∈ range (W / 16 % 65536), |S.term k (PR (W / 1048576 + j))| + ↑X * ulp S.D ≤ S.v o + ↑(W / 16 % 65536) * ulp S.D)
  intro k h k3
  --> k : ℕ
  --> h : ∀ j ∈ range (W / 16 % 65536), PR (W / 1048576 + j) % 2 ^ 32 < o ∧ PR (W / 1048576 + j) / 2 ^ 32 < o
  --> k3 : k < 3
  suffices W%16 < 7 → W%16%4 = k → ∃ (p : ℕ → ℕ) (m : ℕ → ℝ), S.v o = ∑ j ∈ range (W/16%65536), (if W%16 < 4 then sn (p j) else 1 : ℤ)*m j+(if W%16 < 4 then 0 else X : ℕ)*ulp S.D ∧
      ∀ j ∈ range (W/16%65536), 0 ≤ m j ∧ |sn (p j)*m j-S.term k (PR (W/1048576+j))| ≤ ulp S.D by
    --> this : W % 16 < 7 → W % 16 % 4 = k → ∃ p m, S.v o = ∑ j ∈ range (W / 16 % 65536), ↑(if W % 16 < 4 then sn (p j) else 1) * m j + ↑(if W % 16 < 4 then 0 else X) * ulp S.D ∧ ∀ j ∈ range (W / 16 % 65536), 0 ≤ m j ∧ |↑(sn (p j)) * m j - S.term k (PR (W / 1048576 + j))| ≤ ulp S.D
    clear * - this k3; constructor <;> intro e <;> obtain ⟨p, m, a, b⟩ := this (by omega) (by omega)
    --> e : W % 16 = k;  p : ℕ → ℕ;  m : ℕ → ℝ
    --> a : S.v o = ∑ j ∈ range (W / 16 % 65536), ↑(if W % 16 < 4 then sn (p j) else 1) * m j + ↑(if W % 16 < 4 then 0 else X) * ulp S.D
    --> b : ∀ j ∈ range (W / 16 % 65536), 0 ≤ m j ∧ |↑(sn (p j)) * m j - S.term k (PR (W / 1048576 + j))| ≤ ulp S.D
    --> ⊢ |S.v o - ∑ j ∈ range (W / 16 % 65536), S.term k (PR (W / 1048576 + j))| ≤ ↑(W / 16 % 65536) * ulp S.D
    · simpa [a, show W%16 < 4 by omega] using norm_sum_le_of_le (E := ℝ) _ fun j h => (b j h).2
    --> e : W % 16 = k + 4;  p : ℕ → ℕ;  m : ℕ → ℝ
    --> a : S.v o = ∑ j ∈ range (W / 16 % 65536), ↑(if W % 16 < 4 then sn (p j) else 1) * m j + ↑(if W % 16 < 4 then 0 else X) * ulp S.D
    --> b : ∀ j ∈ range (W / 16 % 65536), 0 ≤ m j ∧ |↑(sn (p j)) * m j - S.term k (PR (W / 1048576 + j))| ≤ ulp S.D
    --> ⊢ ∑ j ∈ range (W / 16 % 65536), |S.term k (PR (W / 1048576 + j))| + ↑X * ulp S.D ≤ S.v o + ↑(W / 16 % 65536) * ulp S.D
    grw [sum_le_sum (g := (m ·+ulp S.D)) fun j h => by have := b j h; unfold sn at this; split_ifs at this <;> push_cast at this ⊢ <;> gr this]; simp [a, e, sum_add_distrib]; /-> ⊢ ∑ x ∈ range (W / 16 % 65536), m x + ↑(W / 16 % 65536) * ulp S.D + ↑X * ulp S.D ≤ ∑ x ∈ range (W / 16 % 65536), m x + ↑X * ulp S.D + ↑(W / 16 % 65536) * ulp S.D -/ linarith
  intro k7 k4; rw [ev, px (by omega), py (by omega), if_pos k7, if_pos k7, k4]; clear px py ev
  --> k7 : W % 16 < 7;  k4 : W % 16 % 4 = k  ⊢ (long)
  have lin {n} {p q : ℕ → ℕ} {x y : ℕ → ℕ} {c : ℕ} {t : ℕ → ℝ} (e : ∀ j ∈ range n, q j = p j ∧ |sn (p j)*cb S.D (x j) (y j)-t j| ≤ ulp S.D) (f : ℕ → ℤ) : ∃ (P : ℕ → ℕ) (m : ℕ → ℝ),
      cb S.D (∑ j ∈ range n, f (p j)*x j+c*(if 2*S.D+1 = 3 then 0 else 1:ℕ) : ℤ) (∑ j ∈ range n, f (q j)*y j+c*(3:ℕ) : ℤ) = ∑ j ∈ range n, f (P j)*m j+c*ulp S.D ∧ ∀ j ∈ range n, 0 ≤ m j ∧ |sn (P j)*m j-t j| ≤ ulp S.D := by
    refine ⟨p, _, ?_, fun j h => ⟨by unfold cb; positivity, (e j h).2⟩⟩
    --> ⊢ … = ∑ j ∈ range n, ↑(f (p j)) * cb S.D ↑(x j) ↑(y j) + ↑c * ulp S.D
    simp +contextual only [e]; simp [ulp, cb, mul_add, ← mul_div_assoc, ← sum_div, sum_add_distrib, mul_left_comm _ (S.D:ℝ), ← mul_sum]; /-> ⊢ ((∑ x_1 ∈ range n, ↑(f (p x_1)) * ↑(x x_1) + if S.D = 1 then 0 else ↑c) + (↑S.D * ∑ x ∈ range n, ↑(f (p x)) * ↑(y x) + ↑S.D * (↑c * 3)) / 2 ^ 30) / 2 ^ 60 = (∑ x_1 ∈ range n, ↑(f (p x_1)) * ↑(x x_1) + (↑S.D * ∑ i ∈ range n, ↑(f (p i)) * ↑(y i)) / 2 ^ 30) / 2 ^ 60 + ((if S.D = 1 then 0 else ↑c) + ↑S.D * (↑c * 3) / 2 ^ 30) / 2 ^ 60 -/ ring
  refine lin (fun j i => ?_) (if W%16 < 4 then sn · else 1)
  --> j : ℕ;  i : j ∈ range (W / 16 % 65536)  ⊢ (long)
  obtain ⟨a, c⟩ := h j i; generalize PR (W/1048576+j) = q at a c ⊢
  --> q : ℕ;  a : q % 2 ^ 32 < o;  c : q / 2 ^ 32 < o  ⊢ (long)
  rw [(r _ a).1, (r _ c).1, (r' _ a).1, (r' _ c).1]
  exact ⟨rfl, term_ok d _ _ _ _ _ (by congr! 3; rw [← (r _ a).2 (by omega), ‹2*S.D+1 = 3›]) fun e => by rw [(r' _ a).2 e, (r' _ c).2 e]⟩
theorem run {PT t} (m : Mach S.M PT) (d : S.D < 2) (a : S.B%16 = 0) (b : S.B+3*SIZE t < 4294967295) (c : IB t < 2147483648)
    (p : ∀ j < ((2*S.D+1)*SIZE t+15)/16, PT (S.B/16+j) = S.D+2*IB t+S.B*4294967296) : S.Run t := fun o h => by
  --> ⊢ S.Ins o (I1 (IB t + o)) (I2 (IB t + o))
  have w (j) (h : j < (2*S.D+1)*SIZE t) : ∃ l l', S.M (S.B+j) = word (past S.M (S.B+j)) S.D S.B (IB t) (S.B+j) l l' := by
    have := p (j/16) (by omega); rw [show S.B/16+j/16 = (S.B+j)/16 by omega] at this
    --> this : PT ((S.B + j) / 16) = S.D + 2 * IB t + S.B * 4294967296
    obtain ⟨l, l', e⟩ := m (S.B+j); use l, l'; rw [e]; /-> l : ℕ;  l' : ℕ × ℕ × ℕ × ℕ;  e : S.M (S.B + j) = word (past S.M (S.B + j)) (PT ((S.B + j) / 16) % 2) (PT ((S.B + j) / 16) / 2 ^ 32) (PT ((S.B + j) / 16) / 2 % 2 ^ 31) (S.B + j) l l'  ⊢ word (past S.M (S.B + j)) (PT ((S.B + j) / 16) % 2) (PT ((S.B + j) / 16) / 2 ^ 32) (PT ((S.B + j) / 16) / 2 % 2 ^ 31) (S.B + j) l l' = … -/ congr 1 <;> omega
  have ag {i} (h : (2*S.D+1)*o ≤ i) : S.Agree (past S.M (S.B+i)) o := fun a l => by
    --> i : ℕ;  h : (2 * S.D + 1) * o ≤ i;  a : ℕ;  l : a < o
    --> ⊢ past S.M (S.B + i) (S.B + S.D + (2 * S.D + 1) * a) = S.H a ∧ (S.D = 1 → past S.M (S.B + i) (S.B + S.D + (2 * S.D + 1) * a + 1) % 2 ^ 30 = S.L a)
    refine ⟨if_pos ?_, fun e => congrArg (·%2^30) (if_pos ?_)⟩ <;> clear p w <;> interval_cases S.D <;> omega
  obtain e | e : S.D = 0 ∨ S.D = 1 := by omega
  all_goals rw [e] at w ag
  --> w : ∀ j < (2 * 0 + 1) * SIZE t, ∃ l l', S.M (S.B + j) = word (past S.M (S.B + j)) 0 S.B (IB t) (S.B + j) l l'
  --> ag : ∀ {i : ℕ}, (2 * 0 + 1) * o ≤ i → S.Agree (past S.M (S.B + i)) o
  · obtain ⟨l, ⟨_, _, _, l1⟩, w⟩ := w o (by omega); have ag := @ag o (by omega)
    --> l fst fst_1 fst_2 l1 : ℕ
    --> w : S.M (S.B + o) = word (past S.M (S.B + o)) 0 S.B (IB t) (S.B + o) l (fst, fst_1, fst_2, l1)
    --> ag : S.Agree (past S.M (S.B + o)) o
    exact ins (l := l) (l' := 0) (l1 := l1) d (by omega) ag ag rfl rfl rfl (.inl ⟨e, by simpa [H, e, word, ps] using w⟩)
  --> w : ∀ j < (2 * 1 + 1) * SIZE t, ∃ l l', S.M (S.B + j) = word (past S.M (S.B + j)) 1 S.B (IB t) (S.B + j) l l'
  --> ag : ∀ {i : ℕ}, (2 * 1 + 1) * o ≤ i → S.Agree (past S.M (S.B + i)) o;  e : S.D = 1
  obtain ⟨_, ⟨_, l', g, _⟩, x⟩ := w (3*o) (by omega); obtain ⟨_, ⟨l, _⟩, y⟩ := w (3*o+1) (by omega); obtain ⟨_, _, z⟩ := w (3*o+2) (by omega)
  --> w_1 fst l' g snd : ℕ
  --> x : S.M (S.B + 3 * o) = word (past S.M (S.B + 3 * o)) 1 S.B (IB t) (S.B + 3 * o) w_1 (fst, l', g, snd)
  --> w_2 l : ℕ;  snd_1 : ℕ × ℕ × ℕ
  --> y : S.M (S.B + (3 * o + 1)) = word (past S.M (S.B + (3 * o + 1))) 1 S.B (IB t) (S.B + (3 * o + 1)) w_2 (l, snd_1)
  --> w_3 : ℕ;  w_4 : ℕ × ℕ × ℕ × ℕ
  --> z : S.M (S.B + (3 * o + 2)) = word (past S.M (S.B + (3 * o + 2))) 1 S.B (IB t) (S.B + (3 * o + 2)) w_3 w_4
  have eH : S.H o = S.M (S.B+(3*o+1)) := by simp [H, e, ← add_assoc, add_right_comm S.B 1]
  have eL : S.L o = S.M (S.B+(3*o+2))%2^30 := by simp [L, e, ← add_assoc, add_right_comm S.B 1]
  have p (j k) : past S.M (S.B+(3*o+(j+1))) (S.B+(3*o+(j+1))-(j+1)+0*k) = S.M (S.B+3*o) := by simp [past, ← add_assoc S.B]
  have p1 := p 0 0; have p2 := p 1 0; simp only [Nat.reduceAdd, zero_mul, add_zero] at p1 p2
  --> p1 : past S.M (S.B + (3 * o + 1)) (S.B + (3 * o + 1) - 1) = S.M (S.B + 3 * o)
  --> p2 : past S.M (S.B + (3 * o + 2)) (S.B + (3 * o + 2) - 2) = S.M (S.B + 3 * o)
  simp only [word, p1, p2, Nat.add_sub_cancel_left, Nat.mul_add_mod, Nat.mul_mod_right, Nat.mul_add_div three_pos, Nat.mul_div_right _ three_pos, Nat.reduceMod, Nat.reduceDiv, add_zero, Nat.reduceEqDiff, ↓reduceIte, orEl_eq] at x y z
  --> x : S.M (S.B + 3 * o) = orEl (if g > 0 then smal (past S.M (S.B + 3 * o)) (I1 (IB t + o)) (I2 (IB t + o)) (S.B + 1) o else 0) (2 * ps true false (past S.M (S.B + 3 * o)) (I1 (IB t + o)) (I2 (IB t + o)) (S.B + 1) 3 o 0 l')
  --> y : S.M (S.B + (3 * o + 1)) = orEl (if S.M (S.B + 3 * o) % 2 = 1 then 2 * (S.M (S.B + 3 * o) / 2 ^ 32) + S.M (S.B + 3 * o) / 2 % 2 + 1 else 0) (high (ps false false (past S.M (S.B + (3 * o + 1))) (I1 (IB t + o)) (I2 (IB t + o)) (S.B + 1) 3 o 0 l) (S.M (S.B + 3 * o) / 2))
  --> z : S.M (S.B + (3 * o + 2)) = low (past S.M (S.B + (3 * o + 2)) (S.B + (3 * o + 2) - 1)) (S.M (S.B + 3 * o) / 2)
  rw [z, show past S.M (S.B+(3*o+2)) (S.B+(3*o+2)-1) = S.H o by simp [past, eH]] at eL; rw [y] at eH; clear y z p p1 p2 w; have a0 := @ag (3*o) le_rfl
  --> p : ∀ j < ((2 * S.D + 1) * SIZE t + 15) / 16, PT (S.B / 16 + j) = S.D + 2 * IB t + S.B * 4294967296
  --> eH : S.H o = orEl (if S.M (S.B + 3 * o) % 2 = 1 then 2 * (S.M (S.B + 3 * o) / 2 ^ 32) + S.M (S.B + 3 * o) / 2 % 2 + 1 else 0) (high (ps false false (past S.M (S.B + (3 * o + 1))) (I1 (IB t + o)) (I2 (IB t + o)) (S.B + 1) 3 o 0 l) (S.M (S.B + 3 * o) / 2))
  --> eL : S.L o = low (S.H o) (S.M (S.B + 3 * o) / 2) % 2 ^ 30;  a0 : S.Agree (past S.M (S.B + 3 * o)) o
  have k {R l} (a : S.Agree R o) := ins (F := false) (l := l) (l' := l') (l1 := 0) (W := I1 (IB t+o)) (X := I2 (IB t+o)) d (by clear * - b h; omega) a a0 rfl rfl (by simp [e])
  simp only [e, Nat.reduceMul, Nat.reduceAdd, Nat.reduceEqDiff, false_and, false_or, true_and] at k
  have s := @smal_eq (past S.M (S.B+3*o)) (I1 (IB t+o)) (I2 (IB t+o)) (S.B+1) o l' _ _ g rfl rfl; rw [← x] at s
  --> s : have f := S.M (S.B + 3 * o); f = 2 * ps true false (past S.M (S.B + 3 * o)) (I1 (IB t + o)) (I2 (IB t + o)) (S.B + 1) 3 o 0 l' ∨ I1 (IB t + o) % 16 < 8 ∧ ∃ r, f = 2 * r + 1 ∧ sv r = sv (ps false false (past S.M (S.B + 3 * o)) (I1 (IB t + o)) (I2 (IB t + o)) (S.B + 1) 3 o 0 0) * 2 ^ 30 + sv (ps true false (past S.M (S.B + 3 * o)) (I1 (IB t + o)) (I2 (IB t + o)) (S.B + 1) 3 o 0 l')
  obtain s | ⟨n, r, s, v⟩ := s <;> rw [s] at eH eL
  --> eL : S.L o = low (S.H o) (2 * ps true false (past S.M (S.B + 3 * o)) (I1 (IB t + o)) (I2 (IB t + o)) (S.B + 1) 3 o 0 l' / 2) % 2 ^ 30
  --> s : S.M (S.B + 3 * o) = …
  · simp only [↓reduceIte, Nat.mul_mod_right, Nat.mul_div_right _ two_pos, Nat.reduceEqDiff, (orEl_eq 0 _).2] at eH eL
    --> eH : S.H o = high … (ps true false (past S.M (S.B + 3 * o)) (I1 (IB t + o)) (I2 (IB t + o)) (S.B + 1) 3 o 0 l')
    --> eL : S.L o = low (S.H o) (ps true false (past S.M (S.B + 3 * o)) (I1 (IB t + o)) (I2 (IB t + o)) (S.B + 1) 3 o 0 l') % 2 ^ 30
    exact k (@ag (3*o+1) (by simp)) ⟨by rw [eL, eH, carry], fun _ => eH⟩
  --> n : I1 (IB t + o) % 16 < 8;  r : ℕ;  eL : S.L o = low (S.H o) ((2 * r + 1) / 2) % 2 ^ 30
  --> eH : S.H o = orEl (if (2 * r + 1) % 2 = 1 then 2 * ((2 * r + 1) / 2 ^ 32) + (2 * r + 1) / 2 % 2 + 1 else 0) (high … ((2 * r + 1) / 2))
  --> s : S.M (S.B + 3 * o) = 2 * r + 1
  --> v : sv r = sv (ps false false (past S.M (S.B + 3 * o)) (I1 (IB t + o)) (I2 (IB t + o)) (S.B + 1) 3 o 0 0) * 2 ^ 30 + sv (ps true false (past S.M (S.B + 3 * o)) (I1 (IB t + o)) (I2 (IB t + o)) (S.B + 1) 3 o 0 l')
  rw [if_pos (by simp), (orEl_eq _ _).1] at eH; refine k (l := 0) a0 ⟨?_, fun e => absurd e n.ne⟩
  --> eH : S.H o = 2 * ((2 * r + 1) / 2 ^ 32) + (2 * r + 1) / 2 % 2
  --> ⊢ sn (S.H o) * ↑(S.H o / 2 * 2 ^ 30 + S.L o) = sv (ps false false (past S.M (S.B + 3 * o)) (I1 (IB t + o)) (I2 (IB t + o)) (S.B + 1) 3 o 0 0) * 2 ^ 30 + sv (ps true false (past S.M (S.B + 3 * o)) (I1 (IB t + o)) (I2 (IB t + o)) (S.B + 1) 3 o 0 l')
  rw [← v, eL]; clear * - eH; generalize S.H o = a at eH; simp only [sv_eq, sn, low]; /-> a : ℕ;  eH : a = 2 * ((2 * r + 1) / 2 ^ 32) + (2 * r + 1) / 2 % 2  ⊢ (if a % 2 = 0 then 1 else -1) * ↑(a / 2 * 2 ^ 30 + (if a % 2 = (2 * r + 1) / 2 % 2 then (2 * r + 1) / 2 / 2 % 1073741824 else (1073741824 - (2 * r + 1) / 2 / 2 % 1073741824) % 1073741824) % 2 ^ 30) = if r % 2 = 0 then ↑r / 2 else -(↑r / 2) -/ split_ifs <;> omega
end Sto

end LG
end
/-! The terms that the machine sums for a variable are exactly those of its rows. -/
noncomputable section
namespace LG
opts
open Numerics Finset

def Sto.tm (S : Sto) (u : ℕ) : TM := ⟨VN u, fun i => if i < VN u then MON u i else 0, fun i => if i < VN u then S.v (OFF u+i) else 0, S.v (OFF u+VN u), sv (S.H (OFF u))⟩
def TM.ap (X : TM) (f : ℕ → ℂ) : ℂ := ∑ i ∈ range X.n, X.c i*f (X.m i)
abbrev Own (T u : ℕ) := u < NV ∧ VO u = T
structure Tp (T : ℕ) (S : Sto) : Prop where
  (run : S.Run T) (lt : T < NT) (size : SIZE T < 2^32) (chk : ∀ u < NV, VO u ≥ NT ∨ tails (VO u) u = 1 ∧ (VOP u > 8 ∨ side (VO u) u = 1 ∧ rows (VO u) u = 1))
variable {S : Sto} {T u l g i j k n d m y w : ℕ} {a b c : ℂ} {f : ℕ → ℂ} {ε M : ℝ}
theorem tm_ap : (S.tm u).ap f = ∑ i ∈ range (VN u), S.v (OFF u+i)*f (MON u i) := sum_congr rfl (by simp +contextual [Sto.tm])
theorem tm_L : (S.tm u).L = ∑ i ∈ range (VN u), |S.v (OFF u+i)| := sum_congr rfl (by simp +contextual [Sto.tm])
abbrev cnd (d m y : ℕ) := d = 0 ∨ d = 1 ∧ y/65536 ≤ m/65536 ∨ d = 2 ∧ y/65536 = m/65536 ∨ y/65536 = 0 ∧ d = 3
def pw (d : ℕ) (a b c : ℂ) (m y : ℕ) : ℂ := if cnd d m y then a^(m%256+y%256)*b^(m/256%256+y/256%256)*c^(if d = 0 then m/65536+y/65536 else m/65536-y/65536) else 0
theorem pw_le (h : In a b c) : ‖pw d a b c m y‖ ≤ 1 := by unfold pw; split <;> simp [-pow_ite]; grw [h.1, h.2, h.3]; /-> h✝ : cnd d m y  ⊢ (1 ^ (m % 256 + y % 256) * 1 ^ (m / 256 % 256 + y / 256 % 256) * 1 ^ if d = 0 then m / 65536 + y / 65536 else m / 65536 - y / 65536) ≤ 1 -/ simp
abbrev Fits (d m y x : ℕ) := x%256 = m%256+y%256 ∧ x/256%256 = m/256%256+y/256%256 ∧ x/65536 = if d = 0 then m/65536+y/65536 else m/65536-y/65536
abbrev len (T o : ℕ) := I1 (IB T+o)/16%65536
abbrev adr (T o n : ℕ) := I1 (IB T+o)/1048576+n
structure Pr (T o r a b n : ℕ) : Prop where (lt : n < len T o) (er : QR (adr T o n) = r) (ea : PR (adr T o n)%2^32 = a) (eb : PR (adr T o n)/2^32 = b) (le : a < o ∧ b < o)
theorem pair_ex {o r a b} (h : Numerics.pair T o r a b = 1) (l : o < 2^32) : ∃ n, Pr T o r a b n :=
  have ⟨p, q, r, s⟩ := ok_iff.1 h; ⟨_, p, q, by erw [r]; omega, by erw [r]; omega, s⟩
abbrev Act (T u g i j : ℕ) := I1 (IB T+rA u g i) ≠ 8 ∧ if j < rC u g i then cnd (rD u g) (rM u g i) (MON (rY u g i) j) else I1 (IB T+rE u g i) ≠ 8
def Lnk (T u g i j k n : ℕ) := Pr T (OFF u+k) (g*rN u 0+i) (rA u g i) (if j < rC u g i then OFF (rY u g i)+j else rE u g i) n ∧
  if j < rC u g i then k < VN u ∧ Fits (rD u g) (rM u g i) (MON (rY u g i) j) (MON u k) else k = VN u
theorem lt_of_sum {f : ℕ → ℕ} (h : ∑ i ∈ range n, f i < m) (k : i < n) : f i < m := (single_le_sum (by simp) (mem_range.2 k)).trans_lt h
theorem bad_ex {p q} {_ : Decidable p} {_ : Decidable q} (e : n = if p then if q then 1 else 4294967296 else 0) (h : n < 4294967296) : n = ok p ∧ (p → q) := by gr e h
theorem row_ex (h : row T u g i < 4294967296) (s : OFF u+VN u < 2^32) :
    row T u g i = #{j ∈ range (rC u g i+1) | Act T u g i j} ∧ ∀ j, Act T u g i j → ∃ k n, Lnk T u g i j k n := by
  by_cases e : I1 (IB T+rA u g i) = 8; /-> e : I1 (IB T + rA u g i) = 8 -/ simp [row, Act, e]
  --> e : ¬I1 (IB T + rA u g i) = 8
  simp only [row, if_neg e] at h ⊢; rw [← ite_not] at h ⊢
  --> h : (∑ j ∈ range (rC u g i), item T u (g * rN u 0 + i) (rA u g i) (OFF (rY u g i) + j) (rD u g) (rM u g i) (MON (rY u g i) j) + if ¬I1 (IB T + rE u g i) = 8 then if pair T (OFF u + VN u) (g * rN u 0 + i) (rA u g i) (rE u g i) = 1 then 1 else 4294967296 else 0) < 4294967296
  --> ⊢ (∑ j ∈ range (rC u g i), item T u (g * rN u 0 + i) (rA u g i) (OFF (rY u g i) + j) (rD u g) (rM u g i) (MON (rY u g i) j) + if ¬I1 (IB T + rE u g i) = 8 then if pair T (OFF u + VN u) (g * rN u 0 + i) (rA u g i) (rE u g i) = 1 then 1 else 4294967296 else 0) = … ∧ …
  have p {j} (l : j < _) := lt_of_sum (Nat.lt_of_add_right_lt h) l; have p {j} (l : j < _) := bad_ex (by rfl) (p l); have q := bad_ex rfl (Nat.lt_of_add_left_lt h)
  --> p✝ : ∀ {j : ℕ}, j < rC u g i → item T u (g * rN u 0 + i) (rA u g i) (OFF (rY u g i) + j) (rD u g) (rM u g i) (MON (rY u g i) j) < 4294967296
  --> q : (if ¬I1 (IB T + rE u g i) = 8 then if pair T (OFF u + VN u) (g * rN u 0 + i) (rA u g i) (rE u g i) = 1 then 1 else 4294967296 else 0) = ok ¬I1 (IB T + rE u g i) = 8 ∧ (¬I1 (IB T + rE u g i) = 8 → pair T (OFF u + VN u) (g * rN u 0 + i) (rA u g i) (rE u g i) = 1)
  refine ⟨?_, fun j ⟨_, a⟩ => ?_⟩
  --> ⊢ (∑ j ∈ range (rC u g i), item T u (g * rN u 0 + i) (rA u g i) (OFF (rY u g i) + j) (rD u g) (rM u g i) (MON (rY u g i) j) + if ¬I1 (IB T + rE u g i) = 8 then if pair T (OFF u + VN u) (g * rN u 0 + i) (rA u g i) (rE u g i) = 1 then 1 else 4294967296 else 0) = #({j ∈ range (rC u g i + 1) | Act T u g i j})
  · rw [card_filter, sum_range_succ, q.1]; refine congrArg₂ _ (sum_congr rfl fun j l => ?_) (by simp [ok, Act, e])
    --> j : ℕ;  l : j ∈ range (rC u g i)  ⊢ … = if Act T u g i j then 1 else 0
    rw [mem_range] at l; rw [(p l).1]; /-> l : j < rC u g i  ⊢ ok (rD u g = 0 ∨ rD u g = 1 ∧ MON (rY u g i) j / 65536 ≤ rM u g i / 65536 ∨ rD u g = 2 ∧ MON (rY u g i) j / 65536 = rM u g i / 65536 ∨ MON (rY u g i) j / 65536 = 0 ∧ rD u g = 3) = if Act T u g i j then 1 else 0 -/ simp [ok, Act, e, l, cnd]
  --> j : ℕ;  x✝ : Act T u g i j;  left✝ : I1 (IB T + rA u g i) ≠ 8
  --> a : if j < rC u g i then cnd (rD u g) (rM u g i) (MON (rY u g i) j) else I1 (IB T + rE u g i) ≠ 8
  by_cases l : j < rC u g i <;> simp only [Lnk, l, ↓reduceIte] at a ⊢
  --> l : j < rC u g i;  a : cnd (rD u g) (rM u g i) (MON (rY u g i) j)
  --> ⊢ ∃ k n, Pr T (OFF u + k) (g * rN u 0 + i) (rA u g i) (OFF (rY u g i) + j) n ∧ k < VN u ∧ Fits (rD u g) (rM u g i) (MON (rY u g i) j) (MON u k)
  · obtain ⟨x, y, z⟩ := (p l).2 a; exact ⟨_, (pair_ex z (by omega)).imp fun _ z => ⟨z, x, ok_iff.1 y⟩⟩
  --> l : ¬j < rC u g i;  a : I1 (IB T + rE u g i) ≠ 8
  --> ⊢ ∃ k n, Pr T (OFF u + k) (g * rN u 0 + i) (rA u g i) (rE u g i) n ∧ k = VN u
  · exact ⟨_, (pair_ex (q.2 a) s).imp fun _ z => ⟨z, rfl⟩⟩
theorem by_count {α β : Type} {s : Finset α} {t : Finset β} (R : α → β → Prop) (a : ∀ x ∈ s, ∃ y ∈ t, R x y) (b : ∀ x ∈ s, ∀ x' ∈ s, ∀ y, R x y → R x' y → x = x') (c : #t = #s) :
    (∀ y ∈ t, ∃ x, R x y) ∧ ∀ {M : Type} [AddCommMonoid M] (f : α → M) (g : β → M), (∀ x ∈ s, ∀ y, R x y → f x = g y) → ∑ x ∈ s, f x = ∑ y ∈ t, g y := by
  choose φ p q using a
  --> φ : (x : α) → x ∈ s → β;  p : ∀ (x : α) (a : x ∈ s), φ x a ∈ t
  --> q : ∀ (x : α) (a : x ∈ s), R x (φ x a)
  have i (x h x' h') (e : φ x h = φ x' h') := b x h x' h' _ (q x h) (e ▸ q x' h')
  --> i : ∀ (x : α) (h : x ∈ s) (x' : α) (h' : x' ∈ s), φ x h = φ x' h' → x = x'
  have j := surj_on_of_inj_on_of_card_le φ p (fun _ _ _ _ => i _ _ _ _) c.le
  --> j : ∀ b ∈ t, ∃ a, ∃ (ha : a ∈ s), b = φ a ha
  exact ⟨by gr j q, fun f g e => sum_bij φ p i (by simpa [eq_comm] using j) fun x h => e x h _ (q x h)⟩
theorem rows_ex (h : rows T u = 1) (s : OFF u+VN u < 2^32) (inj : ∀ g < 2, ∀ i < rN u g, ∀ j < rC u g i, ∀ k < rC u g i, MON (rY u g i) j = MON (rY u g i) k → j = k) :
    (∀ k ≤ VN u, ∀ n ∈ range (len T (OFF u+k)), PR (adr T (OFF u+k) n)%2^32 < OFF u+k ∧ PR (adr T (OFF u+k) n)/2^32 < OFF u+k) ∧ ∀ {M : Type} [AddCommMonoid M] (G : ℕ → ℕ → ℕ → M) (F : ℕ → ℕ → M),
    (∀ g < 2, ∀ i < rN u g, ∀ j, G g i j ≠ 0 → Act T u g i j) → (∀ g i j k n, Act T u g i j → Lnk T u g i j k n → G g i j = F k n) →
    ∑ g ∈ range 2, ∑ i ∈ range (rN u g), ∑ j ∈ range (rC u g i+1), G g i j = ∑ k ∈ range (VN u+1), ∑ n ∈ range (len T (OFF u+k)), F k n := by
  obtain ⟨a, b, c, -⟩ := ok_iff.1 h
  --> a : I2 (IB T + (OFF u + VN u)) < 4294967296
  --> b : ∑ k ∈ range (VN u + 1), I1 (IB T + (OFF u + k)) / 16 % 65536 = I2 (IB T + (OFF u + VN u))
  --> c : ∑ g ∈ range 2, ∑ i ∈ range (rN u g), row T u g i = I2 (IB T + (OFF u + VN u))
  have r {g i} (p : g < 2) (q : i < _) := row_ex (lt_of_sum (lt_of_sum (c.trans_lt a) p) q) s
  --> r : ∀ {g i : ℕ}, g < 2 → i < rN u g → row T u g i = #({j ∈ range (rC u g i + 1) | Act T u g i j}) ∧ ∀ (j : ℕ), Act T u g i j → ∃ k n, Lnk T u g i j k n
  refine (by_count (s := (range 2).sigma fun g => (range (rN u g)).sigma fun i => {j ∈ range (rC u g i+1) | Act T u g i j}) (t := (range (VN u+1)).sigma fun k => range (len T (OFF u+k)))
    (fun x y => Lnk T u x.1 x.2.1 x.2.2 y.1 y.2) ?_ ?_ ?_).imp (fun h k p n q => ?_) fun h M _ G F p q => ?_
  --> ⊢ ∀ x ∈ (range 2).sigma fun g => (range (rN u g)).sigma fun i => {j ∈ range (rC u g i + 1) | Act T u g i j}, ∃ y ∈ (range (VN u + 1)).sigma fun k => range (len T (OFF u + k)), Lnk T u x.fst x.snd.fst x.snd.snd y.fst y.snd
  all_goals try simp only [mem_sigma, mem_filter, mem_range, Sigma.forall, card_sigma, card_range] at h ⊢
  --> ⊢ ∀ (a a_1 b : ℕ), a < 2 ∧ a_1 < rN u a ∧ b < rC u a a_1 + 1 ∧ Act T u a a_1 b → ∃ y, (y.fst < VN u + 1 ∧ y.snd < len T (OFF u + y.fst)) ∧ Lnk T u a a_1 b y.fst y.snd
  · rintro g i j ⟨p, q, -, a⟩; obtain ⟨k, n, l⟩ := (r p q).2 j a; /-> g i j : ℕ;  p : g < 2;  q : i < rN u g;  a : Act T u g i j;  k n : ℕ;  l : Lnk T u g i j k n  ⊢ ∃ y, (y.fst < VN u + 1 ∧ y.snd < len T (OFF u + y.fst)) ∧ Lnk T u g i j y.fst y.snd -/ exact ⟨⟨k, n⟩, ⟨by have := l.2; gr this, l.1.1⟩, l⟩
  --> ⊢ ∀ (a a_1 b : ℕ), a < 2 ∧ a_1 < rN u a ∧ b < rC u a a_1 + 1 ∧ Act T u a a_1 b → ∀ (a_3 a_4 b_1 : ℕ), a_3 < 2 ∧ a_4 < rN u a_3 ∧ b_1 < rC u a_3 a_4 + 1 ∧ Act T u a_3 a_4 b_1 → ∀ (a_6 b_2 : ℕ), Lnk T u a a_1 b a_6 b_2 → Lnk T u a_3 a_4 b_1 a_6 b_2 → ⟨a, ⟨a_1, b⟩⟩ = ⟨a_3, ⟨a_4, b_1⟩⟩
  · rintro g i j ⟨p, q, l, -, a⟩ g' i' j' ⟨p', q', l', -, a'⟩ k n ⟨x, y⟩ ⟨x', y'⟩
    --> g i j : ℕ;  p : g < 2;  q : i < rN u g;  l : j < rC u g i + 1
    --> a : if j < rC u g i then cnd (rD u g) (rM u g i) (MON (rY u g i) j) else I1 (IB T + rE u g i) ≠ 8
    --> g' i' j' : ℕ;  p' : g' < 2;  q' : i' < rN u g';  l' : j' < rC u g' i' + 1
    --> a' : if j' < rC u g' i' then cnd (rD u g') (rM u g' i') (MON (rY u g' i') j') else I1 (IB T + rE u g' i') ≠ 8
    --> k n : ℕ
    --> x : Pr T (OFF u + k) (g * rN u 0 + i) (rA u g i) (if j < rC u g i then OFF (rY u g i) + j else rE u g i) n
    --> y : if j < rC u g i then k < VN u ∧ Fits (rD u g) (rM u g i) (MON (rY u g i) j) (MON u k) else k = VN u
    --> x' : Pr T (OFF u + k) (g' * rN u 0 + i') (rA u g' i') (if j' < rC u g' i' then OFF (rY u g' i') + j' else rE u g' i') n
    --> y' : if j' < rC u g' i' then k < VN u ∧ Fits (rD u g') (rM u g' i') (MON (rY u g' i') j') (MON u k) else k = VN u
    --> ⊢ ⟨g, ⟨i, j⟩⟩ = ⟨g', ⟨i', j'⟩⟩
    obtain ⟨rfl, rfl⟩ : g = g' ∧ i = i' := by have := x.2.symm.trans x'.2; clear * - this p q p' q'; /-> this : g * rN u 0 + i = g' * rN u 0 + i' -/ interval_cases g <;> interval_cases g' <;> omega
    --> ⊢ ⟨g, ⟨i, j⟩⟩ = ⟨g, ⟨i, j'⟩⟩
    have := (inj g p i q j · j'); congr; clear * - this l l' a a' y y'; split_ifs at a a' y y' with e e' <;> try omega
    --> this : j < rC u g i → j' < rC u g i → MON (rY u g i) j = MON (rY u g i) j' → j = j';  e : j < rC u g i
    --> a : cnd (rD u g) (rM u g i) (MON (rY u g i) j)
    --> y : k < VN u ∧ Fits (rD u g) (rM u g i) (MON (rY u g i) j) (MON u k);  e' : j' < rC u g i
    --> a' : cnd (rD u g) (rM u g i) (MON (rY u g i) j')
    --> y' : k < VN u ∧ Fits (rD u g) (rM u g i) (MON (rY u g i) j') (MON u k)  ⊢ j = j'
    apply this e e'; unfold cnd Fits at *; split_ifs at y y' <;> omega
  --> ⊢ ∑ x ∈ range (VN u + 1), len T (OFF u + x) = ∑ x ∈ range 2, ∑ a ∈ range (rN u x), #({j ∈ range (rC u x a + 1) | Act T u x a j})
  · rw [b, ← c]; congr! 2 with g p i q; /-> g : ℕ;  p : g ∈ range 2;  i : ℕ;  q : i ∈ range (rN u g)  ⊢ row T u g i = #({j ∈ range (rC u g i + 1) | Act T u g i j}) -/ exact (r (mem_range.1 p) (mem_range.1 q)).1
  --> k : ℕ;  p : k ≤ VN u;  n : ℕ;  q : n ∈ range (len T (OFF u + k))
  --> h : ∀ (a b : ℕ), a < VN u + 1 ∧ b < len T (OFF u + a) → ∃ x, Lnk T u x.fst x.snd.fst x.snd.snd a b
  --> ⊢ PR (adr T (OFF u + k) n) % 2 ^ 32 < OFF u + k ∧ PR (adr T (OFF u + k) n) / 2 ^ 32 < OFF u + k
  · obtain ⟨x, l, -⟩ := h k n ⟨by omega, mem_range.1 q⟩; rw [l.3, l.4]; /-> x : (_ : ℕ) × (_ : ℕ) × ℕ;  l : Pr T (OFF u + k) (x.fst * rN u 0 + x.snd.fst) (rA u x.fst x.snd.fst) (if x.snd.snd < rC u x.fst x.snd.fst then OFF (rY u x.fst x.snd.fst) + x.snd.snd else rE u x.fst x.snd.fst) n  ⊢ rA u x.fst x.snd.fst < OFF u + k ∧ (if x.snd.snd < rC u x.fst x.snd.fst then OFF (rY u x.fst x.snd.fst) + x.snd.snd else rE u x.fst x.snd.fst) < OFF u + k -/ exact l.5
  --> M : Type;  x✝ : AddCommMonoid M;  G : ℕ → ℕ → ℕ → M;  F : ℕ → ℕ → M
  --> p : ∀ g < 2, ∀ i < rN u g, ∀ (j : ℕ), G g i j ≠ 0 → Act T u g i j
  --> q : ∀ (g i j k n : ℕ), Act T u g i j → Lnk T u g i j k n → G g i j = F k n
  --> ⊢ ∑ g ∈ range 2, ∑ i ∈ range (rN u g), ∑ j ∈ range (rC u g i + 1), G g i j = ∑ k ∈ range (VN u + 1), ∑ n ∈ range (len T (OFF u + k)), F k n
  have := h (fun x => G x.1 x.2.1 x.2.2) (fun y => F y.1 y.2) fun g i j a k n => q g i j k n a.2.2.2
  --> this : ∑ x ∈ (range 2).sigma fun g => (range (rN u g)).sigma fun i => {j ∈ range (rC u g i + 1) | Act T u g i j}, G x.fst x.snd.fst x.snd.snd = ∑ y ∈ (range (VN u + 1)).sigma fun k => range (len T (OFF u + k)), F y.fst y.snd
  simp only [sum_sigma] at this; rw [← this]; congr! 2 with g a i b
  --> this : ∑ x ∈ range 2, ∑ x_1 ∈ range (rN u x), ∑ x_2 ∈ range (rC u x x_1 + 1) with Act T u x x_1 x_2, G x x_1 x_2 = ∑ x ∈ range (VN u + 1), ∑ x_1 ∈ range (len T (OFF u + x)), F x x_1
  --> g : ℕ;  a : g ∈ range 2;  i : ℕ;  b : i ∈ range (rN u g)
  --> ⊢ ∑ j ∈ range (rC u g i + 1), G g i j = ∑ x ∈ range (rC u g i + 1) with Act T u g i x, G g i x
  exact (sum_filter_of_ne fun j _ => p g (mem_range.1 a) i (mem_range.1 b) j).symm

def Sto.rS (S : Sto) (u : ℕ) (a b c : ℂ) (g i : ℕ) : ℂ := ∑ j ∈ range (rC u g i), S.w (mode u) (OFF (rY u g i)+j)*pw (rD u g) a b c (rM u g i) (MON (rY u g i) j)
def Sto.Grp (S : Sto) (u : ℕ) (a b c : ℂ) (g : ℕ) (v : ℂ) (ε : ℝ) : Prop :=
  ‖v-∑ i ∈ range (rN u g), S.v (rA u g i)*S.rS u a b c g i‖+ε ≤ ∑ i ∈ range (rN u g), |S.v (rA u g i)| * |S.w (mode u) (rE u g i)|
abbrev Con (T u w : ℕ) := I1 (IB T+OFF u) = 24 ∧ Numerics.I2 (IB T+OFF u) = w
structure Side (T u : ℕ) : Prop where
  (own : Own T u) (le : VF u 0 ≤ 8) (rows : rows T u = 1) (z : Numerics.zero T (V0 (VOf u)) = 1) (one : Numerics.mono T (V0 (VOf u)+1) 2305843009213693952 0 = 1)
  y : ∀ g < 2, ∀ i < rN u g, Own T (rY u g i) ∧ rL u g i ≤ NL (rY u g i)
  x : ∀ g < 2, rO u g = 4 ∨ (Own T (VF u (4+2*g)) ∧ LX u g ≤ NL (VF u (4+2*g))) ∧ RN u g = BK (VF u (4+2*g)) (LX u g)
  c1 : VF u 0 ≠ 1 ∨ (∀ j < CHAIN (VF u 5), oper T (VF u 5+j+1) 0 0 (VF u 5) (VF u 5+j) (V0 (VOf u)) (V0 (VOf u)) = 1) ∧ ∀ i < rN u 0, dg (rX u 0 i) (VF u 2) ≤ CHAIN (VF u 5)+1
  c2 : VF u 0/2 ≠ 1 ∨ LX u 0 = 0
  c3 : VF u 0 ≠ 3 ∨ I1 (IB T+tail (VF u 4) 0) = 8 ∨ I1 (IB T+tail (VF u 4) 0)%16/4 = 1
  c4 : VF u 0 ≠ 4 ∨ ∀ j < RN u 0, oper T (VF u 4+j+1) 0 1 (VF u 4+j) (VF u 5) (V0 (VOf u)) (V0 (VOf u)) = 1
  c5 : VF u 0 < 5 ∨ I1 (IB T+rA u 1 0) = 8 ∧ RN u 1 = 0 ∧ ∀ i < rN u 0, MON (rY u 0 i) 0 = 0 ∧ (VF u 0%2 = 1 ∨ VF u 0 = 6 ∧ i = RN u 0 ∨ Con T (rY u 0 i) (2*(dg (rX u 0 i) (VF u 2)+VF u 0/8)))
theorem rN_lt (h : i ≤ RN u g) : i < rN u g := by unfold rN; /-> ⊢ i < RN u g + if rO u g = 4 then 8 else 1 -/ gr h
namespace Tp
variable (H : Tp T S)
include H
theorem ck (o : Own T u) : tails T u = 1 ∧ (VOP u > 8 ∨ side T u = 1 ∧ rows T u = 1) := by have := H.chk u o.1; rw [o.2] at this; /-> this : T ≥ NT ∨ tails T u = 1 ∧ (VOP u > 8 ∨ side T u = 1 ∧ rows T u = 1) -/ exact this.resolve_left H.lt.not_ge
theorem sd (o : Own T u) (h : VOP u ≤ 8) : VF u 0 = VOP u ∧ Side T u := by
  obtain ⟨a, b⟩ := (H.ck o).2.resolve_left h.not_gt; have := ok_iff.1 a; obtain ⟨e, _, _, _, _, _, _, _, _, _⟩ := this; refine ⟨e, o, e ▸ h, ?_, ?_, ?_, ?_, ?_, ?_, ?_, ?_, ?_, ?_⟩ <;> assumption
theorem sz (o : Own T u) : OFF u+VN u+NL u < SIZE T := (ok_iff.1 (H.ck o).1).1
theorem bk0 (o : Own T u) : BK u 0 = 0 := (ok_iff.1 (H.ck o).1).2.1
theorem inj (o : Own T u) (a : i < VN u) (b : j < VN u) (e : MON u i = MON u j) : i = j := by have := (ok_iff.1 (H.ck o).1).2.2.2.1; /-> this : ∀ k < VN u, index u (MON u k) = k -/ rw [← this i a, e, this j b]
theorem ins (o : Own T u) (i) (h : i ≤ OFF u+VN u+NL u := by (try unfold Numerics.tail); omega) : S.Ins i (I1 (IB T+i)) (Numerics.I2 (IB T+i)) := H.run _ (h.trans_lt (H.sz o))
theorem nil (o : Own T u) (h : i ≤ OFF u+VN u+NL u) (e : I1 (IB T+i) = 8) : S.H i = 0 ∧ S.v i = 0 := by simpa [e, sv] using (H.ins o i).con
theorem zer (h : Numerics.zero T u = 1) : S.tm u = O := by obtain ⟨a, b, o⟩ := ok_iff.1 h; simp [Sto.tm, a, H.nil o (by omega) b]; /-> a : VN u = 0;  b : I1 (IB T + OFF u) = 8;  o : u < NV ∧ VO u = T  ⊢ { n := 0, m := fun i => 0, c := fun i => 0, err := 0, int := sv 0 } = O -/ rfl
theorem con (o : Own T u) (h : Con T u w) : S.H (OFF u) = w ∧ S.v (OFF u) = sv w/2^60 := by simpa [h.1, h.2] using (H.ins o (OFF u)).con
theorem mon (h : Numerics.mono T u w m = 1) : S.tm u = K (sv w/2^60) m := by obtain ⟨a, b, c, d, o⟩ := ok_iff.1 h; /-> a : VN u = 1;  b : MON u 0 = m;  c : I1 (IB T + OFF u) = 24 ∧ I2 (IB T + OFF u) = w;  d : I1 (IB T + (OFF u + 1)) = 8;  o : u < NV ∧ VO u = T -/ simp +contextual [Sto.tm, K, a, b, H.con o c, H.nil o (by omega) d]
theorem tl (o : Own T u) (h : l ≤ NL u) : BK u l ≤ VN u ∧ |S.v (tail u l)|+∑ i ∈ range (BK u l), |S.v (OFF u+i)| = (S.tm u).N := by
  obtain ⟨-, -, a, -, b⟩ := ok_iff.1 (H.ck o).1
  --> a : BK u (NL u) = VN u
  --> b : ∀ l < NL u, I1 (IB T + tail u l) % 16 = 7 ∧ BK u l + I1 (IB T + tail u l) / 16 % 65536 = BK u (l + 1) ∧ I2 (IB T + tail u l) = OFF u + BK u l
  induction h using Nat.decreasingInduction with
  --> ⊢ BK u (NL u) ≤ VN u ∧ |S.v (tail u (NL u))| + ∑ i ∈ range (BK u (NL u)), |S.v (OFF u + i)| = (S.tm u).N
  | self => simp [a, tail, TM.N, tm_L]; /-> ⊢ |S.v (OFF u + VN u)| + ∑ x ∈ range (VN u), |S.v (OFF u + x)| = ∑ x ∈ range (VN u), |S.v (OFF u + x)| + (S.tm u).e -/ apply add_comm
  | of_succ l h ih =>
    --> h : l < NL u
    --> ih : BK u (l + 1) ≤ VN u ∧ |S.v (tail u (l + 1))| + ∑ i ∈ range (BK u (l + 1)), |S.v (OFF u + i)| = (S.tm u).N
    obtain ⟨p, q, r⟩ := b l h; refine ⟨by omega, ?_⟩
    --> p : I1 (IB T + tail u l) % 16 = 7;  q : BK u l + I1 (IB T + tail u l) / 16 % 65536 = BK u (l + 1)
    --> r : I2 (IB T + tail u l) = OFF u + BK u l
    --> ⊢ |S.v (tail u l)| + ∑ i ∈ range (BK u l), |S.v (OFF u + i)| = (S.tm u).N
    rw [(H.ins o (tail u l)).tail p, abs_of_nonneg (by positivity), ← ih.2, ← q, sum_range_add, r, show tail u l-1 = tail u (l+1) from ?_]
    --> ⊢ |S.v (tail u (l + 1))| + ∑ j ∈ range (I1 (IB T + tail u l) / 16 % 65536), |S.v (OFF u + BK u l + j)| + … = |S.v (tail u (l + 1))| + (∑ x ∈ range (BK u l), |S.v (OFF u + x)| + ∑ x ∈ range (I1 (IB T + tail u l) / 16 % 65536), |S.v (OFF u + (BK u l + x))|)
    simp only [add_assoc]; /-> ⊢ |S.v (tail u (l + 1))| + (… + ∑ i ∈ range (BK u l), |S.v (OFF u + i)|) = |S.v (tail u (l + 1))| + (∑ i ∈ range (BK u l), |S.v (OFF u + i)| + ∑ x ∈ range (I1 (IB T + tail u l) / 16 % 65536), |S.v (OFF u + (BK u l + x))|) -/ ring
    --> ⊢ tail u l - 1 = tail u (l + 1)
    all_goals unfold tail at *; omega
theorem tl0 (o : Own T u) : |S.v (tail u 0)| = (S.tm u).N := by simpa [H.bk0 o] using H.tl o (Nat.zero_le _)
theorem cut (o : Own T u) (h : l ≤ NL u) (f g : ℕ → ℂ) (e : ℕ → ℝ) (a : ∀ m, ‖f m‖+ε ≤ M) (b : ∀ i < BK u l, ‖f (MON u i)-g i‖+ε ≤ e i) :
    ‖(S.tm u).ap f-∑ i ∈ range (BK u l), S.v (OFF u+i)*g i‖+((S.tm u).L*ε+(S.tm u).e*M) ≤ ∑ i ∈ range (BK u l), |S.v (OFF u+i)| *e i+|S.v (tail u l)| *M := by
  obtain ⟨p, q⟩ := H.tl o h; obtain ⟨n, p⟩ := Nat.exists_eq_add_of_le p
  --> p✝ : BK u l ≤ VN u;  q : |S.v (tail u l)| + ∑ i ∈ range (BK u l), |S.v (OFF u + i)| = (S.tm u).N
  --> n : ℕ;  p : VN u = BK u l + n
  have k {n} (c : ℕ → ℝ) {f : ℕ → ℂ} {e : ℕ → ℝ} (h : ∀ i < n, ‖f i‖+ε ≤ e i) : ‖∑ i ∈ range n, c i*f i‖+∑ i ∈ range n, |c i| *ε ≤ ∑ i ∈ range n, |c i| *e i := by
    grw [norm_sum_le, ← sum_add_distrib]; gcongr 1 with i m; grw [← h i (mem_range.1 m)]; /-> i : ℕ;  m : i ∈ range n  ⊢ ‖↑(c i) * f i‖ + |c i| * ε ≤ |c i| * (‖f i‖ + ε) -/ simp [mul_add]
  have b := k (fun i => S.v (OFF u+i)) b; have a := k (n := n) (fun i => S.v (OFF u+(BK u l+i))) fun i _ => a (MON u (BK u l+i))
  --> b : ‖∑ i ∈ range (BK u l), ↑(S.v (OFF u + i)) * (f (MON u i) - g i)‖ + ∑ i ∈ range (BK u l), |S.v (OFF u + i)| * ε ≤ ∑ i ∈ range (BK u l), |S.v (OFF u + i)| * e i
  --> a : ‖∑ i ∈ range n, ↑(S.v (OFF u + (BK u l + i))) * f (MON u (BK u l + i))‖ + ∑ i ∈ range n, |S.v (OFF u + (BK u l + i))| * ε ≤ ∑ i ∈ range n, |S.v (OFF u + (BK u l + i))| * M
  simp only [mul_sub, sum_sub_distrib, ← sum_mul] at a b
  --> a : … + (∑ i ∈ range n, |S.v (OFF u + (BK u l + i))|) * ε ≤ (∑ i ∈ range n, |S.v (OFF u + (BK u l + i))|) * M
  --> b : ‖∑ x ∈ range (BK u l), ↑(S.v (OFF u + x)) * f (MON u x) - ∑ x ∈ range (BK u l), ↑(S.v (OFF u + x)) * g x‖ + (∑ i ∈ range (BK u l), |S.v (OFF u + i)|) * ε ≤ …
  grw [eq_sub_of_add_eq q, TM.N, tm_L, tm_ap, p, sum_range_add, sum_range_add, add_sub_right_comm, norm_add_le]; /-> ⊢ ‖∑ x ∈ range (BK u l), ↑(S.v (OFF u + x)) * f (MON u x) - …‖ + ‖∑ x ∈ range n, ↑(S.v (OFF u + (BK u l + x))) * f (MON u (BK u l + x))‖ + ((∑ x ∈ range (BK u l), |S.v (OFF u + x)| + ∑ x ∈ range n, |S.v (OFF u + (BK u l + x))|) * ε + (S.tm u).e * M) ≤ … + (∑ x ∈ range (BK u l), |S.v (OFF u + x)| + ∑ x ∈ range n, |S.v (OFF u + (BK u l + x))| + (S.tm u).e - ∑ i ∈ range (BK u l), |S.v (OFF u + i)|) * M -/ linarith only [a, b]
theorem fin (s : Side T u) (I : In a b c) {x y δ} (p : S.Grp u a b c 0 x ε) (q : S.Grp u a b c 1 y δ) : ‖x+y-(S.tm u).ev a b c‖+ε+δ ≤ (S.tm u).e := by
  obtain ⟨lt, eq⟩ := rows_ex s.rows (by linarith [H.sz s.own, H.size]) fun g p i q j a k b => by
    --> I : In a✝ b✝ c;  p✝ : S.Grp u a✝ b✝ c 0 x ε;  q✝ : S.Grp u a✝ b✝ c 1 y δ;  g : ℕ;  p : g < 2;  i : ℕ
    --> q : i < rN u g;  j : ℕ;  a : j < rC u g i;  k : ℕ;  b : k < rC u g i
    --> ⊢ MON (rY u g i) j = MON (rY u g i) k → j = k
    obtain ⟨o, l⟩ := s.y g p i q; have := (H.tl o l).1; unfold rC at a b; /-> a : j < if rO u g < 5 then BK (rY u g i) (rL u g i) else if i < RN u g then 1 else 0;  b : k < if rO u g < 5 then BK (rY u g i) (rL u g i) else if i < RN u g then 1 else 0;  o : Own T (rY u g i);  l : rL u g i ≤ NL (rY u g i);  this : BK (rY u g i) (rL u g i) ≤ VN (rY u g i) -/ split_ifs at a b <;> first | omega | apply H.inj o <;> omega
  --> lt : ∀ k ≤ VN u, ∀ n ∈ range (len T (OFF u + k)), PR (adr T (OFF u + k) n) % 2 ^ 32 < OFF u + k ∧ PR (adr T (OFF u + k) n) / 2 ^ 32 < OFF u + k
  --> eq : ∀ {M : Type} [inst : AddCommMonoid M] (G : ℕ → ℕ → ℕ → M) (F : ℕ → ℕ → M), (∀ g < 2, ∀ i < rN u g, ∀ (j : ℕ), G g i j ≠ 0 → Act T u g i j) → (∀ (g i j k n : ℕ), Act T u g i j → Lnk T u g i j k n → G g i j = F k n) → ∑ g ∈ range 2, ∑ i ∈ range (rN u g), ∑ j ∈ range (rC u g i + 1), G g i j = ∑ k ∈ range (VN u + 1), ∑ n ∈ range (len T (OFF u + k)), F k n
  have nz (g) (p : g < 2) (i) (q : i < rN u g) : (I1 (IB T+rA u g i) = 8 → S.v (rA u g i) = 0) ∧ (I1 (IB T+rE u g i) = 8 → S.w (mode u) (rE u g i) = 0) := by
    refine ⟨fun e => ?_, fun e => by simp [Sto.w, sv, H.nil (s.y g p i q).1 (by unfold rE tail; gr) e]⟩
    --> e : I1 (IB T + rA u g i) = 8  ⊢ S.v (rA u g i) = 0
    by_cases f : rO u g = 4
    --> f : rO u g = 4
    · exact (H.nil (ok_iff.1 s.one).2.2.2.2 (by unfold rA; gr f) e).2
    --> f : ¬rO u g = 4
    obtain ⟨⟨o, l⟩, r⟩ := (s.x g p).resolve_left f; have := (H.tl o l).1
    --> r : RN u g = BK (VF u (4 + 2 * g)) (LX u g);  o : Own T (VF u (4 + 2 * g))
    --> l : LX u g ≤ NL (VF u (4 + 2 * g));  this : BK (VF u (4 + 2 * g)) (LX u g) ≤ VN (VF u (4 + 2 * g))
    exact (H.nil o (by unfold rA tail; gr f r this) e).2
  have e1 := eq (fun g i j => if j < rC u g i then S.v (rA u g i)*(S.w (mode u) (OFF (rY u g i)+j)*pw (rD u g) a b c (rM u g i) (MON (rY u g i) j)) else 0)
    (fun k n => if k < VN u then S.term (mode u) (PR (adr T (OFF u+k) n))*LG.mon (MON u k) a b c else 0)
    (fun g p i q j => by have := nz g p i q; simp only [ne_eq, ite_eq_right_iff, mul_eq_zero, pw, Complex.ofReal_eq_zero]; gr this)
    fun g i j k n ⟨_, a⟩ ⟨p, q⟩ => by rw [Sto.term, p.3, p.4]; by_cases l : j < rC u g i <;> simp only [l, ↓reduceIte, Fits] at a q ⊢ <;> simp [q, pw, a, LG.mon, mul_assoc]
  --> e1 : (∑ g ∈ range 2, ∑ i ∈ range (rN u g), ∑ j ∈ range (rC u g i + 1), if j < rC u g i then ↑(S.v (rA u g i)) * (↑(S.w (mode u) (OFF (rY u g i) + j)) * pw (rD u g) a b c (rM u g i) (MON (rY u g i) j)) else 0) = ∑ k ∈ range (VN u + 1), ∑ n ∈ range (len T (OFF u + k)), if k < VN u then ↑(S.term (mode u) (PR (adr T (OFF u + k) n))) * LG.mon (MON u k) a b c else 0
  have e2 := eq (fun g i j => if j < rC u g i then 0 else |S.v (rA u g i)| * |S.w (mode u) (rE u g i)|) (fun k n => if k < VN u then 0 else |S.term (mode u) (PR (adr T (OFF u+k) n))|)
    (fun g p i q j => by have := nz g p i q; gr this) fun g i j k n _ ⟨p, q⟩ => by rw [Sto.term, p.3, p.4, abs_mul]; split_ifs at q with l <;> simp [l, q]
  --> e2 : (∑ g ∈ range 2, ∑ i ∈ range (rN u g), ∑ j ∈ range (rC u g i + 1), if j < rC u g i then 0 else |S.v (rA u g i)| * |S.w (mode u) (rE u g i)|) = ∑ k ∈ range (VN u + 1), ∑ n ∈ range (len T (OFF u + k)), if k < VN u then 0 else |S.term (mode u) (PR (adr T (OFF u + k) n))|
  have z {M : Type} [AddCommMonoid M] (n) (f g : ℕ → M) : ∑ i ∈ range (n+1), (if i < n then f i else g i) = ∑ i ∈ range n, f i+g n := by rw [sum_range_succ, sum_ite_of_true] <;> simp
  simp only [sum_ite_irrel, z, sum_const_zero, add_zero, zero_add, ← mul_sum, ← sum_mul] at e1 e2; rw [sum_range_succ, sum_range_one] at e1 e2
  --> e2 : ∑ x ∈ range (rN u 0), |S.v (rA u 0 x)| * |S.w (mode u) (rE u 0 x)| + ∑ x ∈ range (rN u 1), |S.v (rA u 1 x)| * |S.w (mode u) (rE u 1 x)| = ∑ x ∈ range (len T (OFF u + VN u)), |S.term (mode u) (PR (adr T (OFF u + VN u) x))|
  obtain ⟨-, n, -, k1, k2⟩ := ok_iff.1 s.rows; have m3 : mode u < 3 := by have := s.le; unfold mode; /-> n : ∑ k ∈ range (VN u + 1), I1 (IB T + (OFF u + k)) / 16 % 65536 = I2 (IB T + (OFF u + VN u));  k1 : ∀ k < VN u, I1 (IB T + (OFF u + k)) % 16 = mode u;  k2 : I1 (IB T + (OFF u + VN u)) % 16 = mode u + 4;  this : VF u 0 ≤ 8  ⊢ (VF u 0 - 3) / 2 < 3 -/ omega
  --> n : ∑ k ∈ range (VN u + 1), I1 (IB T + (OFF u + k)) / 16 % 65536 = I2 (IB T + (OFF u + VN u))
  --> k1 : ∀ k < VN u, I1 (IB T + (OFF u + k)) % 16 = mode u
  --> k2 : I1 (IB T + (OFF u + VN u)) % 16 = mode u + 4
  have r (k) (h : k ≤ VN u) := (H.ins s.own (OFF u+k)).sum _ (lt k h) m3
  have r2 := (r _ le_rfl).2 k2; rw [← n, sum_range_succ] at r2; push_cast [add_mul, sum_mul] at r2
  --> r2 : ∑ j ∈ range (I1 (IB T + (OFF u + VN u)) / 16 % 65536), |S.term (mode u) (PR (I1 (IB T + (OFF u + VN u)) / 1048576 + j))| + (∑ i ∈ range (VN u), ↑(I1 (IB T + (OFF u + i)) / 16 % 65536) * ulp S.D + ↑(I1 (IB T + (OFF u + VN u)) / 16 % 65536) * ulp S.D) ≤ S.v (OFF u + VN u) + ↑(I1 (IB T + (OFF u + VN u)) / 16 % 65536) * ulp S.D
  have r1 := norm_sum_le_of_le (range (VN u)) fun k h => have h := mem_range.1 h; norm_mul_le_of_le ((Complex.norm_real _).trans_le ((r k h.le).1 (k1 k h))) (mon_le I (MON u k))
  --> r1 : ‖∑ b_1 ∈ range (VN u), ↑(S.v (OFF u + b_1) - ∑ j ∈ range (I1 (IB T + (OFF u + b_1)) / 16 % 65536), S.term (mode u) (PR (I1 (IB T + (OFF u + b_1)) / 1048576 + j))) * LG.mon (MON u b_1) a b c‖ ≤ ∑ b ∈ range (VN u), ↑(I1 (IB T + (OFF u + b)) / 16 % 65536) * ulp S.D * 1
  simp only [Complex.ofReal_sub, sub_mul, sum_sub_distrib, mul_one, Complex.ofReal_sum] at r1; rw [← e1, ← tm_ap (f := (LG.mon · a b c))] at r1
  have := norm_sub_le_of_le (norm_add_le_of_le (le_sub_right_of_add_le p) (le_sub_right_of_add_le q)) r1
  erw [show ∀ p q r : ℂ, x-p+(y-q)-(r-(p+q)) = x+y-r by intros; ring] at this
  --> this : ‖x + y - (S.tm u).ap fun x => LG.mon x a b c‖ ≤ ∑ i ∈ range (rN u 0), |S.v (rA u 0 i)| * |S.w (mode u) (rE u 0 i)| - ε + (∑ i ∈ range (rN u 1), |S.v (rA u 1 i)| * |S.w (mode u) (rE u 1 i)| - δ) + ∑ x ∈ range (VN u), ↑(I1 (IB T + (OFF u + x)) / 16 % 65536) * ulp S.D
  linarith! only [this, r2, e2, le_abs_self (S.v (OFF u+VN u))]
end Tp

end LG
end
/-! Each operation of the machine does what `TM.lean` expects. -/
noncomputable section
namespace LG
opts
open Numerics Finset
variable {S : Sto} {T u g i j d m x y z w op ax : ℕ} {a b c t v v' : ℂ} {ε δ M : ℝ} {R X Y U W : TM} {σ υ φ : ℂ → ℂ}

theorem ev_ap : X.ev a b c = X.ap (mon · a b c) := rfl
theorem ap_mul {f : ℕ → ℂ} : X.ap (v*f ·) = v*X.ap f := by simp [TM.ap, mul_sum, mul_left_comm]
theorem ap_add {f g : ℕ → ℂ} : X.ap (fun m => f m+g m) = X.ap f+X.ap g := by simp [TM.ap, mul_add, sum_add_distrib]
theorem ap_le {f : ℕ → ℂ} (h : ∀ m, ‖f m‖ ≤ 1) : ‖X.ap f‖ ≤ X.L := norm_sum_le_of_le _ fun i _ => by grw [norm_mul, h]; simp
theorem av_ap {f : ℕ → ℂ → ℂ} {g} (h : ∀ m, Av (f m) (g m)) : Av (fun t => X.ap (f · t)) (X.ap g) := by
  unfold TM.ap; induction X.n with
  --> ⊢ Av (fun t => ∑ i ∈ range 0, ↑(X.c i) * (fun x => f x t) (X.m i)) (∑ i ∈ range 0, ↑(X.c i) * g (X.m i))
  | zero => exact av_const 0
  --> n : ℕ
  --> ih : Av (fun t => ∑ i ∈ range n, ↑(X.c i) * (fun x => f x t) (X.m i)) (∑ i ∈ range n, ↑(X.c i) * g (X.m i))
  --> ⊢ Av (fun t => ∑ i ∈ range (n + 1), ↑(X.c i) * (fun x => f x t) (X.m i)) (∑ i ∈ range (n + 1), ↑(X.c i) * g (X.m i))
  | succ n ih => simp only [sum_range_succ]; /-> ⊢ Av (fun t => ∑ x ∈ range n, ↑(X.c x) * f (X.m x) t + ↑(X.c n) * f (X.m n) t) (∑ i ∈ range n, ↑(X.c i) * g (X.m i) + ↑(X.c n) * g (X.m n)) -/ exact ih.add ((h _).mul _)
def jj (a b t : ℂ) (m y : ℕ) : ℂ := (if y/65536 ≤ m/65536 then 0 else -1)*a^(m%256+y%256)*b^(m/256%256+y/256%256)*t^(y/65536-m/65536-1)
theorem pw0 : pw 0 a b c m = fun y => mon m a b c*mon y a b c+c*0 := by ext; simp [pw, mon, cnd]; /-> x : ℕ  ⊢ a ^ (m % 256 + x % 256) * b ^ (m / 256 % 256 + x / 256 % 256) * c ^ (m / 65536 + x / 65536) = a ^ (m % 256) * b ^ (m / 256 % 256) * c ^ (m / 65536) * (a ^ (x % 256) * b ^ (x / 256 % 256) * c ^ (x / 65536)) -/ ring
theorem pw1 (h : ‖t‖ = 1) : pw 1 a b t⁻¹ m = fun y => mon m a b t⁻¹*mon y a b t+t*jj a b t m y := by
  have := ne0 h; ext y; simp only [pw, mon, jj, cnd]; generalize y/65536 = p, m/65536 = q
  --> this : t ≠ 0;  y p q : ℕ
  --> ⊢ (if 1 = 0 ∨ True ∧ p ≤ q ∨ 1 = 2 ∧ p = q ∨ p = 0 ∧ 1 = 3 then a ^ (m % 256 + y % 256) * b ^ (m / 256 % 256 + y / 256 % 256) * t⁻¹ ^ if 1 = 0 then q + p else q - p else 0) = a ^ (m % 256) * b ^ (m / 256 % 256) * t⁻¹ ^ q * (a ^ (y % 256) * b ^ (y / 256 % 256) * t ^ p) + t * ((if p ≤ q then 0 else -1) * a ^ (m % 256 + y % 256) * b ^ (m / 256 % 256 + y / 256 % 256) * t ^ (p - q - 1))
  obtain l | l := le_or_gt p q <;> [obtain ⟨n, rfl⟩ := Nat.exists_eq_add_of_le l; obtain ⟨n, rfl⟩ := Nat.exists_eq_add_of_lt l] <;> simp [add_assoc] <;> field_simp <;> ring
theorem pw2 : Av (fun t => mon m a b t⁻¹*mon y a b t) (pw 2 a b c m y) := by
  refine ((av_cs (f := fun t => pw 1 a b t⁻¹ m y) fun t h => by have := ne0 h; unfold pw; split <;> fp).sub (av_an (f := fun t => t*jj a b t m y) (by unfold jj; fp))).congr (fun t h => by simp [pw1 h]) ?_
  --> ⊢ (av fun t => pw 1 a b t⁻¹ m y) - 0 * jj a b 0 m y = pw 2 a b c m y
  rw [av, Real.circleAverage_zero_one_congr_inv (f := (pw 1 a b · m y)), ← av, (av_an (by unfold pw; split <;> fp)).2]
  --> ⊢ pw 1 a b 0 m y - 0 * jj a b 0 m y = pw 2 a b c m y
  simp only [pw, cnd]; generalize y/65536 = p, m/65536 = q; simp [zero_pow_eq, ← ite_and, Nat.sub_eq_zero_iff_le, ← le_antisymm_iff]; /-> p q : ℕ  ⊢ (if p = q then a ^ (m % 256 + y % 256) * b ^ (m / 256 % 256 + y / 256 % 256) else 0) = if p = q then a ^ (m % 256 + y % 256) * b ^ (m / 256 % 256 + y / 256 % 256) * c ^ (q - p) else 0 -/ simp +contextual
theorem pw3 : pw 3 a b c (i*65536) = fun y => c^i*mon y a b 0 := by
  ext y; have : i*65536%256 = 0 ∧ i*65536/256%256 = 0 := by omega
  --> y : ℕ  ⊢ pw 3 a b c (i * 65536) y = c ^ i * mon y a b 0
  simp only [pw, cnd, mon, this]; cases y/65536 <;> simp; /-> ⊢ a ^ (y % 256) * b ^ (y / 256 % 256) * c ^ i = c ^ i * (a ^ (y % 256) * b ^ (y / 256 % 256)) -/ ring
def bf (d : ℕ) (a b c : ℂ) (X Y : TM) : ℂ := X.ap fun m => Y.ap (pw d a b c m)
theorem bf_eq {J : ℕ → ℕ → ℂ} (e : ∀ {m}, pw d a b c m = fun y => mon m a b c*mon y a b t+t*J m y) : bf d a b c X Y = Y.ev a b t*X.ev a b c+t*X.ap fun m => Y.ap (J m) := by
  simp only [bf, e, ap_add, ap_mul, ← ev_ap, mul_comm (mon ..) (TM.ev ..)]
theorem bf0 : bf 0 a b c X Y = X.ev a b c*Y.ev a b c := by simp [bf_eq pw0, TM.ap, mul_comm]
theorem jj_an (p : Dk σ 1) (q : Dk υ 1) (n) (c : ℕ → ℝ) (m : ℕ → ℕ) (Y : ℕ → TM) : AD (fun t => ∑ i ∈ range n, c i*(Y i).ap (jj (σ t) (υ t) t (m i))) := fun _ _ =>
  analyticAt_fun_sum _ fun _ _ => analyticAt_const.mul (analyticAt_fun_sum _ fun _ _ => by cases p; cases q; unfold jj; fp)
theorem Fma.side (F : Fma R U W a b c v (X.pe Y)) (h : In a b c → ‖v'-v‖ ≤ X.L*Y.e) : Fma R U W a b c v' (Y.N*X.e) := fun i => by
  --> ⊢ ‖v' + U.ev a b c * W.ev a b c - R.ev a b c‖ + Y.N * X.e + U.pe W ≤ R.e
  grw [← F i, show v'+U.ev a b c*W.ev a b c-R.ev a b c = v+U.ev a b c*W.ev a b c-R.ev a b c+(v'-v) by ring, norm_add_le, h i]; simp only [TM.pe]; /-> ⊢ ‖v + U.ev a b c * W.ev a b c - R.ev a b c‖ + X.L * Y.e + Y.N * X.e + (U.L * W.e + U.e * W.N) ≤ ‖v + U.ev a b c * W.ev a b c - R.ev a b c‖ + (X.L * Y.e + X.e * Y.N) + (U.L * W.e + U.e * W.N) -/ linarith only
theorem Dk.deriv (h : Dk φ M) (p : 0 < δ) (q : ‖t‖+1/δ ≤ 1) (d : HasDerivAt φ v t) : ‖v‖ ≤ M*δ := by
  have k (z) (m : z ∈ Metric.closedBall t (1/δ)) : ‖z‖ ≤ 1 := (norm_le_of_mem_closedBall m).trans q
  simpa [d.deriv] using Complex.norm_deriv_le_of_forall_mem_sphere_norm_le (by positivity)
    (DifferentiableOn.diffContOnCl_ball (fun z m => (h.1 z (k z m)).differentiableWithinAt) subset_rfl) fun z m => h.2 z (k z (le_of_eq m))
theorem mon_t {k} : mon (m-min (m/65536) k*65536) a b c = a^(m%256)*b^(m/256%256)*c^(m/65536-k) := by unfold mon; /-> ⊢ a ^ ((m - min (m / 65536) k * 65536) % 256) * b ^ ((m - min (m / 65536) k * 65536) / 256 % 256) * c ^ ((m - min (m / 65536) k * 65536) / 65536) = … -/ congr 2 <;> [congr 1; congr 1; skip] <;> omega
def cmp (ax : ℕ) (a b c v : ℂ) (m : ℕ) : ℂ := mon (m-dg m ax*256^ax) a b c*v^dg m ax
theorem cmp_eq : cmp 0 a b c v = (mon · v b c) ∧ cmp 1 a b c v = (mon · a v c) ∧ cmp 2 a b c v = (mon · a b v) := by
  have this {m} (i j k) (e : m%256 = i ∧ m/256%256 = j ∧ m/65536 = k) : mon m a b c = a^i*b^j*c^k := by simp only [mon, e]
  and_intros <;> ext m <;> simp [cmp, dg] <;> [rw [this 0 (m/256%256) (m/65536)]; rw [this (m%256) 0 (m/65536)]; rw [this (m%256) (m/256%256) 0]] <;> first | omega | unfold mon; ring

def OpIs (R X Y Z W : TM) : ℕ → ℕ → ℕ → Prop
  | 0, _, 0 => Mad R X Y Z W | 0, _, 1 => Mad1 R X Y Z W | 0, _, 2 => Mad2 R X Y Z W | 1, 0, 0 => CompS R X Y Z W | 1, 2, 0 => CompT R X Y Z W | 1, 0, 1 => CompS1 R X Y Z W | 1, 1, 1 => CompU1 R X Y Z W
  | 2, _, 0 => Noise R X Y Z W | 3, _, 0 => Nrm R X Y Z W | 4, _, 3 => Back R X Y Z W | 5, _, 0 => Scale R X Y | 7, _, 0 => Divi R X Y | 6, 2, 0 => Deriv R X Y | 8, 0, 0 => AvgS R X | 8, 2, 0 => AvgT R X
  | _, _, _ => True
theorem Side.o1 (s : Side T u) : Own T (V0 (VOf u)+1) := (ok_iff.1 s.one).2.2.2.2
namespace Tp
variable (H : Tp T S)
include H
section
variable (s : Side T u)
include s
theorem grp (g) (f J : ℕ → ℂ) (ε) (h : g < 2 ∧ rO u g ≠ 3 ∧ rO u g ≠ 4) (p : ∀ m, ‖f m‖+ε ≤ M) (e : |S.w (mode u) (rE u g (RN u g))| = M)
    (q : ∀ i < RN u g, ‖f (rX u g i)+J i-S.rS u a b c g i‖+ε ≤ |S.w (mode u) (rE u g i)|) :
    S.Grp u a b c g ((S.tm (VF u (4+2*g))).ap f+∑ i ∈ range (RN u g), S.v (rA u g i)*J i) ((S.tm (VF u (4+2*g))).L*ε+(S.tm (VF u (4+2*g))).e*M) := by
  obtain ⟨⟨o, l⟩, r⟩ := (s.x g h.1).resolve_left h.2.2; have k := H.bk0 (s.y g h.1 _ (rN_lt le_rfl)).1
  --> r : RN u g = BK (VF u (4 + 2 * g)) (LX u g);  o : Own T (VF u (4 + 2 * g))
  --> l : LX u g ≤ NL (VF u (4 + 2 * g));  k : BK (rY u g (RN u g)) 0 = 0
  have z : S.rS u a b c g (RN u g) = 0 := by simp [Sto.rS, rC, rL, h, k]
  have := H.cut o l f (fun i => S.rS u a b c g i-J i) (|S.w (mode u) <| rE u g ·|) p fun i l => by rw [← r] at l; /-> i : ℕ;  l : i < RN u g  ⊢ ‖f (MON (VF u (4 + 2 * g)) i) - (S.rS u a b c g i - J i)‖ + ε ≤ |S.w (mode u) (rE u g i)| -/ simpa [rX, l, sub_sub_eq_add_sub] using q i l
  --> this : ‖(S.tm (VF u (4 + 2 * g))).ap f - ∑ i ∈ range (BK (VF u (4 + 2 * g)) (LX u g)), ↑(S.v (OFF (VF u (4 + 2 * g)) + i)) * (S.rS u a b c g i - J i)‖ + ((S.tm (VF u (4 + 2 * g))).L * ε + (S.tm (VF u (4 + 2 * g))).e * M) ≤ ∑ i ∈ range (BK (VF u (4 + 2 * g)) (LX u g)), |S.v (OFF (VF u (4 + 2 * g)) + i)| * |S.w (mode u) (rE u g i)| + |S.v (tail (VF u (4 + 2 * g)) (LX u g))| * M
  simp only [← r, mul_sub, sum_sub_distrib, sub_sub_eq_add_sub] at this
  --> this : ‖(S.tm (VF u (4 + 2 * g))).ap f + ∑ x ∈ range (RN u g), ↑(S.v (OFF (VF u (4 + 2 * g)) + x)) * J x - ∑ x ∈ range (RN u g), ↑(S.v (OFF (VF u (4 + 2 * g)) + x)) * S.rS u a b c g x‖ + … ≤ ∑ x ∈ range (RN u g), |S.v (OFF (VF u (4 + 2 * g)) + x)| * |S.w (mode u) (rE u g x)| + …
  simpa only [Sto.Grp, rN, rA, h, ↓reduceIte, sum_range_succ, z, e, lt_irrefl, mul_zero, add_zero, sum_range (n := RN u g), Fin.is_lt] using this
omit H s in
theorem w0 (h : VF u 0 < 5) : S.w (mode u) = S.v := by rw [show mode u = 0 by unfold mode; omega]; /-> ⊢ S.w 0 = S.v -/ rfl
theorem row (h : VF u 0 < 5) (p : g < 2) (q : i < rN u g) : (rL u g i = 0 → S.rS u a b c g i = 0 ∧ |S.w (mode u) (rE u g i)| = (S.tm (rY u g i)).N) ∧
    (In a b c → ‖(S.tm (rY u g i)).ap (pw (rD u g) a b c (rM u g i))-S.rS u a b c g i‖+(S.tm (rY u g i)).e ≤ |S.w (mode u) (rE u g i)|) := by
  obtain ⟨o, l⟩ := s.y g p i q; have : rO u g < 5 := by unfold rO; /-> o : Own T (rY u g i);  l : rL u g i ≤ NL (rY u g i)  ⊢ (if g = 0 then VF u 0 else 0) < 5 -/ gr h
  --> o : Own T (rY u g i);  l : rL u g i ≤ NL (rY u g i)
  simp only [Sto.rS, rC, rE, this, true_or, if_true, w0 h]
  --> ⊢ (rL u g i = 0 → ∑ x ∈ range (BK (rY u g i) (rL u g i)), ↑(S.v (OFF (rY u g i) + x)) * pw (rD u g) a b c (rM u g i) (MON (rY u g i) x) = 0 ∧ |S.v (tail (rY u g i) (rL u g i))| = (S.tm (rY u g i)).N) ∧ (In a b c → ‖… - ∑ x ∈ range (BK (rY u g i) (rL u g i)), ↑(S.v (OFF (rY u g i) + x)) * pw (rD u g) a b c (rM u g i) (MON (rY u g i) x)‖ + (S.tm (rY u g i)).e ≤ |S.v (tail (rY u g i) (rL u g i))|)
  exact ⟨fun e => by simp [e, H.bk0 o, H.tl0 o], fun I => by simpa using H.cut (ε := 0) (M := 1) o l (pw (rD u g) a b c (rM u g i)) _ 0 (by simp [pw_le I]) fun j _ => by rw [sub_self]; /-> I : In a b c;  j : ℕ;  x✝ : j < BK (rY u g i) (rL u g i)  ⊢ ‖0‖ + 0 ≤ 0 j -/ simp⟩
theorem mad (g) (h : VF u 0 < 5) (p : g < 2) (e : rO u g = 0) (I : In a b c) :
    S.Grp u a b c g (bf (rD u g) a b c (S.tm (VF u (4+2*g))) (S.tm (VF u (5+2*g)))) ((S.tm (VF u (4+2*g))).pe (S.tm (VF u (5+2*g)))) := by
  have y {i} : rY u g i = VF u (5+2*g) := by simp [rY, e]
  simpa [bf] using H.grp s g (fun m => (S.tm (VF u (5+2*g))).ap (pw (rD u g) a b c m)) 0 _ (by omega) (fun _ => add_le_add_left (ap_le fun _ => pw_le I) _)
    (y ▸ ((H.row (a := a) (b := b) (c := c) s h p (rN_lt le_rfl)).1 (by simp [rL, e])).2) fun i l => by simpa [y, rM, e] using (H.row s h p (rN_lt l.le)).2 I
theorem fma (h : VF u 0 < 5) (p : In a b c → S.Grp u a b c 0 v ε) : Fma (S.tm u) (S.tm (VF u 6)) (S.tm (VF u 7)) a b c v ε := fun I => bf0 ▸ H.fin s I (p I) (H.mad s 1 h one_lt_two rfl I)
end
theorem opr (h : oper T u op d x y z w = 1) (l : op ≤ 8) : Side T u ∧ VF u 0 = op ∧ VF u 3 = d ∧ VF u 4 = x ∧ VF u 5 = y ∧ VF u 6 = z ∧ VF u 7 = w := by
  obtain ⟨o, rfl, e⟩ := ok_iff.1 h; /-> o : u < NV ∧ VO u = T;  e : VF u 3 = d ∧ VF u 4 = x ∧ VF u 5 = y ∧ VF u 6 = z ∧ VF u 7 = w;  h : oper T u (VOP u) d x y z w = 1;  l : VOP u ≤ 8  ⊢ Side T u ∧ VF u 0 = VOP u ∧ VF u 3 = d ∧ VF u 4 = x ∧ VF u 5 = y ∧ VF u 6 = z ∧ VF u 7 = w -/ exact ⟨(H.sd o l).2, (H.sd o l).1, e⟩
theorem bil (h : oper T u 0 d x y z w = 1) : Fma (S.tm u) (S.tm z) (S.tm w) a b c (bf d a b c (S.tm x) (S.tm y)) ((S.tm x).pe (S.tm y)) := by
  obtain ⟨s, e, rfl, rfl, rfl, rfl, rfl⟩ := H.opr h (by simp); /-> s : Side T u;  e : VF u 0 = 0;  h : oper T u 0 (VF u 3) (VF u 4) (VF u 5) (VF u 6) (VF u 7) = 1  ⊢ Fma (S.tm u) (S.tm (VF u 6)) (S.tm (VF u 7)) a b c (bf (VF u 3) a b c (S.tm (VF u 4)) (S.tm (VF u 5))) ((S.tm (VF u 4)).pe (S.tm (VF u 5))) -/ exact H.fma s (by omega) (H.mad s 0 (by omega) two_pos e)
theorem mad0 (h : oper T u 0 0 x y z w = 1) : Mad (S.tm u) (S.tm x) (S.tm y) (S.tm z) (S.tm w) := ⟨bf0 ▸ H.bil h⟩
theorem mad1 (h : oper T u 0 1 x y z w = 1) : Mad1 (S.tm u) (S.tm x) (S.tm y) (S.tm z) (S.tm w) := ⟨fun r p q => ⟨_, jj_an p q (S.tm x).n (S.tm x).c (S.tm x).m fun _ => S.tm y, fun t e => (H.bil h).side fun i =>
  le_of_eq_of_le (by rw [bf_eq (pw1 e), TM.ap]; congr 1; ring) (norm_mul_le_of_le (TM.ev_le _ i) (r.2 t ⟨i.1, i.2, e.le⟩))⟩⟩
section
variable (s : Side T u)
include s
theorem one : S.tm (V0 (VOf u)+1) = K 1 0 := by rw [H.mon s.one]; /-> ⊢ K (↑(sv 2305843009213693952) / 2 ^ 60) 0 = K 1 0 -/ norm_num [sv_eq]
theorem comp {J : ℕ → ℕ → ℂ} (h : VF u 0 = 1) (hd : VF u 3 = d) (e : ∀ {m}, pw d a b c m = fun y => LG.mon m a b c*LG.mon y a b t+t*J m y) (k : Chk (S.tm (VF u 5))) (p : (S.tm (VF u 5)).cx a b t v)
    (q : ‖c‖ = ‖t‖) (ev : (S.tm (VF u 4)).ap (cmp (VF u 2) a b c v) = v') :
    Fma (S.tm u) (S.tm (VF u 6)) (S.tm (VF u 7)) a b c (v'+t*∑ i ∈ range (RN u 0), S.v (rA u 0 i)*(S.tm (rY u 0 i)).ap (J (rM u 0 i))) (S.tm (VF u 4)).e := H.fma s (by omega) fun I => by
  --> ⊢ S.Grp u a b c 0 (v' + t * ∑ i ∈ range (RN u 0), ↑(S.v (rA u 0 i)) * (S.tm (rY u 0 i)).ap (J (rM u 0 i))) (S.tm (VF u 4)).e
  have I' : In a b t := ⟨I.1, I.2, q ▸ I.3⟩
  obtain ⟨c1, c2⟩ := s.c1.neg_resolve_left h; have r {i} (l : i ≤ _) := H.row (a := a) (b := b) (c := c) s (by omega) two_pos (rN_lt l)
  --> c1 : ∀ j < CHAIN (VF u 5), oper T (VF u 5 + j + 1) 0 0 (VF u 5) (VF u 5 + j) (V0 (VOf u)) (V0 (VOf u)) = 1
  --> c2 : ∀ i < rN u 0, dg (rX u 0 i) (VF u 2) ≤ CHAIN (VF u 5) + 1
  --> r : ∀ {i : ℕ}, i ≤ RN u 0 → (rL u 0 i = 0 → S.rS u a b c 0 i = 0 ∧ |S.w (mode u) (rE u 0 i)| = (S.tm (rY u 0 i)).N) ∧ (In a b c → ‖(S.tm (rY u 0 i)).ap (pw (rD u 0) a b c (rM u 0 i)) - S.rS u a b c 0 i‖ + (S.tm (rY u 0 i)).e ≤ |S.w (mode u) (rE u 0 i)|)
  have P (j) (l : j ≤ CHAIN (VF u 5)) : (S.tm (VF u 5+j)).cx a b t (v^(j+1)) := by
    induction j with
    --> l : 0 ≤ CHAIN (VF u 5)  ⊢ (S.tm (VF u 5 + 0)).cx a b t (v ^ (0 + 1))
    | zero => simpa
    --> ih : j ≤ CHAIN (VF u 5) → (S.tm (VF u 5 + j)).cx a b t (v ^ (j + 1));  l : j + 1 ≤ CHAIN (VF u 5)
    --> ⊢ (S.tm (VF u 5 + (j + 1))).cx a b t (v ^ (j + 1 + 1))
    | succ j ih => have := H.mad0 (c1 j l); rw [H.zer s.z] at this; /-> this : Mad (S.tm (VF u 5 + j + 1)) (S.tm (VF u 5)) (S.tm (VF u 5 + j)) O O -/ exact conv _ _ (this.cx O.is.1 O.is.1 p (ih (by omega))) (by tmeq)
  simpa [ev, mul_left_comm _ t, ← mul_sum] using H.grp (a := a) (b := b) (c := c) (M := 1) s 0 (cmp (VF u 2) a b c v) (fun i => t*(S.tm (rY u 0 i)).ap (J (rM u 0 i))) 0 (by simp [rO, h])
    (fun m => by grw [cmp, norm_mul, norm_pow, mon_le I, k.c I' p]; simp) (((r le_rfl).1 (by simp [rL, rO, h])).2.trans (by simp [rY, rO, h, rX, dg, H.one s, K, TM.N, TM.L])) (fun i l => by
      --> i : ℕ;  l : i < RN u 0
      --> ⊢ ‖cmp (VF u 2) a b c v (rX u 0 i) + t * (S.tm (rY u 0 i)).ap (J (rM u 0 i)) - S.rS u a b c 0 i‖ + 0 ≤ |S.w (mode u) (rE u 0 i)|
      have : (S.tm (rY u 0 i)).cx a b t (v^dg (rX u 0 i) (VF u 2)) := by
        have := c2 i (rN_lt l.le); simp only [rY, rO, h, if_true]; generalize dg .. = n at this ⊢; rcases n with _ | n
        --> this : 0 ≤ CHAIN (VF u 5) + 1
        --> ⊢ (S.tm (if 0 = 0 then V0 (VOf u) + 1 else VF u 5 + (0 - 1))).cx a b t (v ^ 0)
        exacts [by simpa [H.one s] using (K.is (c := 1)).1, P n (by omega)]
      grw [← (r l.le).2 I, ← one_mul (TM.e _), ← norm_mul_le_of_le (mon_le I (rM u 0 i)) (this I'), ← norm_add_le, add_zero]
      --> ⊢ … ≤ ‖(S.tm (rY u 0 i)).ap (pw (rD u 0) a b c (rM u 0 i)) - S.rS u a b c 0 i + LG.mon (rM u 0 i) a b c * (v ^ dg (rX u 0 i) (VF u 2) - (S.tm (rY u 0 i)).ev a b t)‖
      simp only [rD, hd, if_true, e, ap_add, ap_mul, cmp, rM, rO, h, ev_ap]; exact (congrArg _ (by norm_num; ring)).le)
theorem nrm (h : VF u 0/2 = 1) : rN u 0 = 1 ∧ RN u 0 = 0 ∧ rY u 0 0 = VF u 5 ∧ |S.v (rA u 0 0)| = (S.tm (VF u 4)).N ∧ (VF u 0 = 3 → 0 ≤ S.v (rA u 0 0)) := by
  have : VF u 0 ≠ 1 ∧ VF u 0 ≠ 4 ∧ VF u 0 ≠ 6 ∧ VF u 0 ≠ 8 := by omega
  obtain ⟨⟨o : Own T (VF u 4), -⟩, r⟩ := (s.x 0 two_pos).resolve_left this.2.1; rw [s.c2.neg_resolve_left h, H.bk0 o] at r
  --> r : RN u 0 = 0;  o : Own T (VF u 4)
  simp [rN, rY, rA, rO, r, this, H.tl0 o, s.c2.neg_resolve_left h]
  --> ⊢ VF u 0 = 3 → 0 ≤ S.v (tail (VF u 4) 0)
  exact fun e => (s.c3.neg_resolve_left e).elim (fun e => (H.nil o le_rfl e).2.ge) (H.ins o _ le_rfl).pos
theorem back (h : VF u 0 = 4) (hd : VF u 3 = 3) : Back (S.tm u) (S.tm (VF u 4)) (S.tm (VF u 5)) (S.tm (VF u 6)) (S.tm (VF u 7)) := ⟨fun {a b c x y} k p cx q => H.fma s (by omega) fun I => by
  --> ⊢ S.Grp u a b c 0 (av fun z => x z / (1 - c * y z)) 0
  have da := dk_const I.1; have db := dk_const I.2; have d1 := dk_const norm_one.le; have dy := p.dk da db; have ay := p.1
  --> da : Dk (fun x => a) 1;  db : Dk (fun x => b) 1;  d1 : Dk (fun x => 1) 1;  dy : Dk y (S.tm (VF u 5)).N
  --> ay : ∀ (t : ℂ), ‖t‖ ≤ 1 → AnalyticAt ℂ y t
  have A (j : ℕ) {ω k} (h : Dk ω k) := av_cs (f := fun z => ω z*(y z^j*x z)) (by cases h; intro z h; have := (ay z h.le).continuousAt; have := (an z h.le).continuousAt; /-> j : ℕ;  ω : ℂ → ℂ;  k : ℝ;  an : ∀ (t : ℂ), ‖t‖ ≤ 1 → AnalyticAt ℂ ω t;  le : ∀ (t : ℂ), ‖t‖ ≤ 1 → ‖ω t‖ ≤ k;  z : ℂ;  h : ‖z‖ = 1;  this✝ : ContinuousAt y z;  this : ContinuousAt ω z  ⊢ ContinuousAt (fun z => ω z * (y z ^ j * x z)) z -/ fp)
  --> A : ∀ (j : ℕ) {ω : ℂ → ℂ} {k : ℝ}, Dk ω k → Av (fun z => ω z * (y z ^ j * x z)) (av fun z => ω z * (y z ^ j * x z))
  have P (j) (l : j ≤ RN u 0) {ω k} (h : Dk ω k) : (S.tm (VF u 4+j)).op (fun _ => a) (fun _ => b) ω k (av fun z => ω z*(y z^j*x z)) := by
    induction j generalizing ω k with
    --> l : 0 ≤ RN u 0
    --> ⊢ (S.tm (VF u 4 + 0)).op (fun x => a) (fun x => b) ω k (av fun z => ω z * (y z ^ 0 * x z))
    | zero => exact op_of (A 0 h) (by simp [q])
    --> ih : j ≤ RN u 0 → ∀ {ω : ℂ → ℂ} {k : ℝ}, Dk ω k → (S.tm (VF u 4 + j)).op (fun x => a) (fun x => b) ω k (av fun z => ω z * (y z ^ j * x z))
    --> l : j + 1 ≤ RN u 0
    --> ⊢ (S.tm (VF u 4 + (j + 1))).op (fun x => a) (fun x => b) ω k (av fun z => ω z * (y z ^ (j + 1) * x z))
    | succ j ih => have := H.mad1 (s.c4.neg_resolve_left ‹_› j l); rw [H.zer s.z] at this; /-> this : Mad1 (S.tm (VF u 4 + j + 1)) (S.tm (VF u 4 + j)) (S.tm (VF u 5)) O O -/ exact conv _ _ (this.op p (ih (by omega) (h.mul dy)) O.is O.op) (by ring_nf)
  --> P : ∀ j ≤ RN u 0, ∀ {ω : ℂ → ℂ} {k : ℝ}, Dk ω k → (S.tm (VF u 4 + j)).op (fun x => a) (fun x => b) ω k (av fun z => ω z * (y z ^ j * x z))
  have e (z) (h : ‖z‖ ≤ 1) : 1/8 ≤ ‖1-c*y z‖ := by grw [← norm_sub_norm_le, norm_mul, I.3, dy.2 z h, k.1]; /-> ⊢ 1 / 8 ≤ ‖1‖ - 1 * (7 / 8) -/ norm_num
  have n (z h) : 1-c*y z ≠ 0 := norm_pos_iff.1 (by linarith only [e z h])
  have d8 : Dk (fun z => 1/(1-c*y z)) 8 := ⟨fun z h => by have := n z h; fp, fun z h => by grw [norm_div, ← e z h]; /-> z : ℂ;  h : ‖z‖ ≤ 1  ⊢ ‖1‖ / (1 / 8) ≤ 8 -/ simp⟩
  have E (j) : av (fun z => x z/(1-c*y z)) = ∑ i ∈ range j, c^i*av (fun z => 1*(y z^i*x z))+c^j*av fun z => 1/(1-c*y z)*(y z^j*x z) := by
    induction j with
    --> ⊢ (av fun z => x z / (1 - c * y z)) = (∑ i ∈ range 0, …) + c ^ 0 * av fun z => 1 / (1 - c * y z) * (y z ^ 0 * x z)
    | zero => simp [div_eq_inv_mul]
    --> ih : (av fun z => x z / (1 - c * y z)) = (∑ i ∈ range j, c ^ i * av fun z => 1 * (y z ^ i * x z)) + c ^ j * av fun z => 1 / (1 - c * y z) * (y z ^ j * x z)
    --> ⊢ (av fun z => x z / (1 - c * y z)) = (∑ i ∈ range (j + 1), …) + c ^ (j + 1) * av fun z => 1 / (1 - c * y z) * (y z ^ (j + 1) * x z)
    | succ j ih => rw [ih, sum_range_succ, (((A j d1).add ((A (j+1) d8).mul c)).congr fun z h => by have := n z h.le; gr this).2]; /-> ⊢ (∑ i ∈ range j, …) + c ^ j * ((av fun z => 1 * (y z ^ j * x z)) + c * …) = ((∑ x_1 ∈ range j, c ^ x_1 * av fun z => 1 * (y z ^ x_1 * x z)) + c ^ j * av fun z => 1 * (y z ^ j * x z)) + c ^ (j + 1) * av fun z => 1 / (1 - c * y z) * (y z ^ (j + 1) * x z) -/ ring
  have v (i) : S.v (rA u 0 i) = 1 := by norm_num [rA, rO, h, H.con s.o1 (ok_iff.1 s.one).2.2.1, sv_eq]
  have r (i) := H.row (a := a) (b := b) (c := c) (i := i) s (by omega) two_pos; simp [rN, rL, rY, rD, rM, rO, h, hd, pw3, ap_mul, I] at r
  --> r : ∀ i < RN u 0 + 8, ((i < RN u 0 → RL (R0 (2 * u) + i) = 0) → S.rS u a b c 0 i = 0 ∧ |S.w (mode u) (rE u 0 i)| = (S.tm (VF u 4 + min i (RN u 0))).N) ∧ ‖(c ^ i * (S.tm (VF u 4 + min i (RN u 0))).ap fun x => LG.mon x a b 0) - S.rS u a b c 0 i‖ + (S.tm (VF u 4 + min i (RN u 0))).e ≤ |S.w (mode u) (rE u 0 i)|
  simp only [Sto.Grp, v, rN, rO, h, if_true, sum_range_add, abs_one, Complex.ofReal_one, one_mul, add_zero]
  --> ⊢ ‖(av fun z => x z / (1 - c * y z)) - (∑ x ∈ range (RN u 0), S.rS u a b c 0 x + ∑ x ∈ range 8, S.rS u a b c 0 (RN u 0 + x))‖ ≤ ∑ x ∈ range (RN u 0), |S.w (mode u) (rE u 0 x)| + ∑ x ∈ range 8, |S.w (mode u) (rE u 0 (RN u 0 + x))|
  have z (i) (h : i ∈ range 8) := (r (RN u 0+i) (by simpa using h)).1 (by simp)
  --> z : ∀ i ∈ range 8, S.rS u a b c 0 (RN u 0 + i) = 0 ∧ |S.w (mode u) (rE u 0 (RN u 0 + i))| = (S.tm (VF u 4 + min (RN u 0 + i) (RN u 0))).N
  rw [sum_eq_zero fun i h => (z i h).1, sum_congr rfl fun i h => (z i h).2, E (RN u 0), add_zero, add_sub_right_comm, ← sum_sub_distrib]
  --> ⊢ ‖∑ x_1 ∈ range (RN u 0), ((c ^ x_1 * av fun z => 1 * (y z ^ x_1 * x z)) - S.rS u a b c 0 x_1) + c ^ RN u 0 * av fun z => 1 / (1 - c * y z) * (y z ^ RN u 0 * x z)‖ ≤ … + ∑ i ∈ range 8, (S.tm (VF u 4 + min (RN u 0 + i) (RN u 0))).N
  refine norm_add_le_of_le (norm_sum_le_of_le _ fun i l => ?_) (by grw [norm_mul, norm_pow, I.3, (P _ le_rfl d8).le da db d8]; /-> ⊢ 1 ^ RN u 0 * (8 * (S.tm (VF u 4 + RN u 0)).N) ≤ ∑ i ∈ range 8, (S.tm (VF u 4 + min (RN u 0 + i) (RN u 0))).N -/ simp [TM.N, mul_add])
  --> i : ℕ;  l : i ∈ range (RN u 0)
  --> ⊢ ‖(c ^ i * av fun z => 1 * (y z ^ i * x z)) - S.rS u a b c 0 i‖ ≤ |S.w (mode u) (rE u 0 i)|
  rw [mem_range] at l
  --> l : i < RN u 0
  grw [← (r i (by omega)).2, min_eq_left l.le, ← one_mul (TM.e _), ← P i l.le d1 da db d1, TM.lin, av.eq_1 fun _ => 1*TM.ev .., Real.circleAverage_zero_one_congr_inv (f := (1*TM.ev _ a b ·)), ← av,
    (av_an (f := (1*TM.ev _ a b ·)) (by fp)).2, norm_sub_le_norm_sub_add_norm_sub _ (c^i*(S.tm (VF u 4+i)).ev a b 0), ← mul_sub, norm_mul, norm_pow, I.3]
  --> ⊢ 1 ^ i * ‖(av fun z => 1 * (y z ^ i * x z)) - (S.tm (VF u 4 + i)).ev a b 0‖ + ‖c ^ i * (S.tm (VF u 4 + i)).ev a b 0 - S.rS u a b c 0 i‖ ≤ ‖(c ^ i * (S.tm (VF u 4 + i)).ap fun x => LG.mon x a b 0) - S.rS u a b c 0 i‖ + ‖(av fun z => 1 * (y z ^ i * x z)) - 1 * (S.tm (VF u 4 + i)).ev a b 0‖
  simp [ev_ap, add_comm]⟩
theorem int (f : ℕ → ℂ) (h : 5 ≤ VF u 0) (hd : VF u 3 = 0) (e : |S.w (mode u) (OFF (rY u 0 (RN u 0)))| = M) (q : ∀ i < RN u 0, f (rX u 0 i) = S.w (mode u) (OFF (rY u 0 i))*LG.mon (rM u 0 i) a b c)
    (p : In a b c → (∀ m, ‖f m‖ ≤ M) ∧ ‖v-(S.tm (VF u 4)).ap f‖ ≤ (S.tm (VF u 4)).e*M) : (S.tm u).cx a b c v := fun I => by
  --> ⊢ ‖v - (S.tm u).ev a b c‖ ≤ (S.tm u).e
  obtain ⟨-, n, m⟩ := s.c5.resolve_left h.not_gt
  --> n : RN u 1 = 0
  --> m : ∀ i < rN u 0, MON (rY u 0 i) 0 = 0 ∧ (VF u 0 % 2 = 1 ∨ VF u 0 = 6 ∧ i = RN u 0 ∨ Con T (rY u 0 i) (2 * (dg (rX u 0 i) (VF u 2) + VF u 0 / 8)))
  have := H.fin (y := 0) (δ := 0) s I (H.grp s 0 f 0 0 (by simp [rO]; omega) (by simpa using (p I).1) (by simpa [rE, rO, h.not_gt])
    fun i l => by simp [q i l, Sto.rS, rC, rO, h.not_gt, l, m i (rN_lt l.le), rD, hd, pw0, LG.mon.eq_1 0])
    (by simp [Sto.Grp, rN, n, rO, Sto.rS, rC, rL, H.bk0 (s.y 1 one_lt_two 0 (rN_lt n.ge)).1]; /-> ⊢ 0 ≤ |S.v (rA u 1 0)| * |S.w (mode u) (rE u 1 0)| -/ positivity)
  --> this : ‖(S.tm (VF u (4 + 2 * 0))).ap f + ∑ i ∈ range (RN u 0), ↑(S.v (rA u 0 i)) * 0 i + 0 - (S.tm u).ev a b c‖ + ((S.tm (VF u (4 + 2 * 0))).L * 0 + (S.tm (VF u (4 + 2 * 0))).e * M) + 0 ≤ (S.tm u).e
  simp at this; /-> this : ‖(S.tm (VF u 4)).ap f - (S.tm u).ev a b c‖ + (S.tm (VF u 4)).e * M ≤ (S.tm u).e -/ linarith only [this, (p I).2, norm_sub_le_norm_sub_add_norm_sub v ((S.tm (VF u 4)).ap f) ((S.tm u).ev a b c)]
theorem scale (h : VF u 0 = 5 ∨ VF u 0 = 7) (hd : VF u 3 = 0) (p : (S.tm (VF u 4)).cx a b c v) : (S.tm u).cx a b c (v*S.w (mode u) (OFF (VF u 5))) := by
  have e (i) : rY u 0 i = VF u 5 ∧ rM u 0 i = rX u 0 i := by rcases h with h | h <;> simp [rY, rM, rO, h]
  refine H.int s (S.w (mode u) (OFF (VF u 5))*LG.mon · a b c) (by omega) hd (by rw [(e _).1]) (by simp [e]) fun I => ⟨fun m => ?_, ?_⟩
  --> I : In a b c;  m : ℕ
  --> ⊢ ‖↑(S.w (mode u) (OFF (VF u 5))) * LG.mon m a b c‖ ≤ |S.w (mode u) (OFF (VF u 5))|
  · grw [norm_mul, mon_le I]; /-> ⊢ ‖↑(S.w (mode u) (OFF (VF u 5)))‖ * 1 ≤ |S.w (mode u) (OFF (VF u 5))| -/ simp
  --> I : In a b c
  --> ⊢ ‖v * ↑(S.w (mode u) (OFF (VF u 5))) - (S.tm (VF u 4)).ap fun x => ↑(S.w (mode u) (OFF (VF u 5))) * LG.mon x a b c‖ ≤ (S.tm (VF u 4)).e * |S.w (mode u) (OFF (VF u 5))|
  · grw [ap_mul, mul_comm v, ← mul_sub, norm_mul, ← ev_ap, p I]; /-> ⊢ ‖↑(S.w (mode u) (OFF (VF u 5)))‖ * (S.tm (VF u 4)).e ≤ (S.tm (VF u 4)).e * |S.w (mode u) (OFF (VF u 5))| -/ simp [mul_comm]
theorem deg (l : i ≤ RN u 0) (h : VF u 0 = 8 ∨ VF u 0 = 6 ∧ i < RN u 0) : sv (S.H (OFF (rY u 0 i))) = (dg (rX u 0 i) (VF u 2)+VF u 0/8:ℕ) := by
  rw [(H.con (s.y 0 two_pos i (rN_lt l)).1 (((s.c5.resolve_left (by omega)).2.2 i (rN_lt l)).2.resolve_left (by omega) |>.resolve_left (by omega))).1, sv_two]
theorem avg {f : ℝ → ℂ} {F : ℝ → ℕ → ℂ} (h : VF u 0 = 8) (hd : VF u 3 = 0) (m : MeasureTheory.AEStronglyMeasurable f (MeasureTheory.volume.restrict (.uIoc 0 1)))
    (p : In a b c → ∀ l, |l| ≤ 1 → ‖f l-(S.tm (VF u 4)).ap (F l)‖ ≤ (S.tm (VF u 4)).e) (e : ∀ l m, F l m = LG.mon m a b c*↑(l^dg m (VF u 2))) : (S.tm u).cx a b c (∫ l in 0..1, f l) := by
  refine H.int (M := 1) s (fun m => LG.mon m a b c/(dg m (VF u 2)+1:ℕ)) (by omega) hd (by simp [Sto.w, mode, h, H.deg s le_rfl, rX, dg])
    (fun i l => by simp [Sto.w, mode, h, H.deg s l.le, rM, rO]; ring) fun I => ⟨fun m => by grw [norm_div, mon_le I, norm_natCast, ← Nat.le_add_left]; simp, ?_⟩
  --> I : In a b c
  --> ⊢ ‖(∫ (l : ℝ) in 0..1, f l) - (S.tm (VF u 4)).ap fun m => LG.mon m a b c / ↑(dg m (VF u 2) + 1)‖ ≤ (S.tm (VF u 4)).e * 1
  have p := p I; generalize S.tm (VF u 4) = X at p ⊢
  --> X : TM;  p : ∀ (l : ℝ), |l| ≤ 1 → ‖f l - X.ap (F l)‖ ≤ X.e
  --> ⊢ ‖(∫ (l : ℝ) in 0..1, f l) - X.ap fun m => LG.mon m a b c / ↑(dg m (VF u 2) + 1)‖ ≤ X.e * 1
  have C : Continuous (X.ap <| F ·) := by simp only [TM.ap, e]; /-> ⊢ Continuous fun x => ∑ x_1 ∈ range X.n, ↑(X.c x_1) * (LG.mon (X.m x_1) a b c * ↑(x ^ dg (X.m x_1) (VF u 2))) -/ fp
  have p (l) (m : l ∈ Set.uIcc 0 1) := p l (in_le m z1 abs_one.le)
  --> p : ∀ l ∈ Set.uIcc 0 1, ‖f l - X.ap (F l)‖ ≤ X.e
  convert intervalIntegral.norm_integral_le_of_norm_le_const fun l m => p l (Set.uIoc_subset_uIcc m) using 2 <;> first | with_reducible_and_instances rfl | (simp; done) | skip
  --> ⊢ ((∫ (l : ℝ) in 0..1, f l) - …) = ∫ (x : ℝ) in 0..1, f x - X.ap (F x)
  rw [intervalIntegral.integral_sub (by simpa using (ii_of (m.sub C.aestronglyMeasurable) p).add (C.intervalIntegrable ..)) (C.intervalIntegrable ..)]
  --> ⊢ … = (∫ (x : ℝ) in 0..1, f x) - ∫ (x : ℝ) in 0..1, X.ap (F x)
  simp only [TM.ap, e]; rw [intervalIntegral.integral_finset_sum fun _ _ => Continuous.intervalIntegrable (by fp) ..]
  --> ⊢ (∫ (l : ℝ) in 0..1, f l) - ∑ x ∈ range X.n, ↑(X.c x) * (LG.mon (X.m x) a b c / ↑(dg (X.m x) (VF u 2) + 1)) = (∫ (l : ℝ) in 0..1, f l) - ∑ i ∈ range X.n, ∫ (x : ℝ) in 0..1, ↑(X.c i) * (LG.mon (X.m i) a b c * ↑(x ^ dg (X.m i) (VF u 2)))
  simp [-Complex.ofReal_pow, intervalIntegral.integral_ofReal, div_eq_mul_inv]
end
theorem opIs (h : oper T u op d x y z w = 1) (ea : VF u 2 = ax) : OpIs (S.tm u) (S.tm x) (S.tm y) (S.tm z) (S.tm w) op ax d := by
  unfold OpIs; split
  --> x_1 x_2 x_3 : ℕ;  h : oper T u 0 0 x y z w = 1  ⊢ Mad (S.tm u) (S.tm x) (S.tm y) (S.tm z) (S.tm w)
  · exact H.mad0 h
  --> x_1 x_2 x_3 : ℕ;  h : oper T u 0 1 x y z w = 1  ⊢ Mad1 (S.tm u) (S.tm x) (S.tm y) (S.tm z) (S.tm w)
  · exact H.mad1 h
  --> x_1 x_2 x_3 : ℕ;  h : oper T u 0 2 x y z w = 1  ⊢ Mad2 (S.tm u) (S.tm x) (S.tm y) (S.tm z) (S.tm w)
  · refine ⟨fun p => (H.bil h).side fun I => ?_⟩; have a := dk_const I.1; have b := dk_const I.2
    --> s✝ u✝ t✝ : ℂ;  y✝ : ℂ → ℂ;  p : (S.tm y).an (fun x => s✝) (fun x => u✝) y✝;  I : In s✝ u✝ t✝
    --> a : Dk (fun x => s✝) 1;  b : Dk (fun x => u✝) 1
    --> ⊢ ‖(S.tm x).lin (fun x => s✝) (fun x => u✝) y✝ - bf 2 s✝ u✝ t✝ (S.tm x) (S.tm y)‖ ≤ (S.tm x).L * (S.tm y).e
    refine ((TM.av _ a b (p.dk a b)).sub (av_ap fun _ => av_ap fun _ => pw2)).le fun t e => le_of_eq_of_le ?_ (norm_mul_le_of_le (TM.ev_le _ (a.inv b e)) (p.2 t ⟨I.1, I.2, e.le⟩))
    --> t : ℂ;  e : ‖t‖ = 1
    --> ⊢ ‖y✝ t * (S.tm x).ev s✝ u✝ t⁻¹ - (S.tm x).ap fun x => (S.tm y).ap fun x_4 => LG.mon x s✝ u✝ t⁻¹ * LG.mon x_4 s✝ u✝ t‖ = ‖(S.tm x).ev s✝ u✝ t⁻¹ * (y✝ t - (S.tm y).ev s✝ u✝ t)‖
    simp only [ap_mul, ← ev_ap, mul_comm (LG.mon ..) (TM.ev ..)]; /-> ⊢ ‖y✝ t * (S.tm x).ev s✝ u✝ t⁻¹ - (S.tm y).ev s✝ u✝ t * (S.tm x).ev s✝ u✝ t⁻¹‖ = … -/ ring_nf
  --> x_1 x_2 x_3 : ℕ;  ea : VF u 2 = 0;  h : oper T u 1 0 x y z w = 1
  --> ⊢ CompS (S.tm u) (S.tm x) (S.tm y) (S.tm z) (S.tm w)
  all_goals first | exact .intro | obtain ⟨s, e, hd, rfl, rfl, rfl, rfl⟩ := H.opr h (by simp)
  --> s : Side T u;  e : VF u 0 = 1;  hd : VF u 3 = 0
  --> h : oper T u 1 0 (VF u 4) (VF u 5) (VF u 6) (VF u 7) = 1
  --> ⊢ CompS (S.tm u) (S.tm (VF u 4)) (S.tm (VF u 5)) (S.tm (VF u 6)) (S.tm (VF u 7))
  iterate 2 exact ⟨fun k p => conv (Fma _ _ _ _ _ _ · _) _ (H.comp s e hd pw0 k p rfl rfl) (by simp [ea, cmp_eq, TM.ap, TM.ev])⟩
  --> s : Side T u;  e : VF u 0 = 1;  hd : VF u 3 = 1
  --> h : oper T u 1 1 (VF u 4) (VF u 5) (VF u 6) (VF u 7) = 1
  --> ⊢ CompS1 (S.tm u) (S.tm (VF u 4)) (S.tm (VF u 5)) (S.tm (VF u 6)) (S.tm (VF u 7))
  iterate 2 exact ⟨fun k p a b => ⟨_, jj_an a b _ _ _ _, fun t h => H.comp s e hd (pw1 h) k (p.2 t) (by simp [h]) (by simp [ea, cmp_eq, ev_ap])⟩⟩
  --> ea : VF u 2 = ax;  s : Side T u;  e : VF u 0 = 2;  hd : VF u 3 = 0
  --> h : oper T u 2 0 (VF u 4) (VF u 5) (VF u 6) (VF u 7) = 1
  --> ⊢ Noise (S.tm u) (S.tm (VF u 4)) (S.tm (VF u 5)) (S.tm (VF u 6)) (S.tm (VF u 7))
  · refine ⟨fun {a b c} => H.fma s (by omega) fun I => ?_⟩; obtain ⟨n, m, y, v, -⟩ := H.nrm s (by omega)
    --> a b c : ℂ;  I : In a b c;  n : rN u 0 = 1;  m : RN u 0 = 0;  y : rY u 0 0 = VF u 5
    --> v : |S.v (rA u 0 0)| = (S.tm (VF u 4)).N  ⊢ S.Grp u a b c 0 0 ((S.tm (VF u 4)).N * (S.tm (VF u 5)).N)
    simp [Sto.Grp, n, v, y, (H.row (a := a) (b := b) (c := c) (i := 0) s (by omega) two_pos (by omega)).1 (by simp [rL, rO, e, m])]
  --> ea : VF u 2 = ax;  s : Side T u;  e : VF u 0 = 3;  hd : VF u 3 = 0
  --> h : oper T u 3 0 (VF u 4) (VF u 5) (VF u 6) (VF u 7) = 1
  --> ⊢ Nrm (S.tm u) (S.tm (VF u 4)) (S.tm (VF u 5)) (S.tm (VF u 6)) (S.tm (VF u 7))
  · refine ⟨H.fma s (by omega) fun I => ?_⟩; obtain ⟨n, m, y, v, p⟩ := H.nrm s (by omega); have := (H.row (i := 0) s (by omega) two_pos (by omega)).2 I
    --> s✝ u✝ t✝ : ℂ;  I : In s✝ u✝ t✝;  n : rN u 0 = 1;  m : RN u 0 = 0;  y : rY u 0 0 = VF u 5
    --> v : |S.v (rA u 0 0)| = (S.tm (VF u 4)).N;  p : VF u 0 = 3 → 0 ≤ S.v (rA u 0 0)
    --> this : ‖(S.tm (rY u 0 0)).ap (pw (rD u 0) s✝ u✝ t✝ (rM u 0 0)) - S.rS u s✝ u✝ t✝ 0 0‖ + (S.tm (rY u 0 0)).e ≤ |S.w (mode u) (rE u 0 0)|
    --> ⊢ S.Grp u s✝ u✝ t✝ 0 (↑(S.tm (VF u 4)).N * (S.tm (VF u 5)).ev s✝ u✝ t✝) ((S.tm (VF u 4)).N * (S.tm (VF u 5)).e)
    simp [Sto.Grp, n, ← v, abs_of_nonneg (p e), ← mul_sub, ← mul_add]; refine mul_le_mul_of_nonneg_left ?_ (p e)
    --> ⊢ ‖(S.tm (VF u 5)).ev s✝ u✝ t✝ - S.rS u s✝ u✝ t✝ 0 0‖ + (S.tm (VF u 5)).e ≤ |S.w (mode u) (rE u 0 0)|
    simpa [rD, rM, rX, rO, m, e, hd, y, pw0, LG.mon.eq_1 0, ev_ap] using this
  --> ea : VF u 2 = ax;  s : Side T u;  e : VF u 0 = 4;  hd : VF u 3 = 3
  --> h : oper T u 4 3 (VF u 4) (VF u 5) (VF u 6) (VF u 7) = 1
  --> ⊢ Back (S.tm u) (S.tm (VF u 4)) (S.tm (VF u 5)) (S.tm (VF u 6)) (S.tm (VF u 7))
  · exact H.back s e hd
  --> ea : VF u 2 = ax;  s : Side T u;  e : VF u 0 = 5;  hd : VF u 3 = 0
  --> h : oper T u 5 0 (VF u 4) (VF u 5) (VF u 6) (VF u 7) = 1
  --> ⊢ Scale (S.tm u) (S.tm (VF u 4)) (S.tm (VF u 5))
  iterate 2 exact ⟨fun p => by simpa [Sto.w, mode, e, Sto.tm, div_eq_mul_inv] using H.scale s (by omega) hd p⟩
  --> ea : VF u 2 = 2;  s : Side T u;  e : VF u 0 = 6;  hd : VF u 3 = 0
  --> h : oper T u 6 0 (VF u 4) (VF u 5) (VF u 6) (VF u 7) = 1
  --> ⊢ Deriv (S.tm u) (S.tm (VF u 4)) (S.tm (VF u 5))
  · refine ⟨fun {a b c f} n l p => ?_⟩; rify at n
    --> a b c : ℂ;  f : ℂ → ℂ;  l : ‖c‖ + 1 / ↑(S.tm (VF u 5)).int ≤ 1
    --> p : (S.tm (VF u 4)).an (fun x => a) (fun x => b) f;  n : 0 < ↑(S.tm (VF u 5)).int
    --> ⊢ (S.tm u).cx a b c (deriv f c)
    have d (m) : HasDerivAt (LG.mon m a b) _ c := (hasDerivAt_pow ..).const_mul _
    --> d : ∀ (m : ℕ), HasDerivAt (LG.mon m a b) (a ^ (m % 256) * b ^ (m / 256 % 256) * (↑(m / 65536) * c ^ (m / 65536 - 1))) c
    refine H.int (M := (S.tm (VF u 5)).int) s (fun m => deriv (LG.mon m a b) c) (by omega) hd (.trans (by simp [Sto.w, mode, e, rY, rO, Sto.tm]) (abs_of_pos n))
      (fun i l => by simp [(d _).deriv, Sto.w, mode, e, H.deg s l.le, l, rM, rO, ea, dg, mon_t, -Int.natCast_ediv]; ring) fun I => ?_
    --> I : In a b c
    --> ⊢ (∀ (m : ℕ), ‖deriv (LG.mon m a b) c‖ ≤ ↑(S.tm (VF u 5)).int) ∧ ‖deriv f c - (S.tm (VF u 4)).ap fun m => deriv (LG.mon m a b) c‖ ≤ (S.tm (VF u 4)).e * ↑(S.tm (VF u 5)).int
    simp only [(d _).deriv]
    --> ⊢ (∀ (m : ℕ), ‖a ^ (m % 256) * b ^ (m / 256 % 256) * (↑(m / 65536) * c ^ (m / 65536 - 1))‖ ≤ ↑(S.tm (VF u 5)).int) ∧ ‖deriv f c - (S.tm (VF u 4)).ap fun m => a ^ (m % 256) * b ^ (m / 256 % 256) * (↑(m / 65536) * c ^ (m / 65536 - 1))‖ ≤ …
    exact ⟨fun m => (Dk.deriv ⟨by unfold LG.mon; fp, fun _ h => mon_le ⟨I.1, I.2, h⟩ m⟩ n l (d m)).trans_eq (one_mul _),
      Dk.deriv (φ := fun t => f t-(S.tm (VF u 4)).ev a b t) ⟨by cases p; fp, fun t h => p.2 t ⟨I.1, I.2, h⟩⟩ n l
      ((p.1 c (by linarith [one_div_pos.2 n])).differentiableAt.hasDerivAt.sub (.fun_sum fun _ _ => (d _).const_mul _))⟩
  --> s : Side T u;  e : VF u 0 = 8;  hd : VF u 3 = 0
  --> h : oper T u 8 0 (VF u 4) (VF u 5) (VF u 6) (VF u 7) = 1  ⊢ AvgS (S.tm u) (S.tm (VF u 4))
  all_goals refine ⟨fun m p => H.avg s e hd m (F := fun l m => LG.mon m _ _ _) (fun I l h => p l h ?_) fun l m => by simp [LG.mon, ea, dg]; ring⟩
  --> s✝ u✝ t✝ : ℂ;  f✝ : ℝ → ℂ
  --> m : MeasureTheory.AEStronglyMeasurable f✝ (MeasureTheory.volume.restrict (Set.uIoc 0 1))
  --> p : ∀ (l : ℝ), |l| ≤ 1 → (S.tm (VF u 4)).cx (↑l * s✝) u✝ t✝ (f✝ l);  I : In s✝ u✝ t✝;  l : ℝ
  --> h : |l| ≤ 1  ⊢ In (↑l * s✝) u✝ t✝
  all_goals cases I; constructor <;> first | assumption | exact (norm_mul_le_of_le (nr h) ‹_›).trans_eq (one_mul _)
end Tp

end LG
end
/-! The memories of all batches, and what one frame knows about its inputs and outputs. -/
noncomputable section
namespace LG
opts
open Numerics Finset
variable {S S' U : Sto} {T T' u w f a b n q k j s : ℕ}

def Sto.lo (S : Sto) (a : ℕ) := if S.D = 0 then 0 else S.L a
theorem mg_eq (d : S.D < 2) : S.mg a = (S.H a/2*2^30+S.lo a:ℕ)/2^90 := by unfold Sto.mg Sto.lo cb; /-> ⊢ (↑(S.H a / 2) + ↑S.D * ↑(S.L a) / 2 ^ 30) / 2 ^ 60 = ↑(S.H a / 2 * 2 ^ 30 + if S.D = 0 then 0 else S.L a) / 2 ^ 90 -/ interval_cases S.D <;> simp <;> ring
theorem lo_lt (S : Sto) (a) : S.lo a < 2^30 := by unfold Sto.lo Sto.L; /-> ⊢ (if S.D = 0 then 0 else S.M (S.B + S.D + (2 * S.D + 1) * a + 1) % 2 ^ 30) < 2 ^ 30 -/ split <;> omega
def Lod (S U : Sto) (u w : ℕ) : Prop := U.H (tail w 0)/2+ok (S.lo (tail u 0) < U.lo (tail w 0)) ≤ S.H (tail u 0)/2 ∧ ∀ k < VN u, let i := index w (MON u k)
  if i < VN w then MON w i = MON u k ∧ S.H (OFF u+k) = U.H (OFF w+i) ∧ S.lo (OFF u+k) ≤ U.lo (OFF w+i) else S.H (OFF u+k) = 0 ∧ S.lo (OFF u+k) = 0
theorem drop_le (c d : ℕ → ℝ) (μ ν : ℕ → ℂ) (ι : ℕ → ℕ) (b : ∀ i, ‖ν i‖ ≤ 1) (t : Finset ℕ)
    (h : ∀ k < n, c k = 0 ∨ ι k ∈ t ∧ ν (ι k) = μ k ∧ |d (ι k)-c k| = |d (ι k)|-|c k| ∧ ∀ j < n, ι k = ι j → j = k) :
    ‖∑ i ∈ t, d i*ν i-∑ k ∈ range n, c k*μ k‖ ≤ ∑ i ∈ t, |d i|-∑ k ∈ range n, |c k| := by
  induction n generalizing t with
  --> h : ∀ k < 0, c k = 0 ∨ ι k ∈ t ∧ ν (ι k) = μ k ∧ |d (ι k) - c k| = |d (ι k)| - |c k| ∧ ∀ j < 0, ι k = ι j → j = k
  --> ⊢ ‖∑ i ∈ t, ↑(d i) * ν i - ∑ k ∈ range 0, ↑(c k) * μ k‖ ≤ ∑ i ∈ t, |d i| - ∑ k ∈ range 0, |c k|
  | zero => simpa using norm_sum_le_of_le t fun i _ => norm_mul_le_of_le (le_refl ‖(d i:ℂ)‖) (b i)
  | succ n ih =>
    --> ih : ∀ (t : Finset ℕ), (∀ k < n, c k = 0 ∨ ι k ∈ t ∧ ν (ι k) = μ k ∧ |d (ι k) - c k| = |d (ι k)| - |c k| ∧ ∀ j < n, ι k = ι j → j = k) → ‖∑ i ∈ t, ↑(d i) * ν i - ∑ k ∈ range n, ↑(c k) * μ k‖ ≤ ∑ i ∈ t, |d i| - ∑ k ∈ range n, |c k|
    --> h : ∀ k < n + 1, c k = 0 ∨ ι k ∈ t ∧ ν (ι k) = μ k ∧ |d (ι k) - c k| = |d (ι k)| - |c k| ∧ ∀ j < n + 1, ι k = ι j → j = k
    --> ⊢ ‖∑ i ∈ t, ↑(d i) * ν i - ∑ k ∈ range (n + 1), ↑(c k) * μ k‖ ≤ ∑ i ∈ t, |d i| - ∑ k ∈ range (n + 1), |c k|
    simp only [sum_range_succ]; obtain e | ⟨m, p, q, -⟩ := h n (by simp)
    --> e : c n = 0
    --> ⊢ ‖∑ i ∈ t, ↑(d i) * ν i - (∑ k ∈ range n, ↑(c k) * μ k + ↑(c n) * μ n)‖ ≤ ∑ i ∈ t, |d i| - (∑ k ∈ range n, |c k| + |c n|)
    · simpa [e] using ih t fun k l => (h k (by omega)).imp_right (by gr)
    --> m : ι n ∈ t;  p : ν (ι n) = μ n;  q : |d (ι n) - c n| = |d (ι n)| - |c n|
    --> ⊢ ‖∑ i ∈ t, ↑(d i) * ν i - (∑ k ∈ range n, ↑(c k) * μ k + ↑(c n) * μ n)‖ ≤ ∑ i ∈ t, |d i| - (∑ k ∈ range n, |c k| + |c n|)
    have := norm_add_le_of_le (ih (t.erase (ι n)) fun k l => (h k (by omega)).imp_right (by gr l)) (norm_mul_le_of_le ((Complex.norm_real _).trans q).le (b (ι n)))
    --> this : ‖∑ i ∈ t.erase (ι n), ↑(d i) * ν i - ∑ k ∈ range n, ↑(c k) * μ k + ↑(d (ι n) - c n) * ν (ι n)‖ ≤ ∑ i ∈ t.erase (ι n), |d i| - ∑ k ∈ range n, |c k| + (|d (ι n)| - |c n|) * 1
    simp only [← sum_erase_add t _ m, ← p]; /-> ⊢ ‖∑ i ∈ t.erase (ι n), ↑(d i) * ν i + ↑(d (ι n)) * ν (ι n) - (∑ k ∈ range n, ↑(c k) * μ k + ↑(c n) * ν (ι n))‖ ≤ ∑ i ∈ t.erase (ι n), |d i| + |d (ι n)| - (∑ k ∈ range n, |c k| + |c n|) -/ convert this using 1 <;> push_cast <;> ring_nf
theorem Lod.ld (h : Lod S U u w) (H : Tp T S) (H' : Tp T' S') (o : Own T u) (o' : Own T' w) (d : S.D < 2) (d' : S'.D < 2) (e : ∀ a < SIZE T', U.H a = S'.H a ∧ U.lo a = S'.lo a) : Ld (S.tm u) (S'.tm w) := by
  obtain ⟨p, q⟩ := h; have sz := H'.sz o'; simp only [e (tail w 0) sz, ok] at p
  --> q : ∀ k < VN u, have i := index w (MON u k); if i < VN w then MON w i = MON u k ∧ S.H (OFF u + k) = U.H (OFF w + i) ∧ S.lo (OFF u + k) ≤ U.lo (OFF w + i) else S.H (OFF u + k) = 0 ∧ S.lo (OFF u + k) = 0
  --> sz : OFF w + VN w + NL w < SIZE T'
  --> p : (S'.H (tail w 0) / 2 + if S.lo (tail u 0) < S'.lo (tail w 0) then 1 else 0) ≤ S.H (tail u 0) / 2
  have n : (S'.tm w).N ≤ (S.tm u).N := by
    rw [← H.tl0 o, ← H'.tl0 o', S.abs_v, S'.abs_v, mg_eq d, mg_eq d']; gcongr 2; have := lo_lt S' (tail w 0); /-> this : S'.lo (tail w 0) < 2 ^ 30  ⊢ S'.H (tail w 0) / 2 * 2 ^ 30 + S'.lo (tail w 0) ≤ S.H (tail u 0) / 2 * 2 ^ 30 + S.lo (tail u 0) -/ split_ifs at p <;> omega
  refine ⟨fun I => ?_⟩; grw [ev_ap, ev_ap, tm_ap, tm_ap, drop_le _ _ _ _ (fun k => index w (MON u k)) (fun _ => mon_le I _) _ fun k l => ?_, ← tm_L, ← tm_L]; /-> s✝ u✝ t✝ : ℂ;  I : In s✝ u✝ t✝  ⊢ (S'.tm w).L - (S.tm u).L + (S'.tm w).e ≤ (S.tm u).e -/ linarith only [n]
  --> s✝ u✝ t✝ : ℂ;  I : In s✝ u✝ t✝;  k : ℕ;  l : k < VN u
  --> ⊢ S.v (OFF u + k) = 0 ∨ index w (MON u k) ∈ range (VN w) ∧ mon (MON w (index w (MON u k))) s✝ u✝ t✝ = mon (MON u k) s✝ u✝ t✝ ∧ |S'.v (OFF w + index w (MON u k)) - S.v (OFF u + k)| = |S'.v (OFF w + index w (MON u k))| - |S.v (OFF u + k)| ∧ ∀ j < VN u, index w (MON u k) = index w (MON u j) → j = k
  have q_1 := q; have q := q k l; dsimp only at q; split_ifs at q with m; swap; /-> q_1 : ∀ k < VN u, have i := index w (MON u k); if i < VN w then MON w i = MON u k ∧ S.H (OFF u + k) = U.H (OFF w + i) ∧ S.lo (OFF u + k) ≤ U.lo (OFF w + i) else S.H (OFF u + k) = 0 ∧ S.lo (OFF u + k) = 0;  m : ¬index w (MON u k) < VN w;  q : S.H (OFF u + k) = 0 ∧ S.lo (OFF u + k) = 0 -/ simp [Sto.v, mg_eq d, q]
  --> q_1 : ∀ k < VN u, have i := index w (MON u k); if i < VN w then MON w i = MON u k ∧ S.H (OFF u + k) = U.H (OFF w + i) ∧ S.lo (OFF u + k) ≤ U.lo (OFF w + i) else S.H (OFF u + k) = 0 ∧ S.lo (OFF u + k) = 0
  --> m : index w (MON u k) < VN w
  --> q : MON w (index w (MON u k)) = MON u k ∧ S.H (OFF u + k) = U.H (OFF w + index w (MON u k)) ∧ S.lo (OFF u + k) ≤ U.lo (OFF w + index w (MON u k))
  simp only [e (OFF w+index w (MON u k)) (by omega)] at q
  --> q : MON w (index w (MON u k)) = MON u k ∧ S.H (OFF u + k) = S'.H (OFF w + index w (MON u k)) ∧ S.lo (OFF u + k) ≤ S'.lo (OFF w + index w (MON u k))
  refine .inr ⟨by simpa, by rw [q.1], ?_, fun j r e => H.inj o r l ?_⟩
  --> ⊢ |S'.v (OFF w + index w (MON u k)) - S.v (OFF u + k)| = |S'.v (OFF w + index w (MON u k))| - |S.v (OFF u + k)|
  · rw [S.abs_v, S'.abs_v, Sto.v, Sto.v, q.2.1, ← mul_sub, abs_mul, sn_abs, one_mul, abs_eq_self, sub_nonneg, mg_eq d, mg_eq d']; gcongr 2; /-> ⊢ S.H (OFF u + k) / 2 * 2 ^ 30 + S.lo (OFF u + k) ≤ S'.H (OFF w + index w (MON u k)) / 2 * 2 ^ 30 + S'.lo (OFF w + index w (MON u k)) -/ omega
  --> j : ℕ;  r : j < VN u;  e : index w (MON u k) = index w (MON u j)  ⊢ MON u j = MON u k
  have := q_1 j r; simp only [← e, if_pos m] at this; /-> this : MON w (index w (MON u k)) = MON u j ∧ S.H (OFF u + j) = U.H (OFF w + index w (MON u k)) ∧ S.lo (OFF u + j) ≤ U.lo (OFF w + index w (MON u k)) -/ rw [← this.1, q.1]

abbrev withTabs {α} (M : ℕ → (ℕ → ℕ) → (ℕ → ℕ) → (ℕ → ℕ) → α) (J : ℕ → ℕ → ℕ) (b : ℕ) :=
  M (FS b) (fun p => POS (FO (FS b+J (FS b) p))) (fun j => source b (FO (LLFind (LL0 (FS b)+j))) (LL0 (FS b)+j-LL0 (LLFind (LL0 (FS b)+j)))) fun p => LL0 (FS b+J (FS b) p)-LL0 (FS b)
def mi := withTabs run.MID run.FJMID
def mt (a : ℕ) := withTabs (withTabs run.T run.FJMID a) run.FJT
/-- Frame `f` as batch `b` sees it. -/
def seen (b f : ℕ) : Sto := ⟨fun d => if BAT f = Numerics.B1 b then mi (Numerics.B1 b) d else if BAT f = b then mt (Numerics.B1 b) b d else TOP d, BASE f, FW f⟩
def sto (f : ℕ) := seen (BAT f) f
def out (f : ℕ) : Fr := fun q => (sto f).tm (OUT (FT f) q)
structure Ctx (t : ℕ) (V : Fr) (i : ℕ → Fr) (o : Fr) : Prop where
  op {k op ax d x y z w X Y Z W} : isOp t k op ax d x y z w = 1 → V x = X → V y = Y → V z = Z → V w = W → OpIs (V k) X Y Z W op ax d
  mono {k w m x} : isMono t k w m = 1 → (sv w:ℝ)/2^60 = x → V k = K x m
  zero : ∀ {k}, isZero t k = 1 → V k = O
  any {k m} : isAny t k m = 1 → (V k).mask m
  out {q k X} : isOut t q k = 1 → V k = X → Ld (o q) X
  obl : ∀ {j k s q}, isObl t j k s q = 1 → bif s == 9 then (V k).N < q/8 else Ld (V k) (i s q)
theorem Ctx.ld {V i o} (c : Ctx T V i o) (h : isObl T j k s q = 1) (e : (s == 9) = false) : Ld (V k) (i s q) := by simpa [e] using c.obl h
theorem Ctx.chk {V i o} (c : Ctx T V i o) (h : isObl T j k 9 8 = 1) : Chk (V k) := ⟨by simpa using c.obl h⟩
theorem Ctx.chk7 {V i o} (c : Ctx T V i o) (h : isObl T j k 9 7 = 1) : Chk7 (V k) := ⟨by simpa using c.obl h⟩
variable (F : Facts) (l : f < NF)
include F
theorem nf0 : 0 < NF := F.2.2.2.1.1
include l
theorem pw_ok : placed f = 1 ∧ wired f = 1 := F.2.2.2.1.2.2.2.2.2.2.2 f l
theorem src_lt (s) (h : s < 9 := by simp) : SRC f s < NF := (ok_iff.1 (pw_ok F l).1).2.2.2.2.2.2.2.2.2.2.1 s h
theorem frame_ok : Tp (FT f) (sto f) ∧ FW f < 2 ∧ (BAT f = 0 → ∀ d < BASE f+(2*FW f+1)*SIZE (FT f), TOP d = (sto f).M d) ∧ ∀ j < NO (FT f), let x := OB (FT f) j; let g := SRC f (x/32%16)
    (x/32%16 = 9 → (sto f).H (tail (x/512) 0) < x%32*288230376151711744) ∧
    (x/32%16 ≠ 9 → (seen (BAT f) g = sto g ∨ BAT g = 0 ∧ seen (BAT f) g = ⟨TOP, BASE g, FW g⟩) ∧ Lod (sto f) (seen (BAT f) g) (x/512) (OUT (FT g) (x%32))) := by
  obtain ⟨g, b0, b1, bb, j, e, al, d, t, sz, -, tp⟩ := ok_iff.1 (pw_ok F l).1
  --> g : GR (BAT f) < MISC 7;  b0 : Numerics.B1 (BAT f) ≤ BAT f
  --> b1 : BAT f - Numerics.B1 (BAT f) < BLen (GR (BAT f))
  --> bb : Numerics.B1 (Numerics.B1 (BAT f)) = Numerics.B1 (BAT f);  j : FI f - FS (BAT f) < FN (BAT f)
  --> e : FL (BAT f) (FI f - FS (BAT f)) = f;  al : BASE f % 16 = 0;  d : FW f < 2;  t : FT f < NT
  --> sz : BASE f + 3 * SIZE (FT f) < 4294967295
  --> tp : BAT f ≠ 0 ∨ BASE f + (2 * FW f + 1) * SIZE (FT f) ≤ 16 * PAGES 0
  have r : run (Numerics.B1 (BAT f)) _ = 1 := F.2.2.2.2.2.2.2.1 _ g
  --> r : run (Numerics.B1 (BAT f)) (BLen (GR (BAT f))) = 1
  simp only [run, ↓junk1, ok_iff] at r; obtain ⟨r, top⟩ := r; have r := r _ b1; rw [Nat.add_sub_cancel' b0] at r; have r := r _ j; rw [e] at r; skip
  refine ⟨⟨Sto.run (S := sto f) ?_ d al sz (F.2.2.1 _ t).1 (PT := fun p => if BAT f = Numerics.B1 (BAT f) then POS (FO (FS (Numerics.B1 (BAT f))+run.FJMID (FS (Numerics.B1 (BAT f))) p)) else POS (FO (FS (BAT f)+run.FJT (FS (BAT f)) p))) r.1, t, by gr sz, F.1⟩, d, fun e a l => ?_, fun j l => ?_⟩
  --> ⊢ Mach (sto f).M fun p => if BAT f = Numerics.B1 (BAT f) then POS (FO (FS (Numerics.B1 (BAT f)) + run.FJMID (FS (Numerics.B1 (BAT f))) p)) else POS (FO (FS (BAT f) + run.FJT (FS (BAT f)) p))
  · simp only [sto, seen]; split_ifs; /-> h✝ : BAT f = Numerics.B1 (BAT f)  ⊢ Mach (fun d => mi (Numerics.B1 (BAT f)) d) fun p => … -/ exacts [mach_MID, mach_T]
  --> e : BAT f = 0;  a : ℕ;  l : a < BASE f + (2 * FW f + 1) * SIZE (FT f)  ⊢ TOP a = (sto f).M a
  · rw [← top.neg_resolve_left (by gr e b0) a (by gr tp e l)]; exact (if_pos (by gr e b0)).symm
  --> j : ℕ;  l : j < NO (FT f)
  have r := r.2 j l; intro x g; constructor <;> intro e
  --> x g : ℕ;  e : x / 32 % 16 = 9  ⊢ (sto f).H (tail (x / 512) 0) < x % 32 * 288230376151711744
  · rw [if_pos e] at r; simp only [sto, seen]; /-> ⊢ { M := fun d => if BAT f = Numerics.B1 (BAT f) then mi (Numerics.B1 (BAT f)) d else if True then mt (Numerics.B1 (BAT f)) (BAT f) d else TOP d, B := BASE f, D := FW f }.H (tail (x / 512) 0) < x % 32 * 288230376151711744 -/ exact ok_iff.1 r
  --> x g : ℕ;  e : x / 32 % 16 ≠ 9
  --> ⊢ (seen (BAT f) g = sto g ∨ BAT g = 0 ∧ seen (BAT f) g = { M := TOP, B := BASE g, D := FW g }) ∧ Lod (sto f) (seen (BAT f) g) (x / 512) (OUT (FT g) (x % 32))
  rw [if_neg e] at r; refine (ok_iff.1 r).imp (fun h => ?_) (by simp only [Lod, sto, seen, index, MON, ↓junk1]; exact id)
  --> h : BAT (SRC f (OB (FT f) j / 32 % 16)) = BAT f ∨ BAT (SRC f (OB (FT f) j / 32 % 16)) = Numerics.B1 (BAT f) ∨ BAT (SRC f (OB (FT f) j / 32 % 16)) = 0 ∧ BASE (SRC f (OB (FT f) j / 32 % 16)) + (2 * FW (SRC f (OB (FT f) j / 32 % 16)) + 1) * (TAIL (OUT (FT (SRC f (OB (FT f) j / 32 % 16))) (OB (FT f) j % 32)) + 1) ≤ 16 * PAGES 0
  --> ⊢ seen (BAT f) g = sto g ∨ BAT g = 0 ∧ seen (BAT f) g = { M := TOP, B := BASE g, D := FW g }
  by_cases p : BAT g = BAT f; /-> p : BAT g = BAT f -/ simp [sto, p]
  --> p : ¬BAT g = BAT f
  by_cases q : BAT g = Numerics.B1 (BAT f); /-> q : BAT g = Numerics.B1 (BAT f) -/ simp [sto, seen, q, bb]
  --> q : ¬BAT g = Numerics.B1 (BAT f)
  exact .inr ⟨((h.resolve_left p).resolve_left q).1, by simp [seen, p, q]⟩
theorem top_eq (e : BAT f = 0) (a) (h : a < SIZE (FT f)) : Sto.H ⟨TOP, BASE f, FW f⟩ a = (sto f).H a ∧ Sto.lo ⟨TOP, BASE f, FW f⟩ a = (sto f).lo a := by
  obtain ⟨-, d, p, -⟩ := frame_ok F l
  --> d : FW f < 2;  p : BAT f = 0 → ∀ d < BASE f + (2 * FW f + 1) * SIZE (FT f), TOP d = (sto f).M d
  refine ⟨p e _ ?_, if_ctx_congr .rfl (fun _ => rfl) fun n => congrArg (·%2^30) (p e _ ?_)⟩ <;> clear p <;> dsimp only [sto, seen] at * <;> interval_cases FW f <;> omega
theorem out_own (h : q < 25) : Own (FT f) (OUT (FT f) q) := (F.2.2.1 _ (frame_ok F l).1.2).2 q h
theorem top_v (e : BAT f = 0) (h : q < 25) (m : j ≤ VN (OUT (FT f) q)) : top f (OFF (OUT (FT f) q)+j) = (sto f).v (OFF (OUT (FT f) q)+j) := by
  obtain ⟨H, d, -⟩ := frame_ok F l; obtain ⟨p, r⟩ := top_eq F l e (OFF (OUT (FT f) q)+j) (by linarith [H.sz (out_own F l h)])
  --> H : Tp (FT f) (sto f);  d : FW f < 2
  --> p : { M := TOP, B := BASE f, D := FW f }.H (OFF (OUT (FT f) q) + j) = (sto f).H (OFF (OUT (FT f) q) + j)
  --> r : { M := TOP, B := BASE f, D := FW f }.lo (OFF (OUT (FT f) q) + j) = (sto f).lo (OFF (OUT (FT f) q) + j)
  have this (n) : (sn n:ℝ) = (-1)^n := by simp [sn, neg_one_pow_eq_ite, Nat.even_iff]
  rw [Sto.v, mg_eq d, ← p, ← r, this]; /-> ⊢ top f (OFF (OUT (FT f) q) + j) = (-1) ^ { M := TOP, B := BASE f, D := FW f }.H (OFF (OUT (FT f) q) + j) * (↑({ M := TOP, B := BASE f, D := FW f }.H (OFF (OUT (FT f) q) + j) / 2 * 2 ^ 30 + { M := TOP, B := BASE f, D := FW f }.lo (OFF (OUT (FT f) q) + j)) / 2 ^ 90) -/ simp [top, Sto.H, Sto.lo, Sto.L]
theorem ctx : Ctx (FT f) (fun k => (sto f).tm (VAR (FT f) k)) (fun s => out (SRC f s)) (out f) := by
  obtain ⟨H, d, -, p⟩ := frame_ok F l
  --> H : Tp (FT f) (sto f);  d : FW f < 2
  --> p : ∀ j < NO (FT f), have x := OB (FT f) j; have g := SRC f (x / 32 % 16); (x / 32 % 16 = 9 → (sto f).H (tail (x / 512) 0) < x % 32 * 288230376151711744) ∧ (x / 32 % 16 ≠ 9 → (seen (BAT f) g = sto g ∨ BAT g = 0 ∧ seen (BAT f) g = { M := TOP, B := BASE g, D := FW g }) ∧ Lod (sto f) (seen (BAT f) g) (x / 512) (OUT (FT g) (x % 32)))
  refine ⟨fun h => ?_, fun h e => e ▸ H.mon h, H.zer, fun {k m} h a b c => ?_, fun h e => ⟨by simp [out, ok_iff.1 h, e]⟩, fun {j k s q} h => ?_⟩
  --> X✝ Y✝ Z✝ W✝ : TM;  h : isOp (FT f) k✝ op✝ ax✝ d✝ x✝ y✝ z✝ w✝ = 1
  --> ⊢ (sto f).tm (VAR (FT f) x✝) = X✝ → (sto f).tm (VAR (FT f) y✝) = Y✝ → (sto f).tm (VAR (FT f) z✝) = Z✝ → (sto f).tm (VAR (FT f) w✝) = W✝ → OpIs ((sto f).tm (VAR (FT f) k✝)) X✝ Y✝ Z✝ W✝ op✝ ax✝ d✝
  · rintro rfl rfl rfl rfl; /-> ⊢ OpIs ((sto f).tm (VAR (FT f) k✝)) ((sto f).tm (VAR (FT f) x✝)) ((sto f).tm (VAR (FT f) y✝)) ((sto f).tm (VAR (FT f) z✝)) ((sto f).tm (VAR (FT f) w✝)) op✝ ax✝ d✝ -/ exact H.opIs (ok_iff.1 h).2 (ok_iff.1 h).1
  --> k m : ℕ;  h : isAny (FT f) k m = 1;  a b c : ℂ
  --> ⊢ ((sto f).tm (VAR (FT f) k)).ev a b c = ((sto f).tm (VAR (FT f) k)).ev (if m % 2 = 1 then a else 0) (if m / 2 % 2 = 1 then b else 0) (if m / 4 % 2 = 1 then c else 0)
  · simp only [ev_ap, tm_ap, mon]; congr! 2 with i l; have h := ok_iff.1 h i (mem_range.1 l); simp only [Nat.forall_lt_succ_right] at h; simp [dg, -Nat.div_eq_zero_iff] at h
    --> i : ℕ;  l : i ∈ range (VN (VAR (FT f) k))
    --> h : ((m % 2 = 1 ∨ MON (VAR (FT f) k) i % 256 = 0) ∧ (m / 2 % 2 = 1 ∨ MON (VAR (FT f) k) i / 256 % 256 = 0)) ∧ (m / 4 % 2 = 1 ∨ MON (VAR (FT f) k) i / 65536 = 0)
    --> ⊢ a ^ (MON (VAR (FT f) k) i % 256) * b ^ (MON (VAR (FT f) k) i / 256 % 256) * c ^ (MON (VAR (FT f) k) i / 65536) = (if m % 2 = 1 then a else 0) ^ (MON (VAR (FT f) k) i % 256) * (if m / 2 % 2 = 1 then b else 0) ^ (MON (VAR (FT f) k) i / 256 % 256) * (if m / 4 % 2 = 1 then c else 0) ^ (MON (VAR (FT f) k) i / 65536)
    obtain ⟨⟨a | a, b | b⟩, c | c⟩ := h <;> simp only [a, b, c, if_true, pow_zero]
  --> j k s q : ℕ;  h : isObl (FT f) j k s q = 1
  --> ⊢ bif s == 9 then ((sto f).tm (VAR (FT f) k)).N < ↑q / 8 else Ld ((sto f).tm (VAR (FT f) k)) (out (SRC f s) q)
  obtain ⟨lj, u, es, eq, q, s9, o⟩ := ok_iff.1 h; have p := p j lj; simp only [u, es, eq] at p; by_cases e : s = 9 <;> simp only [cond_eq_ite, beq_iff_eq, e, ↓reduceIte]
  --> h : isObl (FT f) j k s q✝ = 1;  lj : j < NO (FT f);  u : OB (FT f) j / 512 = VAR (FT f) k
  --> es : OB (FT f) j / 32 % 16 = s;  eq : OB (FT f) j % 32 = q✝;  q : q✝ < 25;  s9 : s < 10
  --> o : VAR (FT f) k < NV ∧ VO (VAR (FT f) k) = FT f
  --> p : (s = 9 → (sto f).H (tail (VAR (FT f) k) 0) < q✝ * 288230376151711744) ∧ (s ≠ 9 → (seen (BAT f) (SRC f s) = sto (SRC f s) ∨ BAT (SRC f s) = 0 ∧ seen (BAT f) (SRC f s) = { M := TOP, B := BASE (SRC f s), D := FW (SRC f s) }) ∧ Lod (sto f) (seen (BAT f) (SRC f s)) (VAR (FT f) k) (OUT (FT (SRC f s)) q✝))
  --> e : s = 9  ⊢ ((sto f).tm (VAR (FT f) k)).N < ↑q✝ / 8
  · rw [← H.tl0 o, Sto.abs_v, mg_eq d]; have := p.1 e; have := lo_lt (sto f) (tail (VAR (FT f) k) 0); field_simp; norm_cast; /-> this✝ : (sto f).H (tail (VAR (FT f) k) 0) < q✝ * 288230376151711744;  this : (sto f).lo (tail (VAR (FT f) k) 0) < 2 ^ 30  ⊢ ((sto f).H (tail (VAR (FT f) k) 0) / 2 * 2 ^ 30 + (sto f).lo (tail (VAR (FT f) k) 0)) * 8 < 2 ^ 90 * q✝ -/ omega
  --> h : isObl (FT f) j k s q✝ = 1;  lj : j < NO (FT f);  u : OB (FT f) j / 512 = VAR (FT f) k
  --> es : OB (FT f) j / 32 % 16 = s;  eq : OB (FT f) j % 32 = q✝;  q : q✝ < 25;  s9 : s < 10
  --> o : VAR (FT f) k < NV ∧ VO (VAR (FT f) k) = FT f
  --> p : (s = 9 → (sto f).H (tail (VAR (FT f) k) 0) < q✝ * 288230376151711744) ∧ (s ≠ 9 → (seen (BAT f) (SRC f s) = sto (SRC f s) ∨ BAT (SRC f s) = 0 ∧ seen (BAT f) (SRC f s) = { M := TOP, B := BASE (SRC f s), D := FW (SRC f s) }) ∧ Lod (sto f) (seen (BAT f) (SRC f s)) (VAR (FT f) k) (OUT (FT (SRC f s)) q✝))
  --> e : ¬s = 9  ⊢ Ld ((sto f).tm (VAR (FT f) k)) (out (SRC f s) q✝)
  have g := src_lt F l s (by omega)
  --> g : SRC f s < NF
  obtain ⟨H', d', -⟩ := frame_ok F g; refine (p.2 e).2.ld H H' o (out_own F g q) d d' ?_
  --> H' : Tp (FT (SRC f s)) (sto (SRC f s));  d' : FW (SRC f s) < 2
  --> ⊢ ∀ a < SIZE (FT (SRC f s)), (seen (BAT f) (SRC f s)).H a = (sto (SRC f s)).H a ∧ (seen (BAT f) (SRC f s)).lo a = (sto (SRC f s)).lo a
  obtain e | ⟨z, e⟩ := (p.2 e).1 <;> rw [e]; /-> e : seen (BAT f) (SRC f s) = sto (SRC f s)  ⊢ ∀ a < SIZE (FT (SRC f s)), (sto (SRC f s)).H a = (sto (SRC f s)).H a ∧ (sto (SRC f s)).lo a = (sto (SRC f s)).lo a -/ exacts [by simp, top_eq F g z]

end LG
end
namespace LG
variable {t : ℕ} {V o : Fr} {i : ℕ → Fr}
theorem lit2882303761517117440 : (sv 2882303761517117440 : ℝ) / 2^60 = ((5/4)) := by norm_num [sv_eq]
theorem lit2305843009213693952 : (sv 2305843009213693952 : ℝ) / 2^60 = ((1)) := by norm_num [sv_eq]
theorem lit4611686018427387904 : (sv 4611686018427387904 : ℝ) / 2^60 = ((2)) := by norm_num [sv_eq]
theorem lit2305843009213693953 : (sv 2305843009213693953 : ℝ) / 2^60 = (-(1)) := by norm_num [sv_eq]
theorem lit576460752303423489 : (sv 576460752303423489 : ℝ) / 2^60 = (-(1/4)) := by norm_num [sv_eq]

-- Left out here: 19 repetitive declarations (lit720575940379279360, lit9223372036854775808, lit576460752303423488, …, lit2017612633061982208).
theorem Ctx.conf0 (c : Ctx t V i o) (h : Numerics.spec0 t = 1) : FKonst i o :=
  have h := ok_iff.1 h; have h0 := h.1; have h := h.2; have e0 := c.zero h0; have h1 := h.1; have h := h.2; have h2 := h.1; have h := h.2; have h3 := h.1; have h := h.2; have h4 := h.1; have h := h.2; have h5 := h.1; have h := h.2; have h6 := h.1; have h := h.2; have h7 := h.1; have h := h.2; have h8 := h.1; have h := h.2; have h9 := h.1; have h := h.2; have h10 := h.1; have h := h.2; have h := ok_iff.1 h; have h11 := h.1; have h := h.2; have h12 := h; (FKonst.mk (V 1) (V 2) (V 3) (V 4) (V 5) (V 6) ⟨c.any h1⟩ (c.out h7 rfl) ⟨c.any h2⟩ (c.out h8 rfl) ⟨c.any h3⟩ (c.out h9 rfl) ⟨c.any h4⟩ (c.out h10 rfl) ⟨c.any h5⟩ (c.out h11 rfl) ⟨c.any h6⟩ (c.out h12 rfl))
theorem Ctx.conf1 (c : Ctx t V i o) (h : Numerics.spec1 t = 1) : FRootF i o :=
  have h := ok_iff.1 h; have h0 := h.1; have h := h.2; have e0 := c.zero h0; have h1 := h.1; have h := h.2; have h2 := h.1; have h := h.2; have e2 := c.mono h2 lit2882303761517117440; have h3 := h.1; have h := h.2; have e3 := c.mono h3 lit2305843009213693952; have h4 : Numerics.isOp t 4 0 3 0 1 2 3 3 = 1 := h.1; have h := h.2; have h5 := h.1; have h := h.2; have e5 := c.mono h5 lit4611686018427387904; have h6 : Numerics.isOp t 6 2 3 0 4 5 0 0 = 1 := h.1; have h := h.2; have h7 := h.1; have h := h.2; have e7 := c.mono h7 lit2305843009213693953; have h8 : Numerics.isOp t 8 0 3 0 7 3 0 0 = 1 := h … (3504 more characters)
theorem Ctx.conf2 (c : Ctx t V i o) (h : Numerics.spec2 t = 1) : FGoalO i o :=
  have h := ok_iff.1 h; have h0 := h.1; have h := h.2; have e0 := c.zero h0; have h1 := h.1; have h := h.2; have h2 := h.1; have h := h.2; have h3 := h.1; have h := h.2; have h4 := h.1; have h := h.2; have h5 := h.1; have h := h.2; have h6 := h.1; have h := h.2; have h7 := h.1; have h := h.2; have h8 := h.1; have h := h.2; have e8 := c.mono h8 lit2305843009213693952; have h9 := h.1; have h := h.2; have e9 := c.mono h9 lit2305843009213693952; have h10 : Numerics.isOp t 10 0 3 0 8 4 9 1 = 1 := h.1; have h := h.2; have h := ok_iff.1 h; have h11 := h.1; have h := h.2; have e11 := c.mono h11 lit2305843009213693952; have h12 : Numerics.isOp t 12 0 3 0 11 5 9 2 = 1 := h.1; have h := h.2; have h13 : Numerics.isOp t 13 2 3 0 3 9 0 0 = 1 := h.1; have h := h.2; have h14 := h.1; have h := h.2; have h15 := h.1; have h := h.2; have h16 := h.1; have h := h.2; have h17 := h.1; have h := h.2; have h18 := h.1; have h := h.2; have h19 := h.1; have h := h.2; have h20 := h.1; have h := h.2; have h21 := h.1; have h := h.2; have h := ok_iff.1 h; have h22 := h.1; have h := h.2; have h23 := h.1; have h := h.2; have h24 := h.1; have h := h.2; have h25 := h.1; have h := h.2; have h26 := h.1; have h := h.2; have h27 := h.1; have h := h.2; have h28 := h.1; have h := h.2; have h29 := h.1; have h := h.2; have h30 := h.1; have h := h.2; have h31 := h.1; have h := h.2; have h32 := h.1; have h := h.2; have h := ok_iff.1 h; have h33 := h.1; have h := h.2; have h34 := h; (FGoalO.mk (V 6) (V 7) (V 14) (V 15) (V 1) (V 2) (V 3) (V 4) (V 5) (V 10) (V 12) (V 13) (V 16) (V 17) ⟨c.any h6⟩ ⟨c.any h7⟩ ⟨c.any h14⟩ ⟨c.any h15⟩ ⟨c.any h1⟩ (c.out h20 rfl) ⟨c.any h2⟩ (c.out h21 rfl) ⟨c.any h3⟩ (c.out h22 rfl) ⟨c.any h4⟩ (c.out h23 rfl) ⟨c.any h5⟩ (c.out h24 rfl) (c.op h10 e8 rfl e9 rfl) (c.op h12 e11 rfl e9 rfl) (c.op h13 rfl e9 e0 e0) (c.out h25 rfl) (c.out h26 rfl) (c.out h27 rfl) (c.out h28 rfl) (c.out h29 rfl) (c.out h30 e9) (c.chk7 h18) (c.chk7 h19) (c.out h31 rfl) (c.out h32 rfl) ⟨c.any h16⟩ (c.out h33 rfl) ⟨c.any h17⟩ (c.out h34 rfl))
theorem Ctx.conf4 (c : Ctx t V i o) (h : Numerics.spec4 t = 1) : FStepO i o :=
  have h := ok_iff.1 h; have h0 := h.1; have h := h.2; have e0 := c.zero h0; have h1 := h.1; have h := h.2; have e1 := c.mono h1 lit1152921504606846976; have h2 := h.1; have h := h.2; have e2 := c.mono h2 lit2305843009213693952; have h3 := h.1; have h := h.2; have h4 : Numerics.isOp t 4 5 0 0 2 3 0 0 = 1 := h.1; have h := h.2; have h5 : Numerics.isOp t 5 0 3 0 1 4 0 0 = 1 := h.1; have h := h.2; have h6 := h.1; have h := h.2; have e7 := c.mono h6 lit576460752303423488; have h7 := h.1; have h := h.2; have h8 : Numerics.isOp t 9 5 0 0 7 8 0 0 = 1 := h.1; have h := h.2; have h9 : Numerics.isOp t 1 … (29541 more characters)
theorem Ctx.conf5 (c : Ctx t V i o) (h : Numerics.spec5 t = 1) : FStepC i o := …  -- left out, as it's much like another proof
theorem Ctx.conf6 (c : Ctx t V i o) (h : Numerics.spec6 t = 1) : FStepR i o := …  -- left out, as it's much like another proof
theorem Ctx.conf7 (c : Ctx t V i o) (h : Numerics.spec7 t = 1) : FRepar i o :=
  have h := ok_iff.1 h; have h0 := h.1; have h := h.2; have e0 := c.zero h0; have h1 := h.1; have h := h.2; have h2 := h.1; have h := h.2; have h3 := h.1; have h := h.2; have e3 := c.mono h3 lit2305843009213693952; have h4 := h.1; have h := h.2; have h5 : Numerics.isOp t 5 8 0 0 4 0 0 0 = 1 := h.1; have h := h.2; have h6 := h.1; have h := h.2; have e6 := c.mono h6 lit2305843009213693952; have h7 := h.1; have h := h.2; have h8 : Numerics.isOp t 8 0 3 0 3 5 6 7 = 1 := h.1; have h := h.2; have h9 := h.1; have h := h.2; have h10 := h.1; have h := h.2; have e10 := c.mono h10 lit2305843009213693952; … (7403 more characters)
theorem Ctx.conf8 (c : Ctx t V i o) (h : Numerics.spec8 t = 1) : FFan i o :=
  have h := ok_iff.1 h; have h0 := h.1; have h := h.2; have e0 := c.zero h0; have h1 := h.1; have h := h.2; have e1 := c.mono h1 lit1152921504606846976; have h2 := h.1; have h := h.2; have e2 := c.mono h2 lit2305843009213693952; have h3 := h.1; have h := h.2; have h4 : Numerics.isOp t 4 5 0 0 2 3 0 0 = 1 := h.1; have h := h.2; have h5 : Numerics.isOp t 5 0 3 0 1 4 0 0 = 1 := h.1; have h := h.2; have h6 : Numerics.isOp t 6 0 3 0 4 4 0 0 = 1 := h.1; have h := h.2; have h7 := h.1; have h := h.2; have e7 := c.mono h7 lit2305843009213693953; have h8 : Numerics.isOp t 8 0 3 0 2 2 7 6 = 1 := h.1; hav … (8518 more characters)
theorem Ctx.conf9 (c : Ctx t V i o) (h : Numerics.spec9 t = 1) : FFinO i o :=
  have h := ok_iff.1 h; have h0 := h.1; have h := h.2; have e0 := c.zero h0; have h1 := h.1; have h := h.2; have e5 := c.mono h1 lit2305843009213693952; have h2 := h.1; have h := h.2; have e6 := c.mono h2 lit2305843009213693953; have h3 : Numerics.isOp t 7 0 3 0 5 1 6 3 = 1 := h.1; have h := h.2; have h4 := h.1; have h := h.2; have e8 := c.mono h4 lit9223372036854775808; have h5 : Numerics.isOp t 9 2 3 0 7 8 5 0 = 1 := h.1; have h := h.2; have h6 : Numerics.isOp t 10 0 3 0 5 2 6 4 = 1 := h.1; have h := h.2; have h7 : Numerics.isOp t 11 2 3 0 10 8 5 9 = 1 := h.1; have h := h.2; have h8 := h.1; have h := h.2; have e13 := c.mono h8 lit4611686018427387904; have h9 : Numerics.isOp t 14 0 3 0 13 11 0 0 = 1 := h.1; have h := h.2; have h10 : Numerics.isOp t 16 2 3 0 12 14 5 15 = 1 := h.1; have h := h.2; have h := ok_iff.1 h; have h11 : Numerics.isOp t 18 0 3 0 5 16 6 17 = 1 := h.1; have h := h.2; have h12 := h.1; have h := h.2; have e19 := c.mono h12 lit2269814212194729985; have h13 : Numerics.isOp t 21 0 3 0 19 20 5 5 = 1 := h.1; have h := h.2; have h14 : Numerics.isOp t 22 2 3 0 18 5 5 21 = 1 := h.1; have h := h.2; have h15 := h.1; have h := h.2; have h16 := h.1; have h := h.2; have h17 := h.1; have h := h.2; have h18 := h.1; have h := h.2; have h19 := h.1; have h := h.2; have h20 := h.1; have h := h.2; have h21 := h.1; have h := h.2; have h := ok_iff.1 h; have h22 := h.1; have h := h.2; have h23 := h.1; have h := h.2; have h24 := h.1; have h := h.2; have h25 := h.1; have h := h.2; have h26 := h.1; have h := h.2; have h27 := h; (FFinO.mk (V 12) (V 1) (V 2) (V 3) (V 4) (V 15) (V 16) (V 17) (V 20) (V 18) (V 21) (V 22) (c.ld h19 rfl) (c.ld h15 rfl) (c.ld h16 rfl) (c.chk7 h23) (c.chk7 h24) (c.ld h17 rfl) (c.ld h18 rfl) (c.chk7 h25) (c.chk7 h26) (c.ld h20 rfl) (AdjO.mk (V 9) (V 11) (Dis.mk (V 7) (c.op h3 e5 rfl e6 rfl) (c.op h5 rfl e8 e5 e0)) (Dis.mk (V 10) (c.op h6 e5 rfl e6 rfl) (c.op h7 rfl e8 e5 rfl)) (SlivO.mk (V 14) (c.op h9 e13 rfl e0 e0) (c.op h10 rfl rfl e5 rfl))) (c.ld h21 rfl) (c.ld h22 rfl) (c.op h11 e5 rfl e6 rfl) (c.op h13 e19 rfl e5 e5) (c.op h14 rfl e5 e5 rfl) (c.chk h27))
theorem Ctx.conf10 (c : Ctx t V i o) (h : Numerics.spec10 t = 1) : FFinC i o :=
  have h := ok_iff.1 h; have h0 := h.1; have h := h.2; have e0 := c.zero h0; have h1 := h.1; have h := h.2; have e9 := c.mono h1 lit2305843009213693952; have h2 := h.1; have h := h.2; have e10 := c.mono h2 lit2305843009213693953; have h3 : Numerics.isOp t 11 0 3 0 9 1 10 5 = 1 := h.1; have h := h.2; have h4 := h.1; have h := h.2; have e12 := c.mono h4 lit4611686018427387904; have h5 : Numerics.isOp t 13 2 3 0 11 12 9 0 = 1 := h.1; have h := h.2; have h6 : Numerics.isOp t 14 0 3 0 9 2 10 6 = 1 := h.1; have h := h.2; have h7 : Numerics.isOp t 15 2 3 0 14 12 9 13 = 1 := h.1; have h := h.2; have h8 : Numerics.isOp t 16 0 3 0 9 3 10 7 = 1 := h.1; have h := h.2; have h9 : Numerics.isOp t 17 2 3 0 16 12 9 15 = 1 := h.1; have h := h.2; have h10 : Numerics.isOp t 18 0 3 0 9 4 10 8 = 1 := h.1; have h := h.2; have h := ok_iff.1 h; have h11 : Numerics.isOp t 19 2 3 0 18 12 9 17 = 1 := h.1; have h := h.2; have h12 : Numerics.isOp t 22 2 3 0 21 19 0 0 = 1 := h.1; have h := h.2; have h13 : Numerics.isOp t 24 2 3 0 20 22 9 23 = 1 := h.1; have h := h.2; have h14 : Numerics.isOp t 26 0 3 0 9 24 10 25 = 1 := h.1; have h := h.2; have h15 : Numerics.isOp t 28 0 3 0 10 27 9 9 = 1 := h.1; have h := h.2; have h16 : Numerics.isOp t 29 2 3 0 26 9 9 28 = 1 := h.1; have h := h.2; have h17 := h.1; have h := h.2; have h18 := h.1; have h := h.2; have h19 := h.1; have h := h.2; have h20 := h.1; have h := h.2; have h21 := h.1; have h := h.2; have h := ok_iff.1 h; have h22 := h.1; have h := h.2; have h23 := h.1; have h := h.2; have h24 := h.1; have h := h.2; have h25 := h.1; have h := h.2; have h26 := h.1; have h := h.2; have h27 := h.1; have h := h.2; have h28 := h.1; have h := h.2; have h29 := h.1; have h := h.2; have h30 := h.1; have h := h.2; have h31 := h.1; have h := h.2; have h32 := h.1; have h := h.2; have h := ok_iff.1 h; have h33 := h.1; have h := h.2; have h34 := h.1; have h := h.2; have h35 := h.1; have h := h.2; have h36 := h.1; have h := h.2; have h37 := h.1; have h := h.2; have h38 := h; (FFinC.mk (V 20) (V 21) (V 1) (V 2) (V 3) (V 4) (V 5) (V 6) (V 7) (V 8) (V 23) (V 24) (V 25) (V 27) (V 26) (V 28) (V 29) (c.ld h25 rfl) (c.ld h26 rfl) (c.ld h17 rfl) (c.ld h18 rfl) (c.ld h19 rfl) (c.ld h20 rfl) (c.chk h30) (c.chk h31) (c.chk h32) (c.chk h33) (c.ld h21 rfl) (c.ld h22 rfl) (c.ld h23 rfl) (c.ld h24 rfl) (c.chk h34) (c.chk h35) (c.chk h36) (c.chk h37) (c.ld h27 rfl) (AdjC.mk (V 13) (V 15) (V 17) (V 19) (Dis.mk (V 11) (c.op h3 e9 rfl e10 rfl) (c.op h5 rfl e12 e9 e0)) (Dis.mk (V 14) (c.op h6 e9 rfl e10 rfl) (c.op h7 rfl e12 e9 rfl)) (Dis.mk (V 16) (c.op h8 e9 rfl e10 rfl) (c.op h9 rfl e12 e9 rfl)) (Dis.mk (V 18) (c.op h10 e9 rfl e10 rfl) (c.op h11 rfl e12 e9 rfl)) (SlivC.mk (V 22) (c.op h12 rfl rfl e0 e0) (c.op h13 rfl rfl e9 rfl))) (c.ld h28 rfl) (c.ld h29 rfl) (c.op h14 e9 rfl e10 rfl) (c.op h15 e10 rfl e9 e9) (c.op h16 rfl e9 e9 rfl) (c.chk h38))
theorem Ctx.conf11 (c : Ctx t V i o) (h : Numerics.spec11 t = 1) : FBackO i o := …  -- left out, as it's much like another proof
theorem Ctx.conf12 (c : Ctx t V i o) (h : Numerics.spec12 t = 1) : FJoinO i o := …  -- left out, as it's much like another proof
theorem Ctx.conf13 (c : Ctx t V i o) (h : Numerics.spec13 t = 1) : FLookO i o :=
  have h := ok_iff.1 h; have h0 := h.1; have h := h.2; have e0 := c.zero h0; have h1 := h.1; have h := h.2; have e1 := c.mono h1 lit1152921504606846976; have h2 := h.1; have h := h.2; have e2 := c.mono h2 lit2305843009213693952; have h3 := h.1; have h := h.2; have h4 : Numerics.isOp t 4 5 0 0 2 3 0 0 = 1 := h.1; have h := h.2; have h5 : Numerics.isOp t 5 0 3 0 1 4 0 0 = 1 := h.1; have h := h.2; have h6 : Numerics.isOp t 6 0 3 0 4 4 0 0 = 1 := h.1; have h := h.2; have h7 := h.1; have h := h.2; have e7 := c.mono h7 lit2305843009213693953; have h8 : Numerics.isOp t 8 0 3 0 2 2 7 6 = 1 := h.1; hav … (10852 more characters)
theorem Ctx.conf14 (c : Ctx t V i o) (h : Numerics.spec14 t = 1) : FLeafO i o :=
  have h := ok_iff.1 h; have h0 := h.1; have h := h.2; have e0 := c.zero h0; have h1 := h.1; have h := h.2; have h2 := h.1; have h := h.2; have h3 := h.1; have h := h.2; have e3 := c.mono h3 lit1152921504606846976; have h4 := h.1; have h := h.2; have e4 := c.mono h4 lit1152921504606846977; have h5 : Numerics.isOp t 5 0 3 0 3 2 4 1 = 1 := h.1; have h := h.2; have h6 := h.1; have h := h.2; have e6 := c.mono h6 lit2305843009213693952; have h7 := h.1; have h := h.2; have e7 := c.mono h7 lit2305843009213693952; have h8 : Numerics.isOp t 8 0 3 0 6 6 6 7 = 1 := h.1; have h := h.2; have h9 : Numerics. … (5241 more characters)
theorem Ctx.conf15 (c : Ctx t V i o) (h : Numerics.spec15 t = 1) : FCorO i o := …  -- left out, as it's much like another proof
theorem Ctx.conf16 (c : Ctx t V i o) (h : Numerics.spec16 t = 1) : FSlivO i o :=
  have h := ok_iff.1 h; have h0 := h.1; have h := h.2; have e0 := c.zero h0; have h1 := h.1; have h := h.2; have h2 := h.1; have h := h.2; have h3 := h.1; have h := h.2; have e3 := c.mono h3 lit2305843009213693952; have h4 := h.1; have h := h.2; have e4 := c.mono h4 lit2305843009213693953; have h5 : Numerics.isOp t 5 0 3 0 3 1 4 2 = 1 := h.1; have h := h.2; have h6 := h.1; have h := h.2; have e6 := c.mono h6 lit9223372036854775808; have h7 : Numerics.isOp t 7 2 3 0 5 6 3 0 = 1 := h.1; have h := h.2; have h8 := h.1; have h := h.2; have e9 := c.mono h8 lit4611686018427387904; have h9 : Numerics.isOp t 10 0 3 0 9 7 0 0 = 1 := h.1; have h := h.2; have h10 : Numerics.isOp t 11 2 3 0 8 10 3 0 = 1 := h.1; have h := h.2; have h := ok_iff.1 h; have h11 := h.1; have h := h.2; have h12 := h.1; have h := h.2; have h13 := h.1; have h := h.2; have h14 := h.1; have h := h.2; have h15 := h.1; have h := h.2; have h16 := h; (FSlivO.mk (V 8) (V 1) (V 2) (V 7) (V 11) (c.ld h11 rfl) ⟨c.any h1⟩ ⟨c.any h2⟩ (c.chk7 h12) (c.chk7 h13) (Dis.mk (V 5) (c.op h5 e3 rfl e4 rfl) (c.op h7 rfl e6 e3 e0)) (SlivO.mk (V 10) (c.op h9 e9 rfl e0 e0) (c.op h10 rfl rfl e3 e0)) (c.out h14 rfl) (c.out h15 rfl) (c.out h16 rfl))
theorem Ctx.conf17 (c : Ctx t V i o) (h : Numerics.spec17 t = 1) : FBackC i o := …  -- left out, as it's much like another proof
theorem Ctx.conf18 (c : Ctx t V i o) (h : Numerics.spec18 t = 1) : FJoinC i o := …  -- left out, as it's much like another proof
theorem Ctx.conf19 (c : Ctx t V i o) (h : Numerics.spec19 t = 1) : FLookC i o := …  -- left out, as it's much like another proof
theorem Ctx.conf20 (c : Ctx t V i o) (h : Numerics.spec20 t = 1) : FLeafC i o :=
  have h := ok_iff.1 h; have h0 := h.1; have h := h.2; have e0 := c.zero h0; have h1 := h.1; have h := h.2; have h2 := h.1; have h := h.2; have h3 := h.1; have h := h.2; have h4 := h.1; have h := h.2; have h5 := h.1; have h := h.2; have e5 := c.mono h5 lit1152921504606846976; have h6 := h.1; have h := h.2; have e6 := c.mono h6 lit1152921504606846977; have h7 : Numerics.isOp t 7 0 3 0 5 4 6 3 = 1 := h.1; have h := h.2; have h8 := h.1; have h := h.2; have e8 := c.mono h8 lit2305843009213693952; have h9 := h.1; have h := h.2; have e9 := c.mono h9 lit2305843009213693952; have h10 : Numerics.isOp t … (5043 more characters)
theorem Ctx.conf21 (c : Ctx t V i o) (h : Numerics.spec21 t = 1) : FCorC i o := …  -- left out, as it's much like another proof
theorem Ctx.conf22 (c : Ctx t V i o) (h : Numerics.spec22 t = 1) : FSlivC i o := …  -- left out, as it's much like another proof
theorem Ctx.conf23 (c : Ctx t V i o) (h : Numerics.spec23 t = 1) : FJoinS i o := …  -- left out, as it's much like another proof
theorem Ctx.conf24 (c : Ctx t V i o) (h : Numerics.spec24 t = 1) : FCorR i o := …  -- left out, as it's much like another proof
theorem Ctx.conf25 (c : Ctx t V i o) (h : Numerics.spec25 t = 1) : FGoalC i o :=
  have h := ok_iff.1 h; have h0 := h.1; have h := h.2; have e0 := c.zero h0; have h1 := h.1; have h := h.2; have h2 := h.1; have h := h.2; have h3 := h.1; have h := h.2; have h4 := h.1; have h := h.2; have h5 := h.1; have h := h.2; have h6 := h.1; have h := h.2; have h7 := h.1; have h := h.2; have e7 := c.mono h7 lit2305843009213693952; have h8 : Numerics.isOp t 8 2 3 0 5 7 7 6 = 1 := h.1; have h := h.2; have h9 := h.1; have h := h.2; have h10 := h.1; have h := h.2; have h := ok_iff.1 h; have h11 := h.1; have h := h.2; have h12 := h.1; have h := h.2; have h13 := h.1; have h := h.2; have h14 := h.1; have h := h.2; have h15 := h.1; have h := h.2; have h16 := h.1; have h := h.2; have h17 := h.1; have h := h.2; have h18 := h.1; have h := h.2; have h19 := h; (FGoalC.mk (V 1) (V 2) (V 3) (V 4) (V 5) (V 6) (V 8) ⟨c.any h1⟩ ⟨c.any h2⟩ ⟨c.any h3⟩ ⟨c.any h4⟩ (c.chk h9) (c.chk h10) (c.chk h11) (c.chk h12) (c.out h13 rfl) (c.out h14 rfl) (c.out h15 rfl) (c.out h16 rfl) ⟨c.any h5⟩ (c.out h17 rfl) ⟨c.any h6⟩ (c.out h18 rfl) (c.op h8 rfl e7 e7 rfl) (c.out h19 rfl))
structure Conf (y : ℕ) (i : ℕ → Fr) (o : Fr) : Prop where (f0 : y = 0 → FKonst i o) (f1 : y = 1 → FRootF i o) (f2 : y = 2 → FGoalO i o) (f4 : y = 4 → FStepO i o) (f5 : y = 5 → FStepC i o) (f6 : y = 6 → FStepR i o) (f7 : y = 7 → FRepar i o) (f8 : y = 8 → FFan i o) (f9 : y = 9 → FFinO i o) (f10 : y = 10 → FFinC i o) (f11 : y = 11 → FBackO i o) (f12 : y = 12 → FJoinO i o) (f13 : y = 13 → FLookO i o) (f14 : y = 14 → FLeafO i o) (f15 : y = 15 → FCorO i o) (f16 : y = 16 → FSlivO i o) (f17 : y = 17 → FBackC i o) (f18 : y = 18 → FJoinC i o) (f19 : y = 19 → FLookC i o) (f20 : y = 20 → FLeafC i o) (f21 : y = 21 → FCorC i o) (f22 : y = 22 → FSlivC i o) (f23 : y = 23 → FJoinS i o) (f24 : y = 24 → FCorR i o) (f25 : y = 25 → FGoalC i o)
theorem Ctx.conf (c : Ctx t V i o) (F : Facts) (l : t < Numerics.NT) : Conf (Numerics.TY t) i o :=
  have ⟨h0, h1, h2, h4, h5, h6, h7, h8, h9, h10, h11, h12, h13, h14, h15, h16, h17, h18, h19, h20, h21, h22, h23, h24, h25⟩ := F.2.1 t l; ⟨fun e => c.conf0 (h0.neg_resolve_left e), fun e => c.conf1 (h1.neg_resolve_left e), fun e => c.conf2 (h2.neg_resolve_left e), fun e => c.conf4 (h4.neg_resolve_left e), fun e => c.conf5 (h5.neg_resolve_left e), fun e => c.conf6 (h6.neg_resolve_left e), fun e => c.conf7 (h7.neg_resolve_left e), fun e => c.conf8 (h8.neg_resolve_left e), fun e => c.conf9 (h9.neg_resolve_left e), fun e => c.conf10 (h10.neg_resolve_left e), fun e => c.conf11 (h11.neg_resolve_left e), fun e => c.conf12 (h12.neg_resolve_left e), fun e => c.conf13 (h13.neg_resolve_left e), fun e => c.conf14 (h14.neg_resolve_left e), fun e => c.conf15 (h15.neg_resolve_left e), fun e => c.conf16 (h16.neg_resolve_left e), fun e => c.conf17 (h17.neg_resolve_left e), fun e => c.conf18 (h18.neg_resolve_left e), fun e => c.conf19 (h19.neg_resolve_left e), fun e => c.conf20 (h20.neg_resolve_left e), fun e => c.conf21 (h21.neg_resolve_left e), fun e => c.conf22 (h22.neg_resolve_left e), fun e => c.conf23 (h23.neg_resolve_left e), fun e => c.conf24 (h24.neg_resolve_left e), fun e => c.conf25 (h25.neg_resolve_left e)⟩

end LG
/-! The billiard map on lines `(α, h)`, with lengths times 5, and the stable continued fraction `SS`. -/
noncomputable section
namespace LG
opts
open Real Set Filter Topology

def dot (l : ℤ × ℤ) (α : ℝ) : ℝ := l.1*cos α + l.2*sin α
def crs (l : ℤ × ℤ) (α : ℝ) : ℝ := l.1*sin α - l.2*cos α
def HH (l : ℤ × ℤ) (α h : ℝ) : ℝ := 5/2*crs l α - h
def Met (α h : ℝ) (l : ℤ × ℤ) : Prop := 0 < dot l α ∧ |HH l α h| ≤ 1
def First (α h : ℝ) (l : ℤ × ℤ) : Prop := Met α h l ∧ ∀ m, Met α h m → dot l α ≤ dot m α
open Classical in
def nxt (α h : ℝ) : ℤ × ℤ := if e : ∃ l, First α h l then e.choose else 0
def co (h : ℝ) : ℝ := √(1-h^2)
def hT (α h : ℝ) : ℝ := HH (nxt α h) α h
def aT (α h : ℝ) : ℝ := 2*arcsin (hT α h) - α
def XX (α h : ℝ) : ℝ := 5*dot (nxt α h) α
def lb (h : ℝ) : ℝ := 7/2 - 17/16*h^2
def FF (α h s : ℝ) : ℝ := max (lb h) (XX α h - co (hT α h) - co (hT α h)^2/max (s - co (hT α h)) 2)
def Sn : ℕ → ℝ → ℝ → ℝ
  | 0, _, h => lb h
  | n+1, α, h => FF α h (Sn n (aT α h) (hT α h))
def SS (α h : ℝ) : ℝ := ⨆ n, Sn n α h

variable {α β h s c d D x p : ℝ} {l m : ℤ × ℤ} {n y : ℤ}

theorem dot_crs (l m : ℤ × ℤ) (α : ℝ) : dot l α*dot m α + crs l α*crs m α = l.1*m.1 + l.2*m.2 := by
  have := sin_sq_add_cos_sq α; unfold dot crs; /-> this : sin α ^ 2 + cos α ^ 2 = 1  ⊢ (↑l.1 * cos α + ↑l.2 * sin α) * (↑m.1 * cos α + ↑m.2 * sin α) + (↑l.1 * sin α - ↑l.2 * cos α) * (↑m.1 * sin α - ↑m.2 * cos α) = ↑l.1 * ↑m.1 + ↑l.2 * ↑m.2 -/ grind
theorem one_le_sq (h : l ≠ 0) (α : ℝ) : 1 ≤ dot l α^2 + crs l α^2 := by
  rw [sq, sq, dot_crs]; norm_cast; contrapose! h; /-> h : l.1 * l.1 + l.2 * l.2 < 1  ⊢ l = 0 -/ ext <;> simp <;> nlinarith
theorem dot_sub : dot (l-m) α = dot l α - dot m α := by simp [dot]; /-> ⊢ (↑l.1 - ↑m.1) * cos α + (↑l.2 - ↑m.2) * sin α = ↑l.1 * cos α + ↑l.2 * sin α - (↑m.1 * cos α + ↑m.2 * sin α) -/ ring
theorem crs_sub : crs (l-m) α = crs l α - crs m α := by simp [crs]; /-> ⊢ (↑l.1 - ↑m.1) * sin α - (↑l.2 - ↑m.2) * cos α = ↑l.1 * sin α - ↑l.2 * cos α - (↑m.1 * sin α - ↑m.2 * cos α) -/ ring
theorem First.uniq (a : First α h l) (b : First α h m) : l = m := by
  by_contra e
  --> e : ¬l = m  ⊢ False
  have := one_le_sq (sub_ne_zero.2 e) α
  --> this : 1 ≤ dot (l - m) α ^ 2 + crs (l - m) α ^ 2
  rw [dot_sub, crs_sub, (a.2 m b.1).antisymm (b.2 l a.1)] at this
  --> this : 1 ≤ (dot m α - dot m α) ^ 2 + (crs l α - crs m α) ^ 2
  have a := abs_le.1 a.1.2; have b := abs_le.1 b.1.2; unfold HH at *; /-> a : -1 ≤ 5 / 2 * crs l α - h ∧ 5 / 2 * crs l α - h ≤ 1;  b : -1 ≤ 5 / 2 * crs m α - h ∧ 5 / 2 * crs m α - h ≤ 1 -/ nlinarith
theorem First.nxt (a : First α h l) : nxt α h = l := by
  have e : ∃ l, First α h l := ⟨l, a⟩
  rw [LG.nxt, dif_pos e]; /-> ⊢ e.choose = l -/ exact e.choose_spec.uniq a
theorem nxt_iff : nxt α h = l ↔ First α h l ∨ l = 0 ∧ ∀ m, ¬First α h m := by
  by_cases e : ∃ l, First α h l
  --> e : ∃ l, First α h l
  · obtain ⟨m, e⟩ := e; /-> m : ℤ × ℤ;  e : First α h m -/ grind [First.nxt]
  --> e : ¬∃ l, First α h l
  · rw [nxt, dif_neg e]; /-> ⊢ 0 = l ↔ First α h l ∨ l = 0 ∧ ∀ (m : ℤ × ℤ), ¬First α h m -/ grind
theorem meas_nxt : Measurable fun z : ℝ × ℝ => nxt z.1 z.2 := by
  have this (l) : Measurable fun z : ℝ × ℝ => First z.1 z.2 l := by unfold First Met HH dot crs; /-> ⊢ Measurable fun z => (0 < ↑l.1 * cos z.1 + ↑l.2 * sin z.1 ∧ |5 / 2 * (↑l.1 * sin z.1 - ↑l.2 * cos z.1) - z.2| ≤ 1) ∧ ∀ (m : ℤ × ℤ), 0 < ↑m.1 * cos z.1 + ↑m.2 * sin z.1 ∧ |5 / 2 * (↑m.1 * sin z.1 - ↑m.2 * cos z.1) - z.2| ≤ 1 → ↑l.1 * cos z.1 + ↑l.2 * sin z.1 ≤ ↑m.1 * cos z.1 + ↑m.2 * sin z.1 -/ fun_prop
  refine measurable_to_countable' fun l => measurableSet_setOf.2 ?_
  --> l : ℤ × ℤ  ⊢ Measurable fun x => (fun z => nxt z.1 z.2) x ∈ {l}
  simp only [mem_singleton_iff, nxt_iff]; /-> ⊢ Measurable fun x => First x.1 x.2 l ∨ l = 0 ∧ ∀ (m : ℤ × ℤ), ¬First x.1 x.2 m -/ fun_prop
@[fun_prop] theorem meas_hT : Measurable fun z : ℝ × ℝ => hT z.1 z.2 := by
  have := meas_nxt; unfold hT HH crs; /-> this : Measurable fun z => nxt z.1 z.2  ⊢ Measurable fun z => 5 / 2 * (↑(nxt z.1 z.2).1 * sin z.1 - ↑(nxt z.1 z.2).2 * cos z.1) - z.2 -/ fun_prop
@[fun_prop] theorem cont_co : Continuous co := by unfold co; fun_prop
@[fun_prop] theorem meas_SS : Measurable fun z : ℝ × ℝ => SS z.1 z.2 := .iSup fun n => by
  --> ⊢ Measurable fun z => Sn n z.1 z.2
  have := meas_nxt
  --> this : Measurable fun z => nxt z.1 z.2
  induction n <;> simp only [Sn, FF, lb, XX, dot, aT] <;> fun_prop

theorem co_le (h : ℝ) : 0 ≤ co h ∧ co h ≤ 1 := by simp [co, sq_nonneg]
theorem co_sq (a : |h| ≤ 1) : co h^2 = 1-h^2 := sq_sqrt (by simpa)
theorem FF_le : FF α h s ≤ max (lb h) (XX α h) :=
  max_le_max le_rfl ((sub_le_self _ (by positivity)).trans (sub_le_self _ (co_le _).1))
theorem SS_fix (α h : ℝ) : SS α h = FF α h (SS (aT α h) (hT α h)) := by
  have t (α h) : Tendsto (Sn · α h) atTop (𝓝 (SS α h)) := by
    refine tendsto_atTop_ciSup (monotone_nat_of_le_succ fun n => ?_) ⟨max (lb h) (XX α h), ?_⟩
    --> n : ℕ  ⊢ Sn n α h ≤ Sn (n + 1) α h
    · induction n generalizing α h with
      --> ⊢ Sn 0 α h ≤ Sn (0 + 1) α h
      | zero => exact le_max_left ..
      --> ih : ∀ (α h : ℝ), Sn n α h ≤ Sn (n + 1) α h  ⊢ Sn (n + 1) α h ≤ Sn (n + 1 + 1) α h
      | succ n ih => change FF .. ≤ FF ..; unfold FF; gcongr; /-> ⊢ Sn n (aT α h) (hT α h) ≤ Sn (n + 1) (aT α h) (hT α h) -/ apply ih
    --> ⊢ max (lb h) (XX α h) ∈ upperBounds (range fun x => Sn x α h)
    · rintro _ ⟨_|n, rfl⟩; /-> ⊢ (fun x => Sn x α h) 0 ≤ max (lb h) (XX α h) -/ exacts [le_max_left .., FF_le]
  have c : Continuous (FF α h) := by unfold FF; /-> ⊢ Continuous fun s => max (lb h) (XX α h - co (hT α h) - co (hT α h) ^ 2 / max (s - co (hT α h)) 2) -/ fun_prop (disch := intros; /-> x : ℝ  ⊢ max (x - co (hT α h)) 2 ≠ 0 -/ positivity)
  exact tendsto_nhds_unique ((t α h).comp (tendsto_add_atTop_nat 1)) ((c.tendsto _).comp (t ..))
theorem lb_le (α h : ℝ) : 7/2 - 17/16*h^2 ≤ SS α h := by rw [SS_fix]; /-> ⊢ 7 / 2 - 17 / 16 * h ^ 2 ≤ FF α h (SS (aT α h) (hT α h)) -/ exact le_max_left ..
theorem sig_ge (α : ℝ) (a : |h| ≤ 1) : 39/16 + 17/16*co h^2 ≤ SS α h := by linarith [lb_le α h, co_sq a]
theorem frac_le (a : 0 ≤ c ∧ c ≤ 1) (b : 39/16 + 17/16*c^2 ≤ s) : 11/5 ≤ s-c ∧ 0 ≤ c^2/(s-c) ∧ c^2/(s-c) ≤ 2/5*c := by
  have : 11/5 ≤ s-c := by nlinarith [sq_nonneg (c-8/17)]
  refine ⟨this, by positivity, (div_le_iff₀ (by linarith)).2 ?_⟩
  --> ⊢ c ^ 2 ≤ 2 / 5 * c * (s - c)
  have : 7/2*c ≤ s := by nlinarith
  nlinarith
theorem Met.ne (a : Met α h l) : l ≠ 0 := by rintro rfl; /-> a : Met α h 0  ⊢ False -/ simp [Met, dot] at a
theorem Met.dot_ge (a : Met α h l) (b : |h| ≤ 5/4) : lb h + 7/5*co (HH l α h) ≤ 5*dot l α := by
  have e := one_le_sq a.ne α; have f := co_sq a.2; have g := co_le (HH l α h)
  --> e : 1 ≤ dot l α ^ 2 + crs l α ^ 2;  f : co (HH l α h) ^ 2 = 1 - HH l α h ^ 2
  --> g : 0 ≤ co (HH l α h) ∧ co (HH l α h) ≤ 1
  rw [show crs l α = 2/5*(h+HH l α h) by unfold HH; ring] at e
  --> e : 1 ≤ dot l α ^ 2 + (2 / 5 * (h + HH l α h)) ^ 2
  generalize HH l α h = k at *
  --> k : ℝ;  e : 1 ≤ dot l α ^ 2 + (2 / 5 * (h + k)) ^ 2;  f : co k ^ 2 = 1 - k ^ 2
  --> g : 0 ≤ co k ∧ co k ≤ 1  ⊢ lb h + 7 / 5 * co k ≤ 5 * dot l α
  have b : h^2 ≤ 25/16 := by nlinarith [abs_le.1 b]
  refine le_of_sq_le_sq ?_ (by linarith [a.1])
  --> ⊢ (lb h + 7 / 5 * co k) ^ 2 ≤ (5 * dot l α) ^ 2
  unfold lb
  --> ⊢ (7 / 2 - 17 / 16 * h ^ 2 + 7 / 5 * co k) ^ 2 ≤ (5 * dot l α) ^ 2
  linarith [sq_nonneg (h-k), sq_nonneg h, sq_nonneg (151/35*co k-(7/2-17/16*h^2)), mul_nonneg (sq_nonneg h) (sub_nonneg.2 b)]
theorem First.eq (a : First α h l) (b : |h| ≤ 5/4) : SS α h = 5*dot l α - co (HH l α h) - co (HH l α h)^2/(SS (aT α h) (HH l α h) - co (HH l α h)) := by
  have f := frac_le (co_le _) (sig_ge (aT α h) a.1.2)
  --> f : 11 / 5 ≤ SS (aT α h) (HH l α h) - co (HH l α h) ∧ 0 ≤ co (HH l α h) ^ 2 / (SS (aT α h) (HH l α h) - co (HH l α h)) ∧ co (HH l α h) ^ 2 / (SS (aT α h) (HH l α h) - co (HH l α h)) ≤ 2 / 5 * co (HH l α h)
  rw [SS_fix, FF, XX, hT, a.nxt, max_eq_left (b := 2) (by linarith), max_eq_right]; /-> ⊢ lb h ≤ 5 * dot l α - co (HH l α h) - co (HH l α h) ^ 2 / (SS (aT α h) (HH l α h) - co (HH l α h)) -/ linarith [a.1.dot_ge b]
theorem First.bd (a : First α h l) (b : |h| ≤ 5/4) : 5*dot l α - 7/5 ≤ SS α h ∧ SS α h ≤ 5*dot l α := by
  have c := co_le (HH l α h); have := frac_le c (sig_ge (aT α h) a.1.2)
  --> c : 0 ≤ co (HH l α h) ∧ co (HH l α h) ≤ 1
  --> this : 11 / 5 ≤ SS (aT α h) (HH l α h) - co (HH l α h) ∧ 0 ≤ co (HH l α h) ^ 2 / (SS (aT α h) (HH l α h) - co (HH l α h)) ∧ co (HH l α h) ^ 2 / (SS (aT α h) (HH l α h) - co (HH l α h)) ≤ 2 / 5 * co (HH l α h)
  rw [a.eq b]; /-> ⊢ 5 * dot l α - 7 / 5 ≤ 5 * dot l α - co (HH l α h) - co (HH l α h) ^ 2 / (SS (aT α h) (HH l α h) - co (HH l α h)) ∧ 5 * dot l α - co (HH l α h) - co (HH l α h) ^ 2 / (SS (aT α h) (HH l α h) - co (HH l α h)) ≤ 5 * dot l α -/ constructor <;> linarith

theorem Met.first (a : Met α h m) : ∃ l, First α h l := by
  obtain ⟨R, r⟩ := exists_int_gt (dot m α^2 + (|h|+1)^2)
  --> R : ℤ;  r : dot m α ^ 2 + (|h| + 1) ^ 2 < ↑R
  obtain ⟨l, b, c⟩ := exists_min_image {l | Met α h l ∧ dot l α ≤ dot m α} (dot · α) ((finite_Icc (-R,-R) (R,R)).subset fun l ⟨⟨b, c⟩, d⟩ => by
    --> l : ℤ × ℤ;  x✝ : l ∈ {l | Met α h l ∧ dot l α ≤ dot m α};  b : 0 < dot l α;  c : |HH l α h| ≤ 1
    --> d : dot l α ≤ dot m α  ⊢ l ∈ Icc (-R, -R) (R, R)
    have c : crs l α^2 ≤ (|h|+1)^2 := by unfold HH at c; /-> c : |5 / 2 * crs l α - h| ≤ 1 -/ apply sq_le_sq' <;> grind
    have : l.1^2+l.2^2 < R := by rify; /-> ⊢ ↑l.1 ^ 2 + ↑l.2 ^ 2 < ↑R -/ nlinarith [dot_crs l l α]
    refine ⟨⟨?_, ?_⟩, ?_, ?_⟩ <;> dsimp only <;> nlinarith only [this, sq_nonneg l.1, sq_nonneg l.2]) ⟨m, a, le_rfl⟩
  --> l : ℤ × ℤ;  b : l ∈ {l | Met α h l ∧ dot l α ≤ dot m α}
  --> c : ∀ b ∈ {l | Met α h l ∧ dot l α ≤ dot m α}, dot l α ≤ dot b α
  exact ⟨l, b.1, fun k e => by have := c k; /-> k : ℤ × ℤ;  e : Met α h k;  this : k ∈ {l | Met α h l ∧ dot l α ≤ dot m α} → dot l α ≤ dot k α  ⊢ dot l α ≤ dot k α -/ grind⟩

/-- Invariance under the symmetries of the square. -/
structure Sym (f : ℝ → ℝ → ℝ) : Prop where
  per : ∀ α h, f (α+π/2) h = f α h
  neg : ∀ α h, f (-α) (-h) = f α h
theorem Sym.eq {f} (a : Sym f) (e : c = 1 ∨ c = -1) (k : ℤ) (b : β = c*α+k*(π/2)) (h : ℝ) : f β (c*h) = f α h := by
  rw [b]; refine (Function.Periodic.int_mul (f := (f · (c*h))) (a.per · _) k _).trans ?_
  --> ⊢ (fun x => f x (c * h)) (c * α) = f α h
  rcases e with rfl | rfl <;> simp [a.neg]
theorem sym_of (g : ℤ × ℤ → ℤ × ℤ) (sg : g.Surjective) (g0 : g 0 = 0) (e : |c| = 1) (a : ∀ l, dot (g l) β = dot l α ∧ HH (g l) β s = c*HH l α h) :
    XX β s = XX α h ∧ hT β s = c*hT α h := by
  have f (l) : First β s (g l) ↔ First α h l := by rw [First, sg.forall]; /-> ⊢ (Met β s (g l) ∧ ∀ (x : ℤ × ℤ), Met β s (g x) → dot (g l) β ≤ dot (g x) β) ↔ First α h l -/ simp [First, Met, a, e]
  have : nxt β s = g (nxt α h) := by have := (@nxt_iff α h _).1 rfl; rw [nxt_iff, sg.forall]; simp only [f]; /-> this : First α h (nxt α h) ∨ nxt α h = 0 ∧ ∀ (m : ℤ × ℤ), ¬First α h m  ⊢ First α h (nxt α h) ∨ g (nxt α h) = 0 ∧ ∀ (x : ℤ × ℤ), ¬First α h x -/ grind
  simp [XX, hT, this, a]
theorem sym_per (α h : ℝ) : XX (α+π/2) h = XX α h ∧ hT (α+π/2) h = 1*hT α h :=
  sym_of (fun l => (-l.2, l.1)) (fun l => ⟨(l.2, -l.1), by simp⟩) rfl abs_one fun l => by simp [dot, HH, crs, sin_add, cos_add]; /-> ⊢ ↑l.2 * sin α + ↑l.1 * cos α = ↑l.1 * cos α + ↑l.2 * sin α ∧ -(↑l.2 * cos α) + ↑l.1 * sin α = ↑l.1 * sin α - ↑l.2 * cos α -/ grind
theorem sym_neg (α h : ℝ) : XX (-α) (-h) = XX α h ∧ hT (-α) (-h) = -1*hT α h :=
  sym_of (fun l => (l.1, -l.2)) (fun l => ⟨(l.1, -l.2), by simp⟩) rfl (by simp) fun l => by simp [dot, HH, crs]; /-> ⊢ 5 / 2 * (-(↑l.1 * sin α) + ↑l.2 * cos α) + h = h - 5 / 2 * (↑l.1 * sin α - ↑l.2 * cos α) -/ grind
theorem sym_SS : Sym SS := by
  have this (n) : Sym (Sn n) := by
    induction n with
    --> ⊢ Sym (Sn 0)
    | zero => constructor <;> simp [Sn, lb]
    | succ n ih =>
      --> ih : Sym (Sn n)  ⊢ Sym (Sn (n + 1))
      constructor <;> intro α h <;> simp only [Sn, FF, aT, sym_per, sym_neg, lb, co, one_mul, neg_mul, arcsin_neg]
      --> α h : ℝ
      --> ⊢ max (7 / 2 - 17 / 16 * h ^ 2) (XX α h - √(1 - hT α h ^ 2) - √(1 - hT α h ^ 2) ^ 2 / max (Sn n (2 * arcsin (hT α h) - (α + π / 2)) (hT α h) - √(1 - hT α h ^ 2)) 2) = max (7 / 2 - 17 / 16 * h ^ 2) (XX α h - √(1 - hT α h ^ 2) - √(1 - hT α h ^ 2) ^ 2 / max (Sn n (2 * arcsin (hT α h) - α) (hT α h) - √(1 - hT α h ^ 2)) 2)
      · rw [← ih.per]; /-> ⊢ max (7 / 2 - 17 / 16 * h ^ 2) (XX α h - √(1 - hT α h ^ 2) - √(1 - hT α h ^ 2) ^ 2 / max (Sn n (2 * arcsin (hT α h) - (α + π / 2) + π / 2) (hT α h) - √(1 - hT α h ^ 2)) 2) = … -/ ring_nf
      --> α h : ℝ
      --> ⊢ max (7 / 2 - 17 / 16 * (-h) ^ 2) (XX α h - √(1 - (-hT α h) ^ 2) - √(1 - (-hT α h) ^ 2) ^ 2 / max (Sn n (2 * -arcsin (hT α h) - -α) (-hT α h) - √(1 - (-hT α h) ^ 2)) 2) = max (7 / 2 - 17 / 16 * h ^ 2) (XX α h - √(1 - hT α h ^ 2) - √(1 - hT α h ^ 2) ^ 2 / max (Sn n (2 * arcsin (hT α h) - α) (hT α h) - √(1 - hT α h ^ 2)) 2)
      · rw [← ih.neg]; /-> ⊢ max (7 / 2 - 17 / 16 * (-h) ^ 2) (XX α h - √(1 - (-hT α h) ^ 2) - √(1 - (-hT α h) ^ 2) ^ 2 / max (Sn n (-(2 * -arcsin (hT α h) - -α)) (- -hT α h) - √(1 - (-hT α h) ^ 2)) 2) = … -/ ring_nf
  exact ⟨fun α h => iSup_congr fun n => (this n).per .., fun α h => iSup_congr fun n => (this n).neg ..⟩

theorem first_axis (a : Met α h (1,0)) (b : |h| ≤ 5/4) : First α h (1,0) := by
  refine ⟨a, fun m c => not_lt.1 fun d => ?_⟩
  --> m : ℤ × ℤ;  c : Met α h m;  d : dot m α < dot (1, 0) α  ⊢ False
  have e := dot_crs m ((1,0)-m) α
  --> e : dot m α * dot ((1, 0) - m) α + crs m α * crs ((1, 0) - m) α = ↑m.1 * ↑((1, 0) - m).1 + ↑m.2 * ↑((1, 0) - m).2
  rw [dot_sub, crs_sub] at e
  --> e : dot m α * (dot (1, 0) α - dot m α) + crs m α * (crs (1, 0) α - crs m α) = …
  have f := abs_le.1 a.2; have g := abs_le.1 c.2; have b := abs_le.1 b; have c := c.1
  --> f : -1 ≤ HH (1, 0) α h ∧ HH (1, 0) α h ≤ 1;  g : -1 ≤ HH m α h ∧ HH m α h ≤ 1
  --> b : -(5 / 4) ≤ h ∧ h ≤ 5 / 4;  c : 0 < dot m α
  have : -1 < m.1*(1-m.1) - m.2^2 := by
    rify; simp [HH] at e f g
    --> e : dot m α * (dot (1, 0) α - dot m α) + crs m α * (crs (1, 0) α - crs m α) = ↑m.1 * (1 - ↑m.1) + -(↑m.2 * ↑m.2)
    --> f : h ≤ 5 / 2 * crs (1, 0) α + 1 ∧ 5 / 2 * crs (1, 0) α ≤ 1 + h
    --> g : h ≤ 5 / 2 * crs m α + 1 ∧ 5 / 2 * crs m α ≤ 1 + h  ⊢ -1 < ↑m.1 * (1 - ↑m.1) - ↑m.2 ^ 2
    nlinarith [mul_pos c (sub_pos.2 d), show 0 ≤ (9/10+crs m α)*(4/5+crs (1,0) α-crs m α) by apply mul_nonneg <;> linarith,
      show 0 ≤ (9/10-crs m α)*(4/5-crs (1,0) α+crs m α) by apply mul_nonneg <;> linarith]
  have i := Int.le_self_sq m.1
  --> i : m.1 ≤ m.1 ^ 2
  have j : m.2 = 0 := by nlinarith only [this, i, sq_nonneg m.2]
  have k : m.1*(1-m.1) = 0 := by rw [j] at this; /-> this : -1 < m.1 * (1 - m.1) - 0 ^ 2 -/ linarith only [this, i]
  obtain k | k : m.1 = 0 ∨ m.1 = 1 := by rw [mul_eq_zero] at k; /-> k : m.1 = 0 ∨ 1 - m.1 = 0 -/ omega
  all_goals simp [dot, j, k] at c d
theorem first_side (e : y = 1 ∨ y = -1) (hn : 1 ≤ n) (a : |HH (n,y) α h| ≤ 1) (b : 1 < y*HH (1,0) α h) (c : y*HH (n-1,y) α h < -1) : First α h (n,y) := by
  have hn : (1:ℝ) ≤ n := mod_cast hn
  have y2 : (y:ℝ)*y = 1 := by rcases e with rfl | rfl <;> simp
  have k (l) : |HH l α h| ≤ 1 ↔ |y*HH l α h| ≤ 1 := by rcases e with rfl | rfl <;> simp
  have H (l) : y*HH l α h = 5/2*(l.1*(y*sin α) - y*l.2*cos α) - y*h := by unfold HH crs; /-> ⊢ ↑y * (5 / 2 * (↑l.1 * sin α - ↑l.2 * cos α) - h) = 5 / 2 * (↑l.1 * (↑y * sin α) - ↑y * ↑l.2 * cos α) - ↑y * h -/ ring
  have X (l) : dot l α = l.1*cos α + y*l.2*(y*sin α) := by unfold dot; /-> ⊢ ↑l.1 * cos α + ↑l.2 * sin α = ↑l.1 * cos α + ↑y * ↑l.2 * (↑y * sin α) -/ grind
  simp only [First, Met, k] at a ⊢
  --> a : |↑y * HH (n, y) α h| ≤ 1
  --> ⊢ (0 < dot (n, y) α ∧ |↑y * HH (n, y) α h| ≤ 1) ∧ ∀ (m : ℤ × ℤ), 0 < dot m α ∧ |↑y * HH m α h| ≤ 1 → dot (n, y) α ≤ dot m α
  simp only [H, X, y2, abs_le] at a b c ⊢; push_cast at b c
  --> a : -1 ≤ 5 / 2 * (↑n * (↑y * sin α) - 1 * cos α) - ↑y * h ∧ 5 / 2 * (↑n * (↑y * sin α) - 1 * cos α) - ↑y * h ≤ 1
  --> b : 1 < 5 / 2 * (1 * (↑y * sin α) - ↑y * 0 * cos α) - ↑y * h
  --> c : 5 / 2 * ((↑n - 1) * (↑y * sin α) - 1 * cos α) - ↑y * h < -1
  --> ⊢ (0 < ↑n * cos α + 1 * (↑y * sin α) ∧ -1 ≤ 5 / 2 * (↑n * (↑y * sin α) - 1 * cos α) - ↑y * h ∧ 5 / 2 * (↑n * (↑y * sin α) - 1 * cos α) - ↑y * h ≤ 1) ∧ ∀ (m : ℤ × ℤ), 0 < ↑m.1 * cos α + ↑y * ↑m.2 * (↑y * sin α) ∧ -1 ≤ 5 / 2 * (↑m.1 * (↑y * sin α) - ↑y * ↑m.2 * cos α) - ↑y * h ∧ 5 / 2 * (↑m.1 * (↑y * sin α) - ↑y * ↑m.2 * cos α) - ↑y * h ≤ 1 → ↑n * cos α + 1 * (↑y * sin α) ≤ ↑m.1 * cos α + ↑y * ↑m.2 * (↑y * sin α)
  clear k H X y2 e; generalize y*sin α = s at *
  --> s : ℝ;  a : -1 ≤ 5 / 2 * (↑n * s - 1 * cos α) - ↑y * h ∧ 5 / 2 * (↑n * s - 1 * cos α) - ↑y * h ≤ 1
  --> b : 1 < 5 / 2 * (1 * s - ↑y * 0 * cos α) - ↑y * h
  --> c : 5 / 2 * ((↑n - 1) * s - 1 * cos α) - ↑y * h < -1
  --> ⊢ (0 < ↑n * cos α + 1 * s ∧ -1 ≤ 5 / 2 * (↑n * s - 1 * cos α) - ↑y * h ∧ 5 / 2 * (↑n * s - 1 * cos α) - ↑y * h ≤ 1) ∧ ∀ (m : ℤ × ℤ), 0 < ↑m.1 * cos α + ↑y * ↑m.2 * s ∧ -1 ≤ 5 / 2 * (↑m.1 * s - ↑y * ↑m.2 * cos α) - ↑y * h ∧ 5 / 2 * (↑m.1 * s - ↑y * ↑m.2 * cos α) - ↑y * h ≤ 1 → ↑n * cos α + 1 * s ≤ ↑m.1 * cos α + ↑y * ↑m.2 * s
  have s0 : 0 < s := by linarith
  have c0 : 0 < cos α := by nlinarith
  refine ⟨⟨by positivity, a⟩, fun m ⟨d, f, g⟩ => ?_⟩
  --> m : ℤ × ℤ
  --> x✝ : 0 < ↑m.1 * cos α + ↑y * ↑m.2 * s ∧ -1 ≤ 5 / 2 * (↑m.1 * s - ↑y * ↑m.2 * cos α) - ↑y * h ∧ 5 / 2 * (↑m.1 * s - ↑y * ↑m.2 * cos α) - ↑y * h ≤ 1
  --> d : 0 < ↑m.1 * cos α + ↑y * ↑m.2 * s;  f : -1 ≤ 5 / 2 * (↑m.1 * s - ↑y * ↑m.2 * cos α) - ↑y * h
  --> g : 5 / 2 * (↑m.1 * s - ↑y * ↑m.2 * cos α) - ↑y * h ≤ 1
  obtain i | i | i | i : 1 ≤ m.1 ∧ y*m.2 ≤ 0 ∨ m.1 ≤ n-1 ∧ 1 ≤ y*m.2 ∨ m.1 ≤ 0 ∧ y*m.2 ≤ 0 ∨ n ≤ m.1 ∧ 1 ≤ y*m.2 := by omega
  all_goals
    rify at i
    linarith [mul_le_mul_of_nonneg_right i.1 s0.le, mul_le_mul_of_nonneg_right i.2 s0.le, mul_le_mul_of_nonneg_right i.1 c0.le, mul_le_mul_of_nonneg_right i.2 c0.le]

/-- The reciprocal of the logarithmic mean of `x ± D`. -/
def Lm (x D : ℝ) : ℝ := if D = 0 then 1/x else (log (x+D) - log (x-D))/(2*D)
def Gm (α h d D : ℝ) : ℝ := Lm (max (SS α h - d) (1+|D|)) D
def Gr (N : ℕ) (α h d _D : ℝ) : ℝ := if SS α h ≤ 5*N+5/2 then min 1 (log (max (SS α h - d) 1)/16) else 0
theorem Lm_eq (x D : ℝ) : 2*D*Lm x D = log (x+D) - log (x-D) := by unfold Lm; /-> ⊢ (2 * D * if D = 0 then 1 / x else (log (x + D) - log (x - D)) / (2 * D)) = log (x + D) - log (x - D) -/ split_ifs with e <;> [simp [e]; field_simp]
theorem log_sub_le (a : 0 < x) (b : 0 < p) : log x - log p ≤ (x-p)/p := by
  rw [← log_div a.ne' b.ne', sub_div, div_self b.ne']; /-> ⊢ log (x / p) ≤ x / p - 1 -/ exact log_le_sub_one_of_pos (by positivity)
theorem Lm_bd (a : |D| < x) : 1/(x+|D|) ≤ Lm x D ∧ Lm x D ≤ 1/(x-|D|) := by
  obtain rfl | e := eq_or_ne D 0
  --> a : |0| < x  ⊢ 1 / (x + |0|) ≤ Lm x 0 ∧ Lm x 0 ≤ 1 / (x - |0|)
  · simp [Lm]
  --> e : D ≠ 0
  have f : 2*|D| *Lm x D = log (x+|D|) - log (x-|D|) := by have := Lm_eq x D; /-> this : 2 * D * Lm x D = log (x + D) - log (x - D) -/ rcases abs_choice D with i | i <;> rw [i] <;> ring_nf at * <;> linarith
  have e := abs_pos.2 e
  --> e : 0 < |D|
  have i := @log_sub_le (x+|D|) (x-|D|) (by linarith) (by linarith); have j := @log_sub_le (x-|D|) (x+|D|) (by linarith) (by linarith)
  --> i : log (x + |D|) - log (x - |D|) ≤ (x + |D| - (x - |D|)) / (x - |D|)
  --> j : log (x - |D|) - log (x + |D|) ≤ (x - |D| - (x + |D|)) / (x + |D|)
  constructor <;> refine le_of_mul_le_mul_left ?_ e
  --> ⊢ |D| * (1 / (x + |D|)) ≤ |D| * Lm x D
  · linear_combination j/2-f/2
  --> ⊢ |D| * Lm x D ≤ |D| * (1 / (x - |D|))
  · linear_combination i/2+f/2
theorem Gm_bd (α h d D : ℝ) : 1/(max (SS α h-d-|D|) 1+2*|D|) ≤ Gm α h d D ∧ Gm α h d D ≤ 1/max (SS α h-d-|D|) 1 := by
  unfold Gm; /-> ⊢ … ≤ Lm (max (SS α h - d) (1 + |D|)) D ∧ Lm (max (SS α h - d) (1 + |D|)) D ≤ 1 / max (SS α h - d - |D|) 1 -/ convert @Lm_bd D (max (SS α h - d) (1+|D|)) (by grind) using 3 <;> grind
theorem Gm_pos (α h d D : ℝ) : 0 < Gm α h d D := lt_of_lt_of_le (by positivity) (Gm_bd ..).1

structure Kind where
  G : ℝ → ℝ → ℝ → ℝ → ℝ
  meas : Measurable fun z : ℝ × ℝ × ℝ × ℝ => G z.1 z.2.1 z.2.2.1 z.2.2.2
  le : ∀ α h d D, |G α h d D| ≤ 1
def KM : Kind := ⟨Gm, .ite (measurableSet_setOf.2 (by fun_prop)) (by fun_prop) (by fun_prop), fun α h d D => by
  --> ⊢ |Gm α h d D| ≤ 1
  rw [abs_of_pos (Gm_pos ..)]; /-> ⊢ Gm α h d D ≤ 1 -/ exact (Gm_bd ..).2.trans (div_le_one_of_le₀ (by simp) (by simp))⟩
def KR (N : ℕ) : Kind := ⟨Gr N, .ite (measurableSet_setOf.2 (by fun_prop)) (by fun_prop) (by fun_prop), fun α h d D => by
  --> ⊢ |Gr N α h d D| ≤ 1
  have := log_nonneg (le_max_right (SS α h-d) 1); unfold Gr; /-> this : 0 ≤ log (max (SS α h - d) 1)  ⊢ |if SS α h ≤ 5 * ↑N + 5 / 2 then min 1 (log (max (SS α h - d) 1) / 16) else 0| ≤ 1 -/ gr this⟩
theorem sym_Gm (d D : ℝ) : Sym (Gm · · d D) := by constructor <;> simp [Gm, sym_SS.per, sym_SS.neg]
theorem sym_Gr (N : ℕ) (d D : ℝ) : Sym (Gr N · · d D) := by constructor <;> simp [Gr, sym_SS.per, sym_SS.neg]

/-- One flight, from `(α, h)` to `(β, s)`, of length `x` between centres, landing with cosine `c`. -/
structure Hit (α h β s c x : ℝ) : Prop where
  hc : 0 ≤ c ∧ c ≤ 1
  ge : 39/16 + 17/16*c^2 ≤ SS β s
  eq : SS α h = x - c - c^2/(SS β s - c)
theorem First.hit (a : First α h l) (b : |h| ≤ 5/4) (c : α+β = 2*x) (d : |x| ≤ π/2) (e : HH l α h = sin x) : Hit α h β (sin x) (cos x) (5*dot l α) := by
  have d := abs_le.1 d
  --> d : -(π / 2) ≤ x ∧ x ≤ π / 2
  rw [cos_eq_sqrt_one_sub_sin_sq d.1 d.2]
  --> ⊢ Hit α h β (sin x) (√(1 - sin x ^ 2)) (5 * dot l α)
  refine ⟨co_le _, sig_ge _ (abs_sin_le_one x), ?_⟩
  --> ⊢ SS α h = 5 * dot l α - √(1 - sin x ^ 2) - √(1 - sin x ^ 2) ^ 2 / (SS β (sin x) - √(1 - sin x ^ 2))
  rw [a.eq b, aT, hT, a.nxt, e, arcsin_sin d.1 d.2, ← c, add_sub_cancel_left]; /-> ⊢ 5 * dot l α - co (sin x) - co (sin x) ^ 2 / (SS β (sin x) - co (sin x)) = … -/ rfl
theorem Hit.log (H : Hit α h β s c x) (e : p = x-c-d) (a : 45/32 < p) :
    1 ≤ SS α h-d ∧ 1 ≤ SS β s-c-c^2/p ∧ log (SS α h-d) = log p + log (SS β s-c-c^2/p) - log (SS β s-c) := by
  obtain ⟨f, g, i⟩ := frac_le H.hc H.ge
  --> f : 11 / 5 ≤ SS β s - c;  g : 0 ≤ c ^ 2 / (SS β s - c);  i : c ^ 2 / (SS β s - c) ≤ 2 / 5 * c
  have j : 1 ≤ SS β s-c-c^2/p := by grw [← a]; /-> ⊢ 1 ≤ SS β s - c - c ^ 2 / (45 / 32) -/ nlinarith [H.ge, H.hc]
  refine ⟨by linarith [H.eq, H.hc], j, ?_⟩
  --> ⊢ Real.log (SS α h - d) = Real.log p + Real.log (SS β s - c - c ^ 2 / p) - Real.log (SS β s - c)
  rw [← log_mul, ← log_div, show SS α h-d = p-c^2/(SS β s-c) by linarith [H.eq]] <;> try positivity
  --> ⊢ Real.log (p - c ^ 2 / (SS β s - c)) = Real.log (p * (SS β s - c - c ^ 2 / p) / (SS β s - c))
  congr 1; /-> ⊢ p - c ^ 2 / (SS β s - c) = p * (SS β s - c - c ^ 2 / p) / (SS β s - c) -/ field_simp
theorem Hit.gm (H : Hit α h β s c x) (e : p = x-c-d) (a : |D|+45/32 < p) {K : ℝ} (k : K = c^2/(p^2-D^2)) :
    Gm α h d D = Lm p D + K*Gm β s (c+K*p) (D*K) := by
  have a1 : 45/32 < p+D := by grind
  have a2 : 45/32 < p-D := by grind
  obtain ⟨f, g, i⟩ := H.log (d := d-D) (by linarith) a1
  --> f : 1 ≤ SS α h - (d - D);  g : 1 ≤ SS β s - c - c ^ 2 / (p + D)
  --> i : Real.log (SS α h - (d - D)) = Real.log (p + D) + Real.log (SS β s - c - c ^ 2 / (p + D)) - Real.log (SS β s - c)
  obtain ⟨f', g', i'⟩ := H.log (d := d+D) (by linarith) a2
  --> f' : 1 ≤ SS α h - (d + D);  g' : 1 ≤ SS β s - c - c ^ 2 / (p - D)
  --> i' : Real.log (SS α h - (d + D)) = Real.log (p - D) + Real.log (SS β s - c - c ^ 2 / (p - D)) - Real.log (SS β s - c)
  rw [sq_sub_sq] at k
  --> k : K = c ^ 2 / ((p + D) * (p - D))
  rw [show c^2/(p+D) = K*(p-D) by rw [k]; field_simp] at g i
  --> g : 1 ≤ SS β s - c - K * (p - D)
  --> i : Real.log (SS α h - (d - D)) = Real.log (p + D) + Real.log (SS β s - c - K * (p - D)) - Real.log (SS β s - c)
  rw [show c^2/(p-D) = K*(p+D) by rw [k]; field_simp] at g' i'
  --> g' : 1 ≤ SS β s - c - K * (p + D)
  --> i' : Real.log (SS α h - (d + D)) = Real.log (p - D) + Real.log (SS β s - c - K * (p + D)) - Real.log (SS β s - c)
  have mx {x D : ℝ} (a : 1+D ≤ x) (b : 1-D ≤ x) : max x (1+|D|) = x := by clear * - a b; grind
  rw [Gm, Gm, mx, mx] <;> try linarith
  --> ⊢ Lm (SS α h - d) D = Lm p D + K * Lm (SS β s - (c + K * p)) (D * K)
  obtain rfl | z := eq_or_ne D 0
  --> a : |0| + 45 / 32 < p;  k : K = c ^ 2 / ((p + 0) * (p - 0));  a1 : 45 / 32 < p + 0
  --> a2 : 45 / 32 < p - 0;  f : 1 ≤ SS α h - (d - 0);  g : 1 ≤ SS β s - c - K * (p - 0)
  --> i : Real.log (SS α h - (d - 0)) = Real.log (p + 0) + Real.log (SS β s - c - K * (p - 0)) - Real.log (SS β s - c)
  --> f' : 1 ≤ SS α h - (d + 0);  g' : 1 ≤ SS β s - c - K * (p + 0)
  --> i' : Real.log (SS α h - (d + 0)) = Real.log (p - 0) + Real.log (SS β s - c - K * (p + 0)) - Real.log (SS β s - c)
  --> ⊢ Lm (SS α h - d) 0 = Lm p 0 + K * Lm (SS β s - (c + K * p)) (0 * K)
  · have u := (frac_le H.hc H.ge).1
    --> u : 11 / 5 ≤ SS β s - c
    have v : 0 < SS β s-(c+K*p) := by linarith
    have w : SS α h-d = p-c^2/(SS β s-c) := by linarith [H.eq]
    simp [Lm] at f k a1 ⊢; field_simp at k
    --> f : 1 ≤ SS α h - d;  a1 : 45 / 32 < p;  k : K * p ^ 2 = c ^ 2
    --> ⊢ (SS α h - d)⁻¹ = p⁻¹ + K * (SS β s - (c + K * p))⁻¹
    rw [show SS α h-d = p*(SS β s-(c+K*p))/(SS β s-c) by rw [w, ← k]; field_simp; ring, show SS β s-c = SS β s-(c+K*p)+K*p by ring]
    --> ⊢ (p * (SS β s - (c + K * p)) / (SS β s - (c + K * p) + K * p))⁻¹ = p⁻¹ + K * (SS β s - (c + K * p))⁻¹
    generalize SS β s-(c+K*p) = z at *; /-> z : ℝ;  v : 0 < z  ⊢ (p * z / (z + K * p))⁻¹ = p⁻¹ + K * z⁻¹ -/ field_simp
  --> z : D ≠ 0
  · apply mul_left_cancel₀ z
    --> ⊢ D * Lm (SS α h - d) D = D * (Lm p D + K * Lm (SS β s - (c + K * p)) (D * K))
    linear_combination (norm := ring_nf) (Lm_eq (SS α h-d) D - Lm_eq p D - Lm_eq (SS β s-(c+K*p)) (D*K) + i - i')/2
theorem log_le_16 (a : 0 < x) (b : x ≤ 2000000) : log x ≤ 16 := by
  rw [log_le_iff_le_exp a, ← exp_one_rpow]; grw [← exp_one_gt_d9, b]; /-> ⊢ 2000000 ≤ 2.7182818283 ^ 16 -/ norm_num
theorem Hit.gr {N : ℕ} (H : Hit α h β s c x) (e : p = x-c-d) (a : 45/32 < p) (b : p ≤ 2000000) (n : x ≤ 5*N+5/2) {K : ℝ} (k : c^2/p = 2*K) :
    Gr N α h d D = Real.log p/16 - K/8*Gm β s (c+K) K := by
  obtain ⟨f, g, i⟩ := H.log e a
  --> f : 1 ≤ SS α h - d;  g : 1 ≤ SS β s - c - c ^ 2 / p
  --> i : Real.log (SS α h - d) = Real.log p + Real.log (SS β s - c - c ^ 2 / p) - Real.log (SS β s - c)
  have u := frac_le H.hc H.ge; have v := H.hc; have w := H.eq
  --> u : 11 / 5 ≤ SS β s - c ∧ 0 ≤ c ^ 2 / (SS β s - c) ∧ c ^ 2 / (SS β s - c) ≤ 2 / 5 * c
  --> v : 0 ≤ c ∧ c ≤ 1;  w : SS α h = x - c - c ^ 2 / (SS β s - c)
  have : 0 ≤ c^2/p := by positivity
  rw [k] at g i
  --> g : 1 ≤ SS β s - c - 2 * K
  --> i : Real.log (SS α h - d) = Real.log p + Real.log (SS β s - c - 2 * K) - Real.log (SS β s - c)
  rw [Gr, Gm, if_pos, max_eq_left f, min_eq_right, abs_of_nonneg, max_eq_left] <;> try linarith
  --> ⊢ Real.log (SS α h - d) / 16 = Real.log p / 16 - K / 8 * Lm (SS β s - (c + K)) K
  · linear_combination (norm := ring_nf) (Lm_eq (SS β s-(c+K)) K + i)/16
  --> ⊢ Real.log (SS α h - d) / 16 ≤ 1
  · linarith [@log_le_16 (SS α h-d) (by linarith) (by linarith)]

/-- A line that enters the corridor below the x axis at a small angle. -/
structure Cor (α h : ℝ) : Prop where
  s0 : 0 < sin α
  s1 : sin α ≤ 1/27
  c0 : 0 < cos α
  lo : -1/9 ≤ 1+h
  hi : 1+h < 5/2*sin α
theorem Cor.cos (H : Cor α h) : 1-sin α^2 ≤ cos α ∧ sin α^2 ≤ sin α/27 ∧ cos α ≤ 1 := by
  have := cos_le_one α
  --> this : Real.cos α ≤ 1
  exact ⟨by nlinarith [sin_sq α, H.c0], by nlinarith [H.s0, H.s1], this⟩
theorem Cor.le (H : Cor α h) : |h| ≤ 5/4 := by cases H; /-> s0 : 0 < sin α;  s1 : sin α ≤ 1 / 27;  c0 : 0 < Real.cos α;  lo : -1 / 9 ≤ 1 + h;  hi : 1 + h < 5 / 2 * sin α -/ grind
theorem Cor.first (H : Cor α h) (a : -1 ≤ HH (n,1) α h) (b : HH (n,1) α h < 5/2*sin α-1) : First α h (n,1) := by
  have := H.cos; obtain ⟨s0, _, _, _, _⟩ := H
  --> this : 1 - sin α ^ 2 ≤ Real.cos α ∧ sin α ^ 2 ≤ sin α / 27 ∧ Real.cos α ≤ 1;  s0 : 0 < sin α
  --> s1 : sin α ≤ 1 / 27;  c0 : 0 < Real.cos α;  lo : -1 / 9 ≤ 1 + h;  hi : 1 + h < 5 / 2 * sin α
  simp [HH, crs] at a b
  --> a : h ≤ 5 / 2 * (↑n * sin α - Real.cos α) + 1
  --> b : 5 / 2 * (↑n * sin α - Real.cos α) - h < 5 / 2 * sin α - 1
  refine first_side (.inl rfl) (Int.cast_pos.1 (pos_of_mul_pos_left (by linarith) s0.le)) ?_ ?_ ?_ <;> simp [HH, crs] <;> grind
theorem Cor.ex (H : Cor α h) : ∃ n, -1 ≤ HH (n,1) α h ∧ HH (n,1) α h < 5/2*sin α-1 := by
  obtain ⟨n, a, -⟩ := existsUnique_add_zsmul_mem_Ico (a := 5/2*sin α) (by linarith [H.s0]) (-5/2*Real.cos α-h) (-1)
  --> n : ℤ;  a : -5 / 2 * Real.cos α - h + n • (5 / 2 * sin α) ∈ Ico (-1) (-1 + 5 / 2 * sin α)
  use n; simp [HH, crs] at a ⊢; /-> a : -1 ≤ -5 / 2 * Real.cos α - h + ↑n * (5 / 2 * sin α) ∧ 1 + (-5 / 2 * Real.cos α - h + ↑n * (5 / 2 * sin α)) < 5 / 2 * sin α  ⊢ h ≤ 5 / 2 * (↑n * sin α - Real.cos α) + 1 ∧ 5 / 2 * (↑n * sin α - Real.cos α) - h < 5 / 2 * sin α - 1 -/ grind
theorem Cor.bd (H : Cor α h) : 1-2*|1+h|-7/5*sin α ≤ SS α h*sin α ∧ SS α h*sin α ≤ 1+2*|1+h|+6*sin α := by
  obtain ⟨n, a, b⟩ := H.ex
  --> n : ℤ;  a : -1 ≤ HH (n, 1) α h;  b : HH (n, 1) α h < 5 / 2 * sin α - 1
  obtain ⟨f, g⟩ := (H.first a b).bd H.le
  --> f : 5 * dot (n, 1) α - 7 / 5 ≤ SS α h;  g : SS α h ≤ 5 * dot (n, 1) α
  have e : 5*dot (n,1) α*sin α = 5+2*Real.cos α*(h+HH (n,1) α h) := by have := sin_sq α; simp [dot, HH, crs]; clear * - this; /-> this : sin α ^ 2 = 1 - Real.cos α ^ 2  ⊢ 5 * (↑n * Real.cos α + sin α) * sin α = 5 + 2 * Real.cos α * (5 / 2 * (↑n * sin α - Real.cos α)) -/ grind
  have c := H.cos; obtain ⟨s0, _, c0, _, _⟩ := H
  --> c : 1 - sin α ^ 2 ≤ Real.cos α ∧ sin α ^ 2 ≤ sin α / 27 ∧ Real.cos α ≤ 1;  s0 : 0 < sin α
  --> s1 : sin α ≤ 1 / 27;  c0 : 0 < Real.cos α;  lo : -1 / 9 ≤ 1 + h;  hi : 1 + h < 5 / 2 * sin α
  have i : |Real.cos α*(1+h)| ≤ |1+h| := by rw [abs_mul]; grw [abs_cos_le_one]; /-> ⊢ 1 * |1 + h| ≤ |1 + h| -/ simp
  have i := abs_le.1 i
  --> i : -|1 + h| ≤ Real.cos α * (1 + h) ∧ Real.cos α * (1 + h) ≤ |1 + h|
  constructor <;> [grw [← f]; grw [g]] <;> clear f g <;> nlinarith
theorem Cor.gm (H : Cor α h) (a : 9*|1+h|+27*sin α ≤ 1) (b : |d|+|D| ≤ 1) : |Gm α h d D - sin α| ≤ sin α*(3*|1+h|+9*sin α) := by
  obtain ⟨f, g⟩ := H.bd; obtain ⟨i, j⟩ := Gm_bd α h d D
  --> f : 1 - 2 * |1 + h| - 7 / 5 * sin α ≤ SS α h * sin α
  --> g : SS α h * sin α ≤ 1 + 2 * |1 + h| + 6 * sin α
  --> i : 1 / (max (SS α h - d - |D|) 1 + 2 * |D|) ≤ Gm α h d D
  --> j : Gm α h d D ≤ 1 / max (SS α h - d - |D|) 1
  have s0 := H.s0; have q0 := abs_nonneg (1+h); have G0 := Gm_pos α h d D
  --> s0 : 0 < sin α;  q0 : 0 ≤ |1 + h|;  G0 : 0 < Gm α h d D
  have k : 2 ≤ SS α h := by nlinarith
  have i : 1/(SS α h+1) ≤ Gm α h d D := le_trans (one_div_le_one_div_of_le (by positivity) (by clear * - k b; grind)) i
  have j : Gm α h d D ≤ 1/(SS α h-1) := j.trans (one_div_le_one_div_of_le (by linarith) (by clear * - k b; /-> ⊢ SS α h - 1 ≤ max (SS α h - d - |D|) 1 -/ grind))
  rw [div_le_iff₀ (by linarith)] at i; rw [le_div_iff₀ (by linarith)] at j
  --> i : 1 ≤ Gm α h d D * (SS α h + 1);  j : Gm α h d D * (SS α h - 1) ≤ 1
  generalize |1+h| = q, sin α = x, Gm α h d D = G at *
  --> q x G : ℝ;  a : 9 * q + 27 * x ≤ 1;  f : 1 - 2 * q - 7 / 5 * x ≤ SS α h * x
  --> g : SS α h * x ≤ 1 + 2 * q + 6 * x;  i✝ : 1 / (max (SS α h - d - |D|) 1 + 2 * |D|) ≤ G
  --> j✝ : G ≤ 1 / max (SS α h - d - |D|) 1;  s0 : 0 < x;  q0 : 0 ≤ q;  G0 : 0 < G
  --> i : 1 ≤ G * (SS α h + 1);  j : G * (SS α h - 1) ≤ 1  ⊢ |G - x| ≤ x * (3 * q + 9 * x)
  have i : x ≤ G*(1+2*q+7*x) := by linear_combination x*i+G*g
  have j : G*(1-2*q-12/5*x) ≤ x := by linear_combination x*j+G*f
  clear * - i j s0 q0 G0 a
  have : G ≤ 9/7*x := by nlinarith
  rw [abs_le]; /-> ⊢ -(x * (3 * q + 9 * x)) ≤ G - x ∧ G - x ≤ x * (3 * q + 9 * x) -/ constructor <;> nlinarith
theorem Cor.gr {N : ℕ} (H : Cor α h) (a : HH (N,1) α h < -1) : 5*N+5/2 < SS α h := by
  obtain ⟨n, b, c⟩ := H.ex
  --> n : ℤ;  b : -1 ≤ HH (n, 1) α h;  c : HH (n, 1) α h < 5 / 2 * sin α - 1
  have F := H.first b c; have s0 := H.s0; have e := dot_crs (n,1) (n,1) α
  --> F : First α h (n, 1);  s0 : 0 < sin α
  --> e : dot (n, 1) α * dot (n, 1) α + crs (n, 1) α * crs (n, 1) α = ↑(n, 1).1 * ↑(n, 1).1 + ↑(n, 1).2 * ↑(n, 1).2
  have i : N+1 ≤ n := by rw [Int.add_one_le_iff]; rify; simp [HH, crs] at a b; /-> a : 5 / 2 * (↑N * sin α - Real.cos α) - h < -1;  b : h ≤ 5 / 2 * (↑n * sin α - Real.cos α) + 1  ⊢ ↑N < ↑n -/ nlinarith
  have j : crs (n,1) α^2 ≤ 1 := by have := F.1.2; have := H.le; simp [HH] at *; /-> a : 5 / 2 * crs (↑N, 1) α - h < -1;  c : 5 / 2 * crs (n, 1) α - h < 5 / 2 * sin α - 1;  this✝ : |5 / 2 * crs (n, 1) α - h| ≤ 1;  this : |h| ≤ 5 / 4;  b : h ≤ 5 / 2 * crs (n, 1) α + 1;  e : dot (n, 1) α * dot (n, 1) α + crs (n, 1) α * crs (n, 1) α = ↑n * ↑n + 1;  i : ↑N < n  ⊢ |crs (n, 1) α| ≤ 1 -/ grind
  have : n ≤ dot (n,1) α := le_of_sq_le_sq (by push_cast at e; linarith) F.1.1.le
  rify at i; /-> i : ↑N + 1 ≤ ↑n -/ linarith [F.bd H.le]

end LG
end
/-! The small blocks, and states. -/
noncomputable section
namespace LG
opts
open Set MeasureTheory Real

structure Ser (R : TM) (a : ℕ → ℝ) : Prop where cx {s u t} : R.cx s u t (∑' j, a j*s^j)
def aC (q j : ℕ) : ℝ := (-1)^j*π^(2*j+q)/(2*j+q).factorial/2
def aX (j : ℕ) : ℝ := 1/4^j
def aP (j : ℕ) : ℝ := 1/4^j/(2*j+1)
structure KOK (k : Fr) (N : ℕ) : Prop where
  (sC : Ser (k 0) (aC 0)) (sS : Ser (k 1) (aC 1)) (sP : Ser (k 2) aP) (sX : Ser (k 3) aX) (s2 : (k 4).is (1/(2*π))) (sN : (k 5).is (1/(N+1/2))) (N0 : 20 ≤ N) (N1 : N ≤ 100000)
variable {R X Y Z W W0 C S A B E V : TM}
theorem Ld.Ser {a} (f : Ld R X) (h : Ser X a) : Ser R a := ⟨f.cx h.1⟩

section
variable {s u t x y : ℂ}
theorem Rcp.both (F : Rcp R X Y) (a : X.cx s u t x) (h : In s u t) : x ≠ 0 ∧ ∀ y, Y.cx s u t y → R.cx s u t (y/x) := by
  cases F; get i := rho.cx s u t; get j := n2.le in0
  --> nq rho n2 e v4 v5 : TM;  m_nq : Any7 nq;  d_rho : Mad rho nq X (K 1 0) (K 1 0)
  --> d_n2 : Noise n2 rho (K 2 0) O O;  k_n2 : Chk n2;  d_e : Noise e rho n2 (K 1 0) (K 1 0)
  --> d_v4 : Mad v4 (K (-1) 0) Y O O;  d_v5 : Mad v5 v4 rho v4 e;  d_z0 : Mad R nq v5 O O
  --> i : rho.cx s u t (nq.ev s u t * x + 1);  j : |rho.N * 2| ≤ n2.N
  have k := k_n2.1; have i := i.le h; rw [abs_le] at j
  --> j : -n2.N ≤ rho.N * 2 ∧ rho.N * 2 ≤ n2.N;  k : n2.N < 1;  i : ‖nq.ev s u t * x + 1‖ ≤ rho.N
  have n : nq.ev s u t*x ≠ 0 := fun e => by rw [e] at i; norm_num at i; /-> d_e : Noise e✝ rho n2 (K 1 0) (K 1 0);  d_v5 : Mad v5 v4 rho v4 e✝;  e : nq.ev s u t * x = 0;  i : 1 ≤ rho.N  ⊢ False -/ linarith
  obtain ⟨_, n⟩ := mul_ne_zero_iff.1 n
  --> left : nq.ev s u t ≠ 0;  n : x ≠ 0
  refine ⟨n, fun y b => ?_⟩
  --> y : ℂ;  b : Y.cx s u t y
  have : e.cx s u t (1-(nq.ev s u t*x+1)^2/(nq.ev s u t*x)) := d_e.gen 1 1 <| by
    --> ⊢ ‖1 - (nq.ev s u t * x + 1) ^ 2 / (nq.ev s u t * x) - 1 * 1‖ ≤ rho.N * n2.N
    have : 1/2 ≤ ‖nq.ev s u t*x‖ := by have := norm_le_add_norm_add' (nq.ev s u t*x) 1; rw [norm_one] at this; /-> this : 1 ≤ ‖nq.ev s u t * x + 1‖ + ‖nq.ev s u t * x‖ -/ linarith
    grw [mul_one, sub_sub_cancel_left, norm_neg, norm_div, norm_pow, i, ← this, ← j.2]; /-> ⊢ rho.N ^ 2 / (1 / 2) ≤ rho.N * (rho.N * 2) -/ linarith
  tm; field_simp; /-> ⊢ y * (-(nq.ev s u t * x * (nq.ev s u t * x + 1)) + -(nq.ev s u t * x - (nq.ev s u t * x + 1) ^ 2)) = y -/ ring
theorem Rcp.cx (F : Rcp R X Y) (a : X.cx s u t x) (b : Y.cx s u t y) : R.cx s u t (y/x) := fun h => (F.both a h).2 y b h
theorem Cs0.c2 (F : Cs0 A B X C S) (c : Ser C (aC 0)) (d : Ser S (aC 1)) (a : X.cx s u t x) : A.cx s u t ((π*x).cos/2) ∧ B.cx s u t ((π*x).sin/2) := by
  cases F; /-> x2 v2 : TM;  d_x2 : Mad x2 X X O O;  k_x2 : Chk x2;  d_co : CompS A C x2 O O;  d_v2 : CompS v2 S x2 O O;  d_si : Mad B X v2 O O -/ constructor <;> tm <;> simp only [Complex.cos_eq_tsum, Complex.sin_eq_tsum, ← tsum_div_const, ← tsum_mul_left, aC, add_zero] <;> congr 1 with j <;> tmeq
theorem Cs.c2 (F : Cs A B X Y C S) (s u t) {x y} (c : Ser C (aC 0)) (d : Ser S (aC 1)) (a : X.cx s u t x) (b : Y.cx s u t y) : A.cx s u t (π*(x+y)).cos ∧ B.cx s u t (π*(x+y)).sin := by
  cases F; cases bCs0.c2 c d a; cases bCs0'.c2 c d b; rw [mul_add, Complex.cos_add, Complex.sin_add]; constructor <;> tm

def gap (X Y : TM) : ℝ := sSup {d | ∃ s u t x y, In s u t ∧ X.cx s u t x ∧ Y.cx s u t y ∧ d = ‖x-y‖}
theorem le_gap (h : In s u t) (a : X.cx s u t x) (b : Y.cx s u t y) : ‖x-y‖ ≤ gap X Y :=
  le_csSup ⟨_, fun _ ⟨_, _, _, _, _, h, a, b, e⟩ => e.trans_le (norm_sub_le_of_le (a.le h) (b.le h))⟩ ⟨_, _, _, _, _, h, a, b, rfl⟩
theorem gap_pos (X Y : TM) : 0 ≤ gap X Y := (norm_nonneg _).trans (le_gap in0.c X.ev_cx Y.ev_cx)
end

section
variable {s u t x y z : ℝ} {f : ℝ → ℝ}
theorem re_gap (X Y : TM) (h : InR s u t) {x y} (a : X.re s u t x := by tm) (b : Y.re s u t y := by tm) : |x-y| ≤ gap X Y := mod_cast le_gap h.c a b
theorem Dis.is (F : Dis R X Y Z E) (a : Z.is x) (b : E.is y) : R.is (gap X Y*x+y) := by
  cases F; refine ⟨d_z0.gen 1 y ?_⟩; norm_cast; rw [norm_eq_abs]
  --> df : TM;  d_df : Mad df (K 1 0) X (K (-1) 0) Y;  d_z0 : Noise R df Z (K 1 0) E;  s✝ u✝ t✝ : ℂ
  --> ⊢ |gap X Y * x + y - 1 * y| ≤ df.N * Z.N
  grw [one_mul, add_sub_cancel_right, abs_mul, a.re.le in0, abs_of_nonneg (gap_pos ..)]; gcongr
  --> ⊢ gap X Y ≤ df.N
  exact Real.sSup_le (fun _ ⟨s, u, t, x, y, h, a, b, e⟩ => e.trans_le (TM.cx.le (by tm) h)) (by positivity)
theorem Rcp.ne (F : Rcp R X Y) (h : InR s u t) {x} (a : X.re s u t x) : x ≠ 0 := mod_cast (F.both a h.c).1
theorem Rcp.re (F : Rcp R X Y) (a : X.re s u t x) (b : Y.re s u t y) : R.re s u t (y/x) := by unfold TM.re at *; /-> a : X.cx ↑s ↑u ↑t ↑x;  b : Y.cx ↑s ↑u ↑t ↑y  ⊢ R.cx ↑s ↑u ↑t ↑(y / x) -/ tm
theorem Rcp.is (F : Rcp R X Y) (a : X.is x) (b : Y.is y) : R.is (y/x) := ⟨by tm⟩
theorem Trit.ex (F : Trit Y) : ∃ y : ℤ, Y.is y ∧ (y = 0 ∨ y = 1 ∨ y = -1) := by
  cases F; get h := k_ky.r in0
  --> e ky : TM;  m_e : Any0 e;  d_y : Scale Y (K 1 0) e;  d_ky : Mad ky (K (1 / 2) 0) Y O O;  k_ky : Chk ky
  --> h : |1 / 2 * ↑e.int| < 1
  have : -2 < e.int ∧ e.int < 2 := by rify; rw [abs_lt] at h; /-> h : -1 < 1 / 2 * ↑e.int ∧ 1 / 2 * ↑e.int < 1  ⊢ -2 < ↑e.int ∧ ↑e.int < 2 -/ constructor <;> linarith
  exact ⟨e.int, by tm, by omega⟩
theorem Flg.ex (F : Flg X Y) : ∃ e, X.is e ∧ Y.is (1-e) ∧ (e = 0 ∨ e = 1) := by
  cases F; obtain ⟨y, a, b⟩ := bTrit.ex; /-> e : TM;  bTrit : Trit e;  d_x : Mad X e e O O;  d_y : Mad Y (K 1 0) (K 1 0) (K (-1) 0) X;  y : ℤ;  a : e.is ↑y;  b : y = 0 ∨ y = 1 ∨ y = -1 -/ exact ⟨y*y, by tm, by tm, by rcases b with rfl | rfl | rfl <;> simp⟩
theorem Recip.is (F : Recip R X) : R.is (1/X.int) := by cases F; /-> kf : TM;  d_f : Divi R (K 1 0) X;  d_kf : Mad kf (K 1 0) (K 1 0) (K (-1) 0) R;  k_kf : Chk kf -/ tm
theorem Recip.pos (F : Recip R X) : (0:ℝ) < X.int := by cases F; get h := k_kf.r in0; /-> kf : TM;  d_f : Divi R (K 1 0) X;  d_kf : Mad kf (K 1 0) (K 1 0) (K (-1) 0) R;  k_kf : Chk kf;  h : |1 + -(1 / ↑X.int)| < 1 -/ exact one_div_pos.1 (by linarith [abs_lt.1 h])
theorem Norml.ex (F : Norml A R X) {x} (a : X.has x) : ∃ m ≠ 0, A.is (1/m) ∧ R.has fun s u t => x s u t*m := by cases F; /-> m : TM;  m_m : Any0 m;  bRecip : Recip A m;  d_z0 : Scale R X m -/ exact ⟨_, bRecip.pos.ne', by tm, by tm⟩
theorem Inver.ex (F : Inver A R X Y) (a : X.is x) (b : Y.is y) : x ≠ 0 ∧ (A.int:ℝ) ≠ 0 ∧ R.is (y/(x*A.int)) := by
  cases F; get h := bRcp.ne in0; /-> xm : TM;  m_m : Any0 A;  d_xm : Scale xm X A;  bRcp : Rcp R xm Y;  h : x * ↑A.int ≠ 0 -/ exact ⟨left_ne_zero_of_mul h, right_ne_zero_of_mul h, by tm⟩

structure Within (A B : TM) (s u : ℝ) : Prop where (inr : InR s u 0) (ex : ∃ x y, A.re s u 0 x ∧ B.re s u 0 y ∧ 0 ≤ x ∧ 0 ≤ y)
theorem Range.within (F : Range A B X Y) (m : s ∈ uIcc x y) (h : InR s u 0) (a : X.is x := by tm) (b : Y.is y := by tm) : Within A B s u := by
  cases F; get k := k_ks.r in0; /-> v2 ks : TM;  d_Qa : Mad A (K 1 0) (K 1 1) (K (-1) 0) X;  d_Qb : Mad B (K 1 0) Y (K (-1) 0) (K 1 1);  d_v2 : Mad v2 (K 1 0) X (K (-1) 0) Y;  d_ks : Mad ks (K (1 / 2) 0) v2 (K 1 0) (K 1 0);  k_ks : Chk ks;  k : |1 / 2 * (x + -y) + 1| < 1 -/ exact ⟨h, s-x, y-s, by tm, by tm, by rw [mem_uIcc] at m; /-> m : x ≤ s ∧ s ≤ y ∨ y ≤ s ∧ s ≤ x  ⊢ 0 ≤ s - x ∧ 0 ≤ y - s -/ gr m k⟩
theorem Below.lt (F : Below X A B) (w : Within A B s u) {x} (a : X.re s u 0 x) : x < 1 := by
  cases F; obtain ⟨h, y, z, b, c, d, e⟩ := w; get k := k_ko.r h; get i := pa.le h; get j := pb.le h
  --> pa pb v2 v3 v4 ko : TM;  m_pa : Any1 pa;  m_pb : Any1 pb;  d_v2 : Nrm v2 pa (K 1 0) (K 1 0) pa
  --> d_v3 : Nrm v3 pb (K 1 0) (K 1 0) pb;  d_v4 : Mad v4 v2 A v3 B;  d_ko : Mad ko (K 1 0) X (K 1 0) v4
  --> k_ko : Chk ko;  h : InR s u 0;  y z : ℝ;  b : A.re s u 0 y;  c : B.re s u 0 z;  d : 0 ≤ y;  e : 0 ≤ z
  --> k : |x + ((pa.N + pa.rv s 0 0) * y + (pb.N + pb.rv s 0 0) * z)| < 1;  i : |pa.rv s 0 0| ≤ pa.N
  --> j : |pb.rv s 0 0| ≤ pb.N
  nlinarith only [(abs_lt.1 k).2, (abs_le.1 i).1, (abs_le.1 j).1, d, e]
theorem Segment.ex (F : Segment R A B) (m : t ∈ uIcc (A.rv s 0 0) (B.rv s 0 0)) (u) (a : Any1 A) (b : Any1 B) : ∃ z, |z| ≤ 1 ∧ R.re s u z t := by
  cases F; rw [← segment_eq_uIcc, segment_eq_image'] at m; obtain ⟨l, m, rfl⟩ := m
  --> v0 v1 : TM;  d_v0 : Mad v0 (K 1 0) (K 1 0) (K 1 0) (K 1 65536)
  --> d_v1 : Mad v1 (K (1 / 2) 0) B (K (-(1 / 2)) 0) A;  d_T : Mad R v1 v0 (K 1 0) A;  k_T : Chk R;  l : ℝ
  --> m : l ∈ Icc 0 1
  --> ⊢ ∃ z, |z| ≤ 1 ∧ R.re s u z ((fun θ => A.rv s 0 0 + θ • (B.rv s 0 0 - A.rv s 0 0)) l)
  exact ⟨2*l-1, by gr m, by dsimp only [smul_eq_mul]; /-> ⊢ R.re s u (2 * l - 1) (A.rv s 0 0 + l * (B.rv s 0 0 - A.rv s 0 0)) -/ tm⟩

theorem avg_eq (f : ℝ → ℝ) (x : ℝ) : ∫ t in 0..x, f t = x*∫ l in 0..1, f (l*x) := by simp
theorem AvgS.real (F : AvgS R X) (m : Measurable f) (a : ∀ s, X.re s u t (f s)) (s) : R.re s u t (∫ l in 0..1, f (l*s)) := by
  rw [TM.re, ← intervalIntegral.integral_ofReal]; /-> ⊢ R.cx (↑s) (↑u) (↑t) (∫ (x : ℝ) in 0..1, ↑(f (x * s))) -/ exact F.1 (Measurable.aestronglyMeasurable (by fp)) fun l _ => mod_cast a (l*s)
theorem AvgT.real (F : AvgT R X) (m : Measurable f) (a : ∀ t, X.re s u t (f t)) (t) : R.re s u t (∫ l in 0..1, f (l*t)) := by
  rw [TM.re, ← intervalIntegral.integral_ofReal]; /-> ⊢ R.cx (↑s) (↑u) (↑t) (∫ (x : ℝ) in 0..1, ↑(f (x * t))) -/ exact F.1 (Measurable.aestronglyMeasurable (by fp)) fun l _ => mod_cast a (l*t)
theorem prim_eq (m : Measurable f) (a : ∀ t, |t| ≤ 1 → |f t| ≤ z) (i : |x| < 1) (j : |y| < 1) : ∫ t in x..y, f t = y*(∫ l in 0..1, f (l*y))-x*∫ l in 0..1, f (l*x) := by
  rw [← avg_eq, ← avg_eq, intervalIntegral.integral_interval_sub_left] <;> exact ii_of m.aestronglyMeasurable fun t h => a t (in_le h z1 (le_of_lt ‹_›))
theorem Prims.real (F : Prims R X A B) (m : Measurable f) (c : ∀ s, X.re s 0 0 (f s) := by tm) (a : A.re 0 0 0 x := by tm) (b : B.re 0 0 0 y := by tm) : R.re 0 0 0 (∫ s in x..y, f s) := by
  cases F; have := d_Ab.real m c; rw [prim_eq m (fun s h => (c s).le ⟨h, z1, z1⟩) (k_a.r in0 a) (k_b.r in0 b)]; /-> Ab Fa Fb v3 : TM;  d_Ab : AvgS Ab X;  k_a : Chk A;  d_Fa : CompS Fa Ab A O O;  k_b : Chk B;  d_Fb : CompS Fb Ab B O O;  d_v3 : Mad v3 (K (-1) 0) A O O;  d_z0 : Mad R B Fb v3 Fa;  this : ∀ (s : ℝ), Ab.re s 0 0 (∫ (l : ℝ) in 0..1, f (l * s))  ⊢ R.re 0 0 0 ((y * ∫ (l : ℝ) in 0..1, f (l * y)) - x * ∫ (l : ℝ) in 0..1, f (l * x)) -/ tm
theorem Primt.re (F : Primt R X A B) {g} (c : X.has g) (a : A.re s u t x) (b : B.re s u t y) : R.re s u t (∫ t in x..y, cl3 g s u t) := re_of fun i => by
  --> ⊢ R.re s u t (∫ (t : ℝ) in x..y, cl3 g s u t)
  have m : Continuous fun t => cl3 g s u t := by have := c.cont; /-> this : Continuous fun p => cl3 g p.1 p.2.1 p.2.2 -/ fp
  have c (t) : X.re s u t (cl3 g s u t) := re_of fun h => h.cl ▸ c.re
  cases F; have := d_Ab.real m.measurable c; rw [prim_eq m.measurable (fun s h => (c s).le ⟨i.1, i.2, h⟩) (k_a.r i a) (k_b.r i b)]; /-> Ab Fa Fb v3 : TM;  d_Ab : AvgT Ab X;  k_a : Chk A;  d_Fa : CompT Fa Ab A O O;  k_b : Chk B;  d_Fb : CompT Fb Ab B O O;  d_v3 : Mad v3 (K (-1) 0) A O O;  d_z0 : Mad R B Fb v3 Fa;  this : ∀ (t : ℝ), Ab.re s u t (∫ (l : ℝ) in 0..1, cl3 g s u (l * t))  ⊢ R.re s u t ((y * ∫ (l : ℝ) in 0..1, cl3 g s u (l * y)) - x * ∫ (l : ℝ) in 0..1, cl3 g s u (l * x)) -/ tm
theorem SlivC.gen (F : SlivC R W W0 E V) {x y} (a : E.is x) (b : V.re 0 0 0 y) : ∃ _ : True, ∀ z, |z-y| ≤ W.N*W0.N*x → R.re 0 0 0 z := ⟨trivial, fun z h => by
  --> ⊢ R.re 0 0 0 z
  cases F; get i := e1.le in0; /-> e1 : TM;  d_e1 : Noise e1 W0 E O O;  d_z0 : Noise R W e1 (K 1 0) V;  i : |W0.N * x| ≤ e1.N -/ exact d_z0.genr 1 y (by grw [one_mul, h, ← i, ← le_abs_self, mul_assoc])⟩

theorem anti_an {g : ℂ → ℂ} (n : ℕ) (c : ℕ → ℂ) (d : ℕ → ℕ) (e : ∀ x, g x = ∑ i ∈ .range n, c i*x^d i) (z) : AnalyticAt ℂ (fun x : ℂ => ∫ l : ℝ in 0..1, g (l*x)) z := by
  simp (disch := exact fun _ _ => Continuous.intervalIntegrable (by fp) ..) only [e, intervalIntegral.integral_finset_sum, mul_pow, intervalIntegral.integral_const_mul, intervalIntegral.integral_mul_const]
  --> ⊢ AnalyticAt ℂ (fun x => ∑ x_1 ∈ Finset.range n, c x_1 * ((∫ (x : ℝ) in 0..1, ↑x ^ d x_1) * x ^ d x_1)) z
  exact Finset.analyticAt_fun_sum _ (by fp)
theorem Antis.ex (F : Antis R A X) (a : Any0 A) (b : Any1 X) : ∃ f : ℝ → ℝ, (R.has fun s _ t => f s) ∧ ∀ x, HasDerivAt f (X.rv x 0 0) x := by
  refine ⟨_, ?_, fun s => (Continuous.integral_hasStrictDerivAt (f := (X.rv · 0 0)) (by fp) 0 s).hasDerivAt.add_const A.v⟩
  --> ⊢ R.has fun s x t => (∫ (x : ℝ) in 0..s, X.rv x 0 0) + A.v
  have i := @anti_an (X.ev · 0 0) X.n (fun i => X.c i*mon (X.m i) 1 0 0) (X.m · %256) fun x => Finset.sum_congr rfl fun _ _ => by unfold mon; /-> x : ℂ;  x✝¹ : ℕ;  x✝ : x✝¹ ∈ Finset.range X.n  ⊢ ↑(X.c x✝¹) * (x ^ (X.m x✝¹ % 256) * 0 ^ (X.m x✝¹ / 256 % 256) * 0 ^ (X.m x✝¹ / 65536)) = ↑(X.c x✝¹) * (1 ^ (X.m x✝¹ % 256) * 0 ^ (X.m x✝¹ / 256 % 256) * 0 ^ (X.m x✝¹ / 65536)) * x ^ (X.m x✝¹ % 256) -/ ring
  --> i : ∀ (z : ℂ), AnalyticAt ℂ (fun x => ∫ (l : ℝ) in 0..1, X.ev (↑l * x) 0 0) z
  cases F
  --> av : TM;  d_av : AvgS av X;  d_z0 : Mad R (K 1 1) av (K 1 0) A
  have : av.has fun s _ t => ∫ l in 0..1, X.rv (l*s) 0 0 := ⟨_, fun p _ _ _ => (i _).comp (f := fun p : ℂ × ℂ × ℂ => p.1) (by fp), d_av.1 (Continuous.aestronglyMeasurable (by fp)) fun _ _ => b.cx,
    fun _ => by simp [← intervalIntegral.integral_ofReal, ← X.ev_re]⟩
  --> this : av.has fun s x t => ∫ (l : ℝ) in 0..1, X.rv (l * s) 0 0
  tm; funext s u t; /-> s u t : ℝ  ⊢ (s * ∫ (l : ℝ) in 0..1, X.rv (l * s) 0 0) + A.v = (∫ (x : ℝ) in 0..s, X.rv x 0 0) + A.v -/ rw [avg_eq _ s]
theorem Antit.ex (F : Antit R A X) (a : Any0 A) (b : Any4 X) : ∃ f : ℝ → ℝ, (R.has fun s _ t => f t) ∧ ∀ x, HasDerivAt f (X.rv 0 0 x) x := by
  refine ⟨_, ?_, fun s => (Continuous.integral_hasStrictDerivAt (f := (X.rv 0 0 ·)) (by fp) 0 s).hasDerivAt.add_const A.v⟩
  --> ⊢ R.has fun s x t => (∫ (x : ℝ) in 0..t, X.rv 0 0 x) + A.v
  have i := @anti_an (X.ev 0 0 ·) X.n (fun i => X.c i*mon (X.m i) 0 0 1) (X.m · /65536) fun x => Finset.sum_congr rfl fun _ _ => by unfold mon; /-> x : ℂ;  x✝¹ : ℕ;  x✝ : x✝¹ ∈ Finset.range X.n  ⊢ ↑(X.c x✝¹) * (0 ^ (X.m x✝¹ % 256) * 0 ^ (X.m x✝¹ / 256 % 256) * x ^ (X.m x✝¹ / 65536)) = ↑(X.c x✝¹) * (0 ^ (X.m x✝¹ % 256) * 0 ^ (X.m x✝¹ / 256 % 256) * 1 ^ (X.m x✝¹ / 65536)) * x ^ (X.m x✝¹ / 65536) -/ ring
  --> i : ∀ (z : ℂ), AnalyticAt ℂ (fun x => ∫ (l : ℝ) in 0..1, X.ev 0 0 (↑l * x)) z
  cases F
  --> av : TM;  d_av : AvgT av X;  d_z0 : Mad R (K 1 65536) av (K 1 0) A
  have : av.has fun s _ t => ∫ l in 0..1, X.rv 0 0 (l*t) := ⟨_, fun p _ _ _ => (i _).comp (f := fun p : ℂ × ℂ × ℂ => p.2.2) (by fp), d_av.1 (Continuous.aestronglyMeasurable (by fp)) fun _ _ => b.cx,
    fun _ => by simp [← intervalIntegral.integral_ofReal, ← X.ev_re]⟩
  --> this : av.has fun s x t => ∫ (l : ℝ) in 0..1, X.rv 0 0 (l * t)
  tm; funext s u t; /-> s u t : ℝ  ⊢ (t * ∫ (l : ℝ) in 0..1, X.rv 0 0 (l * t)) + A.v = (∫ (x : ℝ) in 0..t, X.rv 0 0 x) + A.v -/ rw [avg_eq _ t]
end

variable {x y w : R3} {s u t z D M : ℝ}
theorem Rcp.has (F : Rcp R X Y) : X.has x → Y.has y → R.has fun s u t => y s u t/x s u t
  | ⟨a, _, c, _⟩, ⟨b, _, d, _⟩ => ⟨fun p => b p/a p, fun p i j k => by have := (F.both c ⟨i, j, k⟩).1; fp, F.cx c d, by simp +contextual [*]⟩
theorem Cs.ex (F : Cs A B X Y C S) (c : Ser C (aC 0)) (d : Ser S (aC 1)) : X.has x → Y.has y → (A.has fun s u t => cos (π*(x s u t+y s u t))) ∧ B.has fun s u t => sin (π*(x s u t+y s u t))
  | ⟨a, _, i, _⟩, ⟨b, _, j, _⟩ => ⟨⟨fun p => (π*(a p+b p)).cos, by intros; fp, (F.c2 _ _ _ c d i j).1, by simp +contextual [*]⟩,
    fun p => (π*(a p+b p)).sin, by intros; fp, (F.c2 _ _ _ c d i j).2, by simp +contextual [*]⟩
def ser (a : ℕ → ℝ) (z : ℝ) : ℝ := ∑' j, a j*z^j
theorem Ser.ex {a} (F : Ser R a) (b : ∀ j, |a j| ≤ 1/4^j) : R.has fun s _ _ => ser a s := by
  refine ⟨_, fun p h _ _ => .comp (g := fun s : ℂ => ∑' j, a j*s^j) ?_ analyticAt_fst, F.1, fun _ => by simp [ser, Complex.ofReal_tsum]⟩
  --> p : ℂ × ℂ × ℂ;  h : ‖p.1‖ ≤ 1;  x✝¹ : ‖p.2.1‖ ≤ 1;  x✝ : ‖p.2.2‖ ≤ 1
  --> ⊢ AnalyticAt ℂ (fun s => ∑' (j : ℕ), ↑(a j) * s ^ j) p.1
  refine (Complex.differentiableOn_tsum_of_summable_norm (U := Metric.ball 0 2) summable_geometric_two (fun _ => by fp) Metric.isOpen_ball fun j z h => ?_).analyticOnNhd Metric.isOpen_ball _ (by simp; /-> ⊢ ‖p.1‖ < 2 -/ linarith)
  --> j : ℕ;  z : ℂ;  h : z ∈ Metric.ball 0 2  ⊢ ‖↑(a j) * z ^ j‖ ≤ (1 / 2) ^ j
  simp at h ⊢; grw [b, h, one_div, ← inv_pow, ← mul_pow, ← inv_pow]; /-> h : ‖z‖ < 2  ⊢ (4⁻¹ * 2) ^ j ≤ 2⁻¹ ^ j -/ norm_num
theorem aP_le (j) : |aP j| ≤ 1/4^j := by rw [aP, abs_of_pos (by positivity)]; /-> ⊢ 1 / 4 ^ j / (2 * ↑j + 1) ≤ 1 / 4 ^ j -/ exact div_le_self (by positivity) (by simp)
theorem ser_X (h : |z| < 1) : ser aX (4*z*z) = 1/(1-z^2) := by
  rw [one_div, ← tsum_geometric_of_lt_one (sq_nonneg z) (by simpa)]; /-> ⊢ ser aX (4 * z * z) = ∑' (n : ℕ), (z ^ 2) ^ n -/ exact tsum_congr fun j => by simp [aX, sq, mul_pow, mul_assoc]
theorem ser_P (h : |z| < 1) : 2*z*ser aP (4*z*z) = log ((1+z)/(1-z)) := by
  rw [log_div (by grind) (by grind), ← (hasSum_log_sub_log_of_abs_lt_one h).tsum_eq, ser, ← tsum_mul_left]
  --> ⊢ ∑' (x : ℕ), 2 * z * (aP x * (4 * z * z) ^ x) = ∑' (b : ℕ), 2 * (1 / (2 * ↑b + 1)) * z ^ (2 * b + 1)
  exact tsum_congr fun j => by simp only [aP, mul_pow]; field_simp; /-> j : ℕ  ⊢ z * (z ^ j) ^ 2 = z ^ (2 * j + 1) -/ ring
theorem Lm_ser (h : |D| < z) : Lm z D = ser aP (4*(D/z)*(D/z))/z := by
  have : 0 < z := by grind
  unfold Lm; split_ifs with e
  --> e : D = 0  ⊢ 1 / z = ser aP (4 * (D / z) * (D / z)) / z
  · simp [e, ser, zero_pow_eq, aP]
  --> e : ¬D = 0  ⊢ (log (z + D) - log (z - D)) / (2 * D) = ser aP (4 * (D / z) * (D / z)) / z
  rw [← log_div (by grind) (by grind), show (z+D)/(z-D) = (1+D/z)/(1-D/z) by field_simp, ← ser_P (by rwa [abs_div, abs_of_pos this, div_lt_one this])]; /-> ⊢ 2 * (D / z) * ser aP (4 * (D / z) * (D / z)) / (2 * D) = ser aP (4 * (D / z) * (D / z)) / z -/ field_simp

structure St where (c r : ℝ) (P d D W : R3)
def St.g (x : St) (G : Kind) : R3 := fun s u t => x.W s u t*G.G (2*π*(x.c+x.r*t)) (x.P s u t) (x.d s u t) (x.D s u t)
structure Mem (X : Fr) (x : St) : Prop where (hc : (X 0).is x.c) (hr : (X 1).is x.r) (hP : (X 2).has x.P) (hd : (X 3).has x.d) (hD : (X 4).has x.D) (hW : (X 5).has x.W)
def B3 (g : R3) (M : ℝ) : Prop := (Measurable fun p : ℝ × ℝ × ℝ => cl3 g p.1 p.2.1 p.2.2) ∧ ∀ s u t, |cl3 g s u t| ≤ M
theorem TM.has.b3 (a : X.has x) : B3 x X.N := ⟨a.cont.measurable, fun _ _ _ => a.re.le (cl_in ..)⟩
theorem Mem.b3 {X x} (m : Mem X x) (G : Kind) (a : W.has x.W) : B3 (x.g G) W.N :=
  ⟨a.b3.1.mul (G.meas.comp (.prodMk (((cl_cont.measurable.comp measurable_snd.snd).const_mul _).const_add _ |>.const_mul _) (m.hP.b3.1.prodMk (m.hd.b3.1.prodMk m.hD.b3.1)))),
    fun s u t => (norm_mul_le_of_le (α := ℝ) (a.b3.2 s u t) (G.le ..)).trans_eq (mul_one _)⟩
def wt (w g : R3) (s t : ℝ) : ℝ := cl3 g s 0 t*cl3 w s 0 0
theorem B3.wt {g} (a : B3 g M) (b : W0.has w) : B2 (wt w g) (M*W0.N) :=
  ⟨by have := a.1; have := b.b3.1; show Measurable fun p : ℝ × ℝ => cl3 g p.1 0 p.2*cl3 w p.1 0 0; fp, fun _ _ => norm_mul_le_of_le (α := ℝ) (a.2 ..) (b.b3.2 ..)⟩
def Der (y J : R3) : Prop := ∀ s u t, |s| ≤ 1 → |u| ≤ 1 → |t| < 1 → HasDerivAt (y s u) (J s u t) t
/-- A property holds in the region between `a` and `b`, for `s` between `x` and `y`. -/
def On (x y : ℝ) (A B : TM) (p : ℝ → ℝ → ℝ → Prop) : Prop := ∀ s u t, InR s u t → s ∈ uIcc x y → t ∈ uIcc (A.rv s 0 0) (B.rv s 0 0) → p s u t
def Near (g : R3) (x y : ℝ) (A B X E : TM) : Prop := ∃ α, X.has α ∧ On x y A B fun s u t => |g s u t-α s u t| ≤ E.N

end LG
end
/-! Newton's method for a flight, and why checking its ends is enough. -/
noncomputable section
namespace LG
opts
open Set Real

theorem newton (φ : (ℂ × ℂ × ℂ) → ℂ → ℂ) (Y : TM) {δ ρ ε : ℝ} (e0 : 0 < ε) (r0 : 0 ≤ ρ) (e1 : δ+ρ*ε < ε)
    (a : ∀ s u t, In s u t → ‖φ (s,u,t) (Y.ev s u t)-Y.ev s u t‖ ≤ δ)
    (b : ∀ s u t y, In s u t → ‖y-Y.ev s u t‖ ≤ ε → AnalyticAt ℂ (fun q : _ × _ => φ q.1 q.2) ((s,u,t),y) ∧ ‖deriv (φ (s,u,t)) y‖ ≤ ρ)
    (c : ∀ s u t y : ℝ, InR s u t → ‖y-Y.ev s u t‖ ≤ ε → φ (s,u,t) y = (φ (s,u,t) y).re) :
    ∃ (f : C3) (r : R3), An f ∧ (∀ {s u t : ℝ}, InR s u t → f (s,u,t) = r s u t) ∧
      ∀ {s u t}, In s u t → ‖f (s,u,t)-Y.ev s u t‖ ≤ ε ∧ φ (s,u,t) (f (s,u,t)) = f (s,u,t) ∧ ‖f (s,u,t)-φ (s,u,t) (Y.ev s u t)‖ ≤ ρ*ε := by
  have lip {s u t y} (h : In s u t) (i : ‖y-Y.ev s u t‖ ≤ ε) : ‖φ (s,u,t) y-φ (s,u,t) (Y.ev s u t)‖ ≤ ρ*ε := by
    have b (y) (i : y ∈ Metric.closedBall _ _) := b s u t y h (mem_closedBall_iff_norm.1 i)
    --> b : ∀ y ∈ Metric.closedBall (Y.ev s u t) ε, …
    grw [← i]; /-> ⊢ ‖φ (s, u, t) y - φ (s, u, t) (Y.ev s u t)‖ ≤ ρ * ‖y - Y.ev s u t‖ -/ exact (convex_closedBall ..).norm_image_sub_le_of_norm_deriv_le (fun y i => (b y i).1.curry_right.differentiableAt) (fun y i => (b y i).2) (by simp [e0.le]) (mem_closedBall_iff_norm.2 i)
  have m (y) {z : ℂ} (h : ‖z‖ ≤ 1) : ‖y+ε*z-y‖ ≤ ε := by simpa [abs_of_pos, e0]
  let E (p : ℂ × ℂ × ℂ) := Y.ev p.1 p.2.1 p.2.2
  let G (q : _ × ℂ) := (φ q.1 (E q.1+ε*q.2)-E q.1)/ε
  have F {s u t} (h : In s u t) : Fam G (s,u,t) := fun z i => ⟨.div_const (.fun_sub ((b _ _ _ _ h (m _ i)).1.comp (x := ((s,u,t),z)) (f := fun q : _ × ℂ => (q.1, E q.1+ε*q.2)) (by unfold E; fp)) (by unfold E; fp)), by
    --> s u t : ℂ;  h : In s u t;  z : ℂ;  i : ‖z‖ ≤ 1  ⊢ ‖G ((s, u, t), z)‖ < 1
    rw [norm_div, Complex.norm_of_nonneg e0.le, div_lt_one e0]; /-> ⊢ ‖φ ((s, u, t), z).1 (E ((s, u, t), z).1 + ↑ε * ((s, u, t), z).2) - E ((s, u, t), z).1‖ < ε -/ exact (norm_sub_le_norm_sub_add_norm_sub ..).trans_lt ((add_le_add (lip h (m _ i)) (a _ _ _ h)).trans_lt (by linarith))⟩
  let f p := E p+ε*fix fun t => G (p,t)
  refine ⟨f, fun s u t => (f (s,u,t)).re, fun p i j k => .add (by unfold E; fp) (.mul (by fp) (F ⟨i, j, k⟩).an), fun {s u t} h => ?_, fun {s u t} h => ?_⟩
  --> s u t : ℝ;  h : InR s u t  ⊢ f (↑s, ↑u, ↑t) = ↑((fun s u t => (f (↑s, ↑u, ↑t)).re) s u t)
  · obtain ⟨z, -, e, -⟩ := (F h.c).self.real fun z i => by
      --> z : ℝ;  i : |z| ≤ 1  ⊢ G ((↑s, ↑u, ↑t), ↑z) = ↑(G ((↑s, ↑u, ↑t), ↑z)).re
      have c := c s u t (Y.rv s u t+ε*z) h (by push_cast [← Y.ev_re]; /-> ⊢ ‖Y.ev ↑s ↑u ↑t + ↑ε * ↑z - Y.ev ↑s ↑u ↑t‖ ≤ ε -/ exact m _ (nr i))
      --> c : φ (↑s, ↑u, ↑t) ↑(Y.rv s u t + ε * z) = ↑(φ (↑s, ↑u, ↑t) ↑(Y.rv s u t + ε * z)).re
      simp only [G, E, Y.ev_re, ← Complex.ofReal_mul, ← Complex.ofReal_add]; rw [c]; /-> ⊢ (↑(φ (↑s, ↑u, ↑t) ↑(Y.rv s u t + ε * z)).re - ↑(Y.rv s u t)) / ↑ε = ↑((↑(φ (↑s, ↑u, ↑t) ↑(Y.rv s u t + ε * z)).re - ↑(Y.rv s u t)) / ↑ε).re -/ norm_cast
    --> z : ℝ;  e : (fix fun t_1 => G ((↑s, ↑u, ↑t), t_1)) = ↑z
    simp only [f, e, E, Y.ev_re]; /-> ⊢ ↑(Y.rv s u t) + ↑ε * ↑z = ↑(↑(Y.rv s u t) + ↑ε * ↑z).re -/ norm_cast
  --> s u t : ℂ;  h : In s u t
  obtain ⟨i, j⟩ := (F h).self.spec
  --> i : ‖fix fun t_1 => G ((s, u, t), t_1)‖ ≤ 1
  --> j : G ((s, u, t), fix fun t_1 => G ((s, u, t), t_1)) = fix fun t_1 => G ((s, u, t), t_1)
  have j : φ (s,u,t) (f (s,u,t)) = f (s,u,t) := eq_add_of_sub_eq' (((div_eq_iff (mod_cast e0.ne')).1 j).trans (mul_comm ..))
  exact ⟨m _ i, j, j ▸ lip h (m _ i)⟩

variable {A h θ : ℝ → ℝ} {t a b p α : ℝ} {n y : ℤ} {l m : ℤ × ℤ}
theorem der_HH (l) (i : HasDerivAt A a t) (j : HasDerivAt h (p*a) t) : HasDerivAt (fun t => HH l (A t) (h t)) ((5/2*dot l (A t)-p)*a) t :=
  ((((i.sin.const_mul _).fun_sub (i.cos.const_mul _)).const_mul _).fun_sub j).congr_deriv (by unfold dot; /-> ⊢ 5 / 2 * (↑l.1 * (cos (A t) * a) - ↑l.2 * (-sin (A t) * a)) - p * a = (5 / 2 * (↑l.1 * cos (A t) + ↑l.2 * sin (A t)) - p) * a -/ ring)
theorem crs_le (i : |a| < 16/13) (j : |HH l α a| ≤ 1) : |crs l α| ≤ 58/65 := by unfold HH at j; /-> j : |5 / 2 * crs l α - a| ≤ 1 -/ grind
theorem ahead (i : |a| < 16/13) (j : Met α a l) (k : |HH m α a| ≤ 1) (e : 1 ≤ l.1*m.1+l.2*m.2) : 2/5 ≤ dot m α := by
  have u := crs_le i k; have := one_le_sq (l := m) (by rintro rfl; simp at e) α
  --> u : |crs m α| ≤ 58 / 65;  this : 1 ≤ dot m α ^ 2 + crs m α ^ 2
  have v : crs l α*crs m α < 1 := by grw [le_abs_self (_*_), abs_mul, u, crs_le i j.2]; /-> ⊢ 58 / 65 * (58 / 65) < 1 -/ norm_num
  rify at e
  --> e : 1 ≤ ↑l.1 * ↑m.1 + ↑l.2 * ↑m.2
  exact le_of_sq_le_sq (by nlinarith [abs_le.1 u]) (pos_of_mul_pos_right (by linarith [dot_crs l m α]) j.1.le).le
def Fly (l : ℤ × ℤ) (A h θ : ℝ → ℝ) (t : ℝ) : Prop := |h t| < 16/13 ∧ 0 < dot l (A t) ∧ HH l (A t) (h t) = sin (θ t) ∧
  ∃ a p b, 0 < b ∧ |p| < 1 ∧ HasDerivAt A a t ∧ HasDerivAt h (p*a) t ∧ HasDerivAt θ ((a+b)/2) t ∧ a*(5*dot l (A t)-cos (θ t)-2*p) = b*cos (θ t)
def End (n y : ℤ) (α h θ : ℝ) : Prop := |θ| < π/2 ∧ (y = 1 ∨ y = -1 → 1 < y*HH (1,0) α h ∧ y*HH (n-1,y) α h < -1)
theorem Fly.ex (F : Fly l A h θ t) : Met (A t) (h t) l ∧ DifferentiableAt ℝ θ t ∧ 0 < deriv θ t ∧ ∃ a p, |p| < 1 ∧ HasDerivAt A a t ∧ HasDerivAt h (p*a) t ∧ (0 < cos (θ t) → 0 < a) := by
  obtain ⟨i, j, e, a, p, b, b0, p1, dA, dh, dθ, k⟩ := F
  --> i : |h t| < 16 / 13;  j : 0 < dot l (A t);  e : HH l (A t) (h t) = sin (θ t);  a p b : ℝ;  b0 : 0 < b
  --> p1 : |p| < 1;  dA : HasDerivAt A a t;  dh : HasDerivAt h (p * a) t;  dθ : HasDerivAt θ ((a + b) / 2) t
  --> k : a * (5 * dot l (A t) - cos (θ t) - 2 * p) = b * cos (θ t)
  have M : Met (A t) (h t) l := ⟨j, e ▸ abs_sin_le_one _⟩
  have u : cos (θ t)+2 ≤ 5*dot l (A t) := by
    have f := one_le_sq M.ne (A t); rw [show crs l (A t) = 2/5*(h t+sin (θ t)) by rw [← e, HH]; ring] at f
    --> f : 1 ≤ dot l (A t) ^ 2 + (2 / 5 * (h t + sin (θ t))) ^ 2
    have : h t^2 ≤ 256/169 := by nlinarith only [abs_lt.1 i]
    exact le_of_sq_le_sq (by linarith only [f, this, sin_sq (θ t), sq_nonneg (h t-5/4*sin (θ t)), sq_nonneg (cos (θ t)-1/4)]) (by positivity)
  have v := ahead i M M.2 (by rify; simpa [sq, dot_crs] using one_le_sq M.ne 0); have p2 := (abs_lt.1 p1).2
  --> v : 2 / 5 ≤ dot l (A t);  p2 : p < 1
  have w : 0 ≤ 5*dot l (A t)-cos (θ t)-2*p := by linarith
  exact ⟨M, dθ.differentiableAt, dθ.deriv ▸ pos_of_mul_pos_left (by nlinarith only [k, v, p2, b0]) w, a, p, p1, dA, dh, fun c => pos_of_mul_pos_left (k ▸ mul_pos b0 c) w⟩
theorem blocker {z v : ℝ} (e : z = 1 ∨ z = -1) (F : ∀ t ∈ uIcc a b, ∃ a p, 0 < a ∧ |p| < 1 ∧ HasDerivAt A a t ∧ HasDerivAt h (p*a) t ∧ (HH l (A t) (h t) = v → 2/5 ≤ dot l (A t)))
    (m : t ∈ uIcc a b) (i : 0 < z*(HH l (A a) (h a)-v)) (j : 0 < z*(HH l (A b) (h b)-v)) : 0 < z*(HH l (A t) (h t)-v) := by
  choose! u p u0 p1 dA dh k using F
  --> u p : ℝ → ℝ;  u0 : ∀ t ∈ uIcc a b, 0 < u t;  p1 : ∀ t ∈ uIcc a b, |p t| < 1
  --> dA : ∀ t ∈ uIcc a b, HasDerivAt A (u t) t;  dh : ∀ t ∈ uIcc a b, HasDerivAt h (p t * u t) t
  --> k : ∀ t ∈ uIcc a b, HH l (A t) (h t) = v → 2 / 5 ≤ dot l (A t)
  exact one_way (f := fun t => HH l (A t) (h t)-v) e (fun t m => ⟨(der_HH l (dA t m) (dh t m)).sub_const v, fun e => mul_pos (by linarith [k t m (by linarith), abs_lt.1 (p1 t m)]) (u0 t m)⟩) i j m
theorem Fly.hit (F : ∀ t ∈ uIcc a b, Fly (n,y) A h θ t) (n1 : 1 ≤ n) (e : y = 0 ∧ n = 1 ∨ y = 1 ∨ y = -1) (i : End n y (A a) (h a) (θ a)) (j : End n y (A b) (h b) (θ b)) (m : t ∈ uIcc a b) :
    First (A t) (h t) (n,y) ∧ |θ t| < π/2 := by
  have u (t) (m : t ∈ uIcc a b) : |θ t| < π/2 := by
    have d : DifferentiableOn ℝ θ (uIcc a b) := fun t m => (F t m).ex.2.1.differentiableWithinAt
    exact in_lt ((strictMonoOn_of_deriv_pos (convex_uIcc ..) d.continuousOn fun t m => (F t (interior_subset m)).ex.2.2.1).monotoneOn.mapsTo_uIcc m) i.1 j.1
  refine ⟨?_, u t m⟩
  --> ⊢ First (A t) (h t) (n, y)
  obtain ⟨rfl, rfl⟩ | e := e
  --> n1 : 1 ≤ 1;  F : ∀ t ∈ uIcc a b, Fly (1, 0) A h θ t;  i : End 1 0 (A a) (h a) (θ a)
  --> j : End 1 0 (A b) (h b) (θ b)  ⊢ First (A t) (h t) (1, 0)
  · exact first_axis (F t m).ex.1 (by linarith [(F t m).1])
  --> e : y = 1 ∨ y = -1
  have k (l : ℤ × ℤ) (z : ℝ) (e : z = 1 ∨ z = -1) (v : 1 ≤ n*l.1+y*l.2) := @blocker A h t a b l z z e (fun t m => by
    --> m✝ : t✝ ∈ uIcc a b;  l : ℤ × ℤ;  z : ℝ;  e : z = 1 ∨ z = -1;  v : 1 ≤ n * l.1 + y * l.2
    --> ⊢ ∃ a p, 0 < a ∧ |p| < 1 ∧ HasDerivAt A a t ∧ HasDerivAt h (p * a) t ∧ (HH l (A t) (h t) = z → 2 / 5 ≤ dot l (A t))
    obtain ⟨M, -, -, a, p, p1, dA, dh, w⟩ := (F t m).ex
    --> F : ∀ t ∈ uIcc a✝ b, Fly (n, y) A h θ t;  i : End n y (A a✝) (h a✝) (θ a✝);  m✝ : t✝ ∈ uIcc a✝ b
    --> u : ∀ t ∈ uIcc a✝ b, |θ t| < π / 2;  m : t ∈ uIcc a✝ b;  M : Met (A t) (h t) (n, y);  p : ℝ
    --> p1 : |p| < 1;  dA : HasDerivAt A a t;  dh : HasDerivAt h (p * a) t;  w : 0 < cos (θ t) → 0 < a
    exact ⟨a, p, w (cos_pos_of_mem_Ioo (abs_lt.1 (u t m))), p1, dA, dh, fun f => ahead (F t m).1 M (by gr e f) v⟩) m
  --> k : ∀ (l : ℤ × ℤ) (z : ℝ), z = 1 ∨ z = -1 → 1 ≤ n * l.1 + y * l.2 → 0 < z * (HH l (A a) (h a) - z) → 0 < z * (HH l (A b) (h b) - z) → 0 < z * (HH l (A t) (h t) - z)
  have i := i.2 e; have j := j.2 e; have f : (y:ℝ) = 1 ∨ (y:ℝ) = -1 := mod_cast e
  --> i : 1 < ↑y * HH (1, 0) (A a) (h a) ∧ ↑y * HH (n - 1, y) (A a) (h a) < -1
  --> j : 1 < ↑y * HH (1, 0) (A b) (h b) ∧ ↑y * HH (n - 1, y) (A b) (h b) < -1
  have y2 : (y:ℝ)*y = 1 := by gr f
  exact first_side e n1 (F t m).ex.1.2 (by linarith [k (1,0) y f (by simpa) (by linarith) (by linarith)])
    (by linarith [k (n-1,y) (-y) (by gr f) (by norm_cast at y2; nlinarith only [y2, n1]) (by linarith) (by linarith)])
theorem dot_le (n1 : 1 ≤ n) (e : y = 0 ∨ y = 1 ∨ y = -1) (α) : 5*dot (n,y) α ≤ 5*n+5/2 := by
  have f : y*y ≤ 1 := by rcases e with rfl | rfl | rfl <;> simp
  rify at f n1; /-> f : ↑y * ↑y ≤ 1;  n1 : 1 ≤ ↑n -/ exact le_of_sq_le_sq (by linarith [dot_crs (n,y) (n,y) α, sq_nonneg (crs (n,y) α)]) (by linarith)

structure Slp (DP rho : TM) (f : C3) (r : R3) : Prop where
  a3 : An f
  eq {s u t : ℝ} : InR s u t → |t| < 1 → f (s,u,t) = r s u t
  ex : ∃ ρ, rho.is ρ ∧ ∀ s u t, ‖t‖+ρ ≤ 1 → DP.cx s u t (f (s,u,t))
variable {R X Y Z D M : TM} {f : C3} {r q : R3}
theorem Slope.cx (F : Slope R D Z Y) (h : Slp D Z f r) {s u t y} (a : Y.cx s u t y) : R.cx s u t (f (s,u,y)) := fun i => by
  --> ⊢ ‖f (s, u, y) - R.ev s u t‖ ≤ R.e
  cases F; obtain ⟨ρ, b, c⟩ := h.3; get k := k_kn.r in0; have := c s u y (by linarith [a.le i, abs_lt.1 k]); /-> kn : TM;  d_kn : Noise kn Y (K 1 0) (K 1 0) Z;  k_kn : Chk kn;  k_Y : Chk Y;  d_z0 : CompT R D Y O O;  ρ : ℝ;  b : Z.is ρ;  c : ∀ (s u t : ℂ), ‖t‖ + ρ ≤ 1 → D.cx s u t (f (s, u, t));  k : |Y.N + ρ| < 1;  this : D.cx s u y (f (s, u, y)) -/ exact (by tm : R.cx ..) i
theorem Slope.has (F : Slope R D Z Y) (h : Slp D Z f r) : Y.has q → R.has fun s u t => r s u (q s u t)
  | ⟨b, g⟩ => have k : Chk Y := by cases F; /-> kn : TM;  d_kn : Noise kn Y (K 1 0) (K 1 0) Z;  k_kn : Chk kn;  k_Y : Chk Y;  d_z0 : CompT R D Y O O -/ tm
    ⟨fun p => f (p.1,p.2.1,b p), fun p i j l => by have := g.1; have := h.1; have := (k.c ⟨i, j, l⟩ g.cx).le; fp, F.cx h g.2,
      fun i => by have j := k.r i g.has.re; /-> j : |q s✝ u✝ t✝| < 1  ⊢ f ((↑s✝, ↑u✝, ↑t✝).1, (↑s✝, ↑u✝, ↑t✝).2.1, b (↑s✝, ↑u✝, ↑t✝)) = ↑(r s✝ u✝ (q s✝ u✝ t✝)) -/ simp [g.3 i, h.2 ⟨i.1, i.2, j.le⟩ j]⟩
theorem Deriv.ex (F : Deriv R X Y) (G : Scale D R M) (H : Recip Z Y) (e : X.Ext f r) :
    ∃ (f' : C3) (r' : R3), Der r r' ∧ (∀ {s u t}, In s u t → HasDerivAt (fun z => f (s,u,z)) (f' (s,u,t)) t) ∧ Slp D Z (f' · *M.int) fun s u t => r' s u t*M.int := by
  have a := e.1
  --> a : ∀ (p : ℂ × ℂ × ℂ), ‖p.1‖ ≤ 1 → ‖p.2.1‖ ≤ 1 → ‖p.2.2‖ ≤ 1 → AnalyticAt ℂ f p
  let g (p : ℂ × ℂ × ℂ) := deriv (fun z => f (p.1,p.2.1,z)) p.2.2
  have d {s u t} (h : In s u t) : HasDerivAt (fun z => f (s,u,z)) (g (s,u,t)) t := (AnalyticAt.differentiableAt (by cases h; fp)).hasDerivAt
  have c (s u t) (i j) (k : |t| < 1) := der_cast (d (InR.c (s := s) (u := u) ⟨i, j, k.le⟩)) k fun _ k => e.3 ⟨i, j, k⟩
  --> c : ∀ (s u t : ℝ), |s| ≤ 1 → |u| ≤ 1 → |t| < 1 → HasDerivAt (r s u) (g (↑s, ↑u, ↑t)).re t ∧ g (↑s, ↑u, ↑t) = ↑(g (↑s, ↑u, ↑t)).re
  refine ⟨g, _, fun s u t i j k => (c s u t i j k).1, d, fun p i j k => .mul ?_ (by fp), fun i k => by push_cast; rw [← (c _ _ _ i.1 i.2 k).2], _, H.is, fun s u t h i => ?_⟩
  --> p : ℂ × ℂ × ℂ;  i : ‖p.1‖ ≤ 1;  j : ‖p.2.1‖ ≤ 1;  k : ‖p.2.2‖ ≤ 1  ⊢ AnalyticAt ℂ g p
  · exact (an_dT (G := fun q : (ℂ × ℂ) × ℂ => f (q.1.1,q.1.2,q.2)) (q := ((p.1,p.2.1),p.2.2)) (by fp)).comp (f := fun p : ℂ × ℂ × ℂ => ((p.1,p.2.1),p.2.2)) (by fp)
  --> s u t : ℂ;  h : ‖t‖ + 1 / ↑Y.int ≤ 1;  i : In s u t  ⊢ ‖g (s, u, t) * ↑M.int - D.ev s u t‖ ≤ D.e
  · exact G.cx (F.1 (mod_cast H.pos) h ⟨by cases i; fp, fun _ => e.2⟩) i
theorem dbl {ch sh cn sn : TM} (_ : Mad cn Y sh (K 1 0) (K 1 0)) (_ : Mad sn X ch O O) (_ : Mad X (K 2 0) sh O O) (_ : Mad Y (K (-1) 0) X O O)
    (_ : ch.has fun _ _ t => cos (π*(a+b*t))) (_ : sh.has fun _ _ t => sin (π*(a+b*t))) : (cn.has fun _ _ t => cos (2*π*(a+b*t))) ∧ sn.has fun _ _ t => sin (2*π*(a+b*t)) := by
  simp only [mul_assoc, cos_two_mul, sin_two_mul, cos_sq']; /-> ⊢ (cn.has fun x x_1 t => 2 * (1 - sin (π * (a + b * t)) ^ 2) - 1) ∧ sn.has fun x x_1 t => 2 * (sin (π * (a + b * t)) * cos (π * (a + b * t))) -/ constructor <;> tm
set_option hygiene false in
macro "canon" : tactic => `(tactic| (
  cases bCanon; obtain ⟨yy, hy, y3⟩ := bTrit.ex; get ⟨r0, m0, hir⟩ := bInver.ex; have n0 := bRecip'.pos; have p0 := pi_pos
  obtain ⟨γ, eγ, hc1⟩ : ∃ γ, γ = x.c+k.int/4 ∧ c1.is γ := ⟨_, rfl, by tm⟩
  get ⟨hch, hsh⟩ := bCs.ex; get ⟨hcn, hsn⟩ := dbl d_cn d_sn; get ⟨pf, eP⟩ := P.has; obtain ⟨pf', p', dP, dPc, slp⟩ := d_DP0.ex d_DP bRecip eP))

end LG
end
/-! Closed results: enclosures of a double integral, and how they are joined. -/
noncomputable section
namespace LG
opts
open Set MeasureTheory

structure Ed (A : TM) (a : ℝ → ℝ) : Prop where (m : Measurable a) (re : ∀ {s}, A.re s 0 0 (a s))
structure Rg (X Y A B : TM) (x y : ℝ) (a b : ℝ → ℝ) : Prop where (hx : X.re 0 0 0 x) (hy : Y.re 0 0 0 y) (ha : Ed A a) (hb : Ed B b)
def Res (g : ℝ → ℝ → ℝ) (o : Fr) : Prop := ∃ x y a b, Rg (o 6) (o 7) (o 8) (o 9) x y a b ∧ (o 10).re 0 0 0 (II g x y a b)
def Fwd (g g' : ℝ → ℝ → ℝ) (o : Fr) : Prop := ∃ x y a b x' y' a' b' f, Rg (o 6) (o 7) (o 8) (o 9) x y a b ∧ Rg (o 11) (o 12) (o 13) (o 14) x' y' a' b' ∧
  (o 15).is f ∧ (o 10).re 0 0 0 (II g x y a b-f*II g' x' y' a' b')
def Bd (X : Fr) (g : ℝ → ℝ → ℝ) : Prop := ∀ {W W0}, Ld W (X 5) → Ld W0 (X 17) → B2 g (W.N*W0.N)
variable {R X Y Z X' Y' W W0 A B A' B' E V : TM} {i : ℕ → Fr} {o : Fr} {g g' : ℝ → ℝ → ℝ} {a b a' b' : ℝ → ℝ} {x y x' y' M : ℝ} {w α : R3}
theorem Mem.bd {x} (m : Mem o x) (h : (o 17).has w) (G) : Bd o (wt w (x.g G)) := fun a b => (m.b3 G (a.has m.hW)).wt (b.has h)
theorem Ld.Ed (F : Ld R A) (h : Ed A a) : Ed R a := ⟨h.1, F.re h.2⟩
theorem Any1.Ed (F : Any1 A) : Ed A (A.rv · 0 0) := ⟨by fp, by tm⟩
theorem Chk.en (k : Chk A) {a} (h : Ed A a := by tm) : En a := ⟨h.1, fun _ i => (k.r ⟨i, z1, z1⟩ h.2).le⟩
theorem Chk.le (k : Chk A) {x} (h : A.re 0 0 0 x := by tm) : |x| ≤ 1 := (k.r in0 h).le
theorem ed_gap (A B : TM) {a b} (h : Ed A a) (k : Ed B b) (s) (i : |s| ≤ 1) : |a s-b s| ≤ gap A B := re_gap A B ⟨i, z1, z1⟩
theorem B2.thin_t (h : B2 g M) (hx : |x| ≤ 1) (hy : |y| ≤ 1) (A B : TM) {a b} (i : Ed A a) (j : Ed B b) : |II g x y a b| ≤ M*gap A B*2 := h.le hx hy (ed_gap A B i j) (by gr hx hy)
theorem B2.thin_s (h : B2 g M) (i : En a) (j : En b) (k : Chk X) (l : Chk Y) {x y} (hx : X.re 0 0 0 x) (hy : Y.re 0 0 0 y) : |II g x y a b| ≤ M*2*gap X Y :=
  h.le k.le l.le (fun s h => by have i := i.2 s h; have j := j.2 s h; gr i j) (re_gap X Y in0)
macro "rg" : tactic => `(tactic| constructor <;> tm)
macro "al" : tactic => `(tactic| (simp only [abs_le, abs_lt] at *; and_intros <;> linarith))

set_option hygiene false in
macro "regions" : tactic => `(tactic| (get x1 := k_Asa.le; get y1 := k_Asb.le; get x2 := k_Bsa.le; get y2 := k_Bsb.le; get a1 := k_Aa.en; get b1 := k_Ab.en; get a2 := k_Ba.en; get b2 := k_Bb.en))
theorem FJoinC.res (F : FJoinC i o) (h : Bd (i 0) g) : Res g (i 1) → Res g (i 2) → Res g o := by
  rintro ⟨x, y, a, b, ⟨⟩, _⟩ ⟨x', y', a', b', ⟨⟩, _⟩; cases F; regions; have h := h d_W d_W0
  --> x y : ℝ;  a b : ℝ → ℝ;  right : (i 1 10).re 0 0 0 (II g x y a b);  hx : (i 1 6).re 0 0 0 x
  --> hy : (i 1 7).re 0 0 0 y;  ha : Ed (i 1 8) a;  hb : Ed (i 1 9) b;  x' y' : ℝ;  a' b' : ℝ → ℝ
  --> right_1 : (i 2 10).re 0 0 0 (II g x' y' a' b');  hx_1 : (i 2 6).re 0 0 0 x'
  --> hy_1 : (i 2 7).re 0 0 0 y';  ha_1 : Ed (i 2 8) a';  hb_1 : Ed (i 2 9) b'
  --> W W0 Asa Asb Aa Ab Bsa Bsb Ba Bb V1 V2 v g1 g2 g3 V9 : TM;  d_W : Ld W (i 0 5);  d_W0 : Ld W0 (i 0 17)
  --> d_Asa : Ld Asa (i 1 6);  d_Asb : Ld Asb (i 1 7);  d_Aa : Ld Aa (i 1 8);  d_Ab : Ld Ab (i 1 9)
  --> k_Asa : Chk Asa;  k_Asb : Chk Asb;  k_Aa : Chk Aa;  k_Ab : Chk Ab;  d_Bsa : Ld Bsa (i 2 6)
  --> d_Bsb : Ld Bsb (i 2 7);  d_Ba : Ld Ba (i 2 8);  d_Bb : Ld Bb (i 2 9);  k_Bsa : Chk Bsa
  --> k_Bsb : Chk Bsb;  k_Ba : Chk Ba;  k_Bb : Chk Bb;  d_V1 : Ld V1 (i 1 10);  d_V2 : Ld V2 (i 2 10)
  --> d_v : Mad v (K 1 0) V1 (K 1 0) V2;  bDis : Dis g1 Bsa Asa (K 2 0) O
  --> bDis' : Dis g2 Bsb Asb (K 2 0) g1;  bDis'' : Dis g3 Ba Ab (K 2 0) g2;  bSlivC : SlivC V9 W W0 g3 v
  --> o10 : Ld (o 10) V9;  o6 : Ld (o 6) Asa;  o7 : Ld (o 7) Asb;  o8 : Ld (o 8) Aa;  o9 : Ld (o 9) Bb
  --> x1 : |x| ≤ 1;  y1 : |y| ≤ 1;  x2 : |x'| ≤ 1;  y2 : |y'| ≤ 1;  a1 : En a;  b1 : En b;  a2 : En a'
  --> b2 : En b';  h : B2 g (W.N * W0.N)
  get ⟨-, k⟩ := bSlivC.gen; refine ⟨x, y, a, b', by rg, o10.re (k _ ?_)⟩
  --> k : ∀ (z : ℝ), |z - (II g x y a b + II g x' y' a' b')| ≤ W.N * W0.N * (gap Ba Ab * 2 + (gap Bsb Asb * 2 + gap Bsa Asa * 2)) → V9.re 0 0 0 z
  --> ⊢ |II g x y a b' - (II g x y a b + II g x' y' a' b')| ≤ W.N * W0.N * (gap Ba Ab * 2 + (gap Bsb Asb * 2 + gap Bsa Asa * 2))
  get p := h.thin_s a2 b2 k_Bsa k_Asa; get q := h.thin_s a2 b2 k_Bsb k_Asb; get r := h.thin_t x1 y1 Ba Ab
  --> p : |II g x' x a' b'| ≤ W.N * W0.N * 2 * gap Bsa Asa
  --> q : |II g y' y a' b'| ≤ W.N * W0.N * 2 * gap Bsb Asb
  --> r : |II g x y a' b| ≤ W.N * W0.N * gap Ba Ab * 2
  have := h.add_t x1 y1 a1 a2 b1; have := h.add_t x1 y1 a1 a2 b2; have := h.add_s x2 x1 y1 a2 b2; have := h.add_s x2 y2 y1 a2 b2; /-> this✝² : II g x y a a' + II g x y a' b = II g x y a b;  this✝¹ : II g x y a a' + II g x y a' b' = II g x y a b';  this✝ : II g x' x a' b' + II g x y a' b' = II g x' y a' b';  this : II g x' y' a' b' + II g y' y a' b' = II g x' y a' b' -/ al
theorem FJoinS.res (F : FJoinS i o) (h : Bd (i 0) g) : Res g (i 1) → Res g (i 2) → Res g o := by
  rintro ⟨x, y, a, b, ⟨⟩, _⟩ ⟨x', y', a', b', ⟨⟩, _⟩; cases F; regions; have h := h d_W d_W0
  --> x y : ℝ;  a b : ℝ → ℝ;  right : (i 1 10).re 0 0 0 (II g x y a b);  hx : (i 1 6).re 0 0 0 x
  --> hy : (i 1 7).re 0 0 0 y;  ha : Ed (i 1 8) a;  hb : Ed (i 1 9) b;  x' y' : ℝ;  a' b' : ℝ → ℝ
  --> right_1 : (i 2 10).re 0 0 0 (II g x' y' a' b');  hx_1 : (i 2 6).re 0 0 0 x'
  --> hy_1 : (i 2 7).re 0 0 0 y';  ha_1 : Ed (i 2 8) a';  hb_1 : Ed (i 2 9) b'
  --> W W0 Asa Asb Aa Ab Bsa Bsb Ba Bb V1 V2 v g1 g2 g3 V9 : TM;  d_W : Ld W (i 0 5);  d_W0 : Ld W0 (i 0 17)
  --> d_Asa : Ld Asa (i 1 6);  d_Asb : Ld Asb (i 1 7);  d_Aa : Ld Aa (i 1 8);  d_Ab : Ld Ab (i 1 9)
  --> k_Asa : Chk Asa;  k_Asb : Chk Asb;  k_Aa : Chk Aa;  k_Ab : Chk Ab;  d_Bsa : Ld Bsa (i 2 6)
  --> d_Bsb : Ld Bsb (i 2 7);  d_Ba : Ld Ba (i 2 8);  d_Bb : Ld Bb (i 2 9);  k_Bsa : Chk Bsa
  --> k_Bsb : Chk Bsb;  k_Ba : Chk Ba;  k_Bb : Chk Bb;  d_V1 : Ld V1 (i 1 10);  d_V2 : Ld V2 (i 2 10)
  --> d_v : Mad v (K 1 0) V1 (K 1 0) V2;  bDis : Dis g1 Bsa Asb (K 2 0) O;  bDis' : Dis g2 Ba Aa (K 2 0) g1
  --> bDis'' : Dis g3 Bb Ab (K 2 0) g2;  bSlivC : SlivC V9 W W0 g3 v;  o10 : Ld (o 10) V9
  --> o6 : Ld (o 6) Asa;  o7 : Ld (o 7) Bsb;  o8 : Ld (o 8) Aa;  o9 : Ld (o 9) Ab;  x1 : |x| ≤ 1
  --> y1 : |y| ≤ 1;  x2 : |x'| ≤ 1;  y2 : |y'| ≤ 1;  a1 : En a;  b1 : En b;  a2 : En a';  b2 : En b'
  --> h : B2 g (W.N * W0.N)
  get ⟨-, k⟩ := bSlivC.gen; refine ⟨x, y', a, b, by rg, o10.re (k _ ?_)⟩
  --> k : ∀ (z : ℝ), |z - (II g x y a b + II g x' y' a' b')| ≤ W.N * W0.N * (gap Bb Ab * 2 + (gap Ba Aa * 2 + gap Bsa Asb * 2)) → V9.re 0 0 0 z
  --> ⊢ |II g x y' a b - (II g x y a b + II g x' y' a' b')| ≤ W.N * W0.N * (gap Bb Ab * 2 + (gap Ba Aa * 2 + gap Bsa Asb * 2))
  get p := h.thin_s a1 b1 k_Bsa k_Asb; get q := h.thin_t x2 y2 Ba Aa; get r := h.thin_t x2 y2 Bb Ab
  --> p : |II g x' y a b| ≤ W.N * W0.N * 2 * gap Bsa Asb
  --> q : |II g x' y' a' a| ≤ W.N * W0.N * gap Ba Aa * 2
  --> r : |II g x' y' b' b| ≤ W.N * W0.N * gap Bb Ab * 2
  have := h.add_t x2 y2 a2 a1 b1; have := h.add_t x2 y2 a2 b2 b1; have := h.add_s x1 x2 y1 a1 b1; have := h.add_s x1 x2 y2 a1 b1; /-> this✝² : II g x' y' a' a + II g x' y' a b = II g x' y' a' b;  this✝¹ : II g x' y' a' b' + II g x' y' b' b = II g x' y' a' b;  this✝ : II g x x' a b + II g x' y a b = II g x y a b;  this : II g x x' a b + II g x' y' a b = II g x y' a b -/ al
theorem AdjC.adj (F : AdjC R W W0 X Y A B X' Y' A' B' V) (h : B2 g (W.N*W0.N)) {x y x' y' a b a' b'} (hx : X.re 0 0 0 x) (hy : Y.re 0 0 0 y) (ha : Ed A a) (hb : Ed B b)
    (hx' : X'.re 0 0 0 x') (hy' : Y'.re 0 0 0 y') (ha' : Ed A' a') (hb' : Ed B' b') (k_Asa : Chk X) (k_Asb : Chk Y) (k_Aa : Chk A) (k_Ab : Chk B)
    (k_Bsa : Chk X') (k_Bsb : Chk Y') (k_Ba : Chk A') (k_Bb : Chk B') (v : V.re 0 0 0 (II g x y a b)) : R.re 0 0 0 (II g x' y' a' b') := by
  cases F; regions; get ⟨-, k⟩ := bSlivC.gen; apply k
  --> g1 g2 g3 g4 : TM;  bDis : Dis g1 X X' (K 2 0) O;  bDis' : Dis g2 Y Y' (K 2 0) g1
  --> bDis'' : Dis g3 A A' (K 2 0) g2;  bDis''' : Dis g4 B B' (K 2 0) g3;  bSlivC : SlivC R W W0 g4 V
  --> x1 : |x| ≤ 1;  y1 : |y| ≤ 1;  x2 : |x'| ≤ 1;  y2 : |y'| ≤ 1;  a1 : En a;  b1 : En b;  a2 : En a'
  --> b2 : En b'
  --> k : ∀ (z : ℝ), |z - II g x y a b| ≤ W.N * W0.N * (gap B B' * 2 + (gap A A' * 2 + (gap Y Y' * 2 + gap X X' * 2))) → R.re 0 0 0 z
  --> ⊢ |II g x' y' a' b' - II g x y a b| ≤ W.N * W0.N * (gap B B' * 2 + (gap A A' * 2 + (gap Y Y' * 2 + gap X X' * 2)))
  get p := h.thin_s a1 b1 k_Asa k_Bsa; get q := h.thin_s a1 b1 k_Asb k_Bsb; get r := h.thin_t x2 y2 A A'; get s := h.thin_t x2 y2 B B'
  --> p : |II g x x' a b| ≤ W.N * W0.N * 2 * gap X X';  q : |II g y y' a b| ≤ W.N * W0.N * 2 * gap Y Y'
  --> r : |II g x' y' a a'| ≤ W.N * W0.N * gap A A' * 2;  s : |II g x' y' b b'| ≤ W.N * W0.N * gap B B' * 2
  have := h.add_t x2 y2 a1 a2 b2; have := h.add_t x2 y2 a1 b1 b2; have := h.add_s x1 x2 y2 a1 b1; have := h.add_s x1 y1 y2 a1 b1; /-> this✝² : II g x' y' a a' + II g x' y' a' b' = II g x' y' a b';  this✝¹ : II g x' y' a b + II g x' y' b b' = II g x' y' a b';  this✝ : II g x x' a b + II g x' y' a b = II g x y' a b;  this : II g x y a b + II g y y' a b = II g x y' a b -/ al
theorem FBackC.res (F : FBackC i o) (h : Bd (i 1) g') : Fwd g g' (i 1) → Res g' (i 2) → Res g o := by
  rintro ⟨x, y, a, b, _, _, _, _, _, ⟨⟩, ⟨⟩, _, _⟩ ⟨_, _, _, _, ⟨⟩, _⟩; cases F
  --> x y : ℝ;  a b : ℝ → ℝ;  w w_1 : ℝ;  w_2 w_3 : ℝ → ℝ;  w_4 : ℝ;  hx : (i 1 6).re 0 0 0 x
  --> hy : (i 1 7).re 0 0 0 y;  ha : Ed (i 1 8) a;  hb : Ed (i 1 9) b;  hx_1 : (i 1 11).re 0 0 0 w
  --> hy_1 : (i 1 12).re 0 0 0 w_1;  ha_1 : Ed (i 1 13) w_2;  hb_1 : Ed (i 1 14) w_3
  --> left : (i 1 15).is w_4;  right : (i 1 10).re 0 0 0 (II g x y a b - w_4 * II g' w w_1 w_2 w_3)
  --> w_5 w_6 : ℝ;  w_7 w_8 : ℝ → ℝ;  right_1 : (i 2 10).re 0 0 0 (II g' w_5 w_6 w_7 w_8)
  --> hx_2 : (i 2 6).re 0 0 0 w_5;  hy_2 : (i 2 7).re 0 0 0 w_6;  ha_2 : Ed (i 2 8) w_7
  --> hb_2 : Ed (i 2 9) w_8;  W W0 Asa Asb Aa Ab Bsa Bsb Ba Bb Vc Va f VF V1 Rsa Rsb Ra Rb : TM
  --> d_W : Ld W (i 1 5);  d_W0 : Ld W0 (i 1 17);  d_Asa : Ld Asa (i 2 6);  d_Asb : Ld Asb (i 2 7)
  --> d_Aa : Ld Aa (i 2 8);  d_Ab : Ld Ab (i 2 9);  k_Asa : Chk Asa;  k_Asb : Chk Asb;  k_Aa : Chk Aa
  --> k_Ab : Chk Ab;  d_Bsa : Ld Bsa (i 1 11);  d_Bsb : Ld Bsb (i 1 12);  d_Ba : Ld Ba (i 1 13)
  --> d_Bb : Ld Bb (i 1 14);  k_Bsa : Chk Bsa;  k_Bsb : Chk Bsb;  k_Ba : Chk Ba;  k_Bb : Chk Bb
  --> d_Vc : Ld Vc (i 2 10);  bAdjC : AdjC Va W W0 Asa Asb Aa Ab Bsa Bsb Ba Bb Vc;  d_f : Ld f (i 1 15)
  --> d_VF : Ld VF (i 1 10);  d_V1 : Mad V1 f Va (K 1 0) VF;  d_Rsa : Ld Rsa (i 1 6)
  --> d_Rsb : Ld Rsb (i 1 7);  d_Ra : Ld Ra (i 1 8);  d_Rb : Ld Rb (i 1 9);  k_Rsa : Chk Rsa
  --> k_Rsb : Chk Rsb;  k_Ra : Chk Ra;  k_Rb : Chk Rb;  o6 : Ld (o 6) Rsa;  o7 : Ld (o 7) Rsb
  --> o8 : Ld (o 8) Ra;  o9 : Ld (o 9) Rb;  o10 : Ld (o 10) V1
  tm! bAdjC.adj (h d_W d_W0); /-> this : Va.re 0 0 0 (II g' w w_1 w_2 w_3) -/ exact ⟨x, y, a, b, by rg, by tm⟩
theorem FFinC.le (F : FFinC i o) (h : Bd (i 0) g) (r : Res g (i 2)) (k : Rg (i 3 6) (i 3 7) (i 3 8) (i 3 9) x y a b) {v e} (_ : (i 3 24).is v) (_ : (i 3 23).is e) : |II g x y a b-v| ≤ e := by
  obtain ⟨_, _, _, _, ⟨⟩, _⟩ := r; cases F; cases k
  --> w w_1 : ℝ;  w_2 w_3 : ℝ → ℝ;  right : (i 2 10).re 0 0 0 (II g w w_1 w_2 w_3);  hx : (i 2 6).re 0 0 0 w
  --> hy : (i 2 7).re 0 0 0 w_1;  ha : Ed (i 2 8) w_2;  hb : Ed (i 2 9) w_3
  --> W W0 Asa Asb Aa Ab Bsa Bsb Ba Bb Vc Va TV eps tot v15 kf : TM;  d_W : Ld W (i 0 5)
  --> d_W0 : Ld W0 (i 0 17);  d_Asa : Ld Asa (i 2 6);  d_Asb : Ld Asb (i 2 7);  d_Aa : Ld Aa (i 2 8)
  --> d_Ab : Ld Ab (i 2 9);  k_Asa : Chk Asa;  k_Asb : Chk Asb;  k_Aa : Chk Aa;  k_Ab : Chk Ab
  --> d_Bsa : Ld Bsa (i 3 6);  d_Bsb : Ld Bsb (i 3 7);  d_Ba : Ld Ba (i 3 8);  d_Bb : Ld Bb (i 3 9)
  --> k_Bsa : Chk Bsa;  k_Bsb : Chk Bsb;  k_Ba : Chk Ba;  k_Bb : Chk Bb;  d_Vc : Ld Vc (i 2 10)
  --> bAdjC : AdjC Va W W0 Asa Asb Aa Ab Bsa Bsb Ba Bb Vc;  d_TV : Ld TV (i 3 24);  d_eps : Ld eps (i 3 23)
  --> d_tot : Mad tot (K 1 0) Va (K (-1) 0) TV;  d_v15 : Mad v15 (K (-1) 0) eps (K 1 0) (K 1 0)
  --> d_kf : Noise kf tot (K 1 0) (K 1 0) v15;  k_kf : Chk kf;  hx_1 : (i 3 6).re 0 0 0 x
  --> hy_1 : (i 3 7).re 0 0 0 y;  ha_1 : Ed (i 3 8) a;  hb_1 : Ed (i 3 9) b
  tm! bAdjC.adj (h d_W d_W0); tm! tot.le in0; tm! k_kf.r in0; /-> this✝¹ : Va.re 0 0 0 (II g x y a b);  this✝ : |II g x y a b + -v| ≤ tot.N;  this : |tot.N + (-e + 1)| < 1 -/ al
theorem FGoalC.res {j} (F : FGoalC j (i 3)) (G : FFinC i o) (h : Bd (i 0) g) (r : Res g (i 2)) : Res g (i 3) := by
  cases F
  --> sa sb a b eps TV V9 : TM;  m_sa : Any0 sa;  m_sb : Any0 sb;  m_a : Any1 a;  m_b : Any1 b
  --> k_sa : Chk sa;  k_sb : Chk sb;  k_a : Chk a;  k_b : Chk b;  o6 : Ld (i 3 6) sa;  o7 : Ld (i 3 7) sb
  --> o8 : Ld (i 3 8) a;  o9 : Ld (i 3 9) b;  m_eps : Any0 eps;  o23 : Ld (i 3 23) eps;  m_TV : Any0 TV
  --> o24 : Ld (i 3 24) TV;  d_V9 : Noise V9 eps (K 1 0) (K 1 0) TV;  o10 : Ld (i 3 10) V9
  have k : Rg (i 3 6) (i 3 7) (i 3 8) (i 3 9) sa.v sb.v (a.rv · 0 0) (b.rv · 0 0) := by rg
  get l := G.le h r k; refine ⟨_, _, _, _, k, o10.re (d_V9.genr 1 TV.v ?_)⟩
  --> l : |(II g sa.v sb.v (fun x => a.rv x 0 0) fun x => b.rv x 0 0) - TV.v| ≤ eps.v
  --> ⊢ |(II g sa.v sb.v (fun x => a.rv x 0 0) fun x => b.rv x 0 0) - 1 * TV.v| ≤ eps.N * (K 1 0).N
  grw [← (K.is (c := 1)).re.le in0, ← m_eps.is.re.le in0]; /-> ⊢ |(II g sa.v sb.v (fun x => a.rv x 0 0) fun x => b.rv x 0 0) - 1 * TV.v| ≤ |eps.v| * |1| -/ simpa using l.trans (le_abs_self _)
theorem FSlivC.res (F : FSlivC i o) (h : Bd (i 0) g) : Res g o := by
  cases F; get ⟨-, k⟩ := bSlivC.gen; refine ⟨sa.v, sb.v, (a.rv · 0 0), (b.rv · 0 0), by rg, o10.re (k _ ?_)⟩
  --> W W0 sa sb a b k✝ g_1 V9 : TM;  d_W : Ld W (i 0 5);  d_W0 : Ld W0 (i 0 17);  m_sa : Any0 sa
  --> m_sb : Any0 sb;  m_a : Any1 a;  m_b : Any1 b;  k_sa : Chk sa;  k_sb : Chk sb;  k_a : Chk a
  --> k_b : Chk b;  bDis : Dis k✝ sa sb (K 1 0) O;  bDis' : Dis g_1 a b k✝ O;  bSlivC : SlivC V9 W W0 g_1 O
  --> o10 : Ld (o 10) V9;  o6 : Ld (o 6) sa;  o7 : Ld (o 7) sb;  o8 : Ld (o 8) a;  o9 : Ld (o 9) b
  --> k : ∀ (z : ℝ), |z - 0| ≤ W.N * W0.N * (gap a b * gap sa sb) → V9.re 0 0 0 z
  --> ⊢ |(II g sa.v sb.v (fun x => a.rv x 0 0) fun x => b.rv x 0 0) - 0| ≤ W.N * W0.N * (gap a b * gap sa sb)
  rw [sub_zero, ← mul_assoc]; /-> ⊢ |II g sa.v sb.v (fun x => a.rv x 0 0) fun x => b.rv x 0 0| ≤ W.N * W0.N * gap a b * gap sa sb -/ exact (h d_W d_W0).le k_sa.le k_sb.le (ed_gap a b m_a.Ed m_b.Ed) (re_gap sa sb in0)

theorem IntegC.re (F : IntegC R Z W0 X Y A B) (h : Z.has α) (k : W0.has w) (hx : X.re 0 0 0 x) (hy : Y.re 0 0 0 y) (ha : Ed A a) (hb : Ed B b) : R.re 0 0 0 (II (wt w α) x y a b) := by
  cases F; refine bPrims.real ((h.b3.wt k).meas ha.1 hb.1) fun s => re_of fun i => ?_
  --> u1 u2 : TM;  bPrimt : Primt u1 Z A B;  d_u2 : Mad u2 W0 u1 O O;  bPrims : Prims R u2 X Y;  s : ℝ
  --> i : InR s 0 0  ⊢ u2.re s 0 0 (∫ (t : ℝ) in a s..b s, wt w α s t)
  tm; /-> ⊢ w s 0 0 * ∫ (t : ℝ) in a s..b s, cl3 α s 0 t = ∫ (t : ℝ) in a s..b s, wt w α s t -/ simp [wt, i.cl, mul_comm]
theorem LeafC.res (F : LeafC R Z E W0 X Y A B) {g} (h : B3 g M) (n : Near g X.v Y.v A B Z E) (k : W0.has w) (_ : Any0 X) (_ : Any0 Y) (_ : Any1 A) (_ : Any1 B)
    (p : Chk X) (q : Chk Y) (r : Chk A) (s : Chk B) : R.re 0 0 0 (II (wt w g) X.v Y.v (A.rv · 0 0) (B.rv · 0 0)) := by
  cases F; obtain ⟨α, i, j⟩ := n; get x := p.le; get y := q.le; get a := r.en; get b := s.en
  --> v0 ba v2 e1 e Vi : TM;  d_v0 : Mad v0 (K 1 0) Y (K (-1) 0) X;  d_ba : Mad ba (K 1 0) B (K (-1) 0) A
  --> d_v2 : Noise v2 ba v0 O O;  d_e1 : Noise e1 W0 v2 O O;  d_e : Noise e E e1 O O
  --> bIntegC : IntegC Vi Z W0 X Y A B;  d_z0 : Mad R (K 1 0) Vi (K 1 0) e;  α : ℝ → ℝ → ℝ → ℝ;  i : Z.has α
  --> j : On X.v Y.v A B fun s u t => |g s u t - α s u t| ≤ E.N;  x : |?m.67| ≤ 1;  y : |?m.76| ≤ 1
  --> a : En ?m.85;  b : En ?m.94
  suffices e.re 0 0 0 (II (wt w g) X.v Y.v (A.rv · 0 0) (B.rv · 0 0)-II (wt w α) X.v Y.v (A.rv · 0 0) (B.rv · 0 0)) by tm
  refine d_e.genr 0 0 ?_; get l := e1.le in0
  --> l : |W0.N * (ba.N * (Y.v + -X.v))| ≤ e1.N  ⊢ |… - 0 * 0| ≤ E.N * e1.N
  grw [mul_zero, sub_zero, II, II, ← intervalIntegral.integral_sub ((h.wt k).ii x y a b) ((i.b3.wt k).ii x y a b), ← l, int_le (M := E.N*W0.N*ba.N) fun s m => ?_]
  --> ⊢ E.N * W0.N * ba.N * |X.v - Y.v| ≤ E.N * |W0.N * (ba.N * (Y.v + -X.v))|
  · simp only [abs_mul, mul_assoc, ← sub_eq_add_neg, abs_sub_comm]; /-> ⊢ E.N * (W0.N * (ba.N * |X.v - Y.v|)) ≤ E.N * (|W0.N| * (|ba.N| * |X.v - Y.v|)) -/ gcongr <;> apply le_abs_self
  --> s : ℝ;  m : s ∈ uIcc X.v Y.v
  --> ⊢ |(∫ (t : ℝ) in A.rv s 0 0..B.rv s 0 0, wt w g s t) - ∫ (t : ℝ) in A.rv s 0 0..B.rv s 0 0, wt w α s t| ≤ E.N * W0.N * ba.N
  have u := in_le m x y; get l := ba.le ⟨u, z1, z1⟩
  --> u : |s| ≤ 1;  l : |B.rv s 0 0 + -A.rv s 0 0| ≤ ba.N
  grw [← intervalIntegral.integral_sub ((h.wt k).b1 s).ii ((i.b3.wt k).b1 s).ii, ← l, ← sub_eq_add_neg, abs_sub_comm]
  --> ⊢ |∫ (x : ℝ) in A.rv s 0 0..B.rv s 0 0, wt w g s x - wt w α s x| ≤ E.N * W0.N * |A.rv s 0 0 - B.rv s 0 0|
  refine int_le fun t n => ?_
  --> t : ℝ;  n : t ∈ uIcc (A.rv s 0 0) (B.rv s 0 0)  ⊢ |wt w g s t - wt w α s t| ≤ E.N * W0.N
  have v : InR s 0 t := ⟨u, z1, in_le n (a.2 s u) (b.2 s u)⟩
  grw [wt, wt, ← sub_mul, abs_mul, k.b3.2, v.cl, v.cl, show |_| ≤ _ from j s 0 t v m n]
theorem TM.has.ed (h : A.has α) : Ed A (cl3 α · 0 0) := ⟨by have := h.b3.1; fp, re_of fun i => i.cl ▸ h.re⟩
theorem I2_cl (i : |x| ≤ 1) (j : |y| ≤ 1) : II g x y (cl3 α · 0 0) (cl3 w · 0 0) = II g x y (α · 0 0) (w · 0 0) :=
  intervalIntegral.integral_congr fun s m => by simp only [InR.cl ⟨in_le m i j, z1, z1⟩]
theorem TM.has.contT (h : A.has α) {s} (k : |s| ≤ 1) (i : |x| ≤ 1) (j : |y| ≤ 1) : ContinuousOn (α s 0) (uIcc x y) :=
  .congr (f := fun t => cl3 α s 0 t) (by have := h.cont; fp) fun _ m => (InR.cl ⟨k, z1, in_le m i j⟩).symm
theorem B1.subst' {g} (h : B1 g M) (d : ∀ t ∈ uIcc x y, HasDerivAt a (b t) t) (c : ContinuousOn b (uIcc x y)) : ∫ t in a x..a y, g t = ∫ t in x..y, g (a t)*b t := by
  obtain ⟨k, c, e⟩ : ∃ k, Continuous k ∧ ∀ t ∈ uIcc x y, k t = b t := ⟨_, c.restrict.Icc_extend' (h := inf_le_sup), fun t m => IccExtend_of_mem _ _ m⟩
  have u (t) := (c.integral_hasStrictDerivAt x t).hasDerivAt.add_const (a x)
  --> u : ∀ (t : ℝ), HasDerivAt (fun x_1 => (∫ (x : ℝ) in x..x_1, k x) + a x) (k t) t
  have v (t) (m : t ∈ uIcc x y) : (∫ t in x..t, k t)+a x = a t :=
    add_eq_of_eq_sub (intervalIntegral.integral_eq_sub_of_hasDerivAt (fun s n => have m := uIcc_subset_uIcc_left m n; e s m ▸ d s m) (c.intervalIntegrable ..))
  have := h.subst (x := x) (y := y) (continuous_iff_continuousAt.2 fun t => (u t).continuousAt) c fun t _ => u t
  --> this : ∫ (t : ℝ) in (∫ (x : ℝ) in x..x, k x) + a x..(∫ (x : ℝ) in x..y, k x) + a x, g t = ∫ (t : ℝ) in x..y, g ((∫ (x : ℝ) in x..t, k x) + a x) * k t
  rw [v x (by simp), v y (by simp)] at this
  --> this : ∫ (t : ℝ) in a x..a y, g t = ∫ (t : ℝ) in x..y, g ((∫ (x : ℝ) in x..t, k x) + a x) * k t
  exact this.trans (intervalIntegral.integral_congr fun t m => by simp only [v t m, e t m])
def FwC (G G' : Kind) (X o : Fr) : Prop := ∀ x w0, Mem X x → (X 17).has w0 → ∃ x2 w2, Mem o x2 ∧ (o 17).has w2 ∧ Fwd (wt w0 (x.g G)) (wt w2 (x2.g G')) o
theorem mem (X : Fr) {c r P d D W} (_ : (X 0).is c) (_ : (X 1).is r) (_ : (X 2).has P) (_ : (X 3).has d) (_ : (X 4).has D) (_ : (X 5).has W) : Mem X ⟨c, r, P, d, D, W⟩ := by constructor <;> assumption

end LG
end
/-! Open results: enclosures of an integral along any analytic path, against any analytic weight. -/
noncomputable section
namespace LG
opts
open Set MeasureTheory

structure Test where (σ υ ω : ℂ → ℂ) (k : ℝ) (dσ : Dk σ 1) (dυ : Dk υ 1) (dω : Dk ω k) (rσ : IsR σ) (rυ : IsR υ) (rω : IsR ω)
def rl (f : ℂ → ℂ) (t : ℝ) : ℝ := (f (cl t)).re
namespace Test
variable (T : Test)
def ok (θ : ℝ) : Prop := 0 < θ ∧ ∀ t : ℂ, ‖t‖ ≤ 1 → θ*‖T.ω t‖ ≤ T.k
abbrev on (g : R3) (t : ℝ) : ℝ := g (rl T.σ t) (rl T.υ t) t
def int (g : R3) (a b : ℝ) : ℝ := ∫ t in a..b, rl T.ω t*T.on (cl3 g) t
structure IsFix (x : R3) (a : ℝ) : Prop where (lt : |a| < 1) (eq : T.on x a = a) (side : ∀ t, |t| ≤ 1 → (t ≤ T.on x t → t ≤ a) ∧ (T.on x t ≤ t → a ≤ t))
end Test
macro:50 X:term:51 " ⊨ " T:term:max I:term:max : term => `(TM.op $X (Test.σ $T) (Test.υ $T) (Test.ω $T) (Test.k $T) $I)
structure Fix (A : TM) (T : Test) (a : ℝ) : Prop where (le : |a| ≤ 1) (re : A.re (rl T.σ a) (rl T.υ a) a a)
def Op (θ : ℝ) (g : R3) (o : Fr) : Prop := ∀ T : Test, T.ok θ → ∃ a b, Fix (o 8) T a ∧ Fix (o 9) T b ∧ o 10 ⊨ T (T.int g a b)
def BdO (X : Fr) (g : R3) : Prop := ∀ {W}, Ld W (X 5) → B3 g W.N
def FwO (g g' : R3) (o : Fr) : Prop := ∃ y J, ∃ Z : TM, (o 16).has y ∧ Z.has J ∧ Der y J ∧ ∀ T : Test, ∃ a b f, Fix (o 13) T a ∧ Fix (o 14) T b ∧ (o 15).is f ∧
  (∀ t, (o 8).re (rl T.σ a) (rl T.υ a) t (T.on y a)) ∧ (∀ t, (o 9).re (rl T.σ b) (rl T.υ b) t (T.on y b)) ∧
  o 10 ⊨ T ↑(T.int (fun s u t => g s u (y s u t)*J s u t) a b-f*T.int g' a b)
variable {R X Y Z W A B A' B' E V : TM} {i : ℕ → Fr} {o : Fr} {g g' x y J α : R3} {a b t k M θ δ : ℝ} {f h : ℂ → ℂ} {T : Test} {φ : C3} {I : ℂ}

theorem Mem.bdO {x} (m : Mem o x) (G) : BdO o (x.g G) := fun a => m.b3 G (a.has m.hW)
theorem rl_eq (r : IsR f) (h : |t| ≤ 1) : f t = rl f t := by rw [rl, cl_eq h, ← r t h]
theorem Dk.cont (h : Dk f k) : Continuous (rl f) := continuous_iff_continuousAt.2 fun t => by have := (h.1 _ (nr (cl_le t))).continuousAt; unfold rl; /-> this : ContinuousAt f ↑(cl t)  ⊢ ContinuousAt (fun t => (f ↑(cl t)).re) t -/ fp
theorem Dk.rl (h : Dk f k) (t) : |rl f t| ≤ k := (Complex.abs_re_le_norm _).trans (h.2 _ (nr (cl_le t)))
theorem Test.inr (T : Test) (h : |t| ≤ 1) : InR (rl T.σ t) (rl T.υ t) t := ⟨T.dσ.rl t, T.dυ.rl t, h⟩
theorem Test.inc (T : Test) {t z : ℂ} (h : ‖t‖ ≤ 1) (k : ‖z‖ ≤ 1) : In (T.σ t) (T.υ t) z := ⟨T.dσ.2 t h, T.dυ.2 t h, k⟩
theorem B3.b1 (h : B3 g M) (T : Test) : B1 (fun t => rl T.ω t*T.on (cl3 g) t) (T.k*M) :=
  ⟨T.dω.cont.measurable.mul (h.1.comp (T.dσ.cont.prodMk (T.dυ.cont.prodMk continuous_id)).measurable), fun t => norm_mul_le_of_le (α := ℝ) (T.dω.rl t) (h.2 ..)⟩
theorem TM.Ext.on (e : X.Ext φ x) (T : Test) : X.an T.σ T.υ (fun t => φ (T.σ t,T.υ t,t)) ∧ ∀ t : ℝ, |t| ≤ 1 → φ (T.σ t,T.υ t,t) = T.on x t :=
  ⟨⟨fun t h => by have := e.1; cases T.inc h h; have := T.dσ.1; have := T.dυ.1; fp, fun _ => e.2⟩, fun t h => by rw [rl_eq T.rσ h, rl_eq T.rυ h, e.3 (T.inr h)]⟩
theorem TM.an.self (h : X.an T.σ T.υ f) (k : Chk X) : Self f := (h.dk T.dσ T.dυ).self k.1
theorem TM.has.on (e : X.has x) (T : Test) : ∃ f, X.an T.σ T.υ f ∧ IsR f ∧ ∀ t : ℝ, |t| ≤ 1 → f t = T.on x t :=
  have ⟨_, e⟩ := e; ⟨_, (e.on T).1, by simp +contextual [IsR, (e.on T).2], (e.on T).2⟩
theorem Chk.fix (k : Chk X) (T : Test) {x} (e : X.has x) : ∃ a, T.IsFix x a ∧ Fix X T a := by
  obtain ⟨f, i, j, l⟩ := e.on T; have S := i.self k; obtain ⟨a, b, c, -, d⟩ := S.real j
  --> f : ℂ → ℂ;  i : X.an T.σ T.υ f;  j : IsR f;  l : ∀ (t : ℝ), |t| ≤ 1 → f ↑t = ↑(T.on x t);  S : Self f
  --> a : ℝ;  b : |a| < 1;  c : LG.fix f = ↑a
  --> d : ∀ (x : ℝ), |x| ≤ 1 → (x ≤ (f ↑x).re → x ≤ a) ∧ ((f ↑x).re ≤ x → a ≤ x)
  have := S.spec.2; rw [c, l a b.le, Complex.ofReal_inj] at this
  --> this : T.on x a = a
  exact ⟨a, ⟨b, this, fun t h => by simpa [l t h] using d t h⟩, b.le, conv _ _ e.re this⟩
theorem Test.IsFix.mem (p : T.IsFix x a) (q : T.IsFix y b) (m : t ∈ uIcc a b) : t ∈ uIcc (T.on x t) (T.on y t) := by
  have h := (in_lt m p.1 q.1).le; have i := p.3 t h; have j := q.3 t h; have k := p.2; have l := q.2
  --> h : |t| ≤ 1;  i : (t ≤ T.on x t → t ≤ a) ∧ (T.on x t ≤ t → a ≤ t)
  --> j : (t ≤ T.on y t → t ≤ b) ∧ (T.on y t ≤ t → b ≤ t);  k : T.on x a = a;  l : T.on y b = b
  generalize T.on x = x, T.on y = y at *; rw [mem_uIcc] at *; /-> p : T.IsFix x✝ a;  q : T.IsFix y✝ b;  m : a ≤ t ∧ t ≤ b ∨ b ≤ t ∧ t ≤ a;  x y : ℝ → ℝ;  i : (t ≤ x t → t ≤ a) ∧ (x t ≤ t → a ≤ t);  j : (t ≤ y t → t ≤ b) ∧ (y t ≤ t → b ≤ t);  k : x a = a;  l : y b = b  ⊢ x t ≤ t ∧ t ≤ y t ∨ y t ≤ t ∧ t ≤ x t -/ by_cases e : t = a ∨ t = b <;> gr i j k l m e
theorem On.at {P} (h : On (-1) 1 A B P) (p : T.IsFix (fun s _ _ => A.rv s 0 0) a) (q : T.IsFix (fun s _ _ => B.rv s 0 0) b) (m : t ∈ uIcc a b) :
    InR (rl T.σ t) (rl T.υ t) t ∧ P (rl T.σ t) (rl T.υ t) t :=
  have i := T.inr (in_lt m p.1 q.1).le; ⟨i, h _ _ _ i (Icc_subset_uIcc (abs_le.1 i.1)) (p.mem q m)⟩
theorem Ld.Fix (F : Ld R A) (h : Fix A T a) : Fix R T a := ⟨h.1, F.re h.2⟩
theorem Fix.ex (h : Fix A T a) (k : Chk A) : ∃ f, A.an T.σ T.υ f ∧ IsR f ∧ fix f = a := by
  have := T.dσ.1; have := T.dυ.1
  --> this✝ : ∀ (t : ℂ), ‖t‖ ≤ 1 → AnalyticAt ℂ T.σ t;  this : ∀ (t : ℂ), ‖t‖ ≤ 1 → AnalyticAt ℂ T.υ t
  have e (t : ℝ) (h : |t| ≤ 1) : A.ev (T.σ t) (T.υ t) t = T.on A.rv t := by rw [rl_eq T.rσ h, rl_eq T.rυ h, A.ev_re]
  have i : A.an T.σ T.υ fun t => A.ev (T.σ t) (T.υ t) t+(a-T.on A.rv a) := ⟨by fp, fun _ _ => by simpa [A.ev_re] using h.2 (T.inr h.1).c⟩
  exact ⟨_, i, fun t h => by simp [e t h], (i.self k).uniq (nr h.1) (by simp [e a h.1])⟩
theorem Fix.gap (p : Fix A T a) (q : Fix B T b) (k : Chk7 A) (l : Chk7 B) : |a-b| ≤ 8*gap A B := by
  obtain ⟨f, c, d, e⟩ := p.ex k.Chk; obtain ⟨g, c', d', e'⟩ := q.ex l.Chk
  --> f : ℂ → ℂ;  c : A.an T.σ T.υ f;  d : IsR f;  e : fix f = ↑a;  g : ℂ → ℂ;  c' : B.an T.σ T.υ g
  --> d' : IsR g;  e' : fix g = ↑b
  refine le_trans (by simp [e, e', abs_sub_comm, -Complex.ofReal_sub]) ((between (f := fun _ => 1) (c.self k.Chk) (c'.self l.Chk) d d' (by fp)).le fun t h => ?_)
  --> t : ℂ;  h : ‖t‖ = 1
  --> ⊢ ‖1 * ∫ (l : ℝ) in 0..1, (g t - f t) / (1 - t⁻¹ * (f t + ↑l * (g t - f t)))‖ ≤ 8 * LG.gap A B
  have i := T.inc h.le h.le
  --> i : In (T.σ t) (T.υ t) t
  grw [one_mul, intervalIntegral.norm_integral_le_of_norm_le_const (C := 8*LG.gap A B) fun x m => ?_]; /-> ⊢ 8 * LG.gap A B * |1 - 0| ≤ 8 * LG.gap A B -/ simp
  --> x : ℝ;  m : x ∈ uIoc 0 1  ⊢ ‖(g t - f t) / (1 - t⁻¹ * (f t + ↑x * (g t - f t)))‖ ≤ 8 * LG.gap A B
  have := (convex_ball (0:ℂ) (7/8)).add_smul_sub_mem (mem_ball_zero_iff.2 (((c.2 t).le i).trans_lt k.1)) (mem_ball_zero_iff.2 (((c'.2 t).le i).trans_lt l.1)) (t := x) (by simpa using uIoc_subset_uIcc m)
  --> this : f t + x • (g t - f t) ∈ Metric.ball 0 (7 / 8)
  have : 1/8 ≤ ‖1-t⁻¹*(f t+x*(g t-f t))‖ := by grw [← norm_sub_norm_le]; simp [h] at this ⊢; /-> this : ‖f t + ↑x * (g t - f t)‖ < 7 / 8  ⊢ 8⁻¹ ≤ 1 - ‖f t + ↑x * (g t - f t)‖ -/ linarith
  grw [norm_div, ← this, norm_sub_rev, le_gap i (c.2 t) (c'.2 t)]; /-> ⊢ LG.gap A B / (1 / 8) ≤ 8 * LG.gap A B -/ linarith
theorem B3.thin (h : B3 g M) (T : Test) (A B : TM) {a b} (p : Fix A T a) (q : Fix B T b) (k : Chk7 A) (l : Chk7 B) : |T.int g a b| ≤ T.k*M*(8*gap A B) :=
  (int_le fun t _ => (h.b1 T).2 t).trans (mul_le_mul_of_nonneg_left (p.gap q k l) ((abs_nonneg _).trans ((h.b1 T).2 0)))
theorem B3.add (h : B3 g M) (T : Test) (a b c) : T.int g a b+T.int g b c = T.int g a c := (h.b1 T).add ..
theorem SlivO.gen (F : SlivO R W E V) (T : Test) (y : ℝ) {x} (a : E.is x) (b : V ⊨ T y) : ∃ _ : True, ∀ z : ℝ, |z-y| ≤ T.k*(W.N*(2*x)) → R ⊨ T z := ⟨trivial, fun z h => by
  --> ⊢ R.op T.σ T.υ T.ω T.k ↑z
  cases F; get i := v0.le in0; have := T.dω.pos; /-> v0 : TM;  d_v0 : Mad v0 (K 2 0) E O O;  d_z0 : Noise R W v0 (K 1 0) V;  i : |2 * x| ≤ v0.N;  this : 0 ≤ T.k -/ exact d_z0.ope b (by grw [← i, ← le_abs_self]; /-> ⊢ ‖↑z - ↑y‖ ≤ T.k * (W.N * (2 * x)) -/ exact_mod_cast h)⟩
theorem FJoinO.res (F : FJoinO i o) (h : BdO (i 0) g) (p : Op θ g (i 1)) (q : Op θ g (i 2)) : Op θ g o := fun T k => by
  --> ⊢ ∃ a b, Fix (o 8) T a ∧ Fix (o 9) T b ∧ (o 10).op T.σ T.υ T.ω T.k ↑(T.int g a b)
  obtain ⟨a, b, _, _, _⟩ := p T k; obtain ⟨c, d, _, _, _⟩ := q T k; cases F; have h := h d_W
  --> a b : ℝ;  left : Fix (i 1 8) T a;  left_1 : Fix (i 1 9) T b
  --> right : (i 1 10).op T.σ T.υ T.ω T.k ↑(T.int g a b);  c d : ℝ;  left_2 : Fix (i 2 8) T c
  --> left_3 : Fix (i 2 9) T d;  right_1 : (i 2 10).op T.σ T.υ T.ω T.k ↑(T.int g c d)
  --> W Aa Ab Ba Bb V1 V2 v g1 V9 : TM;  d_W : Ld W (i 0 5);  d_Aa : Ld Aa (i 1 8);  d_Ab : Ld Ab (i 1 9)
  --> k7_Aa : Chk7 Aa;  k7_Ab : Chk7 Ab;  d_Ba : Ld Ba (i 2 8);  d_Bb : Ld Bb (i 2 9);  k7_Ba : Chk7 Ba
  --> k7_Bb : Chk7 Bb;  d_V1 : Ld V1 (i 1 10);  d_V2 : Ld V2 (i 2 10);  d_v : Mad v (K 1 0) V1 (K 1 0) V2
  --> bDis : Dis g1 Ba Ab (K 4 0) O;  bSlivO : SlivO V9 W g1 v;  o10 : Ld (o 10) V9;  o8 : Ld (o 8) Aa
  --> o9 : Ld (o 9) Bb;  h : B3 g W.N
  get ⟨-, k⟩ := bSlivO.gen T (T.int g a b+T.int g c d); refine ⟨a, d, by tm, by tm, o10.op (k _ ?_)⟩
  --> k : ∀ (z : ℝ), |z - (T.int g a b + T.int g c d)| ≤ T.k * (W.N * (2 * (gap Ba Ab * 4))) → V9.op T.σ T.υ T.ω T.k ↑z
  --> ⊢ |T.int g a d - (T.int g a b + T.int g c d)| ≤ T.k * (W.N * (2 * (gap Ba Ab * 4)))
  tm! h.thin T Ba Ab; have := h.add T a c b; have := h.add T a c d; /-> this✝¹ : |T.int g c b| ≤ T.k * W.N * (8 * gap Ba Ab);  this✝ : T.int g a c + T.int g c b = T.int g a b;  this : T.int g a c + T.int g c d = T.int g a d -/ al
theorem FSlivO.res (F : FSlivO i o) (h : BdO (i 0) g) : Op θ g o := fun T _ => by
  --> ⊢ ∃ a b, Fix (o 8) T a ∧ Fix (o 9) T b ∧ (o 10).op T.σ T.υ T.ω T.k ↑(T.int g a b)
  cases F; get ⟨x, -, _⟩ := k7_a.Chk.fix T; get ⟨y, -, _⟩ := k7_b.Chk.fix T
  --> W a b g_1 V9 : TM;  d_W : Ld W (i 0 5);  m_a : Any1 a;  m_b : Any1 b;  k7_a : Chk7 a;  k7_b : Chk7 b
  --> bDis : Dis g_1 a b (K 4 0) O;  bSlivO : SlivO V9 W g_1 O;  o10 : Ld (o 10) V9;  o8 : Ld (o 8) a
  --> o9 : Ld (o 9) b;  x : ℝ;  right : Fix a T x;  y : ℝ;  right_1 : Fix b T y
  get ⟨-, k⟩ := bSlivO.gen T 0; refine ⟨x, y, by tm, by tm, o10.op (k _ ?_)⟩
  --> k : ∀ (z : ℝ), |z - 0| ≤ T.k * (W.N * (2 * (gap a b * 4))) → V9.op T.σ T.υ T.ω T.k ↑z
  --> ⊢ |T.int g x y - 0| ≤ T.k * (W.N * (2 * (gap a b * 4)))
  tm! (h d_W).thin T a b; /-> this : |T.int g x y| ≤ T.k * W.N * (8 * gap a b) -/ al
theorem AdjO.adj (F : AdjO R W A B A' B' V) (h : B3 g W.N) (T : Test) {a b c d} (_ : Fix A T a) (_ : Fix B T b) (_ : Fix A' T c) (_ : Fix B' T d)
    (_ : Chk7 A) (_ : Chk7 B) (_ : Chk7 A') (_ : Chk7 B') (_ : V ⊨ T (T.int g a b)) : R ⊨ T (T.int g c d) := by
  cases F; get ⟨-, k⟩ := bSlivO.gen T (T.int g a b); apply k
  --> g1 g2 : TM;  bDis : Dis g1 A A' (K 4 0) O;  bDis' : Dis g2 B B' (K 4 0) g1;  bSlivO : SlivO R W g2 V
  --> k : ∀ (z : ℝ), |z - T.int g a b| ≤ T.k * (W.N * (2 * (gap B B' * 4 + gap A A' * 4))) → R.op T.σ T.υ T.ω T.k ↑z
  --> ⊢ |T.int g c d - T.int g a b| ≤ T.k * (W.N * (2 * (gap B B' * 4 + gap A A' * 4)))
  tm! h.thin T A A'; tm! h.thin T B B'; have := h.add T a c d; have := h.add T a b d; /-> this✝² : |T.int g a c| ≤ T.k * W.N * (8 * gap A A');  this✝¹ : |T.int g b d| ≤ T.k * W.N * (8 * gap B B');  this✝ : T.int g a c + T.int g c d = T.int g a d;  this : T.int g a b + T.int g b d = T.int g a d -/ al

theorem IntegO.gen (F : IntegO R Z A B E) (p : T.IsFix (fun s _ _ => A.rv s 0 0) a) (q : T.IsFix (fun s _ _ => B.rv s 0 0) b) (h : Z.has α) (x : ℝ)
    (e : E ⊨ T ↑(x-T.int α a b)) (ma : Any1 A := by tm) (mb : Any1 B := by tm) : R ⊨ T x := by
  cases F; obtain ⟨f, c, -, d⟩ := h.on T; have w := T.dω.mul (c.dk T.dσ T.dυ)
  --> a1 b1 Ha H J : TM;  d_a1 : Mad a1 (K 1 0) A O O;  d_b1 : Mad b1 (K 1 0) B O O;  k7_a : Chk7 A
  --> d_Ha : Back Ha a1 A O O;  k7_b : Chk7 B;  d_H : Back H b1 B (K (-1) 0) Ha;  d_J : AvgT J H
  --> d_z0 : Mad1 R J Z (K 1 0) E;  f : ℂ → ℂ;  c : Z.an T.σ T.υ f
  --> d : ∀ (t : ℝ), |t| ≤ 1 → f ↑t = ↑(T.on α t);  w : Dk (fun t => T.ω t * f t) (T.k * Z.N)
  have key {A a} (m : Any1 A) (k : Chk7 A) (p : T.IsFix (fun s _ _ => A.rv s 0 0) a) :
      Av (fun t => T.ω t*f t*∫ l : ℝ in 0..1, A.ev (T.σ t) 0 0/(1-l*t⁻¹*A.ev (T.σ t) 0 0)) (T.int α 0 a) := by
    have := T.dσ.1; have S := TM.an.self (T := T) ⟨by fp, fun _ => m.cx⟩ k.Chk
    --> this : ∀ (t : ℂ), ‖t‖ ≤ 1 → AnalyticAt ℂ T.σ t;  S : Self fun x => A.ev (T.σ x) 0 0
    have e (t : ℝ) (h : |t| ≤ 1) : A.ev (T.σ t) 0 0 = A.rv (rl T.σ t) 0 0 := rl_eq T.rσ h ▸ A.ev_re _ 0 0
    refine (between (a := fun _ => 0) ⟨by fp, by simp⟩ S (by simp [IsR]) (fun t h => by simp [e t h]) w.1).congr (fun _ _ => by ring_nf) ?_
    --> ⊢ ∫ (t : ℝ) in (fix fun x => 0).re..(fix fun x => A.ev (T.σ x) 0 0).re, T.ω ↑t * f ↑t = ↑(T.int α 0 a)
    rw [S.uniq (nr p.1.le) ((e a p.1.le).trans (congrArg _ p.2)), Self.uniq (x := 0) ⟨by fp, by simp⟩ (by simp) rfl, Test.int, ← intervalIntegral.integral_ofReal]
    --> ⊢ ∫ (t : ℝ) in Complex.re 0..(↑a).re, T.ω ↑t * f ↑t = ∫ (x : ℝ) in 0..a, ↑(rl T.ω x * T.on (cl3 α) x)
    exact intervalIntegral.integral_congr fun t m => by have h := in_le m z1 p.1.le; /-> t : ℝ;  m : t ∈ uIcc (Complex.re 0) (↑a).re;  h : |t| ≤ 1  ⊢ T.ω ↑t * f ↑t = ↑(rl T.ω t * T.on (cl3 α) t) -/ simp [rl_eq T.rω h, d t h, (T.inr h).cl]
  have C {A t} (m : Any1 A) (k : Chk7 A) (h : ‖t‖ = 1) : IntervalIntegrable (fun l : ℝ => A.ev (T.σ t) 0 0/(1-l*t⁻¹*A.ev (T.σ t) 0 0)) volume 0 1 :=
    (continuousOn_const.div (by fp) fun l i => (isUnit_one_sub_of_norm_lt_one (by
      --> p : T.IsFix (fun s x x_1 => A✝.rv s 0 0) a;  ma : Any1 A✝;  d_a1 : Mad a1 (K 1 0) A✝ O O
      --> k7_a : Chk7 A✝;  d_Ha : Back Ha a1 A✝ O O;  t : ℂ;  m : Any1 A;  k : Chk7 A;  h : ‖t‖ = 1;  l : ℝ
      --> i : l ∈ uIcc 0 1  ⊢ ‖↑l * t⁻¹ * A.ev (T.σ t) 0 0‖ < 1
      simp [h]; grw [in_le i z1 (by simp), one_mul]; exact k.Chk.c (T.inc h.le h.le) m.cx)).ne_zero).intervalIntegrable
  have bk {R X Y Z W s u t z w} (F : Back R X Y Z W) (_ : Mad X (K 1 0) Y O O) (k : Chk7 Y) (m : Any1 Y) (c : Z.cx s u t z) (d : W.cx s u t w) : R.cx s u t (Y.ev s 0 0/(1-t*Y.ev s 0 0)+z*w) :=
    (F.1 (x := fun _ => Y.ev s 0 0) k ⟨by fp, fun _ => m.cx⟩ (by fp) (by tm)).near (by simp [(av_const _).2]) c d
  have : J.op T.σ T.υ (fun t => T.ω t*f t) (T.k*Z.N) _ := op_of (((key mb k7_b q).sub (key ma k7_a p)).congr fun _ _ => (mul_sub ..).symm) fun t h => by
    --> t : ℂ;  h : ‖t‖ = 1
    --> ⊢ J.cx (T.σ t) (T.υ t) t⁻¹ ((∫ (l : ℝ) in 0..1, B.ev (T.σ t) 0 0 / (1 - ↑l * t⁻¹ * B.ev (T.σ t) 0 0)) - ∫ (l : ℝ) in 0..1, A.ev (T.σ t) 0 0 / (1 - ↑l * t⁻¹ * A.ev (T.σ t) 0 0))
    rw [← intervalIntegral.integral_sub (C mb k7_b h) (C ma k7_a h)]
    --> ⊢ J.cx (T.σ t) (T.υ t) t⁻¹ (∫ (x : ℝ) in 0..1, B.ev (T.σ t) 0 0 / (1 - ↑x * t⁻¹ * B.ev (T.σ t) 0 0) - A.ev (T.σ t) 0 0 / (1 - ↑x * t⁻¹ * A.ev (T.σ t) 0 0))
    exact d_J.1 (Measurable.aestronglyMeasurable (by fp)) fun l _ => conv _ _ (bk d_H d_b1 k7_b mb K.is.1 (bk d_Ha d_a1 k7_a ma O.is.1 O.is.1)) (by tmeq)
  --> this : J.op T.σ T.υ (fun t => T.ω t * f t) (T.k * Z.N) (↑(T.int α 0 b) - ↑(T.int α 0 a))
  tm; rw [← h.b3.add T 0 a b]; /-> ⊢ ↑(T.int α 0 a + T.int α a b) - ↑(T.int α 0 a) + ↑(x - T.int α a b) = ↑x -/ tmeq
theorem LeafO.res (F : LeafO R Z E A B) (h : B3 g M) (n : Near g (-1) 1 A B Z E) (θ o) (_ : Any1 A) (_ : Any1 B) (k : Chk7 A) (l : Chk7 B)
    (_ : Ld (o 8) A) (_ : Ld (o 9) B) (o10 : Ld (o 10) R) : Op θ g o := fun T _ => by
  --> ⊢ ∃ a b, Fix (o 8) T a ∧ Fix (o 9) T b ∧ (o 10).op T.σ T.υ T.ω T.k ↑(T.int g a b)
  cases F; get ⟨a, p, fa⟩ := k.Chk.fix T; get ⟨b, q, fb⟩ := l.Chk.fix T; obtain ⟨α, i, j⟩ := n; obtain ⟨f, _, _, m⟩ := bFlg.ex
  --> f0 f1 x0 k0 k1 g1 g2 g3 e1 e : TM;  bFlg : Flg f0 f1;  m_x0 : Any0 x0;  d_k0 : Mad k0 (K 4 0) f0 O O
  --> d_k1 : Mad k1 (K (1 / 2) 0) f1 O O;  bDis : Dis g1 A x0 k1 O;  bDis' : Dis g2 B x0 k1 g1
  --> bDis'' : Dis g3 A B k0 g2;  d_e1 : Noise e1 E g3 O O;  d_e : Mad e (K 2 0) e1 O O
  --> bIntegO : IntegO R Z A B e;  a : ℝ;  p : T.IsFix (fun s x x_1 => A.rv s 0 0) a;  fa : Fix A T a
  --> b : ℝ;  q : T.IsFix (fun s x x_1 => B.rv s 0 0) b;  fb : Fix B T b;  α : ℝ → ℝ → ℝ → ℝ;  i : Z.has α
  --> j : On (-1) 1 A B fun s u t => |g s u t - α s u t| ≤ E.N;  f : ℝ;  left : f0.is f
  --> left_1 : f1.is (1 - f);  m : f = 0 ∨ f = 1
  refine ⟨a, b, by tm, by tm, o10.op (bIntegO.gen p q i _ ?_)⟩
  --> ⊢ e.op T.σ T.υ T.ω T.k ↑(T.int g a b - T.int α a b)
  have : |a-b| ≤ 2*g3.N := by
    get r := g3.le in0; get u := re_gap A x0 (T.inr fa.1) fa.2 m_x0.is.re; get v := re_gap B x0 (T.inr fb.1) fb.2 m_x0.is.re; have := fa.gap fb k l
    --> r : |gap A B * (4 * f) + (gap B x0 * (1 / 2 * (1 - f)) + gap A x0 * (1 / 2 * (1 - f)))| ≤ g3.N
    --> u : |a - x0.v| ≤ gap A x0;  v : |b - x0.v| ≤ gap B x0;  this : |a - b| ≤ 8 * gap A B
    rcases m with rfl | rfl <;> al
  suffices e1 ⊨ T ↑((T.int g a b-T.int α a b)/2) by tm
  refine d_e1.op0 ?_; have k0 := T.dω.pos
  --> d_k0 : Mad k0✝ (K 4 0) f0 O O;  bDis'' : Dis g3 A B k0✝ g2;  k0 : 0 ≤ T.k
  --> ⊢ ‖↑((T.int g a b - T.int α a b) / 2)‖ ≤ T.k * (E.N * g3.N)
  grw [Complex.norm_real, Real.norm_eq_abs, abs_div, Test.int, Test.int, ← intervalIntegral.integral_sub (h.b1 T).ii (i.b3.b1 T).ii, int_le (M := T.k*E.N) fun t m => ?_, this, abs_two]; /-> ⊢ T.k * E.N * (2 * g3.N) / 2 ≤ T.k * (E.N * g3.N) -/ linarith
  --> t : ℝ;  m : t ∈ uIcc a b  ⊢ |rl T.ω t * T.on (cl3 g) t - rl T.ω t * T.on (cl3 α) t| ≤ T.k * E.N
  obtain ⟨u, v⟩ := j.at p q m
  --> u : InR (rl T.σ t) (rl T.υ t) t;  v : |g (rl T.σ t) (rl T.υ t) t - α (rl T.σ t) (rl T.υ t) t| ≤ E.N
  simp only [← mul_sub, Test.on, u.cl]; /-> ⊢ |rl T.ω t * (g (rl T.σ t) (rl T.υ t) t - α (rl T.σ t) (rl T.υ t) t)| ≤ T.k * E.N -/ exact norm_mul_le_of_le (α := ℝ) (T.dω.rl t) v

/-- A path in the parent gives a path in the child, by Lagrange inversion. -/
theorem Pull.ex (F : Pull R V Y Z) (e : Y.Ext φ y) (hk : Z.is k) (T : Test) (amp : ∀ z, ‖z‖ ≤ 1 → Self (fun t => φ (T.σ t,T.υ t,z)) → ‖kap fun t => φ (T.σ t,T.υ t,z)‖ ≤ k)
    (d : Der y J) (hJ : X.has J) (hg : B3 g M) (ok : T.ok θ) : ∃ U : Test, U.ok θ ∧ (∀ {I}, V ⊨ U I → R ⊨ T I) ∧
    (∀ {A : TM} {a}, |a| ≤ 1 → (∀ t, A.re (rl U.σ a) (rl U.υ a) t (U.on y a)) → Fix A T (U.on y a)) ∧
    ∀ {a b}, |a| < 1 → |b| < 1 → T.int g (U.on y a) (U.on y b) = U.int (fun s u t => g s u (y s u t)*J s u t) a b := by
  cases F; have aσ := T.dσ.1; have aυ := T.dυ.1; have aω := T.dω.1
  --> Vt dV e_1 : TM;  m_Vt : Any7 Vt;  d_dV : Mad dV (K 1 0) V (K (-1) 0) Vt;  d_e : Noise e_1 dV Z O O
  --> k7_Y : Chk7 Y;  d_z0 : Back R Vt Y (K 1 0) e_1;  aσ : ∀ (t : ℂ), ‖t‖ ≤ 1 → AnalyticAt ℂ T.σ t
  --> aυ : ∀ (t : ℂ), ‖t‖ ≤ 1 → AnalyticAt ℂ T.υ t;  aω : ∀ (t : ℂ), ‖t‖ ≤ 1 → AnalyticAt ℂ T.ω t
  have F (z) (h : ‖z‖ ≤ 1) : Fam (fun q : ℂ × ℂ => φ (T.σ q.2,T.υ q.2,q.1)) z := fun t i => ⟨by have := e.1 (_,_,_) (T.dσ.2 t i) (T.dυ.2 t i) h; fp, k7_Y.Chk.c (T.inc i h) e.2⟩
  let Φ z := fix fun t => φ (T.σ t,T.υ t,z)
  let κ z := kap fun t => φ (T.σ t,T.υ t,z)
  have S (z h) : Self fun t => φ (T.σ t,T.υ t,z) := (F z h).self
  have re (z : ℝ) (h : |z| ≤ 1) : ∃ t : ℝ, |t| < 1 ∧ Φ z = t ∧ κ z = (κ z).re ∧ _ := (S z (nr h)).real fun t i => by simp [rl_eq T.rσ i, rl_eq T.rυ i, e.3 ⟨T.dσ.rl t, T.dυ.rl t, h⟩]
  --> re : ∀ (z : ℝ), |z| ≤ 1 → ∃ t, |t| < 1 ∧ Φ ↑z = ↑t ∧ κ ↑z = ↑(κ ↑z).re ∧ ∀ (x : ℝ), |x| ≤ 1 → (x ≤ (φ (T.σ ↑x, T.υ ↑x, ↑z)).re → x ≤ t) ∧ ((φ (T.σ ↑x, T.υ ↑x, ↑z)).re ≤ x → t ≤ x)
  have dk {f k} (h : Dk f k) : Dk (fun z => f (Φ z)) k := ⟨fun z i => (h.1 _ (S z i).spec.1).comp_of_eq (F z i).an rfl, fun z i => h.2 _ (S z i).spec.1⟩
  have ir {f} (h : IsR f) : IsR fun z => f (Φ z) := fun z i => by obtain ⟨t, a, b, -⟩ := re z i; /-> f : ℂ → ℂ;  h : IsR f;  z : ℝ;  i : |z| ≤ 1;  t : ℝ;  a : |t| < 1;  b : Φ ↑z = ↑t  ⊢ (fun z => f (Φ z)) ↑z = ↑((fun z => f (Φ z)) ↑z).re -/ simpa only [b] using h t a.le
  let U : Test := ⟨_, _, _, _, dk T.dσ, dk T.dυ, (dk T.dω).mul (g := κ) ⟨fun z h => (F z h).kap, fun z h => amp z h (S z h)⟩, ir T.rσ, ir T.rυ, fun z i => by
    --> z : ℝ;  i : |z| ≤ 1  ⊢ T.ω (Φ ↑z) * κ ↑z = ↑(T.ω (Φ ↑z) * κ ↑z).re
    obtain ⟨t, a, b, c, -⟩ := re z i; rw [b, c, T.rω t a.le]; /-> t : ℝ;  a : |t| < 1;  b : Φ ↑z = ↑t;  c : κ ↑z = ↑(κ ↑z).re  ⊢ ↑(T.ω ↑t).re * ↑(κ ↑z).re = ↑(↑(T.ω ↑t).re * ↑(κ ↑z).re).re -/ norm_cast⟩
  have yl {a} (h : |a| ≤ 1) : |U.on y a| ≤ 1 := (k7_Y.Chk.r (U.inr h) e.has.re).le
  have ye (a : ℝ) (h : |a| ≤ 1) : Φ a = U.on y a := (S a (nr h)).spec.2.symm.trans ((e.on U).2 a h)
  have yr {a} (h : |a| ≤ 1) (f) : rl f (U.on y a) = rl (fun z => f (Φ z)) a := by rw [rl, rl, cl_eq h, cl_eq (yl h), ye a h]
  refine ⟨U, ⟨ok.1, fun z h => ?_⟩, fun {I} v => ?_, fun h a => ⟨yl h, by rw [yr h, yr h]; apply a⟩, fun {a b} i j => ?_⟩
  --> z : ℂ;  h : ‖z‖ ≤ 1  ⊢ θ * ‖U.ω z‖ ≤ U.k
  · rw [norm_mul, ← mul_assoc]; /-> ⊢ θ * ‖T.ω (Φ z)‖ * ‖κ z‖ ≤ U.k -/ exact mul_le_mul (ok.2 _ (S z h).spec.1) (amp z h (S z h)) (by simp) T.dω.pos
  --> I : ℂ;  v : V.op U.σ U.υ U.ω U.k I  ⊢ R.op T.σ T.υ T.ω T.k I
  · get p := dV.op U.σ U.υ U.ω U.k
    --> p : dV.op U.σ U.υ U.ω U.k (I + -Vt.lin U.σ U.υ U.ω)
    have : e_1 ⊨ T (I-Vt.lin U.σ U.υ U.ω) := d_e.op0 ((p.le U.dσ U.dυ U.dω).trans (by have := T.dω.pos; grw [← hk.re.le in0, ← le_abs_self k]; /-> this : 0 ≤ T.k  ⊢ U.k * dV.N ≤ T.k * (dV.N * k) -/ linarith))
    intro a b c
    --> a : Dk T.σ 1;  b : Dk T.υ 1;  c : Dk T.ω T.k  ⊢ ‖I - R.lin T.σ T.υ T.ω‖ ≤ T.k * R.e
    refine le_of_eq_of_le (by simp) ((fm1_of fun t i => d_z0.1 (y := fun z => φ (T.σ t,T.υ t,z)) k7_Y ⟨fun z h => by have := e.1 (_,_,_) i.1 i.2 h; fp, fun _ => e.2⟩ (fun z h => by have := ne0 h; fp) (fun _ => Vt.ev_cx) i).near
      (I := Vt.lin U.σ U.υ U.ω) (x := Vt.lin U.σ U.υ U.ω) K.is this a b c ?_ (by simp))
    --> ⊢ Av (fun t => T.ω t * av fun z => Vt.ev (T.σ t) (T.υ t) z⁻¹ / (1 - t⁻¹ * φ (T.σ t, T.υ t, z))) (Vt.lin U.σ U.υ U.ω)
    refine ((Vt.av U.dσ U.dυ U.dω).swap (k := fun t z => T.ω t*Vt.ev (T.σ t) (T.υ t) z⁻¹/(1-t⁻¹*φ (T.σ t,T.υ t,z)))
      (fun z h => ((S z h.le).res (by fp)).congr (fun _ _ => rfl) (by ring)) fun t z i h => ?_).congr fun t _ => by simp only [mul_div_assoc]; /-> t : ℂ;  x✝ : ‖t‖ = 1  ⊢ (av fun z => T.ω t * (Vt.ev (T.σ t) (T.υ t) z⁻¹ / (1 - t⁻¹ * φ (T.σ t, T.υ t, z)))) = … -/ exact Real.circleAverage_smul (a := T.ω t)
    --> t z : ℂ;  i : ‖t‖ = 1;  h : ‖z‖ = 1
    --> ⊢ ContinuousAt (fun q => T.ω q.1 * Vt.ev (T.σ q.1) (T.υ q.1) q.2⁻¹ / (1 - q.1⁻¹ * φ (T.σ q.1, T.υ q.1, q.2))) (t, z)
    have := ne0 i; have := ne0 h; have := Complex.ne_zero_of_re_pos ((S z h.le).pos i); have := (e.1 (_,_,_) (a.2 t i.le) (b.2 t i.le) h.le).continuousAt; /-> this✝² : t ≠ 0;  this✝¹ : z ≠ 0;  this✝ : 1 - t⁻¹ * φ (T.σ t, T.υ t, z) ≠ 0;  this : ContinuousAt φ (T.1 t, T.2 t, z) -/ fp
  --> a b : ℝ;  i : |a| < 1;  j : |b| < 1
  have := e.has.cont; have := hJ.cont; have := U.dσ.cont; have := U.dυ.cont; have := Dk.cont (f := κ) ⟨fun z h => (F z h).kap, fun z h => amp z h (S z h)⟩
  --> this✝³ : Continuous fun p => cl3 y p.1 p.2.1 p.2.2
  --> this✝² : Continuous fun p => cl3 J p.1 p.2.1 p.2.2;  this✝¹ : Continuous (rl U.σ)
  --> this✝ : Continuous (rl U.υ);  this : Continuous (rl κ)
  have cy {g t} (h : |t| ≤ 1) : U.on (cl3 g) t = U.on g t := (U.inr h).cl
  rw [← cy i.le, ← cy j.le]
  --> ⊢ T.int g (U.on (cl3 y) a) (U.on (cl3 y) b) = U.int (fun s u t => g s u (y s u t) * J s u t) a b
  refine ((hg.b1 T).subst (φ := U.on (cl3 y)) (ψ := fun t => rl κ t*U.on (cl3 J) t) (by unfold Test.on; fp) (by unfold Test.on; fp) fun t m => ?_).trans (intervalIntegral.integral_congr fun t m => ?_) <;>
    have h := in_lt m i j <;> have u := U.inr h.le <;> have r := rl_eq (f := κ) (fun z i => (re z i).elim fun _ h => h.2.2.1) h.le
  --> t : ℝ;  m : t ∈ uIcc a b;  h : |t| < 1;  u : InR (rl U.σ t) (rl U.υ t) t;  r : κ ↑t = ↑(rl κ t)
  --> ⊢ HasDerivAt (U.on (cl3 y)) (rl κ t * U.on (cl3 J) t) t
  · have p := (AnalyticAt.differentiableAt (𝕜 := ℂ) (f := fun z => φ (rl U.σ t,rl U.υ t,z)) (x := t) (by have := e.1 (_,_,_) u.c.1 u.c.2 u.c.3; fp)).hasDerivAt
    --> p : HasDerivAt (fun z => φ (↑(rl U.σ t), ↑(rl U.υ t), z)) (deriv (fun z => φ (↑(rl U.σ t), ↑(rl U.υ t), z)) ↑t) ↑t
    obtain ⟨v, w⟩ := der_cast p h fun z i => e.3 ⟨u.1, u.2, i⟩
    --> v : HasDerivAt (y (rl U.σ t) (rl U.υ t)) (deriv (fun z => φ (↑(rl U.σ t), ↑(rl U.υ t), z)) ↑t).re t
    --> w : deriv (fun z => φ (↑(rl U.σ t), ↑(rl U.υ t), z)) ↑t = ↑(deriv (fun z => φ (↑(rl U.σ t), ↑(rl U.υ t), z)) ↑t).re
    rw [w, v.unique (d _ _ _ u.1 u.2 h), ← rl_eq U.rσ h.le, ← rl_eq U.rυ h.le] at p
    --> p : HasDerivAt (fun z => φ (U.σ ↑t, U.υ ↑t, z)) ↑(J (rl U.σ t) (rl U.υ t) t) ↑t
    exact (der_cast ((F t u.c.3).der p) h fun z i => cy (g := y) i ▸ ye z i).1.congr_deriv (by rw [cy h.le]; change (κ t*_).re = _; /-> ⊢ (κ ↑t * ↑(J (rl U.σ t) (rl U.υ t) t)).re = rl κ t * U.on J t -/ simp [r])
  --> t : ℝ;  m : t ∈ uIcc a b;  h : |t| < 1;  u : InR (rl U.σ t) (rl U.υ t) t;  r : κ ↑t = ↑(rl κ t)
  --> ⊢ rl T.ω (U.on (cl3 y) t) * T.on (cl3 g) (U.on (cl3 y) t) * (rl κ t * U.on (cl3 J) t) = rl U.ω t * U.on (cl3 fun s u t => g s u (y s u t) * J s u t) t
  · have : rl U.ω t = rl (fun z => T.ω (Φ z)) t*rl κ t := by rw [rl, rl, cl_eq h.le]; change (_*κ t).re = _; /-> ⊢ (T.ω (Φ ↑t) * κ ↑t).re = (T.ω (Φ ↑t)).re * rl κ t -/ simp [r]
    rw [cy h.le, cy h.le, cy h.le, Test.on, Test.on, (T.inr (yl h.le)).cl, yr h.le, yr h.le, yr h.le, this]; /-> ⊢ rl (fun z => T.ω (Φ z)) t * g (rl (fun z => T.σ (Φ z)) t) (rl (fun z => T.υ (Φ z)) t) (U.on y t) * (rl κ t * U.on J t) = rl (fun z => T.ω (Φ z)) t * rl κ t * U.on (fun s u t => g s u (y s u t) * J s u t) t -/ ring

theorem FBackO.res (F : FBackO i o) (hg : B3 g M) (h : BdO (i 1) g') (p : FwO g g' (i 1)) (q : Op θ g' (i 2)) : Op θ g o := fun T ok => by
  --> ⊢ ∃ a b, Fix (o 8) T a ∧ Fix (o 9) T b ∧ (o 10).op T.σ T.υ T.ω T.k ↑(T.int g a b)
  obtain ⟨y, J, Z, ⟨φ, e⟩, j, d, p⟩ := p; cases F; get hk := amp.is; have e := d_Y.Ext e
  --> y J : ℝ → ℝ → ℝ → ℝ;  Z : TM;  φ : ℂ × ℂ × ℂ → ℂ;  e✝ : (i 1 16).Ext φ y;  j : Z.has J;  d : Der y J
  --> p : ∀ (T : Test), ∃ a b f, Fix (i 1 13) T a ∧ Fix (i 1 14) T b ∧ (i 1 15).is f ∧ (∀ (t : ℝ), (i 1 8).re (rl T.σ a) (rl T.υ a) t (T.on y a)) ∧ (∀ (t : ℝ), (i 1 9).re (rl T.σ b) (rl T.υ b) t (T.on y b)) ∧ (i 1 10).op T.σ T.υ T.ω T.k ↑(T.int (fun s u t => g s u (y s u t) * J s u t) a b - f * T.int g' a b)
  --> W Aa Ab Ba Bb Vc Va f VF V1 Ra Rb Y Y0 dY v15 ro om k v19 v20 amp V9 : TM;  d_W : Ld W (i 1 5)
  --> d_Aa : Ld Aa (i 2 8);  d_Ab : Ld Ab (i 2 9);  k7_Aa : Chk7 Aa;  k7_Ab : Chk7 Ab
  --> d_Ba : Ld Ba (i 1 13);  d_Bb : Ld Bb (i 1 14);  k7_Ba : Chk7 Ba;  k7_Bb : Chk7 Bb
  --> d_Vc : Ld Vc (i 2 10);  bAdjO : AdjO Va W Aa Ab Ba Bb Vc;  d_f : Ld f (i 1 15);  d_VF : Ld VF (i 1 10)
  --> d_V1 : Mad V1 f Va (K 1 0) VF;  d_Ra : Ld Ra (i 1 8);  d_Rb : Ld Rb (i 1 9);  k7_Ra : Chk7 Ra
  --> k7_Rb : Chk7 Rb;  o8 : Ld (o 8) Ra;  o9 : Ld (o 9) Rb;  d_Y : Ld Y (i 1 16);  m_Y0 : Any4 Y0
  --> d_dY : Mad dY (K 1 0) Y (K (-1) 0) Y0;  d_v15 : Nrm v15 dY (K 1 0) O O
  --> d_ro : Nrm ro Y0 (K 1 0) (K 1 0) v15;  k_ro : Chk ro;  d_om : Mad om (K 1 0) (K 1 0) (K (-1) 0) ro
  --> bRcp : Rcp k om (K (1 / 2) 0);  d_v19 : Noise v19 dY k O O;  d_v20 : Mad v20 k v19 O O
  --> d_amp : Mad amp (K 4 0) v20 (K 1 0) (K 1 0);  bPull : Pull V9 V1 Y amp;  o10 : Ld (o 10) V9
  --> hk : amp.is (4 * (1 / 2 / (1 + -(Y0.N + dY.N)) * (dY.N * (1 / 2 / (1 + -(Y0.N + dY.N))))) + 1)
  --> e : Y.Ext φ y
  obtain ⟨U, ok, u, v, w⟩ := bPull.ex e hk T (fun z i S => by
    --> h : BdO (i✝ 1) g';  q : Op θ g' (i✝ 2);  e✝ : (i✝ 1 16).Ext φ y
    --> p : ∀ (T : Test), ∃ a b f, Fix (i✝ 1 13) T a ∧ Fix (i✝ 1 14) T b ∧ (i✝ 1 15).is f ∧ (∀ (t : ℝ), (i✝ 1 8).re (rl T.σ a) (rl T.υ a) t (T.on y a)) ∧ (∀ (t : ℝ), (i✝ 1 9).re (rl T.σ b) (rl T.υ b) t (T.on y b)) ∧ (i✝ 1 10).op T.σ T.υ T.ω T.k …
    --> d_W : Ld W (i✝ 1 5);  d_Aa : Ld Aa (i✝ 2 8);  d_Ab : Ld Ab (i✝ 2 9);  d_Ba : Ld Ba (i✝ 1 13)
    --> d_Bb : Ld Bb (i✝ 1 14);  d_Vc : Ld Vc (i✝ 2 10);  d_f : Ld f (i✝ 1 15);  d_VF : Ld VF (i✝ 1 10)
    --> d_Ra : Ld Ra (i✝ 1 8);  d_Rb : Ld Rb (i✝ 1 9);  d_Y : Ld Y (i✝ 1 16);  z : ℂ;  i : ‖z‖ ≤ 1
    --> S : Self fun t => φ (T.σ t, T.υ t, z)
    --> ⊢ ‖kap fun t => φ (T.σ t, T.υ t, z)‖ ≤ 4 * (1 / 2 / (1 + -(Y0.N + dY.N)) * (dY.N * (1 / 2 / (1 + -(Y0.N + dY.N))))) + 1
    get r := k_ro.r in0; have r := (abs_lt.1 r).2; have y0 := (m_Y0.cx.le (T.inc i i)); have : 0 ≤ dY.N := by positivity
    --> r✝ : |Y0.N + dY.N| < 1;  r : Y0.N + dY.N < 1;  y0 : ‖Y0.ev 0 0 z‖ ≤ Y0.N
    have := ((S.res (f := fun _ => 1) (by fp)).sub (((dk_const y0).self (by linarith)).res (f := fun _ => 1) (by fp))).le (K := dY.N/((1-(Y0.N+dY.N))*(1-(Y0.N+dY.N)))) fun t h => by
      --> t : ℂ;  h : ‖t‖ = 1
      --> ⊢ ‖1 / (1 - t⁻¹ * φ (T.σ t, T.υ t, z)) - 1 / (1 - t⁻¹ * Y0.ev 0 0 z)‖ ≤ dY.N / ((1 - (Y0.N + dY.N)) * (1 - (Y0.N + dY.N)))
      have a : ‖φ (T.σ t,T.υ t,z)-Y0.ev 0 0 z‖ ≤ dY.N := TM.cx.le (by tm) (T.inc h.le i)
      have b (x : ℂ) (a : ‖x‖ ≤ Y0.N+dY.N) : 1-(Y0.N+dY.N) ≤ ‖1-t⁻¹*x‖ := by grw [← norm_sub_norm_le, ← a]; /-> ⊢ 1 - ‖x‖ ≤ ‖1‖ - ‖t⁻¹ * x‖ -/ simp [h]
      have c := b _ ((norm_le_insert' ..).trans (add_le_add y0 a)); have b := b _ (y0.trans (by linarith)); have r := sub_pos.2 r
      --> c : 1 - (Y0.N + dY.N) ≤ ‖1 - t⁻¹ * φ (T.σ t, T.υ t, z)‖
      --> b : 1 - (Y0.N + dY.N) ≤ ‖1 - t⁻¹ * Y0.ev 0 0 z‖;  r : 0 < 1 - (Y0.N + dY.N)
      rw [div_sub_div _ _ (norm_pos_iff.1 (r.trans_le c)) (norm_pos_iff.1 (r.trans_le b)), norm_div, norm_mul]; gcongr; /-> ⊢ ‖1 * (1 - t⁻¹ * Y0.ev 0 0 z) - (1 - t⁻¹ * φ (T.σ t, T.υ t, z)) * 1‖ ≤ dY.N -/ simpa [← mul_sub, h]
    --> this : ‖(kap fun t => φ (T.σ t, T.υ t, z)) * 1 - (kap fun x => Y0.ev 0 0 z) * 1‖ ≤ dY.N / ((1 - (Y0.N + dY.N)) * (1 - (Y0.N + dY.N)))
    grw [norm_le_insert' _ (kap fun _ => Y0.ev 0 0 z), ← mul_one (kap _), ← mul_one (kap fun t => φ _), this]
    --> ⊢ ‖(kap fun x => Y0.ev 0 0 z) * 1‖ + dY.N / ((1 - (Y0.N + dY.N)) * (1 - (Y0.N + dY.N))) ≤ …
    simp only [kap, deriv_const, ← sub_eq_add_neg]; generalize 1-(Y0.N+dY.N) = x; simp; apply le_of_eq; ring) d j hg ok
  --> U : Test;  ok : U.ok θ;  u : ∀ {I : ℂ}, V1.op U.σ U.υ U.ω U.k I → V9.op T.σ T.υ T.ω T.k I
  --> v : ∀ {A : TM} {a : ℝ}, |a| ≤ 1 → (∀ (t : ℝ), A.re (rl U.σ a) (rl U.υ a) t (U.on y a)) → Fix A T (U.on y a)
  --> w : ∀ {a b : ℝ}, |a| < 1 → |b| < 1 → T.int g (U.on y a) (U.on y b) = U.int (fun s u t => g s u (y s u t) * J s u t) a b
  obtain ⟨a, b, f, fa, fb, _, _, _, _⟩ := p U; obtain ⟨_, _, _, _, _⟩ := q U ok
  --> d_f : Ld f✝ (i 1 15);  d_V1 : Mad V1 f✝ Va (K 1 0) VF;  a b f : ℝ;  fa : Fix (i 1 13) U a
  --> fb : Fix (i 1 14) U b;  left : (i 1 15).is f
  --> left_1 : ∀ (t : ℝ), (i 1 8).re (rl U.σ a) (rl U.υ a) t (U.on y a)
  --> left_2 : ∀ (t : ℝ), (i 1 9).re (rl U.σ b) (rl U.υ b) t (U.on y b)
  --> right : (i 1 10).op U.σ U.υ U.ω U.k ↑(U.int (fun s u t => g s u (y s u t) * J s u t) a b - f * U.int g' a b)
  --> w_1 w_2 : ℝ;  left_3 : Fix (i 2 8) U w_1;  left_4 : Fix (i 2 9) U w_2
  --> right_1 : (i 2 10).op U.σ U.υ U.ω U.k ↑(U.int g' w_1 w_2)
  tm! bAdjO.adj (h d_W) U; refine ⟨_, _, v fa.1 (by tm), v fb.1 (by tm), o10.op (u ?_)⟩
  --> this : Va.op U.σ U.υ U.ω U.k ↑(U.int g' a b)
  --> ⊢ V1.op U.σ U.υ U.ω U.k ↑(T.int g (U.on y a) (U.on y b))
  rw [w (k7_Ba.Chk.r (U.inr fa.1) (by tm)) (k7_Bb.Chk.r (U.inr fb.1) (by tm))]; /-> ⊢ V1.op U.σ U.υ U.ω U.k ↑(U.int (fun s u t => g s u (y s u t) * J s u t) a b) -/ tm

end LG
end
/-! The frames that follow one flight. -/
noncomputable section
namespace LG
opts
open Set Real
variable {n y m c1 ch sh cn sn ir w DP rho i1 ly F c r P C S K2 c2 r2 i4 Y h2 cc Lc Jo Pd DY q J WJ d D W Ya Yb a b cc1 y1 y2 y4 y5 Qa Qb A d2 D2 Kf Kp Kx Kn : TM} {x : St}

theorem Flight.ex (bFlight : Flight c2 r2 i4 Y h2 cc Lc Jo P C S m ch sh cn sn ir w DP rho i1 ly F) (bCanon : Canon n y m c1 ch sh cn sn ir w DP rho i1 ly F c r P C S K2)
    (x : St) (_ : c.is x.c) (_ : r.is x.r) (_ : P.has x.P) (sC : Ser C (aC 0)) (sS : Ser S (aC 1)) (_ : K2.is (1/(2*π))) :
    ∃ (k yy : ℤ) (γ : ℝ) (z j α θ : R3), γ = x.c+k/4 ∧ α = (fun s u t => 2*π*(γ+x.r*z s u t)) ∧ θ = (fun s u t => π*(γ+x.r*z s u t)+π*(c2.v+r2.v*t)) ∧
      (yy = 0 ∨ yy = 1 ∨ yy = -1) ∧ (0:ℝ) < n.int ∧
      (∀ s u t, |s| ≤ 1 → |u| ≤ 1 → |t| < 1 → HasDerivAt (z s u) (j s u t) t ∧ Fly (n.int,yy) (α s u) (fun t => x.P s u (z s u t)) (θ s u) t) ∧
      y.is yy ∧ c1.is γ ∧ c2.is c2.v ∧ r2.is r2.v ∧ i1.is (1/n.int) ∧ i4.is (1/(4*n.int)) ∧ Y.has z ∧ Jo.has j ∧ sn.has (fun _ _ t => sin (2*π*(γ+x.r*t))) ∧
      h2.has (fun s u t => sin (θ s u t)) ∧ cc.has (fun s u t => cos (θ s u t)) ∧ Lc.has fun s u t => (5*dot (n.int,yy) (α s u t)-cos (θ s u t))/(4*n.int) := by
  canon; cases bFlight
  --> k nr rt v5 v9 v10 DP0 v20 v22 v23 : TM;  m_k : Any0 k;  m_n : Any0 n;  bTrit : Trit y;  m_nr : Any0 nr
  --> d_rt : Mad rt r (K 1 65536) O O;  d_v5 : Scale v5 (K (1 / 4) 0) k;  d_c1 : Mad c1 (K 1 0) c (K 1 0) v5
  --> bCs : Cs ch sh c1 rt C S;  d_v9 : Mad v9 (K 2 0) sh O O;  d_v10 : Mad v10 (K (-1) 0) v9 O O
  --> d_cn : Mad cn v10 sh (K 1 0) (K 1 0);  d_sn : Mad sn v9 ch O O;  bInver : Inver m ir r (K 1 0)
  --> d_w : Mad w ir K2 O O;  d_DP0 : Deriv DP0 P nr;  d_DP : Scale DP DP0 m;  bRecip : Recip rho nr
  --> bRecip' : Recip i1 n;  d_v20 : Mad v20 (K (5 / 4) 0) i1 O O;  d_ly : Mad ly y v20 O O
  --> d_v22 : Mad v22 (K (-(5 / 4)) 0) sn ly cn;  d_v23 : Mad v23 (K (1 / 2) 0) i1 O O
  --> d_F : Mad F v23 P (K 1 0) v22;  yy : ℤ;  hy : y.is ↑yy;  y3 : yy = 0 ∨ yy = 1 ∨ yy = -1;  r0 : x.r ≠ 0
  --> m0 : ↑m.int ≠ 0;  hir : ir.is (1 / (x.r * ↑m.int));  n0 : 0 < ↑n.int;  p0 : 0 < π;  γ : ℝ
  --> eγ : γ = x.c + ↑k.int / 4;  hc1 : c1.is γ;  hch : ch.has fun s u t => cos (π * (γ + x.r * t))
  --> hsh : sh.has fun s u t => sin (π * (γ + x.r * t))
  --> hcn : cn.has fun x_1 x_2 t => cos (2 * π * (γ + x.r * t))
  --> hsn : sn.has fun x_1 x_2 t => sin (2 * π * (γ + x.r * t));  pf : ℂ × ℂ × ℂ → ℂ;  eP : P.Ext pf x.P
  --> pf' : ℂ × ℂ × ℂ → ℂ;  p' : ℝ → ℝ → ℝ → ℝ;  dP : Der x.P p'
  --> dPc : ∀ {s u t : ℂ}, In s u t → HasDerivAt (fun z => pf (s, u, z)) (pf' (s, u, t)) t
  --> slp : Slp DP rho (fun x => pf' x * ↑m.int) fun s u t => p' s u t * ↑m.int
  --> kr rt_1 cb sb v7 v8 v9_1 L v11 v12 Y1 nq v15 v16 v17 v18 v19 v20_1 dl e Yb v24 v25 v26 v27 DPb v29 rh krh Y2 v34 v35 DPY Pi gk g v43 v44 v46 kP kp v49 kL : TM
  --> m_c2 : Any0 c2;  m_r2 : Any0 r2;  d_kr : Mad kr (K 1 0) (K 1 0) (K (-1) 0) r2;  k_kr : Chk kr
  --> d_rt_1 : Mad rt_1 r2 (K 1 65536) O O;  bCs_1 : Cs cb sb c2 rt_1 C S
  --> d_i4 : Mad i4 (K (1 / 4) 0) i1 O O;  d_v7 : Mad v7 (K (-1) 0) sb O O
  --> d_v8 : Mad v8 (K (1 / 2) 0) i1 O O;  d_v9_1 : Mad v9_1 (K (-1) 0) i4 O O
  --> d_L : Mad L (K (5 / 4) 0) cn ly sn;  d_v11 : Mad v11 (K (-1) 0) w O O;  d_v12 : Mad v12 v11 v8 O O
  --> m_Y1 : Any7 Y1;  m_nq : Any7 nq;  k_Y1 : Chk Y1;  d_v15 : CompT v15 ch Y1 O O
  --> d_v16 : CompT v16 sh Y1 O O;  d_v17 : Mad v17 sb v15 cb v16;  d_v18 : CompT v18 F Y1 v8 v17
  --> d_v19 : Scale v19 v18 m;  d_v20_1 : Mad v20_1 v11 nq O O;  d_dl : Mad dl v20_1 v19 O O
  --> d_e : Nrm e dl (K 2 0) (K 1 0) (K (1 / 18014398509481984) 0);  d_Yb : Noise Yb e (K 1 0) (K 1 0) Y1
  --> k_Yb : Chk Yb;  d_v24 : CompT v24 ch Yb O O;  d_v25 : CompT v25 sh Yb O O
  --> d_v26 : Mad v26 cb v24 v7 v25;  d_v27 : CompT v27 L Yb v9_1 v26;  bSlope : Slope DPb DP rho Yb
  --> d_v29 : Mad v29 v12 DPb (K 1 0) v27;  d_rh : Mad rh nq v29 (K 1 0) (K 1 0)
  --> d_krh : Noise krh rh (K 2 0) O O;  k_krh : Chk krh;  d_Y2 : Mad Y2 (K 1 0) Y1 (K 1 0) dl
  --> d_Y : Noise Y rh e (K 1 0) Y2;  k_Y : Chk Y;  d_v34 : CompT v34 ch Y O O;  d_v35 : CompT v35 sh Y O O
  --> d_h2 : Mad h2 sb v34 cb v35;  d_cc : Mad cc cb v34 v7 v35;  d_Lc : CompT Lc L Y v9_1 cc
  --> bSlope' : Slope DPY DP rho Y;  d_Pi : Mad Pi v12 DPY (K 1 0) Lc;  d_gk : Mad gk i4 ir O O
  --> bRcp : Rcp g Pi gk;  d_v43 : Mad v43 r2 cc O O;  d_v44 : Mad v44 v43 g O O;  d_Jo : Scale Jo v44 m
  --> d_v46 : CompT v46 P Y O O;  d_kP : Mad kP (K (13 / 16) 0) v46 O O;  k_kP : Chk kP
  --> d_kp : Mad kp w DPY O O;  k_kp : Chk kp;  d_v49 : CompT v49 L Y O O
  --> d_kL : Mad kL (K (-(1 / 2)) 0) v49 (K 1 0) (K 1 0);  k_kL : Chk kL
  have c (s u t) := bCs.c2 s u t sC sS hc1.1 (y := x.r*t) (by tm); have d (s u t) := bCs_1.c2 s u t sC sS m_c2.is.1 (y := r2.v*t) (by tm)
  --> x✝³ : c✝.is x.c;  d_c1 : Mad c1 (K 1 0) c✝ (K 1 0) v5
  --> c : ∀ (s u t : ℂ), ch.cx s u t (Complex.cos (↑π * (↑γ + ↑x.r * t))) ∧ sh.cx s u t (Complex.sin (↑π * (↑γ + ↑x.r * t)))
  --> d : ∀ (s u t : ℂ), cb.cx s u t (Complex.cos (↑π * (↑c2.v + ↑r2.v * t))) ∧ sb.cx s u t (Complex.sin (↑π * (↑c2.v + ↑r2.v * t)))
  simp only [forall_and] at c d; cases c; cases d; get ⟨_, _⟩ := bCs_1.ex
  --> c : TM;  d_c1 : Mad c1 (K 1 0) c (K 1 0) v5
  --> left : ∀ (x_1 x_2 x_3 : ℂ), ch.cx x_1 x_2 x_3 (Complex.cos (↑π * (↑γ + ↑x.r * x_3)))
  --> right : ∀ (x_1 x_2 x_3 : ℂ), sh.cx x_1 x_2 x_3 (Complex.sin (↑π * (↑γ + ↑x.r * x_3)))
  --> left_1 : ∀ (x x_1 x_2 : ℂ), cb.cx x x_1 x_2 (Complex.cos (↑π * (↑c2.v + ↑r2.v * x_2)))
  --> right_1 : ∀ (x x_1 x_2 : ℂ), sb.cx x x_1 x_2 (Complex.sin (↑π * (↑c2.v + ↑r2.v * x_2)))
  --> left_2 : cb.has fun s u t => cos (π * (c2.v + r2.v * t))
  --> right_2 : sb.has fun s u t => sin (π * (c2.v + r2.v * t))
  obtain ⟨ε, e0, e1, he⟩ : ∃ ε, 0 < ε ∧ 2*dl.N < ε ∧ e.is ε := ⟨2*dl.N+1/2^54, by positivity, by simp, by tm⟩
  have e2 := le_of_abs_le (he.re.le in0)
  --> e2 : ε ≤ e.N
  have ball {s u t z} (h : ‖z-Y1.ev s u t‖ ≤ ε) : Yb.cx s u t z := d_Yb.gen 1 (Y1.ev s u t) (by grw [← (K.is (c := 1)).re.le in0, ← e2]; /-> s u t z : ℂ;  h : ‖z - Y1.ev s u t‖ ≤ ε  ⊢ ‖z - 1 * Y1.ev s u t‖ ≤ ε * |1| -/ simpa)
  have yb {s u t z} (i : In s u t) (h) := k_Yb.c i (@ball s u t z h)
  --> yb : ∀ {s u t z : ℂ}, In s u t → ‖z - Y1.ev s u t‖ ≤ ε → ‖z‖ < 1
  let H (p : ℂ × ℂ × ℂ) (z : ℂ) : ℂ := let a : ℂ := π*(γ+x.r*z); pf (p.1,p.2.1,z)+(a+π*(c2.v+r2.v*p.2.2)).sin-5/2*(n.int*(2*a).sin-yy*(2*a).cos)
  obtain ⟨κ, κ0, eκ⟩ : ∃ κ : ℝ, κ ≠ 0 ∧ κ = -(1/(x.r*m.int)/(2*π)/(2*n.int)*m.int) := ⟨_, neg_ne_zero.2 (by positivity), rfl⟩
  have Hr {s u t z : ℝ} (i : InR s u t) (h : |z| < 1) : H (s,u,t) z = ↑(sin (π*(γ+x.r*z)+π*(c2.v+r2.v*t))-HH (n.int,yy) (2*π*(γ+x.r*z)) (x.P s u z)) := by
    simp only [H, eP.3 ⟨i.1, i.2, h.le⟩, HH, crs, mul_assoc]; /-> ⊢ ↑(x.P s u z) + Complex.sin (↑π * (↑γ + ↑x.r * ↑z) + ↑π * (↑c2.v + ↑r2.v * ↑t)) - 5 / 2 * (↑n.int * Complex.sin (2 * (↑π * (↑γ + ↑x.r * ↑z))) - ↑yy * Complex.cos (2 * (↑π * (↑γ + ↑x.r * ↑z)))) = ↑(… - (5 / 2 * (↑n.int * sin (2 * (π * (γ + x.r * z))) - ↑yy * cos (2 * (π * (γ + x.r * z)))) - x.P s u z)) -/ tmeq
  have hdl (s u t) : dl.cx s u t (κ*nq.ev s u t*H (s,u,t) (Y1.ev s u t)) := by
    simp only [H, eκ, Complex.sin_add, Complex.sin_two_mul, Complex.cos_two_mul, Complex.cos_sq']; tm
    have : (n.int:ℂ) ≠ 0 := mod_cast n0.ne'
    push_cast; field_simp; ring
  obtain ⟨f, z, af, ef, fx⟩ := newton (fun p z => z+κ*nq.ev p.1 p.2.1 p.2.2*H p z) Y1 (δ := dl.N) (ρ := rh.N) e0 (by positivity)
    (by tm! k_krh.r in0; nlinarith only [(abs_lt.1 this).2, e0, e1]) (fun s u t i => by simpa using (hdl s u t).le i) (fun s u t z i h => by
      --> s u t z : ℂ;  i : In s u t;  h : ‖z - Y1.ev s u t‖ ≤ ε
      --> ⊢ AnalyticAt ℂ (fun q => q.2 + ↑κ * nq.ev q.1.1 q.1.2.1 q.1.2.2 * H q.1 q.2) ((s, u, t), z) ∧ ‖deriv (fun z => z + ↑κ * nq.ev (s, u, t).1 (s, u, t).2.1 (s, u, t).2.2 * H (s, u, t) z) z‖ ≤ rh.N
      have j : In s u z := ⟨i.1, i.2, (yb i h).le⟩; have := eP.1 (_,_,_) j.1 j.2 j.3; have := ball h
      --> this✝ : AnalyticAt ℂ pf (s, u, z);  this : Yb.cx s u t z
      refine ⟨by simp only [H]; fp, TM.cx.le ?_ i⟩
      --> ⊢ rh.cx s u t (deriv (fun z => z + ↑κ * nq.ev (s, u, t).1 (s, u, t).2.1 (s, u, t).2.2 * H (s, u, t) z) z)
      have a := ((hasDerivAt_const_mul (x := z) (x.r:ℂ)).const_add (γ:ℂ)).const_mul (π:ℂ); have b := a.const_mul 2
      --> a : HasDerivAt (fun y => ↑π * (↑γ + ↑x.r * y)) (↑π * ↑x.r) z
      --> b : HasDerivAt (fun y => 2 * (↑π * (↑γ + ↑x.r * y))) (2 * (↑π * ↑x.r)) z
      rw [((hasDerivAt_id' z).fun_add ((((dPc j).fun_add (a.add_const _).csin).fun_sub (((b.csin.const_mul _).fun_sub (b.ccos.const_mul _)).const_mul _)).const_mul _)).deriv]
      --> ⊢ rh.cx s u t (1 + … * (pf' (s, u, z) + Complex.cos (↑π * (↑γ + ↑x.r * z) + ↑π * (↑c2.v + ↑r2.v * (s, u, t).2.2)) * (↑π * ↑x.r) - 5 / 2 * (↑n.int * (Complex.cos (2 * (↑π * (↑γ + ↑x.r * z))) * (2 * (↑π * ↑x.r))) - ↑yy * (-Complex.sin (2 * (↑π * (↑γ + ↑x.r * z))) * (2 * (↑π * ↑x.r))))))
      tm; simp only [eκ, Complex.cos_add, Complex.sin_two_mul, Complex.cos_two_mul, Complex.cos_sq']
      have := Complex.ofReal_ne_zero.2 r0; have := Complex.ofReal_ne_zero.2 p0.ne'; have : (m.int:ℂ) ≠ 0 := mod_cast m0
      have : (n.int:ℂ) ≠ 0 := mod_cast n0.ne'
      push_cast; field_simp; ring)
    fun s u t z i h => by simp only [Hr i (by simpa using yb i.c h), nq.ev_re]; /-> s u t z : ℝ;  i : InR s u t;  h : ‖↑z - Y1.ev ↑s ↑u ↑t‖ ≤ ε  ⊢ ↑z + ↑κ * ↑(nq.rv s u t) * ↑(sin (π * (γ + x.r * z) + π * (c2.v + r2.v * t)) - HH (n.int, yy) (2 * π * (γ + x.r * z)) (x.P s u z)) = ↑(↑z + ↑κ * ↑(nq.rv s u t) * ↑(sin (π * (γ + x.r * z) + π * (c2.v + r2.v * t)) - HH (n.int, yy) (2 * π * (γ + x.r * z)) (x.P s u z))).re -/ norm_cast
  --> f : ℂ × ℂ × ℂ → ℂ;  z : ℝ → ℝ → ℝ → ℝ
  --> af : ∀ (p : ℂ × ℂ × ℂ), ‖p.1‖ ≤ 1 → ‖p.2.1‖ ≤ 1 → ‖p.2.2‖ ≤ 1 → AnalyticAt ℂ f p
  --> ef : ∀ {s u t : ℝ}, InR s u t → f (↑s, ↑u, ↑t) = ↑(z s u t)
  --> fx : ∀ {s u t : ℂ}, In s u t → ‖f (s, u, t) - Y1.ev s u t‖ ≤ ε ∧ f (s, u, t) + ↑κ * nq.ev (s, u, t).1 (s, u, t).2.1 (s, u, t).2.2 * H (s, u, t) (f (s, u, t)) = f (s, u, t) ∧ ‖f (s, u, t) - (Y1.ev s u t + ↑κ * nq.ev (s, u, t).1 (s, u, t).2.1 (s, u, t).2.2 * H (s, u, t) (Y1.ev s u t))‖ ≤ rh.N * ε
  have hY : Y.has z := ⟨f, af, fun {s u t} i => d_Y.gen 1 (Y1.ev s u t+κ*nq.ev s u t*H (s,u,t) (Y1.ev s u t)) (by grw [← e2, one_mul]; exact (fx i).2.2) (by tm) (by tm) i, ef⟩
  let α s u t := 2*π*(γ+x.r*z s u t); let θ s u t := π*(γ+x.r*z s u t)+π*(c2.v+r2.v*t)
  have eq {s u t} (i : InR s u t) : sin (θ s u t) = HH (n.int,yy) (α s u t) (x.P s u (z s u t)) := by
    obtain ⟨a, b, -⟩ := fx i.c; have := ball a
    --> a : ‖f (↑s, ↑u, ↑t) - Y1.ev ↑s ↑u ↑t‖ ≤ ε
    --> b : f (↑s, ↑u, ↑t) + ↑κ * nq.ev (↑s, ↑u, ↑t).1 (↑s, ↑u, ↑t).2.1 (↑s, ↑u, ↑t).2.2 * H (↑s, ↑u, ↑t) (f (↑s, ↑u, ↑t)) = f (↑s, ↑u, ↑t)
    --> this : Yb.cx (↑s) (↑u) (↑t) (f (↑s, ↑u, ↑t))
    have : nq.ev s u t ≠ 0 := fun e => by get a := rh.cx s u t; have a := a.le i.c; simp only [e, zero_mul, zero_add, norm_one] at a; get b := k_krh.r in0; /-> d_e : Nrm e✝ dl (K 2 0) (K 1 0) (K (1 / 18014398509481984) 0);  d_Yb : Noise Yb e✝ (K 1 0) (K 1 0) Y1;  d_Y : Noise Y rh e✝ (K 1 0) Y2;  he : e✝.is ε;  e2 : ε ≤ e✝.N;  e : nq.ev ↑s ↑u ↑t = 0;  a : 1 ≤ rh.N;  b : |rh.N * 2| < 1  ⊢ False -/ gr a b
    simpa only [ef i, Hr i (k_Y.r i hY.re), add_eq_left, mul_eq_zero, Complex.ofReal_eq_zero, κ0, this, false_or, sub_eq_zero] using b
  have hc : cc.has fun s u t => cos (θ s u t) := by simp only [θ, cos_add]; /-> ⊢ cc.has fun s u t => cos (π * (γ + x.r * z s u t)) * cos (π * (c2.v + r2.v * t)) - sin (π * (γ + x.r * z s u t)) * sin (π * (c2.v + r2.v * t)) -/ tm
  have hL : L.has fun s u t => 5*dot (n.int,yy) (2*π*(γ+x.r*t))/(4*n.int) := by tm; funext _ _ _; simp only [dot]; /-> x_1 x_2 x_3 : ℝ  ⊢ 5 / 4 * cos (2 * π * (γ + x.r * x_3)) + ↑yy * (5 / 4 * (1 / ↑n.int)) * sin (2 * π * (γ + x.r * x_3)) = 5 * (↑n.int * cos (2 * π * (γ + x.r * x_3)) + ↑yy * sin (2 * π * (γ + x.r * x_3))) / (4 * ↑n.int) -/ field_simp
  let p s u t := p' s u (z s u t)/(2*π*x.r)
  have hPi : Pi.has fun s u t => (5*dot (n.int,yy) (α s u t)-cos (θ s u t)-2*p s u t)/(4*n.int) := by tm; funext _ _ _; simp only [p, α]; field_simp; /-> x_1 x_2 x_3 : ℝ  ⊢ -(p' x_1 x_2 (z x_1 x_2 x_3) * 4) + x.r * 2 ^ 2 * π * (5 * dot (n.int, yy) (2 * π * (γ + x.r * z x_1 x_2 x_3)) + -cos (θ x_1 x_2 x_3)) = 2 ^ 2 * (x.r * π * (5 * dot (n.int, yy) (2 * π * (γ + x.r * z x_1 x_2 x_3)) - cos (θ x_1 x_2 x_3)) - p' x_1 x_2 (z x_1 x_2 x_3)) -/ ring
  refine ⟨k.int, yy, γ, z, fun s u t => r2.v*cos (θ s u t)/x.r/(5*dot (n.int,yy) (α s u t)-cos (θ s u t)-2*p s u t), α, θ, eγ, rfl, rfl, y3, n0, fun s u t i j l => ?_,
    hy, hc1, m_c2.is, m_r2.is, by tm, by tm, hY, by tm; funext _ _ _; field_simp, hsn, by simp only [θ, sin_add]; tm, hc, by unfold α; /-> ⊢ Lc.has fun s u t => (5 * dot (n.int, yy) (2 * π * (γ + x.r * z s u t)) - cos (θ s u t)) / (4 * ↑n.int) -/ tm⟩
  --> s u t : ℝ;  i : |s| ≤ 1;  j : |u| ≤ 1;  l : |t| < 1
  --> ⊢ HasDerivAt (z s u) ((fun s u t => r2.v * cos (θ s u t) / x.r / (5 * dot (n.int, yy) (α s u t) - cos (θ s u t) - 2 * p s u t)) s u t) t ∧ …
  have I : InR s u t := ⟨i, j, l.le⟩
  obtain ⟨v, dz⟩ : ∃ v, HasDerivAt (z s u) v t := ⟨_, (der_cast (f := fun t => f (s,u,t)) (AnalyticAt.differentiableAt (by cases I.c; fp)).hasDerivAt l fun _ k => ef ⟨i, j, k⟩).1⟩
  have a := (dz.const_mul x.r).const_add γ; have dA : HasDerivAt (α s u) _ t := a.const_mul (2*π)
  --> a : HasDerivAt (fun x_1 => γ + x.r * z s u x_1) (x.r * v) t
  --> dA : HasDerivAt (α s u) (2 * π * (x.r * v)) t
  have dh : HasDerivAt (fun t => x.P s u (z s u t)) (p s u t*(2*π*(x.r*v))) t := ((dP s u _ i j (k_Y.r I hY.re)).comp t dz).congr_deriv (by unfold p; /-> ⊢ p' s u (z s u t) * v = p' s u (z s u t) / (2 * π * x.r) * (2 * π * (x.r * v)) -/ field_simp)
  have dθ : HasDerivAt (θ s u) ((2*π*(x.r*v)+2*π*r2.v)/2) t := ((a.const_mul π).fun_add (((hasDerivAt_const_mul _).const_add _).const_mul π)).congr_deriv (by ring)
  have E := (der_HH _ dA dh).congr_of_eventuallyEq (((continuous_abs.tendsto t).eventually_le_const l).mono fun _ k => eq ⟨i, j, k⟩) |>.unique dθ.sin
  --> E : (5 / 2 * dot (n.int, yy) (α s u t) - p s u t) * (2 * π * (x.r * v)) = cos (θ s u t) * ((2 * π * (x.r * v) + 2 * π * r2.v) / 2)
  get k1 := k_kP.r I; get k2 := k_kL.r I; get k3 := k_kr.r I; get k4 := k_kp.r I; get k5 := bRcp.ne I
  --> k1 : |13 / 16 * x.P s u (z s u t)| < 1
  --> k2 : |-(1 / 2 * (5 * dot (n.int, yy) (2 * π * (γ + x.r * z s u t)) / (4 * ↑n.int))) + 1| < 1
  --> k3 : |1 + -r2.v| < 1;  k4 : |1 / (x.r * ↑m.int) * (1 / (2 * π)) * (p' s u (z s u t) * ↑m.int)| < 1
  --> k5 : (5 * dot (n.int, yy) (α s u t) - cos (θ s u t) - 2 * p s u t) / (4 * ↑n.int) ≠ 0
  refine ⟨dz.congr_deriv ?_, by gr k1, ?_, (eq I).symm, _, _, _, mul_pos two_pi_pos (by gr k3), by convert k4 using 2; unfold p; field_simp, dA, dh, dθ, by linear_combination 2*E⟩
  --> ⊢ v = (fun s u t => r2.v * cos (θ s u t) / x.r / (5 * dot (n.int, yy) (α s u t) - cos (θ s u t) - 2 * p s u t)) s u t
  · rw [eq_div_iff (left_ne_zero_of_mul k5), eq_div_iff r0]; /-> ⊢ v * (5 * dot (n.int, yy) (α s u t) - cos (θ s u t) - 2 * p s u t) * x.r = r2.v * cos (θ s u t) -/ exact mul_left_cancel₀ p0.ne' (by linear_combination E)
  --> ⊢ 0 < dot (n.int, yy) (α s u t)
  · have : 0 < 5*dot (n.int,yy) (α s u t)/(4*n.int) := by linarith only [(abs_lt.1 k2).2]
    simpa [n0] using this

theorem StepEnd.ex (G : StepEnd Ya a Y r r2 cc1 sn P h2 y1 y4 y5 Qa Qb) {z} (_ : Y.has z) (_ : Any1 a) : Chk a ∧ Ya.has fun s u _ => z s u (a.rv s 0 0) := by cases G; rg
theorem StepEnd.end (G : StepEnd Ya a Y r r2 cc1 sn P h2 y1 y4 y5 Qa Qb) {s u} (I : Within Qa Qb s u) {n y : ℤ} {z : R3} {γ}
    (e : HH (n,y) (2*π*(γ+x.r*z s u (a.rv s 0 0))) (x.P s u (z s u (a.rv s 0 0))) = sin (π*(γ+x.r*z s u (a.rv s 0 0))+π*(c2.v+r2.v*a.rv s 0 0)))
    (_ : Y.has z) (_ : Any1 a) (_ : r.is x.r) (_ : r2.is r2.v) (_ : cc1.is (c2.v+γ)) (_ : sn.has fun _ _ t => sin (2*π*(γ+x.r*t))) (_ : P.has x.P)
    (_ : h2.has fun s u t => sin (π*(γ+x.r*z s u t)+π*(c2.v+r2.v*t))) (_ : y1.is (5/4*y*y)) (_ : y4.is (y/4)) (_ : y5.is (-5/8*y)) :
    End n y (2*π*(γ+x.r*z s u (a.rv s 0 0))) (x.P s u (z s u (a.rv s 0 0))) (π*(γ+x.r*z s u (a.rv s 0 0))+π*(c2.v+r2.v*a.rv s 0 0)) := by
  cases G; get i := bBelow.lt I; get j := bBelow'.lt I; get k := bBelow''.lt I; get l := bBelow'''.lt I
  --> v1 v2 v3 v4 u1 u2 v7 u3 v9 u4 : TM;  k_a : Chk a;  d_Ya : CompT Ya Y a O O
  --> d_v1 : Mad v1 r2 a (K 1 0) cc1;  d_v2 : Mad v2 r Ya (K 1 0) v1;  k_Ya : Chk Ya
  --> d_v3 : CompT v3 sn Ya O O;  d_v4 : Mad v4 y5 v3 (K 1 0) y1
  --> d_u1 : Mad u1 (K (-1) 0) v2 (K (1 / 2) 0) (K 1 0);  d_u2 : Mad u2 (K 1 0) v2 (K (1 / 2) 0) (K 1 0)
  --> d_v7 : CompT v7 P Ya O O;  d_u3 : Mad u3 y4 v7 (K 1 0) v4;  d_v9 : CompT v9 h2 a O O
  --> d_u4 : Mad u4 y4 v9 (K 1 0) v4;  bBelow : Below u1 Qa Qb;  bBelow' : Below u2 Qa Qb
  --> bBelow'' : Below u3 Qa Qb;  bBelow''' : Below u4 Qa Qb
  --> i : -(x.r * z s u (a.rv s 0 0) + (r2.v * a.rv s 0 0 + (c2.v + γ))) + 1 / 2 < 1
  --> j : x.r * z s u (a.rv s 0 0) + (r2.v * a.rv s 0 0 + (c2.v + γ)) + 1 / 2 < 1
  --> k : ↑y / 4 * x.P s u (z s u (a.rv s 0 0)) + (-5 / 8 * ↑y * sin (2 * π * (γ + x.r * z s u (a.rv s 0 0))) + 5 / 4 * ↑y * ↑y) < 1
  --> l : ↑y / 4 * sin (π * (γ + x.r * z s u (a.rv s 0 0)) + π * (c2.v + r2.v * a.rv s 0 0)) + (-5 / 8 * ↑y * sin (2 * π * (γ + x.r * z s u (a.rv s 0 0))) + 5 / 4 * ↑y * ↑y) < 1
  refine ⟨abs_lt.2 ⟨by linear_combination π*i, by linear_combination π*j⟩, ?_⟩
  --> ⊢ y = 1 ∨ y = -1 → 1 < ↑y * HH (1, 0) … (x.P s u (z s u (a.rv s 0 0))) ∧ ↑y * HH (n - 1, y) (2 * π * (γ + x.r * z s u (a.rv s 0 0))) (x.P s u (z s u (a.rv s 0 0))) < -1
  rintro (rfl | rfl) <;> simp only [HH, crs] at e ⊢ <;> push_cast at e k l ⊢ <;> constructor <;> linarith only [e, k, l]

inductive Core (x : St) (z j p h c : R3) (c2 r2 n Y Jo h2 cc Pd DY q J WJ a b Ya Yb Qa Qb : TM) : Prop
  | mk (der : Der z j) (n0 : (0:ℝ) < n.int) (pl : ∀ {s u t}, InR s u t → |x.D s u (z s u t)|+45/32 < p s u t ∧ p s u t < 16*n.int+2)
    (hit : ∀ {s u t}, Within Qa Qb s u → t ∈ uIcc (a.rv s 0 0) (b.rv s 0 0) → ∃ X ≤ 5*(n.int:ℝ)+5/2, p s u t = X-c s u t-x.d s u (z s u t) ∧
      Hit (2*π*(x.c+x.r*z s u t)) (x.P s u (z s u t)) (2*π*(c2.v+r2.v*t)) (h s u t) (c s u t) X)
    (f1 : c2.is c2.v) (f2 : r2.is r2.v) (hY : Y.has z) (hJ : Jo.has j) (f3 : h2.has h) (f4 : cc.has c) (f5 : Pd.has fun s u t => p s u t/(4*n.int))
    (f6 : DY.has fun s u t => x.D s u (z s u t)) (f7 : q.has fun s u t => (p s u t)⁻¹) (f8 : J.has fun s u t => c s u t/p s u t)
    (f9 : WJ.has fun s u t => x.W s u (z s u t)*j s u t) (fa : Ya.has fun s u _ => z s u (a.rv s 0 0)) (fb : Yb.has fun s u _ => z s u (b.rv s 0 0))
theorem core (x : St) (bFlight : Flight c2 r2 i4 Y h2 cc Lc Jo P C S m ch sh cn sn ir w DP rho i1 ly F) (bCanon : Canon n y m c1 ch sh cn sn ir w DP rho i1 ly F c r P C S K2)
    (G : Pivot Pd DY q J WJ d D W y i1 i4 Y cc Lc Jo) (A : StepEnd Ya a Y r r2 cc1 sn P h2 y1 y4 y5 Qa Qb) (B : StepEnd Yb b Y r r2 cc1 sn P h2 y1 y4 y5 Qa Qb)
    (_ : Mad cc1 (K 1 0) c2 (K 1 0) c1) (_ : Mad y4 (K (1/4) 0) y O O) (_ : Mad y5 (K (-(5/2)) 0) y4 O O) (_ : Mad y1 y2 y O O) (_ : Mad y2 (K 5 0) y4 O O) (_ : Any1 a) (_ : Any1 b)
    (_ : c.is x.c) (_ : r.is x.r) (_ : P.has x.P) (_ : d.has x.d) (_ : D.has x.D) (_ : W.has x.W) (_ : Ser C (aC 0)) (_ : Ser S (aC 1)) (_ : K2.is (1/(2*π))) :
    ∃ z j p h c, Core x z j p h c c2 r2 n Y Jo h2 cc Pd DY q J WJ a b Ya Yb Qa Qb := by
  get ⟨k, yy, γ, z, j, α, θ, eγ, eα, eθ, y3, n0, fl, h⟩ := bFlight.ex bCanon x
  --> k yy : ℤ;  γ : ℝ;  z j α θ : ℝ → ℝ → ℝ → ℝ;  eγ : γ = x.c + ↑k / 4
  --> eα : α = fun s u t => 2 * π * (γ + x.r * z s u t)
  --> eθ : θ = fun s u t => π * (γ + x.r * z s u t) + π * (c2.v + r2.v * t);  y3 : yy = 0 ∨ yy = 1 ∨ yy = -1
  --> n0 : 0 < ↑n.int
  --> fl : ∀ (s u t : ℝ), |s| ≤ 1 → |u| ≤ 1 → |t| < 1 → HasDerivAt (z s u) (j s u t) t ∧ Fly (n.int, yy) (α s u) (fun t => x.P s u (z s u t)) (θ s u) t
  --> h : y.is ↑yy ∧ c1.is γ ∧ c2.is c2.v ∧ r2.is r2.v ∧ i1.is (1 / ↑n.int) ∧ i4.is (1 / (4 * ↑n.int)) ∧ Y.has z ∧ Jo.has j ∧ (sn.has fun x_1 x_2 t => sin (2 * π * (γ + x.r * t))) ∧ (h2.has fun s u t => sin (θ s u t)) ∧ (cc.has fun s u t => cos (θ s u t)) ∧ Lc.has fun s u t => (5 * dot (n.int, yy) (α s u t) - cos (θ s u t)) / (4 * ↑n.int)
  casesm* _ ∧ _; cases G; get ⟨ka, _⟩ := A.ex; get ⟨kb, _⟩ := B.ex
  --> left : y.is ↑yy;  left_1 : c1.is γ;  left_2 : c2.is c2.v;  left_3 : r2.is r2.v
  --> left_4 : i1.is (1 / ↑n.int);  left_5 : i4.is (1 / (4 * ↑n.int));  left_6 : Y.has z;  left_7 : Jo.has j
  --> left_8 : sn.has fun x_1 x_2 t => sin (2 * π * (γ + x.r * t))
  --> left_9 : h2.has fun s u t => sin (θ s u t);  left_10 : cc.has fun s u t => cos (θ s u t)
  --> right : Lc.has fun s u t => (5 * dot (n.int, yy) (α s u t) - cos (θ s u t)) / (4 * ↑n.int)
  --> v0 v1 v2 v3 kl v5 v10 v12 v13 kpi : TM;  d_v0 : Mad v0 (K (-1) 0) i4 O O;  d_v1 : Mad v1 y y O O
  --> d_v2 : Mad v2 (K 2 0) (K 1 0) (K (-2) 0) v1;  d_v3 : Mad v3 (K 1 0) (K 1 0) (K (-1) 0) i1
  --> d_kl : Mad kl v2 v3 O O;  k_kl : Chk kl;  k_Y : Chk Y;  d_v5 : CompT v5 d Y O O
  --> d_Pd : Mad Pd v0 v5 (K 1 0) Lc;  d_DY : CompT DY D Y O O;  bRcp : Rcp q Pd i4;  d_J : Mad J cc q O O
  --> d_v10 : CompT v10 W Y O O;  d_WJ : Mad WJ v10 Jo O O
  --> d_v12 : Noise v12 DY (K 1 0) (K 1 0) (K (45 / 32) 0);  d_v13 : Mad v13 v0 v12 (K 1 0) Pd
  --> d_kpi : Mad kpi (K (-(1 / 2)) 0) v13 (K 1 0) (K 1 0);  k_kpi : Chk kpi;  ka : Chk a
  --> right_1 : Ya.has fun s u x => z s u (a.rv s 0 0);  kb : Chk b
  --> right_2 : Yb.has fun s u x => z s u (b.rv s 0 0)
  let p s u t := 5*dot (n.int,yy) (α s u t)-cos (θ s u t)-x.d s u (z s u t)
  have : Pd.has fun s u t => p s u t/(4*n.int) := by unfold p; /-> ⊢ Pd.has fun s u t => (5 * dot (n.int, yy) (α s u t) - cos (θ s u t) - x.d s u (z s u t)) / (4 * ↑n.int) -/ tm
  have : q.has fun s u t => (p s u t)⁻¹ := by tm; funext _ _ _; /-> x_1 x_2 x_3 : ℝ  ⊢ 1 / (4 * ↑n.int) / (p x_1 x_2 x_3 / (4 * ↑n.int)) = (p x_1 x_2 x_3)⁻¹ -/ field_simp
  refine ⟨z, j, p, fun s u t => sin (θ s u t), fun s u t => cos (θ s u t), ?_⟩
  --> ⊢ Core x z j p (fun s u t => sin (θ s u t)) (fun s u t => cos (θ s u t)) c2 r2 n Y Jo h2 cc Pd DY q J WJ a b Ya Yb Qa Qb
  apply Core.mk (fun s u t i j k => (fl s u t i j k).1) n0
  --> ⊢ ∀ {s u t : ℝ}, InR s u t → |x.D s u (z s u t)| + 45 / 32 < p s u t ∧ p s u t < 16 * ↑n.int + 2
  · intro s u t I; get k := k_kpi.r I; get l := DY.le I
    --> eγ : γ = x.c + ↑k✝ / 4;  s u t : ℝ;  I : InR s u t
    --> k : |-(1 / 2 * (-(1 / (4 * ↑n.int) * (DY.N + 45 / 32)) + p s u t / (4 * ↑n.int))) + 1| < 1
    --> l : |x.D s u (z s u t)| ≤ DY.N
    have : v12.re s u t (45/32) := d_v12.genr 1 (45/32) (by simp; /-> ⊢ 0 ≤ DY.N * (K 1 0).N -/ positivity)
    get i := k_kpi.r I; have k := (abs_lt.1 k).2; have i := (abs_lt.1 i).1; field_simp at i k; /-> eγ : γ = x.c + ↑k✝¹ / 4;  i✝ : |-(1 / 2 * (-(1 / (4 * ↑n.int) * (45 / 32)) + p s u t / (4 * ↑n.int))) + 1| < 1;  i : -(2 * 4 * ↑n.int * 32) < -(-45 + 32 * p s u t) + 2 * 4 * ↑n.int * 32;  k : -(-(32 * (DY.L + DY.e) + 45) + 32 * p s u t) + 2 * 4 * ↑n.int * 32 < 2 * 4 * ↑n.int * 32 -/ constructor <;> linarith only [i, k, l]
  --> ⊢ ∀ {s u t : ℝ}, Within Qa Qb s u → t ∈ uIcc (a.rv s 0 0) (b.rv s 0 0) → ∃ X ≤ 5 * ↑n.int + 5 / 2, p s u t = X - cos (θ s u t) - x.d s u (z s u t) ∧ Hit (2 * π * (x.c + x.r * z s u t)) (x.P s u (z s u t)) (2 * π * (c2.v + r2.v * t)) (sin (θ s u t)) (cos (θ s u t)) X
  · intro s u t I m; get a1 := ka.r I.1; get b1 := kb.r I.1
    --> bFlight : Flight c2 r2 i4 Y h2 cc Lc Jo P C S m✝ ch sh cn sn ir w DP rho i1 ly F
    --> bCanon : Canon n y m✝ c1 ch sh cn sn ir w DP rho i1 ly F c r P C S K2;  s u t : ℝ
    --> I : Within Qa Qb s u;  m : t ∈ uIcc (a.rv s 0 0) (b.rv s 0 0);  a1 : |a.rv s 0 0| < 1
    --> b1 : |b.rv s 0 0| < 1
    have F (t) (m : t ∈ uIcc _ _) := (fl s u t I.1.1 I.1.2 (in_lt m a1 b1)).2
    --> bFlight : Flight c2 r2 i4 Y h2 cc Lc Jo P C S m✝ ch sh cn sn ir w DP rho i1 ly F✝
    --> bCanon : Canon n y m✝ c1 ch sh cn sn ir w DP rho i1 ly F✝ c r P C S K2
    --> F : ∀ t ∈ uIcc (a.rv s 0 0) (b.rv s 0 0), Fly (n.int, yy) (α s u) (fun t => x.P s u (z s u t)) (θ s u) t
    have n1 : 0 < n.int := mod_cast n0
    obtain ⟨u, v⟩ := Fly.hit F n1 (y3.imp_left fun e => ⟨e, by
      --> e : yy = 0  ⊢ n.int = 1
      get k := k_kl.r in0; have k := (abs_lt.1 k).2; rw [e] at k; push_cast at k; field_simp at k; have : n.int < 2 := by rify; /-> eγ : γ = x.c + ↑k✝¹ / 4;  k✝ : |(2 + -(2 * (↑yy * ↑yy))) * (1 + -(1 / ↑n.int))| < 1;  k : 2 * (1 + -0 ^ 2) * (↑n.int + -1) < ↑n.int  ⊢ ↑n.int < 2 -/ linarith only [k]
      --> eγ : γ = x.c + ↑k✝¹ / 4;  k✝ : |(2 + -(2 * (↑yy * ↑yy))) * (1 + -(1 / ↑n.int))| < 1
      --> k : 2 * (1 + -0 ^ 2) * (↑n.int + -1) < ↑n.int
      omega⟩) (by subst eα eθ; tm! A.end I (F _ left_mem_uIcc).2.2.1; exact this) (by subst eα eθ; tm! B.end I (F _ right_mem_uIcc).2.2.1; exact this) m
    --> I : Within Qa Qb s u✝
    --> F : ∀ t ∈ uIcc (a.rv s 0 0) (b.rv s 0 0), Fly (n.int, yy) (α s u✝) (fun t => x.P s u✝ (z s u✝ t)) (θ s u✝) t
    --> u : First (α s u✝ t) (x.P s u✝ (z s u✝ t)) (n.int, yy);  v : |θ s u✝ t| < π / 2
    --> ⊢ ∃ X ≤ 5 * ↑n.int + 5 / 2, p s u✝ t = X - cos (θ s u✝ t) - x.d s u✝ (z s u✝ t) ∧ Hit (2 * π * (x.c + x.r * z s u✝ t)) (x.P s u✝ (z s u✝ t)) (2 * π * (c2.v + r2.v * t)) (sin (θ s u✝ t)) (cos (θ s u✝ t)) X
    have H := u.hit (β := 2*π*(c2.v+r2.v*t)) ((F t m).1.le.trans (by norm_num)) (by rw [eα, eθ]; ring) v.le (F t m).2.2.1
    --> H : Hit (α s u✝ t) (x.P s u✝ (z s u✝ t)) (2 * π * (c2.v + r2.v * t)) (sin (θ s u✝ t)) (cos (θ s u✝ t)) (5 * dot (n.int, yy) (α s u✝ t))
    exact ⟨_, dot_le n1 y3 _, rfl, H.1, H.2, .trans (by rw [← sym_SS.eq (.inl rfl) k rfl, eα, eγ]; ring_nf) H.3⟩
  --> ⊢ c2.is c2.v
  all_goals tm

def Lab (G : Kind) (x : St) (z h : R3) (c2 r2 a b Qa Qb A d2 D2 Kf : TM) : Prop := ∃ α d D k, A.has α ∧ d2.has d ∧ D2.has D ∧ Kf.has k ∧
  ∀ {s u t}, InR s u t → Within Qa Qb s u → t ∈ uIcc (a.rv s 0 0) (b.rv s 0 0) →
    G.G (2*π*(x.c+x.r*z s u t)) (x.P s u (z s u t)) (x.d s u (z s u t)) (x.D s u (z s u t)) = α s u t+k s u t*KM.G (2*π*(c2.v+r2.v*t)) (h s u t) (d s u t) (D s u t)
variable {z j p h c g g' α w : R3} {N : ℕ} {i : ℕ → Fr} {o : Fr}
theorem Labels.lab (F : Labels A d2 D2 Kf DY q J cc Kp Kx) (H : Core x z j p h c c2 r2 n Y Jo h2 cc Pd DY q J WJ a b Ya Yb Qa Qb) (sP : Ser Kp aP) (sX : Ser Kx aX) :
    Lab KM x z h c2 r2 a b Qa Qb A d2 D2 Kf := by
  cases F; cases H; have := sP.ex aP_le; have := sX.ex (by simp [aX])
  --> v0 v1 z_1 v3 v4 v8 : TM;  d_v0 : Mad v0 DY q O O;  d_v1 : Mad v1 (K 4 0) v0 O O
  --> d_z : Mad z_1 v1 v0 O O;  k_z : Chk z_1;  d_v3 : CompS v3 Kx z_1 O O;  d_v4 : Mad v4 v3 J O O
  --> d_d2 : Mad d2 cc v4 (K 1 0) cc;  d_Kf : Mad Kf J v4 O O;  d_D2 : Mad D2 DY Kf O O
  --> d_v8 : CompS v8 Kp z_1 O O;  d_A : Mad A v8 q O O;  der : Der z j;  n0 : 0 < ↑n.int
  --> pl : ∀ {s u t : ℝ}, InR s u t → |x.D s u (z s u t)| + 45 / 32 < p s u t ∧ p s u t < 16 * ↑n.int + 2
  --> hit : ∀ {s u t : ℝ}, Within Qa Qb s u → t ∈ uIcc (a.rv s 0 0) (b.rv s 0 0) → ∃ X ≤ 5 * ↑n.int + 5 / 2, p s u t = X - c s u t - x.d s u (z s u t) ∧ Hit (2 * π * (x.c + x.r * z s u t)) (x.P s u (z s u t)) (2 * π * (c2.v + r2.v * t)) (h s u t) (c s u t) X
  --> f1 : c2.is c2.v;  f2 : r2.is r2.v;  hY : Y.has z;  hJ : Jo.has j;  f3 : h2.has h;  f4 : cc.has c
  --> f5 : Pd.has fun s u t => p s u t / (4 * ↑n.int);  f6 : DY.has fun s u t => x.D s u (z s u t)
  --> f7 : q.has fun s u t => (p s u t)⁻¹;  f8 : J.has fun s u t => c s u t / p s u t
  --> f9 : WJ.has fun s u t => x.W s u (z s u t) * j s u t;  fa : Ya.has fun s u x => z s u (a.rv s 0 0)
  --> fb : Yb.has fun s u x => z s u (b.rv s 0 0);  this✝ : Kp.has fun s x x_1 => ser aP s
  --> this : Kx.has fun s x x_1 => ser aX s
  get k1 := A.has; get k2 := d2.has; get k3 := D2.has; get k4 := Kf.has
  --> k1 : A.has fun s u t => ser aP (4 * (x.D s u (z s u t) * (p s u t)⁻¹) * (x.D s u (z s u t) * (p s u t)⁻¹)) * (p s u t)⁻¹
  --> k2 : d2.has fun s u t => c s u t * (ser aX (4 * (x.D s u (z s u t) * (p s u t)⁻¹) * (x.D s u (z s u t) * (p s u t)⁻¹)) * (c s u t / p s u t)) + c s u t
  --> k3 : D2.has fun s u t => x.D s u (z s u t) * (c s u t / p s u t * (ser aX (4 * (x.D s u (z s u t) * (p s u t)⁻¹) * (x.D s u (z s u t) * (p s u t)⁻¹)) * (c s u t / p s u t)))
  --> k4 : Kf.has fun s u t => c s u t / p s u t * (ser aX (4 * (x.D s u (z s u t) * (p s u t)⁻¹) * (x.D s u (z s u t) * (p s u t)⁻¹)) * (c s u t / p s u t))
  refine ⟨_, _, _, _, k1, k2, k3, k4, fun {s u t} I i m => ?_⟩
  --> s u t : ℝ;  I : InR s u t;  i : Within Qa Qb s u;  m : t ∈ uIcc (a.rv s 0 0) (b.rv s 0 0)  ⊢ (long)
  obtain ⟨X, -, e, H⟩ := hit i m; have l := (pl I).1
  --> X : ℝ;  e : p s u t = X - c s u t - x.d s u (z s u t)
  --> H : Hit (2 * π * (x.c + x.r * z s u t)) (x.P s u (z s u t)) (2 * π * (c2.v + r2.v * t)) (h s u t) (c s u t) X
  --> l : |x.D s u (z s u t)| + 45 / 32 < p s u t  ⊢ (long)
  simp only [← div_eq_mul_inv]; generalize x.D s u (z s u t) = D at l ⊢
  --> D : ℝ;  l : |D| + 45 / 32 < p s u t  ⊢ (long)
  have p0 : 0 < p s u t := by gr l
  have k : |D| < p s u t := by gr l
  rw [← Lm_ser k, ser_X (by rwa [abs_div, abs_of_pos p0, div_lt_one p0])]
  --> ⊢ KM.G (2 * π * (x.c + x.r * z s u t)) (x.P s u (z s u t)) (x.d s u (z s u t)) D = Lm (p s u t) D + c s u t / p s u t * (1 / (1 - (D / p s u t) ^ 2) * (c s u t / p s u t)) * KM.G (2 * π * (c2.v + r2.v * t)) (h s u t) (c s u t * (1 / (1 - (D / p s u t) ^ 2) * (c s u t / p s u t)) + c s u t) (D * (c s u t / p s u t * (1 / (1 - (D / p s u t) ^ 2) * (c s u t / p s u t))))
  refine (H.gm e l rfl).trans ?_; simp only [KM]; /-> ⊢ Lm (p s u t) D + c s u t ^ 2 / (p s u t ^ 2 - D ^ 2) * Gm (2 * π * (c2.v + r2.v * t)) (h s u t) (c s u t + c s u t ^ 2 / (p s u t ^ 2 - D ^ 2) * p s u t) (D * (c s u t ^ 2 / (p s u t ^ 2 - D ^ 2))) = Lm (p s u t) D + … * Gm (2 * π * (c2.v + r2.v * t)) (h s u t) … … -/ congr 2 <;> [skip; congr 1] <;> field_simp <;> ring
theorem LabelsR.lab (F : LabelsR A d2 D2 Kf Pd J cc n Kp Kn) (H : Core x z j p h c c2 r2 n Y Jo h2 cc Pd DY q J WJ a b Ya Yb Qa Qb) (sP : Ser Kp aP) (_ : Kn.is (1/(N+1/2))) (N1 : N ≤ 100000) :
    Lab (KR N) x z h c2 r2 a b Qa Qb A d2 D2 Kf := by
  cases F; cases H; have := sP.ex aP_le
  --> v v2 v4 v8 v16 v5 v6 w w1 v1 iw iv x_1 xv v14 z_1 v16' zv kN v19 v20 v21 v22 v24 : TM;  m_v : Any0 v
  --> d_v2 : Mad v2 v v O O;  d_v4 : Mad v4 v2 v2 O O;  d_v8 : Mad v8 v4 v4 O O;  d_v16 : Mad v16 v8 v8 O O
  --> d_v5 : Scale v5 v16 n;  d_v6 : Mad v6 (K 4 0) v5 O O;  d_w : Mad w v6 Pd O O
  --> d_w1 : Mad w1 (K 1 0) w (K 1 0) (K 1 0);  d_v1 : Mad v1 (K 1 0) v (K 1 0) (K 1 0)
  --> bRcp : Rcp iw w1 (K 1 0);  bRcp' : Rcp iv v1 (K 1 0);  d_x : Mad x_1 (K (-2) 0) iw (K 1 0) (K 1 0)
  --> d_xv : Mad xv (K (-2) 0) iv (K 1 0) (K 1 0);  d_v14 : Mad v14 (K 4 0) x_1 O O
  --> d_z : Mad z_1 v14 x_1 O O;  d_v16' : Mad v16' (K 4 0) xv O O;  d_zv : Mad zv v16' xv O O
  --> d_kN : Scale kN Kn n;  k_kN : Chk kN;  d_v19 : Mad v19 (K (1 / 8) 0) x_1 O O
  --> d_v20 : Mad v20 (K (-2) 0) xv O O;  k_z : Chk z_1;  d_v21 : CompS v21 Kp z_1 O O;  k_zv : Chk zv
  --> d_v22 : CompS v22 Kp zv O O;  d_A : Mad A v19 v21 v20 v22;  d_v24 : Mad v24 (K (1 / 2) 0) J O O
  --> d_D2 : Mad D2 cc v24 O O;  d_d2 : Mad d2 (K 1 0) cc (K 1 0) D2;  d_Kf : Mad Kf (K (-(1 / 8)) 0) D2 O O
  --> der : Der z j;  n0 : 0 < ↑n.int
  --> pl : ∀ {s u t : ℝ}, InR s u t → |x.D s u (z s u t)| + 45 / 32 < p s u t ∧ p s u t < 16 * ↑n.int + 2
  --> hit : ∀ {s u t : ℝ}, Within Qa Qb s u → t ∈ uIcc (a.rv s 0 0) (b.rv s 0 0) → ∃ X ≤ 5 * ↑n.int + 5 / 2, p s u t = X - c s u t - x.d s u (z s u t) ∧ Hit (2 * π * (x.c + x.r * z s u t)) (x.P s u (z s u t)) (2 * π * (c2.v + r2.v * t)) (h s u t) (c s u t) X
  --> f1 : c2.is c2.v;  f2 : r2.is r2.v;  hY : Y.has z;  hJ : Jo.has j;  f3 : h2.has h;  f4 : cc.has c
  --> f5 : Pd.has fun s u t => p s u t / (4 * ↑n.int);  f6 : DY.has fun s u t => x.D s u (z s u t)
  --> f7 : q.has fun s u t => (p s u t)⁻¹;  f8 : J.has fun s u t => c s u t / p s u t
  --> f9 : WJ.has fun s u t => x.W s u (z s u t) * j s u t;  fa : Ya.has fun s u x => z s u (a.rv s 0 0)
  --> fb : Yb.has fun s u x => z s u (b.rv s 0 0);  this : Kp.has fun s x x_2 => ser aP s
  have : w.has fun s u t => v.v^16*p s u t := by tm; funext _ _ _; /-> x_2 x_3 x_4 : ℝ  ⊢ 4 * (v.v * v.v * (v.v * v.v) * (v.v * v.v * (v.v * v.v)) * (v.v * v.v * (v.v * v.v) * (v.v * v.v * (v.v * v.v))) * ↑n.int) * (p x_2 x_3 x_4 / (4 * ↑n.int)) = v.v ^ 16 * p x_2 x_3 x_4 -/ field_simp
  get k1 := A.has; get k2 := d2.has; get k3 := D2.has; get k4 := Kf.has
  --> k1 : A.has fun s u t => 1 / 8 * (-(2 * (1 / (v.v ^ 16 * p s u t + 1))) + 1) * ser aP (4 * (-(2 * (1 / (v.v ^ 16 * p s u t + 1))) + 1) * (-(2 * (1 / (v.v ^ 16 * p s u t + 1))) + 1)) + -(2 * (-(2 * (1 / (v.v + 1))) + 1) * ser aP (4 * (-(2 * (1 / (v.v + 1))) + 1) * (-(2 * (1 / (v.v + 1))) + 1)))
  --> k2 : d2.has fun s u t => c s u t + c s u t * (1 / 2 * (c s u t / p s u t))
  --> k3 : D2.has fun s u t => c s u t * (1 / 2 * (c s u t / p s u t))
  --> k4 : Kf.has fun s u t => -(1 / 8 * (c s u t * (1 / 2 * (c s u t / p s u t))))
  refine ⟨_, _, _, _, k1, k2, k3, k4, fun {s u t} I i m => ?_⟩
  --> s u t : ℝ;  I : InR s u t;  i : Within Qa Qb s u;  m : t ∈ uIcc (a.rv s 0 0) (b.rv s 0 0)  ⊢ (long)
  obtain ⟨X, X1, e, H⟩ := hit i m; obtain ⟨l, l'⟩ := pl I; have l : 45/32 < p s u t := by gr l
  --> X : ℝ;  X1 : X ≤ 5 * ↑n.int + 5 / 2;  e : p s u t = X - c s u t - x.d s u (z s u t)
  --> H : Hit (2 * π * (x.c + x.r * z s u t)) (x.P s u (z s u t)) (2 * π * (c2.v + r2.v * t)) (h s u t) (c s u t) X
  --> l' : p s u t < 16 * ↑n.int + 2  ⊢ (long)
  have nN : n.int ≤ N := by get k := k_kN.r I; have k := (abs_lt.1 k).2; field_simp at k; rw [← Int.lt_add_one_iff]; rify; /-> k✝ : |1 / (↑N + 1 / 2) * ↑n.int| < 1;  k : 2 * ↑n.int < ↑N * 2 + 1  ⊢ ↑n.int < ↑N + 1 -/ linarith only [k]
  have lg {w : ℝ} (a : w+1 ≠ 0) (b : |4*(-(2*(1/(w+1)))+1)*(-(2*(1/(w+1)))+1)| < 1) : w ≠ 0 ∧ _ = log w :=
    ⟨by rintro rfl; norm_num at b, (@ser_P (-(2*(1/(w+1)))+1) ((sq_lt_one_iff_abs_lt_one _).1 (by linarith [abs_lt.1 b]))).trans (by congr 1; field_simp; ring)⟩
  --> lg : ∀ {w : ℝ}, w + 1 ≠ 0 → |4 * (-(2 * (1 / (w + 1))) + 1) * (-(2 * (1 / (w + 1))) + 1)| < 1 → w ≠ 0 ∧ 2 * (-(2 * (1 / (w + 1))) + 1) * ser aP (4 * (-(2 * (1 / (w + 1))) + 1) * (-(2 * (1 / (w + 1))) + 1)) = log w
  --> ⊢ (long)
  get a := bRcp.ne I; get b := k_z.r I; get a' := bRcp'.ne I; get b' := k_zv.r I
  --> hit : ∀ {s u t : ℝ}, Within Qa Qb s u → t ∈ uIcc (a✝.rv s 0 0) (b✝.rv s 0 0) → …
  --> fa : Ya.has fun s u x => z s u (a✝.rv s 0 0);  fb : Yb.has fun s u x => z s u (b✝.rv s 0 0)
  --> m : t ∈ uIcc (a✝.rv s 0 0) (b✝.rv s 0 0);  a : v.v ^ 16 * p s u t + 1 ≠ 0
  --> b : |4 * (-(2 * (1 / (v.v ^ 16 * p s u t + 1))) + 1) * (-(2 * (1 / (v.v ^ 16 * p s u t + 1))) + 1)| < 1
  --> a' : v.v + 1 ≠ 0;  b' : |4 * (-(2 * (1 / (v.v + 1))) + 1) * (-(2 * (1 / (v.v + 1))) + 1)| < 1
  --> ⊢ (long)
  obtain ⟨-, b⟩ := lg a b; obtain ⟨v0, b'⟩ := lg a' b'; rw [log_mul (by positivity) (by positivity), log_pow] at b; rify at nN N1
  --> hit : ∀ {s u t : ℝ}, Within Qa Qb s u → t ∈ uIcc (a✝.rv s 0 0) (b✝¹.rv s 0 0) → …
  --> fb : Yb.has fun s u x => z s u (b✝¹.rv s 0 0);  m : t ∈ uIcc (a✝.rv s 0 0) (b✝¹.rv s 0 0)
  --> b : 2 * … * ser aP (4 * … * (-(2 * (1 / (v.v ^ 16 * p s u t + 1))) + 1)) = ↑16 * log v.v + log (p s u t)
  --> v0 : v.v ≠ 0
  --> b' : 2 * (-(2 * (1 / (v.v + 1))) + 1) * ser aP (4 * (-(2 * (1 / (v.v + 1))) + 1) * (-(2 * (1 / (v.v + 1))) + 1)) = log v.v
  --> nN : ↑n.int ≤ ↑N;  N1 : ↑N ≤ 100000  ⊢ (long)
  refine (H.gr (D := 0) e l (by linarith) (by linarith) (K := c s u t*(1/2*(c s u t/p s u t))) (by ring)).trans ?_
  simp only [KM]; linear_combination b'-b/16

set_option hygiene false in
macro "step " b:ident : tactic => `(tactic| (
  cases F; cases id mx; cases kok; get ⟨z, j, p, h, cs, H⟩ := core x bFlight bCanon bPivot bStepEnd bStepEnd'
  get ⟨α, dd, DD, k, _, _, _, _, lab⟩ := ($b).lab H
  cases H; get ⟨μ, μ0, _, _⟩ := bNorml.ex; get hA := WA.has
  let x2 : St := ⟨c2.v, r2.v, h, dd, DD, fun s u t => x.W s u (z s u t)*j s u t*k s u t*μ⟩
  have m2 : Mem o x2 := by constructor <;> dsimp only [x2] <;> tm))
set_option hygiene false in
macro "step_eq" : tactic => `(tactic| (intro s u t I m n; simp only [St.g, lab I (bRange.within m ⟨I.1, I.2, z1⟩) n, x2]; field_simp))
theorem B1.lin {g a b : ℝ → ℝ} {M M' x y : ℝ} (i : B1 a M) (j : B1 b M') (f : ℝ) (e : ∀ t ∈ uIcc x y, g t = a t+f*b t) : ∫ t in x..y, g t = (∫ t in x..y, a t)+f*∫ t in x..y, b t := by
  simp [intervalIntegral.integral_congr e, intervalIntegral.integral_add i.ii (j.ii.const_mul f)]
theorem FStepO.fwd (F : FStepO i o) (kok : KOK (i 8) N) (mx : Mem (i 0) x) : ∃ x2, Mem o x2 ∧ FwO (x.g KM) (x2.g KM) o := by
  step bLabels
  --> c r P d D W C S K2 n y m c1 ch sh cn sn ir w DP rho i1 ly F_1 c2 r2 i4 Y h2 cc Lc Jo Kp Pd DY q J WJ Kx A d2 D2 Kf WA WK f W2 cc1 Qa Qb y4 y5 v52 y1 a Ya b Yb V9 : TM
  --> d_c : Ld c (i 0 0);  d_r : Ld r (i 0 1);  d_P : Ld P (i 0 2);  d_d : Ld d (i 0 3);  d_D : Ld D (i 0 4)
  --> d_W : Ld W (i 0 5);  d_C : Ld C (i 8 0);  d_S : Ld S (i 8 1);  d_K2 : Ld K2 (i 8 4)
  --> bCanon : Canon n y m c1 ch sh cn sn ir w DP rho i1 ly F_1 c r P C S K2
  --> bFlight : Flight c2 r2 i4 Y h2 cc Lc Jo P C S m ch sh cn sn ir w DP rho i1 ly F_1
  --> d_Kp : Ld Kp (i 8 2);  bPivot : Pivot Pd DY q J WJ d D W y i1 i4 Y cc Lc Jo;  d_Kx : Ld Kx (i 8 3)
  --> bLabels : Labels A d2 D2 Kf DY q J cc Kp Kx;  d_WA : Mad WA WJ A O O;  d_WK : Mad WK WJ Kf O O
  --> bNorml : Norml f W2 WK;  d_cc1 : Mad cc1 (K 1 0) c2 (K 1 0) c1
  --> bRange : Range Qa Qb (K (-1) 0) (K 1 0);  d_y4 : Mad y4 (K (1 / 4) 0) y O O
  --> d_y5 : Mad y5 (K (-(5 / 2)) 0) y4 O O;  d_v52 : Mad v52 (K 5 0) y4 O O;  d_y1 : Mad y1 v52 y O O
  --> m_a : Any1 a;  k7_a : Chk7 a;  bStepEnd : StepEnd Ya a Y r r2 cc1 sn P h2 y1 y4 y5 Qa Qb
  --> m_b : Any1 b;  k7_b : Chk7 b;  bStepEnd' : StepEnd Yb b Y r r2 cc1 sn P h2 y1 y4 y5 Qa Qb
  --> bIntegO : IntegO V9 WA a b O;  o10 : Ld (o 10) V9;  o0 : Ld (o 0) c2;  o1 : Ld (o 1) r2
  --> o2 : Ld (o 2) h2;  o3 : Ld (o 3) d2;  o4 : Ld (o 4) D2;  o5 : Ld (o 5) W2;  o8 : Ld (o 8) Ya
  --> o9 : Ld (o 9) Yb;  o13 : Ld (o 13) a;  o14 : Ld (o 14) b;  o15 : Ld (o 15) f;  k7_Y : Chk7 Y
  --> o16 : Ld (o 16) Y;  hc : (i 0 0).is x.c;  hr : (i 0 1).is x.r;  hP : (i 0 2).has x.P
  --> hd : (i 0 3).has x.d;  hD : (i 0 4).has x.D;  hW : (i 0 5).has x.W;  sC : Ser (i 8 0) (aC 0)
  --> sS : Ser (i 8 1) (aC 1);  sP : Ser (i 8 2) aP;  sX : Ser (i 8 3) aX;  s2 : (i 8 4).is (1 / (2 * π))
  --> sN : (i 8 5).is (1 / (↑N + 1 / 2));  N0 : 20 ≤ N;  N1 : N ≤ 100000
  --> z j p h cs α dd DD k : ℝ → ℝ → ℝ → ℝ;  left : A.has α;  left_1 : d2.has dd;  left_2 : D2.has DD
  --> left_3 : Kf.has k
  --> lab : ∀ {s u t : ℝ}, InR s u t → Within Qa Qb s u → t ∈ uIcc (a.rv s 0 0) (b.rv s 0 0) → KM.G (2 * π * (x.c + x.r * z s u t)) (x.P s u (z s u t)) (x.d s u (z s u t)) (x.D s u (z s u t)) = α s u t + k s u t * KM.G (2 * π * (c2.v + r2.v * t)) (h s u t) (dd s u t) (DD s u t)
  --> der : Der z j;  n0 : 0 < ↑n.int
  --> pl : ∀ {s u t : ℝ}, InR s u t → |x.D s u (z s u t)| + 45 / 32 < p s u t ∧ p s u t < 16 * ↑n.int + 2
  --> hit : ∀ {s u t : ℝ}, Within Qa Qb s u → t ∈ uIcc (a.rv s 0 0) (b.rv s 0 0) → ∃ X ≤ 5 * ↑n.int + 5 / 2, p s u t = X - cs s u t - x.d s u (z s u t) ∧ Hit (2 * π * (x.c + x.r * z s u t)) (x.P s u (z s u t)) (2 * π * (c2.v + r2.v * t)) (h s u t) (cs s u t) X
  --> f1 : c2.is c2.v;  f2 : r2.is r2.v;  hY : Y.has z;  hJ : Jo.has j;  f3 : h2.has h;  f4 : cc.has cs
  --> f5 : Pd.has fun s u t => p s u t / (4 * ↑n.int);  f6 : DY.has fun s u t => x.D s u (z s u t)
  --> f7 : q.has fun s u t => (p s u t)⁻¹;  f8 : J.has fun s u t => cs s u t / p s u t
  --> f9 : WJ.has fun s u t => x.W s u (z s u t) * j s u t;  fa : Ya.has fun s u x => z s u (a.rv s 0 0)
  --> fb : Yb.has fun s u x => z s u (b.rv s 0 0);  μ : ℝ;  μ0 : μ ≠ 0;  left_4 : f.is (1 / μ)
  --> right : W2.has fun s u t => x.W s u (z s u t) * j s u t * k s u t * μ
  --> hA : WA.has fun s u t => x.W s u (z s u t) * j s u t * α s u t;  x2 : St;  m2 : Mem o x2
  have E : On (-1) 1 a b fun s u t => x.g KM s u (z s u t)*j s u t = x.W s u (z s u t)*j s u t*α s u t+1/μ*x2.g KM s u t := by step_eq
  refine ⟨x2, m2, z, j, Jo, by tm, hJ, der, fun T => ?_⟩
  --> T : Test
  --> ⊢ ∃ a b f, Fix (o 13) T a ∧ Fix (o 14) T b ∧ (o 15).is f ∧ (∀ (t : ℝ), (o 8).re (rl T.σ a) (rl T.υ a) t (T.on z a)) ∧ (∀ (t : ℝ), (o 9).re (rl T.σ b) (rl T.υ b) t (T.on z b)) ∧ (o 10).op T.σ T.υ T.ω T.k ↑(T.int (fun s u t => x.g KM s u (z s u t) * j s u t) a b - f * T.int (x2.g KM) a b)
  get ⟨ta, pa, _⟩ := k7_a.Chk.fix T; get ⟨tb, pb, _⟩ := k7_b.Chk.fix T
  --> ta : ℝ;  pa : T.IsFix (fun s x x_1 => a.rv s 0 0) ta;  right_1 : Fix a T ta;  tb : ℝ
  --> pb : T.IsFix (fun s x x_1 => b.rv s 0 0) tb;  right_2 : Fix b T tb
  refine ⟨ta, tb, 1/μ, by tm, by tm, by tm, by tm; exact congrArg _ pa.2, by tm; exact congrArg _ pb.2, o10.op (bIntegO.gen pa pb hA _ (conv _ _ O.op ?_))⟩
  --> ⊢ 0 = ↑(T.int … ta tb - 1 / μ * T.int (x2.g KM) ta tb - T.int (fun s u t => x.W s u (z s u t) * j s u t * α s u t) ta tb)
  rw [Test.int, (hA.b3.b1 T).lin ((m2.b3 KM m2.hW).b1 T) (1/μ) fun t m => ?_]; /-> ⊢ 0 = ↑(((∫ (t : ℝ) in ta..tb, rl T.ω t * T.on (cl3 fun s u t => …) t) + 1 / μ * ∫ (t : ℝ) in ta..tb, rl T.ω t * T.on (cl3 (x2.g KM)) t) - 1 / μ * T.int (x2.g KM) ta tb - T.int (fun s u t => x.W s u (z s u t) * j s u t * α s u t) ta tb) -/ simp [Test.int]
  --> bCanon : Canon n y m✝ c1 ch sh cn sn ir w DP rho i1 ly F_1 c r P C S K2
  --> bFlight : Flight c2 r2 i4 Y h2 cc Lc Jo P C S m✝ ch sh cn sn ir w DP rho i1 ly F_1;  t : ℝ
  --> m : t ∈ uIcc ta tb
  --> ⊢ rl T.ω t * T.on (cl3 fun s u t => x.g KM s u (z s u t) * j s u t) t = rl T.ω t * T.on (cl3 fun s u t => …) t + 1 / μ * (rl T.ω t * T.on (cl3 (x2.g KM)) t)
  obtain ⟨I, e⟩ := E.at pa pb m; simp only [Test.on, I.cl, e]; ring

theorem step_I2 {M M' f : ℝ} {X Z : TM} (E : On X.v Z.v a b fun s u t => g s u (z s u t)*j s u t = α s u t+f*g' s u t) (h : B3 g M) (h' : B3 g' M') (hA : A.has α) (hw : W.has w)
    (d : Der z j) (hY : Y.has z) (hJ : J.has j) (kY : Chk Y) (ka : Chk a) (kb : Chk b) (kx : Chk X) (kz : Chk Z) (_ : Any0 X) (_ : Any0 Z) (_ : Any1 a) (_ : Any1 b) :
    II (wt w g) X.v Z.v (fun s => z s 0 (a.rv s 0 0)) (fun s => z s 0 (b.rv s 0 0)) = II (wt w α) X.v Z.v (a.rv · 0 0) (b.rv · 0 0)+f*II (wt w g') X.v Z.v (a.rv · 0 0) (b.rv · 0 0) := by
  get x1 := kx.le; get y1 := kz.le; get a1 := ka.en; get b1 := kb.en; have p := hA.b3.wt hw; have q := h'.wt hw
  --> x1 : |X.v| ≤ 1;  y1 : |Z.v| ≤ 1;  a1 : En fun x => a.rv x 0 0;  b1 : En fun x => b.rv x 0 0
  --> p : B2 (wt w α) (A.N * W.N);  q : B2 (wt w g') (M' * W.N)
  simp only [II]; rw [← intervalIntegral.integral_const_mul, ← intervalIntegral.integral_add (p.ii x1 y1 a1 b1) ((q.ii x1 y1 a1 b1).const_mul f)]
  --> ⊢ ∫ (s : ℝ) in X.v..Z.v, ∫ (t : ℝ) in z s 0 (a.rv s 0 0)..z s 0 (b.rv s 0 0), wt w g s t = ∫ (x : ℝ) in X.v..Z.v, (∫ (t : ℝ) in a.rv x 0 0..b.rv x 0 0, wt w α x t) + f * ∫ (t : ℝ) in a.rv x 0 0..b.rv x 0 0, wt w g' x t
  refine intervalIntegral.integral_congr fun s m => ?_
  --> s : ℝ;  m : s ∈ uIcc X.v Z.v
  --> ⊢ … = (∫ (t : ℝ) in a.rv s 0 0..b.rv s 0 0, wt w α s t) + f * ∫ (t : ℝ) in a.rv s 0 0..b.rv s 0 0, wt w g' s t
  have s1 := in_le m x1 y1; get a1 := ka.r ⟨s1, z1, z1⟩; get b1 := kb.r ⟨s1, z1, z1⟩
  --> s1 : |s| ≤ 1;  a1 : |a.rv s 0 0| < 1;  b1 : |b.rv s 0 0| < 1
  refine (((h.wt hw).b1 s).subst' (fun t n => d s 0 t s1 z1 (in_lt n a1 b1)) (hJ.contT s1 a1.le b1.le)).trans ((p.b1 s).lin (q.b1 s) f fun t n => ?_)
  --> t : ℝ;  n : t ∈ uIcc (a.rv s 0 0) (b.rv s 0 0)
  --> ⊢ wt w g s (z s 0 t) * j s 0 t = wt w α s t + f * wt w g' s t
  have I : InR s 0 t := ⟨s1, z1, (in_lt n a1 b1).le⟩
  simp only [wt, I.cl, InR.cl ⟨s1, z1, (kY.r I hY.re).le⟩]; /-> ⊢ g s 0 (z s 0 t) * cl3 w s 0 0 * j s 0 t = α s 0 t * cl3 w s 0 0 + f * (g' s 0 t * cl3 w s 0 0) -/ linear_combination cl3 w s 0 0*E s 0 t I m n
set_option hygiene false in
macro "stepC " b:ident G:term:max : tactic => `(tactic| (
  intro x w0 mx hw; step $b
  have E : On sa.v sb.v a b fun s u t => x.g $G s u (z s u t)*j s u t = x.W s u (z s u t)*j s u t*α s u t+1/μ*x2.g KM s u t := by step_eq
  have : Chk Y := by cases bPivot; tm
  get e := step_I2 E (mx.b3 _ hW) (m2.b3 _ m2.hW) hA hw der hY hJ
  refine ⟨x2, w0, m2, by tm, sa.v, sb.v, _, _, sa.v, sb.v, (a.rv · 0 0), (b.rv · 0 0), 1/μ, ⟨by tm, by tm, o8.Ed fa.ed, o9.Ed fb.ed⟩, by rg, by tm, ?_⟩
  rw [I2_cl k_sa.le k_sb.le, e]; tm))
theorem FStepC.fwd (F : FStepC i o) (kok : KOK (i 8) N) : FwC KM KM (i 0) o := by stepC bLabels KM
theorem FStepR.fwd (F : FStepR i o) (kok : KOK (i 8) N) : FwC (KR N) KM (i 0) o := by stepC bLabelsR (KR N)

end LG
end
/-! The leaves: a crude bound, and a sharper one in the corridors. -/
noncomputable section
namespace LG
opts
open Set Real
variable {n y m c1 ch sh cn sn ir w DP rho i1 ly F c r P C S K2 d D W a b Qa Qb A E T X : TM} {x : St} {N : ℕ} {i : ℕ → Fr} {o : Fr} {θ sa sb t : ℝ} {w0 : R3}

theorem Crude.near (F : Crude A E P d D W T) (G : Segment T a b) (x : St) (sa sb) (ma : Any1 a) (mb : Any1 b) (_ : P.has x.P) (_ : d.has x.d) (_ : D.has x.D) (_ : W.has x.W) :
    Near (x.g KM) sa sb a b A E := by
  cases F; get h := A.has; refine ⟨_, h, fun s u t I _ m => ?_⟩
  --> v0 v1 v2 z kz lo g : TM;  k_T : Chk T;  d_v0 : CompT v0 P T O O;  d_v1 : Mad v1 (K (17 / 16) 0) v0 O O
  --> d_v2 : CompT v2 d T v1 v0;  d_z : Noise z D (K 1 0) (K 1 0) v2;  d_kz : Noise kz z (K (5 / 16) 0) O O
  --> k_kz : Chk kz;  d_lo : Nrm lo z (K (-1) 0) (K 1 0) (K (7 / 2) 0);  bRcp : Rcp g lo (K (1 / 2) 0)
  --> d_A : Mad A g W O O;  d_er : CompT E A T O O
  --> h : A.has fun s u t => 1 / 2 / (z.N * -1 + 7 / 2) * x.W s u t;  s u t : ℝ;  I : InR s u t
  --> x✝ : s ∈ uIcc sa sb;  m : t ∈ uIcc (a.rv s 0 0) (b.rv s 0 0)
  --> ⊢ (fun s u t => |x.g KM s u t - 1 / 2 / (z.N * -1 + 7 / 2) * x.W s u t| ≤ E.N) s u t
  obtain ⟨y, j, _⟩ := G.ex m u ma mb; have J : InR s u y := ⟨I.1, I.2, j⟩
  --> y : ℝ;  j : |y| ≤ 1;  right : T.re s u y t
  --> ⊢ |x.g KM s u t - 1 / 2 / (z.N * -1 + 7 / 2) * x.W s u t| ≤ E.N
  get e := E.le J; get k := k_kz.r in0; get l := z.le J; get n := D.le I
  --> e : |1 / 2 / (z.N * -1 + 7 / 2) * x.W s u t| ≤ E.N;  k : |z.N * (5 / 16)| < 1
  --> l : |D.N + (x.d s u t + 17 / 16 * x.P s u t * x.P s u t)| ≤ z.N;  n : |x.D s u t| ≤ D.N
  refine le_trans ?_ e; simp only [St.g, KM]; rw [mul_comm _ (x.W ..), ← mul_sub, abs_mul, abs_mul]; gcongr 1
  --> ⊢ |Gm (2 * π * (x.c + x.r * t)) (x.P s u t) (x.d s u t) (x.D s u t) - 1 / 2 / (z.N * -1 + 7 / 2)| ≤ |1 / 2 / (z.N * -1 + 7 / 2)|
  have p := Gm_pos (2*π*(x.c+x.r*t)) (x.P s u t) (x.d s u t) (x.D s u t)
  --> p : 0 < Gm (2 * π * (x.c + x.r * t)) (x.P s u t) (x.d s u t) (x.D s u t)
  have q := (Gm_bd (2*π*(x.c+x.r*t)) (x.P s u t) (x.d s u t) (x.D s u t)).2.trans (one_div_le_one_div_of_le (a := 7/2-z.N) (by gr k)
    (le_max_of_le_left (by linarith only [(abs_le.1 l).2, n, lb_le (2*π*(x.c+x.r*t)) (x.P s u t)])))
  --> q : Gm (2 * π * (x.c + x.r * t)) (x.P s u t) (x.d s u t) (x.D s u t) ≤ 1 / (7 / 2 - z.N)
  exact abs_le_abs (by linear_combination q) (by linarith only [p])
theorem FLeafO.res (F : FLeafO i o) (mx : Mem (i 0) x) : Op θ (x.g KM) o := by
  cases F; cases id mx; get n := bCrude.near bSegment x (-1) 1; tm! bLeafO.res (mx.b3 _ hW) n θ o; exact this
theorem FLeafC.res (F : FLeafC i o) (mx : Mem (i 0) x) (hw : (i 0 17).has w0) : Res (wt w0 (x.g KM)) o := by
  cases F; cases id mx; get n := bCrude.near bSegment x sa.v sb.v; tm! bLeafC.res (mx.b3 _ hW) n; exact ⟨_, _, _, _, by rg, o10.re this⟩

theorem mono_of {f : ℝ → ℝ} (r : ℝ) (h : ∀ t ∈ uIcc sa sb, ∃ k, HasDerivAt f (k*r) t ∧ 0 ≤ k) (m : t ∈ uIcc sa sb) : f sa ≤ f t ∧ f t ≤ f sb ∨ f sb ≤ f t ∧ f t ≤ f sa := by
  choose! k d p using h; rw [← mem_uIcc]
  --> k : ℝ → ℝ;  d : ∀ t ∈ uIcc sa sb, HasDerivAt f (k t * r) t;  p : ∀ t ∈ uIcc sa sb, 0 ≤ k t
  --> ⊢ f t ∈ uIcc (f sa) (f sb)
  have c := HasDerivAt.continuousOn d; have e (t m) := (d t (interior_subset m)).hasDerivWithinAt (s := interior (uIcc sa sb))
  --> c : ContinuousOn f (uIcc sa sb)
  --> e : ∀ t ∈ interior (uIcc sa sb), HasDerivWithinAt f (k t * r) (interior (uIcc sa sb)) t
  obtain i | i := le_total 0 r
  --> i : 0 ≤ r
  · exact (monotoneOn_of_hasDerivWithinAt_nonneg (convex_uIcc ..) c e fun t m => mul_nonneg (p t (interior_subset m)) i).mapsTo_uIcc m
  --> i : r ≤ 0
  · exact (antitoneOn_of_hasDerivWithinAt_nonpos (convex_uIcc ..) c e fun t m => mul_nonpos_of_nonneg_of_nonpos (p t (interior_subset m)) i).mapsTo_uIcc m
def Flat (γ r : ℝ) (h : ℝ → ℝ) (y t : ℝ) : Prop := (y = 1 ∨ y = -1) ∧ 0 < y*sin (2*π*(γ+r*t)) ∧ 1/2 ≤ cos (2*π*(γ+r*t)) ∧ ∃ p, |p| < 1 ∧ HasDerivAt h (p*(2*π*r)) t
theorem Flat.mono {γ r h y} (F : ∀ t ∈ uIcc sa sb, Flat γ r h y t) (m : t ∈ uIcc sa sb) (l : ℤ × ℤ) (a : 1 ≤ l.1) (b : (l.2:ℝ) = 0 ∨ l.2 = y) :
    let f t := HH l (2*π*(γ+r*t)) (h t); f sa ≤ f t ∧ f t ≤ f sb ∨ f sb ≤ f t ∧ f t ≤ f sa := by
  intro f; refine mono_of (2*π*r) (fun t m => ?_) m
  --> m✝ : t✝ ∈ uIcc sa sb;  f : ℝ → ℝ  ⊢ ∃ k, HasDerivAt f (k * (2 * π * r)) t ∧ 0 ≤ k
  obtain ⟨-, i, j, p, k, d⟩ := F t m; rify at a
  --> i : 0 < y * sin (2 * π * (γ + r * t));  j : 1 / 2 ≤ cos (2 * π * (γ + r * t));  p : ℝ;  k : |p| < 1
  --> d : HasDerivAt h (p * (2 * π * r)) t;  a : 1 ≤ ↑l.1
  exact ⟨_, der_HH l (((hasDerivAt_const_mul r).const_add γ).const_mul _) d, by rcases b with b | b <;> rw [dot, b] <;> nlinarith only [a, i, j, (abs_lt.1 k).2]⟩
theorem Slope.re {R D Z Y f r s u t y} (F : Slope R D Z Y) (h : Slp D Z f r) (a : Y.re s u t y) : R.re s u t (r s u y) := re_of fun i =>
  have j := Chk.r (by cases F; tm) i a; conv (R.cx s u t) _ (F.cx h a) (h.2 ⟨i.1, i.2, j.le⟩ j)
theorem Corr.ex (G : Corr A E r P d D W y c1 X w DP rho a b T Qa Qb) (bCanon : Canon n y m c1 ch sh cn sn ir w DP rho i1 ly F c r P C S K2) (H : Segment T a b) (x : St)
    (ma : Any1 a) (mb : Any1 b) (_ : Mad X y sn O O) (_ : c.is x.c) (_ : r.is x.r) (_ : P.has x.P) (_ : d.has x.d) (_ : D.has x.D) (_ : W.has x.W) (_ : Ser C (aC 0)) (_ : Ser S (aC 1)) (_ : K2.is (1/(2*π))) :
    ∃ (yy : ℤ) (γ : ℝ), (0:ℝ) < n.int ∧ i1.is (1/n.int) ∧ y.is yy ∧ X.has (fun _ _ t => yy*sin (2*π*(γ+x.r*t))) ∧ A.has (fun s u t => yy*sin (2*π*(γ+x.r*t))*x.W s u t) ∧
      F.has (fun s u t => -HH (n.int,yy) (2*π*(γ+x.r*t)) (x.P s u t)/(2*n.int)) ∧ ∀ {s u}, Within Qa Qb s u → ∀ t ∈ uIcc (a.rv s 0 0) (b.rv s 0 0), Flat γ x.r (x.P s u) yy t ∧
        Cor (yy*(2*π*(γ+x.r*t))) (yy*x.P s u t) ∧ SS (yy*(2*π*(γ+x.r*t))) (yy*x.P s u t) = SS (2*π*(x.c+x.r*t)) (x.P s u t) ∧ |x.g KM s u t-yy*sin (2*π*(γ+x.r*t))*x.W s u t| ≤ E.N := by
  canon; cases G
  --> k nr rt v5 v9 v10 DP0 v20 v22 v23 : TM;  m_k : Any0 k;  m_n : Any0 n;  bTrit : Trit y;  m_nr : Any0 nr
  --> d_rt : Mad rt r (K 1 65536) O O;  d_v5 : Scale v5 (K (1 / 4) 0) k;  d_c1 : Mad c1 (K 1 0) c (K 1 0) v5
  --> bCs : Cs ch sh c1 rt C S;  d_v9 : Mad v9 (K 2 0) sh O O;  d_v10 : Mad v10 (K (-1) 0) v9 O O
  --> d_cn : Mad cn v10 sh (K 1 0) (K 1 0);  d_sn : Mad sn v9 ch O O;  bInver : Inver m ir r (K 1 0)
  --> d_w : Mad w ir K2 O O;  d_DP0 : Deriv DP0 P nr;  d_DP : Scale DP DP0 m;  bRecip : Recip rho nr
  --> bRecip' : Recip i1 n;  d_v20 : Mad v20 (K (5 / 4) 0) i1 O O;  d_ly : Mad ly y v20 O O
  --> d_v22 : Mad v22 (K (-(5 / 4)) 0) sn ly cn;  d_v23 : Mad v23 (K (1 / 2) 0) i1 O O
  --> d_F : Mad F v23 P (K 1 0) v22;  yy : ℤ;  hy : y.is ↑yy;  y3 : yy = 0 ∨ yy = 1 ∨ yy = -1;  r0 : x.r ≠ 0
  --> m0 : ↑m.int ≠ 0;  hir : ir.is (1 / (x.r * ↑m.int));  n0 : 0 < ↑n.int;  p0 : 0 < π;  γ : ℝ
  --> eγ : γ = x.c + ↑k.int / 4;  hc1 : c1.is γ;  hch : ch.has fun s u t => cos (π * (γ + x.r * t))
  --> hsh : sh.has fun s u t => sin (π * (γ + x.r * t))
  --> hcn : cn.has fun x_1 x_2 t => cos (2 * π * (γ + x.r * t))
  --> hsn : sn.has fun x_1 x_2 t => sin (2 * π * (γ + x.r * t));  pf : ℂ × ℂ × ℂ → ℂ;  eP : P.Ext pf x.P
  --> pf' : ℂ × ℂ × ℂ → ℂ;  p' : ℝ → ℝ → ℝ → ℝ;  dP : Der x.P p'
  --> dPc : ∀ {s u t : ℂ}, In s u t → HasDerivAt (fun z => pf (s, u, z)) (pf' (s, u, t)) t
  --> slp : Slp DP rho (fun x => pf' x * ↑m.int) fun s u t => p' s u t * ↑m.int
  --> q DPT kp v3 qT v5_1 rel krel v8 kd f1 v12 v13 : TM;  d_q : Mad q y P (K 1 0) (K 1 0)
  --> bSlope : Slope DPT DP rho T;  d_kp : Mad kp w DPT O O;  k_kp : Chk kp;  k_T : Chk T
  --> d_v3 : CompT v3 X T O O;  d_qT : CompT qT q T O O;  d_v5_1 : Mad v5_1 (K 3 0) v3 O O
  --> d_rel : Noise rel qT (K 3 0) (K 3 0) v5_1;  d_krel : Mad krel (K 3 0) rel O O;  k_krel : Chk krel
  --> d_v8 : CompT v8 d T O O;  d_kd : Noise kd D (K 1 0) (K 1 0) v8;  k_kd : Chk kd
  --> d_f1 : Mad f1 (K (-(5 / 2)) 0) X (K 1 0) q;  d_A : Mad A X W O O;  d_v12 : CompT v12 W T O O
  --> d_v13 : Mad v13 v3 v12 O O;  d_er : Mad E v13 rel O O;  bCorrEnd : CorrEnd a y r c1 f1 Qa Qb
  --> bCorrEnd' : CorrEnd b y r c1 f1 Qa Qb
  refine ⟨yy, γ, n0, by tm, hy, by tm, by tm, by tm; funext _ _ _; simp only [HH, crs]; field_simp; ring, fun {s u} I => ?_⟩
  --> s u : ℝ;  I : Within Qa Qb s u
  have en {a} (G : CorrEnd a y r c1 f1 Qa Qb) (_ : Any1 a) : |a.rv s 0 0| < 1 ∧ yy*(γ+x.r*a.rv s 0 0) ∈ Ioo 0 (1/8) ∧ 1 < yy*HH (1,0) (2*π*(γ+x.r*a.rv s 0 0)) (x.P s u (a.rv s 0 0)) := by
    cases G; get i := bBelow.lt I; get j := bBelow'.lt I; get k := bBelow''.lt I; get l := k_e.r I.1
    --> m_k : Any0 k✝;  d_v5 : Scale v5 (K (1 / 4) 0) k✝;  eγ : γ = x.c + ↑k✝.int / 4;  v0 v1 u1 u2 u3 : TM
    --> d_v0 : Mad v0 r a (K 1 0) c1;  d_v1 : Mad v1 y v0 O O;  d_u1 : Mad u1 (K 1 0) (K 1 0) (K (-1) 0) v1
    --> d_u2 : Mad u2 (K 1 0) v1 (K (7 / 8) 0) (K 1 0);  k_e : Chk a;  d_u3 : CompT u3 f1 a (K 1 0) (K 1 0)
    --> bBelow : Below u1 Qa Qb;  bBelow' : Below u2 Qa Qb;  bBelow'' : Below u3 Qa Qb
    --> i : 1 + -(↑yy * (x.r * a.rv s 0 0 + γ)) < 1;  j : ↑yy * (x.r * a.rv s 0 0 + γ) + 7 / 8 < 1
    --> k : -(5 / 2 * (↑yy * sin (2 * π * (γ + x.r * a.rv s 0 0)))) + (↑yy * x.P s u (a.rv s 0 0) + 1) + 1 < 1
    --> l : |a.rv s 0 0| < 1
    refine ⟨l, ⟨?_, ?_⟩, ?_⟩ <;> (try simp [HH, crs]) <;> linarith only [i, j, k]
  obtain ⟨a1, a2, a3⟩ := en bCorrEnd ma; obtain ⟨b1, b2, b3⟩ := en bCorrEnd' mb
  --> a1 : |a.rv s 0 0| < 1;  a2 : ↑yy * (γ + x.r * a.rv s 0 0) ∈ Ioo 0 (1 / 8)
  --> a3 : 1 < ↑yy * HH (1, 0) (2 * π * (γ + x.r * a.rv s 0 0)) (x.P s u (a.rv s 0 0))
  --> b1 : |b.rv s 0 0| < 1;  b2 : ↑yy * (γ + x.r * b.rv s 0 0) ∈ Ioo 0 (1 / 8)
  --> b3 : 1 < ↑yy * HH (1, 0) (2 * π * (γ + x.r * b.rv s 0 0)) (x.P s u (b.rv s 0 0))
  have y1 : (yy:ℝ) = 1 ∨ (yy:ℝ) = -1 := mod_cast y3.resolve_left fun e => by simp [e] at a2
  have ys (α) : sin (yy*α) = yy*sin α ∧ cos (yy*α) = cos α := by rcases y1 with e | e <;> simp [e]
  have fl (t) (m : t ∈ uIcc (a.rv s 0 0) (b.rv s 0 0)) : Flat γ x.r (x.P s u) yy t := by
    obtain ⟨z, j, _⟩ := H.ex m u ma mb; get k := k_kp.r ⟨I.1.1, I.1.2, j⟩
    --> m_k : Any0 k✝;  d_v5 : Scale v5 (K (1 / 4) 0) k✝;  eγ : γ = x.c + ↑k✝.int / 4;  z : ℝ;  j : |z| ≤ 1
    --> right : T.re s u z t;  k : |1 / (x.r * ↑m✝.int) * (1 / (2 * π)) * (p' s u t * ↑m✝.int)| < 1
    have l := mono_of (yy*x.r) (fun t _ => ⟨1, (((hasDerivAt_const_mul x.r).const_add γ).const_mul (yy:ℝ)).congr_deriv (by simp), by simp⟩) m
    --> l : ↑yy * (γ + x.r * a.rv s 0 0) ≤ ↑yy * (γ + x.r * t) ∧ ↑yy * (γ + x.r * t) ≤ ↑yy * (γ + x.r * b.rv s 0 0) ∨ ↑yy * (γ + x.r * b.rv s 0 0) ≤ ↑yy * (γ + x.r * t) ∧ ↑yy * (γ + x.r * t) ≤ ↑yy * (γ + x.r * a.rv s 0 0)
    obtain ⟨i, j⟩ := ordConnected_Ioo.uIcc_subset a2 b2 (mem_uIcc.2 l)
    --> i : 0 < ↑yy * (γ + x.r * t);  j : ↑yy * (γ + x.r * t) < 1 / 8
    have i : 0 < yy*(2*π*(γ+x.r*t)) := by linear_combination 2*π*i
    have j : yy*(2*π*(γ+x.r*t)) < π/3 := by linear_combination 2*π*j+p0/12
    refine ⟨y1, (ys _).1 ▸ sin_pos_of_pos_of_lt_pi i (by linarith only [i, j]), ?_, _, k, (dP s u t I.1.1 I.1.2 (in_lt m a1 b1)).congr_deriv (by field_simp)⟩
    --> ⊢ 1 / 2 ≤ cos (2 * π * (γ + x.r * t))
    rw [← (ys _).2, ← cos_pi_div_three]; /-> ⊢ cos (π / 3) ≤ cos (↑yy * (2 * π * (γ + x.r * t))) -/ exact cos_le_cos_of_nonneg_of_le_pi i.le (by linarith only [p0]) j.le
  intro t m; obtain ⟨-, s0, c0, -⟩ := fl t m; obtain ⟨z, j, _⟩ := H.ex m u ma mb
  --> bInver : Inver m✝ ir r (K 1 0);  d_DP : Scale DP DP0 m✝;  m0 : ↑m✝.int ≠ 0
  --> hir : ir.is (1 / (x.r * ↑m✝.int))
  --> slp : Slp DP rho (fun x => pf' x * ↑m✝.int) fun s u t => p' s u t * ↑m✝.int;  t : ℝ
  --> m : t ∈ uIcc (a.rv s 0 0) (b.rv s 0 0);  s0 : 0 < ↑yy * sin (2 * π * (γ + x.r * t))
  --> c0 : 1 / 2 ≤ cos (2 * π * (γ + x.r * t));  z : ℝ;  j : |z| ≤ 1;  right : T.re s u z t
  have J : InR s u z := ⟨I.1.1, I.1.2, j⟩
  get k1 := k_krel.r J; get k2 := qT.le J; get k3 := D.le ⟨J.1, J.2, (in_lt m a1 b1).le⟩; get k4 := k_kd.r J; get k5 := E.le J
  --> k1 : |3 * (qT.N * 3 + 3 * (3 * (↑yy * sin (2 * π * (γ + x.r * t)))))| < 1
  --> k2 : |↑yy * x.P s u t + 1| ≤ qT.N;  k3 : |x.D s u t| ≤ D.N;  k4 : |D.N + x.d s u t| < 1
  --> k5 : |↑yy * sin (2 * π * (γ + x.r * t)) * x.W s u t * (qT.N * 3 + 3 * (3 * (↑yy * sin (2 * π * (γ + x.r * t)))))| ≤ E.N
  have k6 := k_kd.r J (d_kd.genr (v := -D.N+x.d s u t) 1 (x.d s u t) (by grw [← (K.is (c := 1)).re.le in0, one_mul, add_sub_cancel_right, abs_neg, abs_of_nonneg (by positivity)]; /-> ⊢ D.N ≤ D.N * |1| -/ simp))
  --> k6 : |-D.N + x.d s u t| < 1
  have k1 := (abs_lt.1 k1).2; rw [add_comm] at k2; have k7 := abs_le.1 k2
  --> k2 : |1 + ↑yy * x.P s u t| ≤ qT.N
  --> k1 : 3 * (qT.N * 3 + 3 * (3 * (↑yy * sin (2 * π * (γ + x.r * t))))) < 1
  --> k7 : -qT.N ≤ 1 + ↑yy * x.P s u t ∧ 1 + ↑yy * x.P s u t ≤ qT.N
  have co : Cor (yy*(2*π*(γ+x.r*t))) (yy*x.P s u t) := by
    have l := Flat.mono fl m (1,0) le_rfl (by simp)
    --> l : have f := fun t => HH (1, 0) (2 * π * (γ + x.r * t)) (x.P s u t); f (a.rv s 0 0) ≤ f t ∧ f t ≤ f (b.rv s 0 0) ∨ f (b.rv s 0 0) ≤ f t ∧ f t ≤ f (a.rv s 0 0)
    have l : 1 < yy*HH (1,0) (2*π*(γ+x.r*t)) (x.P s u t) := by rcases y1 with e | e <;> rw [e] at a3 b3 ⊢ <;> rcases l with l | l <;> linarith only [l, a3, b3]
    simp [HH, crs] at l; /-> l : 1 < ↑yy * (5 / 2 * sin (2 * π * (γ + x.r * t)) - x.P s u t) -/ constructor <;> (try simp only [ys]) <;> linarith only [l, s0, c0, k1, k7]
  have e := sym_SS.eq (β := yy*(2*π*(γ+x.r*t))) (α := 2*π*(x.c+x.r*t)) y1 (yy*k.int) (by rw [eγ]; tmeq) (x.P s u t)
  --> e : SS (↑yy * (2 * π * (γ + x.r * t))) (↑yy * x.P s u t) = SS (2 * π * (x.c + x.r * t)) (x.P s u t)
  refine ⟨fl t m, co, e, le_trans ?_ k5⟩
  --> ⊢ … ≤ |↑yy * sin (2 * π * (γ + x.r * t)) * x.W s u t * (qT.N * 3 + 3 * (3 * (↑yy * sin (2 * π * (γ + x.r * t)))))|
  have l := co.gm (d := x.d s u t) (D := x.D s u t) (by linarith only [(ys (2*π*(γ+x.r*t))).1, k1, k2]) (by gr k3 k4 k6)
  --> l : |Gm (↑yy * (2 * π * (γ + x.r * t))) (↑yy * x.P s u t) (x.d s u t) (x.D s u t) - sin (↑yy * (2 * π * (γ + x.r * t)))| ≤ sin (↑yy * (2 * π * (γ + x.r * t))) * (3 * |1 + ↑yy * x.P s u t| + 9 * sin (↑yy * (2 * π * (γ + x.r * t))))
  rw [Gm, e, ← Gm, (ys _).1] at l; grw [k2] at l; simp only [St.g, KM]
  --> l : |Gm (2 * π * (x.c + x.r * t)) (x.P s u t) (x.d s u t) (x.D s u t) - ↑yy * sin (2 * π * (γ + x.r * t))| ≤ ↑yy * sin (2 * π * (γ + x.r * t)) * (3 * qT.N + 9 * (↑yy * sin (2 * π * (γ + x.r * t))))
  --> ⊢ |x.W s u t * Gm (2 * π * (x.c + x.r * t)) (x.P s u t) (x.d s u t) (x.D s u t) - …| ≤ …
  rw [mul_comm _ (x.W ..), ← mul_sub, mul_assoc (x.W ..), abs_mul, abs_mul (x.W ..)]; gcongr 1; /-> ⊢ |… - ↑yy * sin (2 * π * (γ + x.r * t))| ≤ |↑yy * sin (2 * π * (γ + x.r * t)) * …| -/ exact l.trans (le_of_eq_of_le (by ring) (le_abs_self _))
set_option hygiene false in
macro "corr" : tactic => `(tactic| (cases F; cases id mx; cases kok; get ⟨yy, γ, n0, _, _, _, hA, _, H⟩ := bCorr.ex bCanon bSegment x))
theorem FCorO.res (F : FCorO i o) (kok : KOK (i 8) N) (mx : Mem (i 0) x) : Op θ (x.g KM) o := by
  corr; have n : Near (x.g KM) (-1) 1 a b A er := ⟨_, hA, fun s u t I m n => (H (bRange.within m ⟨I.1, I.2, z1⟩) t n).2.2.2⟩
  --> c r P d D W C S K2 y m c1 ch sh cn sn ir w DP rho i1 ly F_1 a b T x_1 Qa Qb A er V9 : TM
  --> d_c : Ld c (i 0 0);  d_r : Ld r (i 0 1);  d_P : Ld P (i 0 2);  d_d : Ld d (i 0 3);  d_D : Ld D (i 0 4)
  --> d_W : Ld W (i 0 5);  d_C : Ld C (i 8 0);  d_S : Ld S (i 8 1);  d_K2 : Ld K2 (i 8 4);  m_a : Any1 a
  --> m_b : Any1 b;  k7_a : Chk7 a;  k7_b : Chk7 b;  bSegment : Segment T a b;  d_x : Mad x_1 y sn O O
  --> bRange : Range Qa Qb (K (-1) 0) (K 1 0);  bCorr : Corr A er r P d D W y c1 x_1 w DP rho a b T Qa Qb
  --> bLeafO : LeafO V9 A er a b;  o10 : Ld (o 10) V9;  o8 : Ld (o 8) a;  o9 : Ld (o 9) b
  --> hc : (i 0 0).is x.c;  hr : (i 0 1).is x.r;  hP : (i 0 2).has x.P;  hd : (i 0 3).has x.d
  --> hD : (i 0 4).has x.D;  hW : (i 0 5).has x.W;  sC : Ser (i 8 0) (aC 0);  sS : Ser (i 8 1) (aC 1)
  --> sP : Ser (i 8 2) aP;  sX : Ser (i 8 3) aX;  s2 : (i 8 4).is (1 / (2 * π))
  --> sN : (i 8 5).is (1 / (↑N + 1 / 2));  N0 : 20 ≤ N;  N1 : N ≤ 100000;  yy : ℤ;  γ : ℝ
  --> left_1 : y.is ↑yy;  left_2 : x_1.has fun x_2 x_3 t => ↑yy * sin (2 * π * (γ + x.r * t))
  --> hA : A.has fun s u t => ↑yy * sin (2 * π * (γ + x.r * t)) * x.W s u t
  --> H : ∀ {s u : ℝ}, Within Qa Qb s u → ∀ t ∈ uIcc (a.rv s 0 0) (b.rv s 0 0), Flat γ x.r (x.P s u) (↑yy) t ∧ Cor (↑yy * (2 * π * (γ + x.r * t))) (↑yy * x.P s u t) ∧ SS (↑yy * (2 * π * (γ + x.r * t))) (↑yy * x.P s u t) = SS (2 * π * (x.c + x.r * t)) (x.P s u t) ∧ |x.g KM s u t - ↑yy * sin (2 * π * (γ + x.r * t)) * x.W s u t| ≤ er.N
  tm! bLeafO.res (mx.b3 _ hW) n θ o; /-> this : Op θ (x.g KM) o -/ exact this
theorem FCorC.res (F : FCorC i o) (kok : KOK (i 8) N) (mx : Mem (i 0) x) (hw : (i 0 17).has w0) : Res (wt w0 (x.g KM)) o := by
  corr; have n : Near (x.g KM) sa.v sb.v a b A er := ⟨_, hA, fun s u t I m n => (H (bRange.within m ⟨I.1, I.2, z1⟩) t n).2.2.2⟩
  --> c r P d D W W0 C S K2 y m c1 ch sh cn sn ir w DP rho i1 ly F_1 sa sb a b T x_1 Qa Qb A er V9 : TM
  --> d_c : Ld c (i 0 0);  d_r : Ld r (i 0 1);  d_P : Ld P (i 0 2);  d_d : Ld d (i 0 3);  d_D : Ld D (i 0 4)
  --> d_W : Ld W (i 0 5);  d_W0 : Ld W0 (i 0 17);  d_C : Ld C (i 8 0);  d_S : Ld S (i 8 1)
  --> d_K2 : Ld K2 (i 8 4);  m_sa : Any0 sa;  m_sb : Any0 sb;  m_a : Any1 a;  m_b : Any1 b;  k_sa : Chk sa
  --> k_sb : Chk sb;  k_a : Chk a;  k_b : Chk b;  bSegment : Segment T a b;  d_x : Mad x_1 y sn O O
  --> bRange : Range Qa Qb sa sb;  bCorr : Corr A er r P d D W y c1 x_1 w DP rho a b T Qa Qb
  --> bLeafC : LeafC V9 A er W0 sa sb a b;  o10 : Ld (o 10) V9;  o6 : Ld (o 6) sa;  o7 : Ld (o 7) sb
  --> o8 : Ld (o 8) a;  o9 : Ld (o 9) b;  hc : (i 0 0).is x.c;  hr : (i 0 1).is x.r;  hP : (i 0 2).has x.P
  --> hd : (i 0 3).has x.d;  hD : (i 0 4).has x.D;  hW : (i 0 5).has x.W;  sC : Ser (i 8 0) (aC 0)
  --> sS : Ser (i 8 1) (aC 1);  sP : Ser (i 8 2) aP;  sX : Ser (i 8 3) aX;  s2 : (i 8 4).is (1 / (2 * π))
  --> sN : (i 8 5).is (1 / (↑N + 1 / 2));  N0 : 20 ≤ N;  N1 : N ≤ 100000;  yy : ℤ;  γ : ℝ
  --> left_1 : y.is ↑yy;  left_2 : x_1.has fun x_2 x_3 t => ↑yy * sin (2 * π * (γ + x.r * t))
  --> hA : A.has fun s u t => ↑yy * sin (2 * π * (γ + x.r * t)) * x.W s u t
  --> H : ∀ {s u : ℝ}, Within Qa Qb s u → ∀ t ∈ uIcc (a.rv s 0 0) (b.rv s 0 0), Flat γ x.r (x.P s u) (↑yy) t ∧ Cor (↑yy * (2 * π * (γ + x.r * t))) (↑yy * x.P s u t) ∧ SS (↑yy * (2 * π * (γ + x.r * t))) (↑yy * x.P s u t) = SS (2 * π * (x.c + x.r * t)) (x.P s u t) ∧ |x.g KM s u t - ↑yy * sin (2 * π * (γ + x.r * t)) * x.W s u t| ≤ er.N
  tm! bLeafC.res (mx.b3 _ hW) n; /-> this : V9.re 0 0 0 (II (wt w0 (x.g KM)) sa.v sb.v (fun x => a.rv x 0 0) fun x => b.rv x 0 0) -/ exact ⟨_, _, _, _, by rg, o10.re this⟩
theorem FCorR.res (F : FCorR i o) (kok : KOK (i 8) N) (mx : Mem (i 0) x) : Res (wt w0 (x.g (KR N))) o := by
  corr; refine ⟨sa.v, sb.v, (a.rv · 0 0), (b.rv · 0 0), by rg, o10.re (conv _ _ O.is.re (.symm ?_))⟩
  --> c r P d D W C S K2 n y m c1 ch sh cn sn ir w DP rho i1 ly F_1 sa sb a b T x_1 Qa Qb A er Kn v35 kN v37 v38 v39 f2 au1 bu1 : TM
  --> d_c : Ld c (i 0 0);  d_r : Ld r (i 0 1);  d_P : Ld P (i 0 2);  d_d : Ld d (i 0 3);  d_D : Ld D (i 0 4)
  --> d_W : Ld W (i 0 5);  d_C : Ld C (i 8 0);  d_S : Ld S (i 8 1);  d_K2 : Ld K2 (i 8 4)
  --> bCanon : Canon n y m c1 ch sh cn sn ir w DP rho i1 ly F_1 c r P C S K2;  m_sa : Any0 sa
  --> m_sb : Any0 sb;  m_a : Any1 a;  m_b : Any1 b;  k_sa : Chk sa;  k_sb : Chk sb;  k_a : Chk a
  --> k_b : Chk b;  bSegment : Segment T a b;  d_x : Mad x_1 y sn O O;  bRange : Range Qa Qb sa sb
  --> bCorr : Corr A er r P d D W y c1 x_1 w DP rho a b T Qa Qb;  d_Kn : Ld Kn (i 8 5)
  --> d_v35 : Scale v35 Kn n;  d_kN : Mad kN (K (-1) 0) v35 (K 2 0) (K 1 0);  k_kN : Chk kN
  --> d_v37 : Mad v37 (K (-1) 0) y O O;  d_v38 : Mad v38 (K (1 / 2) 0) i1 O O
  --> d_v39 : Mad v39 (K (-(5 / 2)) 0) x_1 (K 1 0) (K 1 0);  d_f2 : Mad f2 v37 F_1 v38 v39
  --> d_au1 : CompT au1 f2 a (K 1 0) (K 1 0);  bBelow : Below au1 Qa Qb
  --> d_bu1 : CompT bu1 f2 b (K 1 0) (K 1 0);  bBelow' : Below bu1 Qa Qb;  o6 : Ld (o 6) sa
  --> o7 : Ld (o 7) sb;  o8 : Ld (o 8) a;  o9 : Ld (o 9) b;  o10 : Ld (o 10) O;  hc : (i 0 0).is x.c
  --> hr : (i 0 1).is x.r;  hP : (i 0 2).has x.P;  hd : (i 0 3).has x.d;  hD : (i 0 4).has x.D
  --> hW : (i 0 5).has x.W;  sC : Ser (i 8 0) (aC 0);  sS : Ser (i 8 1) (aC 1);  sP : Ser (i 8 2) aP
  --> sX : Ser (i 8 3) aX;  s2 : (i 8 4).is (1 / (2 * π));  sN : (i 8 5).is (1 / (↑N + 1 / 2));  N0 : 20 ≤ N
  --> N1 : N ≤ 100000;  yy : ℤ;  γ : ℝ;  n0 : 0 < ↑n.int;  left : i1.is (1 / ↑n.int);  left_1 : y.is ↑yy
  --> left_2 : x_1.has fun x_2 x_3 t => ↑yy * sin (2 * π * (γ + x.r * t))
  --> hA : A.has fun s u t => ↑yy * sin (2 * π * (γ + x.r * t)) * x.W s u t
  --> left_3 : F_1.has fun s u t => -HH (n.int, yy) (2 * π * (γ + x.r * t)) (x.P s u t) / (2 * ↑n.int)
  --> H : ∀ {s u : ℝ}, Within Qa Qb s u → ∀ t ∈ uIcc (a.rv s 0 0) (b.rv s 0 0), Flat γ x.r (x.P s u) (↑yy) t ∧ Cor (↑yy * (2 * π * (γ + x.r * t))) (↑yy * x.P s u t) ∧ SS (↑yy * (2 * π * (γ + x.r * t))) (↑yy * x.P s u t) = SS (2 * π * (x.c + x.r * t)) (x.P s u t) ∧ |x.g KM s u t - ↑yy * sin (2 * π * (γ + x.r * t)) * x.W s u t| ≤ er.N
  --> ⊢ (II (wt w0 (x.g (KR N))) sa.v sb.v (fun x => a.rv x 0 0) fun x => b.rv x 0 0) = 0
  refine (intervalIntegral.integral_congr fun s m => (intervalIntegral.integral_congr fun t l => ?_).trans intervalIntegral.integral_zero).trans intervalIntegral.integral_zero
  --> bCanon : Canon n y m✝ c1 ch sh cn sn ir w DP rho i1 ly F_1 c r P C S K2;  s : ℝ
  --> m : s ∈ uIcc sa.v sb.v;  t : ℝ;  l : t ∈ uIcc (a.rv s 0 0) (b.rv s 0 0)  ⊢ wt w0 (x.g (KR N)) s t = 0
  have I := bRange.within m ⟨in_le m k_sa.le k_sb.le, z1, z1⟩; obtain ⟨⟨y1, -⟩, co, e, -⟩ := H I t l
  --> I : Within Qa Qb s 0;  y1 : ↑yy = 1 ∨ ↑yy = -1
  --> co : Cor (↑yy * (2 * π * (γ + x.r * t))) (↑yy * x.P s 0 t)
  --> e : SS (↑yy * (2 * π * (γ + x.r * t))) (↑yy * x.P s 0 t) = SS (2 * π * (x.c + x.r * t)) (x.P s 0 t)
  get a1 := k_a.r I.1; get b1 := k_b.r I.1; get i := bBelow.lt I; get j := bBelow'.lt I
  --> mx : Mem (i✝ 0) x;  d_c : Ld c (i✝ 0 0);  d_r : Ld r (i✝ 0 1);  d_P : Ld P (i✝ 0 2)
  --> d_d : Ld d (i✝ 0 3);  d_D : Ld D (i✝ 0 4);  d_W : Ld W (i✝ 0 5);  d_C : Ld C (i✝ 8 0)
  --> d_S : Ld S (i✝ 8 1);  d_K2 : Ld K2 (i✝ 8 4);  d_Kn : Ld Kn (i✝ 8 5);  hc : (i✝ 0 0).is x.c
  --> hr : (i✝ 0 1).is x.r;  hP : (i✝ 0 2).has x.P;  hd : (i✝ 0 3).has x.d;  hD : (i✝ 0 4).has x.D
  --> hW : (i✝ 0 5).has x.W;  sC : Ser (i✝ 8 0) (aC 0);  sS : Ser (i✝ 8 1) (aC 1);  sP : Ser (i✝ 8 2) aP
  --> sX : Ser (i✝ 8 3) aX;  s2 : (i✝ 8 4).is (1 / (2 * π));  sN : (i✝ 8 5).is (1 / (↑N + 1 / 2))
  --> a1 : |a.rv s 0 0| < 1;  b1 : |b.rv s 0 0| < 1
  --> i : -(↑yy * (-HH (n.int, yy) (2 * π * (γ + x.r * a.rv s 0 0)) (x.P s 0 (a.rv s 0 0)) / (2 * ↑n.int))) + 1 / 2 * (1 / ↑n.int) * (-(5 / 2 * (↑yy * sin (2 * π * (γ + x.r * a.rv s 0 0)))) + 1) + 1 < 1
  --> j : -(↑yy * (-HH (n.int, yy) (2 * π * (γ + x.r * b.rv s 0 0)) (x.P s 0 (b.rv s 0 0)) / (2 * ↑n.int))) + 1 / 2 * (1 / ↑n.int) * (-(5 / 2 * (↑yy * sin (2 * π * (γ + x.r * b.rv s 0 0)))) + 1) + 1 < 1
  have nN : N < n.int := by get k := k_kN.r in0; have k := (abs_lt.1 k).2; field_simp at k; rify; /-> k✝ : |-(1 / (↑N + 1 / 2) * ↑n.int) + 2| < 1;  k : 2 * (-↑n.int + (↑N * 2 + 1)) < ↑N * 2 + 1  ⊢ ↑N < ↑n.int -/ linarith only [k]
  obtain ⟨M, eM⟩ : ∃ M : ℕ, n.int = M+1 := ⟨(n.int-1).toNat, by omega⟩
  have k := Flat.mono (fun t l => (H I t l).1) l (M,yy) (by dsimp; omega) (by simp)
  --> k : have f := fun t => HH (↑M, yy) (2 * π * (γ + x.r * t)) (x.P s 0 t); f (a.rv s 0 0) ≤ f t ∧ f t ≤ f (b.rv s 0 0) ∨ f (b.rv s 0 0) ≤ f t ∧ f t ≤ f (a.rv s 0 0)
  have NM : (N:ℝ) ≤ M := by norm_cast; /-> ⊢ N ≤ M -/ omega
  rw [wt, InR.cl ⟨I.1.1, z1, (in_lt l a1 b1).le⟩]; simp only [St.g, KR, Gr]; rw [← e, if_neg (not_le.2 (lt_of_le_of_lt (by gcongr) (co.gr (N := M) ?_)))]; /-> ⊢ x.W s 0 t * 0 * cl3 w0 s 0 0 = 0 -/ simp
  --> ⊢ HH (↑M, 1) (↑yy * (2 * π * (γ + x.r * t))) (↑yy * x.P s 0 t) < -1
  have f {α h} (a : -(yy*(-HH (n.int,yy) α h/(2*n.int)))+1/2*(1/n.int)*(-(5/2*(yy*sin α))+1)+1 < 1) : yy*HH (M,yy) α h < -1 := by
    field_simp at a; simp only [HH, crs, eM] at a ⊢; push_cast at a ⊢; /-> a : ↑yy * (5 / 2 * ((↑M + 1) * sin α - ↑yy * cos α) - h) * 2 + (-(↑yy * 5 * sin α) + 2) + 2 ^ 2 * (↑M + 1) < 2 ^ 2 * (↑M + 1)  ⊢ ↑yy * (5 / 2 * (↑M * sin α - ↑yy * cos α) - h) < -1 -/ linarith only [a]
  have i := f i; have j := f j
  --> mx : Mem (i✝¹ 0) x;  d_c : Ld c (i✝¹ 0 0);  d_r : Ld r (i✝¹ 0 1);  d_P : Ld P (i✝¹ 0 2)
  --> d_d : Ld d (i✝¹ 0 3);  d_D : Ld D (i✝¹ 0 4);  d_W : Ld W (i✝¹ 0 5);  d_C : Ld C (i✝¹ 8 0)
  --> d_S : Ld S (i✝¹ 8 1);  d_K2 : Ld K2 (i✝¹ 8 4);  d_Kn : Ld Kn (i✝¹ 8 5);  hc : (i✝¹ 0 0).is x.c
  --> hr : (i✝¹ 0 1).is x.r;  hP : (i✝¹ 0 2).has x.P;  hd : (i✝¹ 0 3).has x.d;  hD : (i✝¹ 0 4).has x.D
  --> hW : (i✝¹ 0 5).has x.W;  sC : Ser (i✝¹ 8 0) (aC 0);  sS : Ser (i✝¹ 8 1) (aC 1);  sP : Ser (i✝¹ 8 2) aP
  --> sX : Ser (i✝¹ 8 3) aX;  s2 : (i✝¹ 8 4).is (1 / (2 * π));  sN : (i✝¹ 8 5).is (1 / (↑N + 1 / 2))
  --> i : ↑yy * HH (↑M, yy) (2 * π * (γ + x.r * a.rv s 0 0)) (x.P s 0 (a.rv s 0 0)) < -1
  --> j : ↑yy * HH (↑M, yy) (2 * π * (γ + x.r * b.rv s 0 0)) (x.P s 0 (b.rv s 0 0)) < -1
  rw [show ∀ α h, HH (M,1) (yy*α) (yy*h) = yy*HH (M,yy) α h by intros; rcases y1 with e | e <;> simp [HH, crs, e]; /-> α h : ℝ;  e : ↑yy = -1  ⊢ 5 / 2 * (-(↑M * sin α) - cos α) + h = h - 5 / 2 * (↑M * sin α + cos α) -/ ring]
  --> ⊢ ↑yy * HH (↑M, yy) (2 * π * (γ + x.r * t)) (x.P s 0 t) < -1
  rcases y1 with e | e <;> rw [e] at i j ⊢ <;> rcases k with l | l <;> linarith only [l, i, j]

end LG
end
/-! Changes of variables. -/
noncomputable section
namespace LG
opts
open Set intervalIntegral
variable {G : ℝ → ℝ → ℝ} {a b φ ψ : ℝ → ℝ} {M x y : ℝ} {i : ℕ → Fr} {o : Fr}

theorem B2.comp (h : B2 G M) {f k : ℝ → ℝ → ℝ} (a : Continuous fun p : ℝ × ℝ => (f p.1 p.2, k p.1 p.2)) : B2 (fun s t => G (f s t) (k s t)) M := ⟨h.1.comp a.measurable, fun _ _ => h.2 ..⟩
theorem B2.subst (h : B2 G M) (A : En a) (B : En b) (d : ∀ t, HasDerivAt φ (ψ t) t) (c : Continuous ψ) (e : ∀ t, |t| ≤ 1 → |φ t| ≤ 1) (i : |x| ≤ 1) (j : |y| ≤ 1) :
    II G (φ x) (φ y) a b = ∫ s in x..y, (∫ t in a (φ s)..b (φ s), G (φ s) t)*ψ s := by
  have : B1 (fun s => ∫ t in a (cl s)..b (cl s), G (cl s) t) _ := ⟨(h.meas A.1 B.1).comp cl_cont.measurable, fun s => h.le1 ((abs_sub ..).trans (add_le_add (A.2 _ (cl_le s)) (B.2 _ (cl_le s))))⟩
  --> this : B1 (fun s => ∫ (t : ℝ) in a (cl s)..b (cl s), G (cl s) t) (M * (1 + 1))
  refine (integral_congr fun s m => ?_).trans ((this.subst' (fun t _ => d t) c.continuousOn).trans (integral_congr fun s m => ?_))
  --> s : ℝ;  m : s ∈ uIcc (φ x) (φ y)
  --> ⊢ ∫ (t : ℝ) in a s..b s, G s t = ∫ (t : ℝ) in a (cl s)..b (cl s), G (cl s) t
  · simp only [cl_eq (in_le m (e x i) (e y j))]
  --> s : ℝ;  m : s ∈ uIcc x y  ⊢ (∫ (t : ℝ) in a (cl (φ s))..b (cl (φ s)), G (cl (φ s)) t) * ψ s = …
  · simp only [cl_eq (e s (in_le m i j))]
theorem FRepar.fwd (F : FRepar i o) (G : Kind) : FwC G G (i 0) o := fun x w mx hw => by
  --> ⊢ ∃ x2 w2, Mem o x2 ∧ (o 17).has w2 ∧ Fwd (wt w (x.g G)) (wt w2 (x2.g G)) o
  cases F; cases id mx; get ⟨φ, hφ, dφ⟩ := bAntis.ex; cases bSubst; get ⟨μ, μ0, _, _⟩ := bNorml.ex; get ⟨ν, ν0, _, _⟩ := bNorml'.ex; get ⟨_, _, _⟩ := bInver.ex
  --> c r P d D W W0 a b y0 y1 p0 p1 sa sb ph c2 r2 P2 d2 D2 Ws W0s ka ik v25 W1 f1 W2 v29 W01 f2 W02 f m iy v36 v37 a2 v39 v40 b2 s0 s1 : TM
  --> d_c : Ld c (i 0 0);  d_r : Ld r (i 0 1);  d_P : Ld P (i 0 2);  d_d : Ld d (i 0 3);  d_D : Ld D (i 0 4)
  --> d_W : Ld W (i 0 5);  d_W0 : Ld W0 (i 0 17);  m_a : Any1 a;  k_a : Chk a;  m_b : Any1 b;  k_b : Chk b
  --> m_y0 : Any0 y0;  m_y1 : Any0 y1;  m_p0 : Any0 p0;  m_p1 : Any1 p1;  m_sa : Any0 sa;  m_sb : Any0 sb
  --> bAntis : Antis ph p0 p1;  k_ph : Chk ph;  m_ka : Any1 ka;  bRcp : Rcp ik ka (K 1 0)
  --> d_v25 : Mad v25 y1 ik O O;  d_W1 : Mad W1 v25 Ws O O;  bNorml : Norml f1 W2 W1
  --> d_v29 : Mad v29 p1 ka O O;  d_W01 : Mad W01 v29 W0s O O;  bNorml' : Norml f2 W02 W01
  --> d_f : Mad f f1 f2 O O;  bInver : Inver m iy y1 (K 1 0);  d_v36 : CompS v36 a ph (K (-1) 0) y0
  --> d_v37 : Scale v37 v36 m;  d_a2 : Mad a2 iy v37 O O;  k_a2 : Chk a2
  --> d_v39 : CompS v39 b ph (K (-1) 0) y0;  d_v40 : Scale v40 v39 m;  d_b2 : Mad b2 iy v40 O O
  --> k_b2 : Chk b2;  k_sa : Chk sa;  d_s0 : CompS s0 ph sa O O;  k_sb : Chk sb;  d_s1 : CompS s1 ph sb O O
  --> o0 : Ld (o 0) c2;  o1 : Ld (o 1) r2;  o2 : Ld (o 2) P2;  o3 : Ld (o 3) d2;  o4 : Ld (o 4) D2
  --> o5 : Ld (o 5) W2;  o17 : Ld (o 17) W02;  o10 : Ld (o 10) O;  o6 : Ld (o 6) s0;  o7 : Ld (o 7) s1
  --> o8 : Ld (o 8) a;  o9 : Ld (o 9) b;  o11 : Ld (o 11) sa;  o12 : Ld (o 12) sb;  o13 : Ld (o 13) a2
  --> o14 : Ld (o 14) b2;  o15 : Ld (o 15) f;  hc : (i 0 0).is x.c;  hr : (i 0 1).is x.r
  --> hP : (i 0 2).has x.P;  hd : (i 0 3).has x.d;  hD : (i 0 4).has x.D;  hW : (i 0 5).has x.W;  φ : ℝ → ℝ
  --> hφ : ph.has fun s x t => φ s;  dφ : ∀ (x : ℝ), HasDerivAt φ (p1.rv x 0 0) x;  Y v3 v5 v7 v9 : TM
  --> d_Y : Mad Y y1 (K 1 65536) (K 1 0) y0;  d_c2 : Mad c2 r y0 (K 1 0) c;  d_r2 : Mad r2 r y1 O O
  --> k_Y : Chk Y;  d_v3 : CompT v3 P Y O O;  k_ph_1 : Chk ph;  d_P2 : CompS P2 v3 ph O O
  --> d_v5 : CompT v5 d Y O O;  d_d2 : CompS d2 v5 ph O O;  d_v7 : CompT v7 D Y O O
  --> d_D2 : CompS D2 v7 ph O O;  d_v9 : CompT v9 W Y O O;  d_Ws : CompS Ws v9 ph O O
  --> d_W0s : CompS W0s W0 ph O O;  μ : ℝ;  μ0 : μ ≠ 0;  left : f1.is (1 / μ)
  --> right : W2.has fun s u t => y1.v * (1 / ka.rv s 0 0) * x.W (φ s) u (y1.v * t + y0.v) * μ;  ν : ℝ
  --> ν0 : ν ≠ 0;  left_1 : f2.is (1 / ν)
  --> right_1 : W02.has fun s u t => p1.rv s 0 0 * ka.rv s 0 0 * w (φ s) u t * ν;  left_2 : y1.v ≠ 0
  --> left_3 : ↑m.int ≠ 0;  right_2 : iy.is (1 / (y1.v * ↑m.int))
  get m2 := mem o; get w2 := (o 17).has; get hf := (o 15).is; get ha := (o 13).has; get hb := (o 14).has; get x1 := k_sa.le; get x2 := k_sb.le
  --> m2 : Mem o { c := x.r * y0.v + x.c, r := x.r * y1.v, P := fun s u t => x.P (φ s) u (y1.v * t + y0.v), d := fun s u t => x.d (φ s) u (y1.v * t + y0.v), D := fun s u t => x.D (φ s) u (y1.v * t + y0.v), W := fun s u t => y1.v * (1 / ka.rv s 0 0) * x.W (φ s) u (y1.v * t + y0.v) * μ }
  --> w2 : (o 17).has fun s u t => p1.rv s 0 0 * ka.rv s 0 0 * w (φ s) u t * ν
  --> hf : (o 15).is (1 / μ * (1 / ν))
  --> ha : (o 13).has fun s u t => 1 / (y1.v * ↑m.int) * ((a.rv (φ s) 0 0 + -y0.v) * ↑m.int)
  --> hb : (o 14).has fun s u t => 1 / (y1.v * ↑m.int) * ((b.rv (φ s) 0 0 + -y0.v) * ↑m.int)
  --> x1 : |?m.1113| ≤ 1;  x2 : |?m.1122| ≤ 1
  refine ⟨_, _, m2, w2, φ sa.v, φ sb.v, (a.rv · 0 0), (b.rv · 0 0), sa.v, sb.v, _, _, _, by rg, ⟨by tm, by tm, ha.ed, hb.ed⟩, hf, o10.re (conv _ _ O.is.re (sub_eq_zero.2 ?_).symm)⟩
  --> x1 : |sa.v| ≤ 1;  x2 : |sb.v| ≤ 1  ⊢ (long)
  have e (s) (h : |s| ≤ 1) : |φ s| ≤ 1 := (k_ph.r ⟨h, z1, z1⟩ hφ.re).le
  rw [((mx.b3 G hW).wt hw).subst k_a.en k_b.en dφ (by fp) e x1 x2, I2_cl x1 x2, II, ← integral_const_mul]
  refine integral_congr fun s l => ?_
  --> s : ℝ;  l : s ∈ uIcc sa.v sb.v  ⊢ (long)
  have I : InR s 0 0 := ⟨in_le l x1 x2, z1, z1⟩
  have k (a : ℝ) : a = y1.v*(1/(y1.v*m.int)*((a+-y0.v)*m.int))+y0.v := by field_simp; /-> ⊢ a = a + -y0.v + y0.v -/ ring
  conv_lhs => rw [k (a.rv ..), k (b.rv ..), ← mul_integral_comp_mul_add, ← integral_const_mul, ← integral_mul_const]
  rw [← integral_const_mul]; refine integral_congr fun t l => ?_
  --> t : ℝ
  --> l : t ∈ uIcc (1 / (y1.v * ↑m.int) * ((a.rv (φ s) 0 0 + -y0.v) * ↑m.int)) (1 / (y1.v * ↑m.int) * ((b.rv (φ s) 0 0 + -y0.v) * ↑m.int))
  --> ⊢ y1.v * wt w (x.g G) (φ s) (y1.v * t + y0.v) * p1.rv s 0 0 = 1 / μ * (1 / ν) * wt (fun s u t => p1.rv s 0 0 * ka.rv s 0 0 * w (φ s) u t * ν) ({ c := x.r * y0.v + x.c, r := x.r * y1.v, P := fun s u t => x.P (φ s) u (y1.v * t + y0.v), d := fun s u t => x.d (φ s) u (y1.v * t + y0.v), D := fun s u t => x.D (φ s) u (y1.v * t + y0.v), W := fun s u t => y1.v * (1 / ka.rv s 0 0) * x.W (φ s) u (y1.v * t + y0.v) * μ }.g G) s t
  get a1 := k_a2.r I; get b1 := k_b2.r I; have J : InR s 0 t := ⟨I.1, z1, (in_lt l a1 b1).le⟩; get k := k_Y.r J
  --> a1 : |1 / (y1.v * ↑m.int) * ((a.rv (φ s) 0 0 + -y0.v) * ↑m.int)| < 1
  --> b1 : |1 / (y1.v * ↑m.int) * ((b.rv (φ s) 0 0 + -y0.v) * ↑m.int)| < 1;  k : |y1.v * t + y0.v| < 1
  simp only [wt, I.cl, J.cl, InR.cl ⟨e s I.1, z1, k.le⟩, InR.cl ⟨e s I.1, z1, z1⟩, St.g]; tm! bRcp.ne I
  --> this : ka.rv s 0 0 ≠ 0  ⊢ (long)
  rw [show x.r*y0.v+x.c+x.r*y1.v*t = x.c+x.r*(y1.v*t+y0.v) by ring]; field_simp

theorem fan_eq (h : B2 G M) (d : ∀ t, HasDerivAt φ (ψ t) t) (c : Continuous ψ) {l : ℝ} (l0 : l ≠ 0) (u v x y : ℝ) :
    ∫ s in -(1/2/l)..1/2/l, ∫ t in x..y, G ((l*s+1/2)*(φ t+-φ x)+φ x) (u*t+v)*(l*(φ t-φ x)*u) = ∫ s in x..y, (∫ t in u*s+v..u*y+v, G (φ s) t)*ψ s := by
  have k := continuous_iff_continuousAt.2 fun t => (d t).continuousAt
  --> k : Continuous φ
  rw [((h.comp (by fp)).l2 (by fp)).swap]
  --> ⊢ ∫ (t : ℝ) in x..y, ∫ (s : ℝ) in -(1 / 2 / l)..1 / 2 / l, … = …
  refine .trans (integral_congr fun t _ => ?_) ((L2.tri (G := fun s t => G (φ s) (u*t+v)*(ψ s*u)) ((h.comp (by fp)).l2 (by fp)) x y).symm.trans (integral_congr fun s _ => ?_))
  --> t : ℝ;  x✝ : t ∈ uIcc x y  ⊢ … = ∫ (s : ℝ) in x..t, G (φ s) (u * t + v) * (ψ s * u)
  · have b := h.flip.b1 (u*t+v)
    --> b : B1 (fun t_1 => G t_1 (u * t + v)) M
    simp only [← mul_assoc _ _ u, integral_mul_const u]
    --> ⊢ (∫ (x_1 : ℝ) in -(1 / 2 / l)..1 / 2 / l, G ((l * x_1 + 1 / 2) * (φ t + -φ x) + φ x) (u * t + v) * (l * (φ t - φ x))) * u = (∫ (x : ℝ) in x..t, G (φ x) (u * t + v) * ψ x) * u
    rw [← b.subst k c fun t _ => d t, ← b.subst' (fun s _ => (((hasDerivAt_const_mul l).add_const _).mul_const _).add_const _ |>.congr_deriv (by ring)) (by fp)]
    --> ⊢ (∫ (t_1 : ℝ) in (l * -(1 / 2 / l) + 1 / 2) * (φ t + -φ x) + φ x..(l * (1 / 2 / l) + 1 / 2) * (φ t + -φ x) + φ x, G t_1 (u * t + v)) * u = (∫ (t_1 : ℝ) in φ x..φ t, G t_1 (u * t + v)) * u
    congr 2 <;> field_simp <;> ring
  --> s : ℝ;  x✝ : s ∈ uIcc x y
  --> ⊢ ∫ (t : ℝ) in s..y, G (φ s) (u * t + v) * (ψ s * u) = (∫ (t : ℝ) in u * s + v..u * y + v, G (φ s) t) * ψ s
  · rw [← mul_integral_comp_mul_add, integral_mul_const]; /-> ⊢ (∫ (x : ℝ) in s..y, G (φ s) (u * x + v)) * (ψ s * u) = (u * ∫ (x : ℝ) in s..y, G (φ s) (u * x + v)) * ψ s -/ ring
theorem I2_flip {e f : ℝ} (i : e = 0 ∨ e = 1) (j : f = 0 ∨ f = 1) (a b : ℝ → ℝ) :
    II G ((1-e)*x+e*y) ((1-e)*y+e*x) (fun s => (1-f)*a s+f*b s) (fun s => (1-f)*b s+f*a s) = (1-2*e)*(1-2*f)*II G x y a b := by
  rcases i with rfl | rfl <;> rcases j with rfl | rfl <;> norm_num [II, integral_symm x, integral_symm (a _)]
theorem FFan.fwd (F : FFan i o) (G : Kind) : FwC G G (i 0) o := fun X w mx hw => by
  --> ⊢ ∃ x2 w2, Mem o x2 ∧ (o 17).has w2 ∧ Fwd (wt w (X.g G)) (wt w2 (x2.g G)) o
  cases F; cases id mx; get ⟨φ, hφ, dφ⟩ := bAntit.ex; cases bSubst; get ⟨e, _, _, e2⟩ := bFlg.ex; get ⟨g, _, _, g2⟩ := bFlg'.ex
  --> c r P d D W W0 es fs et ft t1 l x y0 y1 p0 p1 sg t0 s0 s1 v22 v23 ph ro no v27 c2 r2 P2 d2 D2 Ws W0s v35 v36 v37 v38 v39 W1 f W2 sa sb a b a2 b2 v49 v50 mis e0 V9 : TM
  --> d_c : Ld c (i 0 0);  d_r : Ld r (i 0 1);  d_P : Ld P (i 0 2);  d_d : Ld d (i 0 3);  d_D : Ld D (i 0 4)
  --> d_W : Ld W (i 0 5);  d_W0 : Ld W0 (i 0 17);  bFlg : Flg es fs;  bFlg' : Flg et ft;  m_W0 : Mask1 W0
  --> m_t1 : Any0 t1;  m_l : Any0 l;  m_x : Any1 x;  m_y0 : Any0 y0;  m_y1 : Any0 y1;  m_p0 : Any0 p0
  --> m_p1 : Any4 p1;  bAntit : Antit sg p0 p1;  d_t0 : Mad t0 (K (-1) 0) t1 O O;  k_t0 : Chk t0
  --> d_s0 : CompT s0 sg t0 O O;  k_t1 : Chk t1;  d_s1 : CompT s1 sg t1 O O
  --> d_v22 : Mad v22 (K 1 0) sg (K (-1) 0) s0;  d_v23 : Mad v23 l (K 1 1) (K 1 0) (K (1 / 2) 0)
  --> d_ph : Mad ph v23 v22 (K 1 0) s0;  k_ph : Chk ph;  bRcp : Rcp ro l (K (1 / 2) 0);  k_ro : Chk ro
  --> d_no : Mad no (K (-1) 0) ro O O;  d_v27 : Mad v27 y1 t1 (K 1 0) y0;  d_v35 : Mad v35 l y1 O O
  --> d_v36 : Mad v36 (K 1 0) fs (K (-1) 0) es;  d_v37 : Mad v37 v36 v35 O O;  d_v38 : Mad v38 v37 v22 O O
  --> d_v39 : Mad v39 v38 W0s O O;  d_W1 : Mad W1 v39 Ws O O;  bNorml : Norml f W2 W1
  --> d_sa : Mad sa fs s0 es s1;  d_sb : Mad sb fs s1 es s0;  k_x : Chk x;  d_a : Mad a ft x et v27
  --> d_b : Mad b ft v27 et x;  d_a2 : Mad a2 ft t0 et t1;  d_b2 : Mad b2 ft t1 et t0
  --> d_v49 : Mad v49 y1 (K 1 65536) (K 1 0) y0;  k_sg : Chk sg;  d_v50 : CompS v50 x sg (K (-1) 0) v49
  --> d_mis : Mad mis v50 p1 O O;  d_e0 : Noise e0 mis (K 2 0) O O;  o0 : Ld (o 0) c2;  o1 : Ld (o 1) r2
  --> o2 : Ld (o 2) P2;  o3 : Ld (o 3) d2;  o4 : Ld (o 4) D2;  o5 : Ld (o 5) W2;  o17 : Ld (o 17) (K 1 0)
  --> o6 : Ld (o 6) sa;  o7 : Ld (o 7) sb;  o8 : Ld (o 8) a;  o9 : Ld (o 9) b;  o11 : Ld (o 11) no
  --> o12 : Ld (o 12) ro;  o13 : Ld (o 13) a2;  o14 : Ld (o 14) b2;  o15 : Ld (o 15) f
  --> bSlivC : SlivC V9 W W0 e0 O;  o10 : Ld (o 10) V9;  hc : (i 0 0).is X.c;  hr : (i 0 1).is X.r
  --> hP : (i 0 2).has X.P;  hd : (i 0 3).has X.d;  hD : (i 0 4).has X.D;  hW : (i 0 5).has X.W;  φ : ℝ → ℝ
  --> hφ : sg.has fun s x t => φ t;  dφ : ∀ (x : ℝ), HasDerivAt φ (p1.rv 0 0 x) x;  Y v3 v5 v7 v9 : TM
  --> d_Y : Mad Y y1 (K 1 65536) (K 1 0) y0;  d_c2 : Mad c2 r y0 (K 1 0) c;  d_r2 : Mad r2 r y1 O O
  --> k_Y : Chk Y;  d_v3 : CompT v3 P Y O O;  k_ph_1 : Chk ph;  d_P2 : CompS P2 v3 ph O O
  --> d_v5 : CompT v5 d Y O O;  d_d2 : CompS d2 v5 ph O O;  d_v7 : CompT v7 D Y O O
  --> d_D2 : CompS D2 v7 ph O O;  d_v9 : CompT v9 W Y O O;  d_Ws : CompS Ws v9 ph O O
  --> d_W0s : CompS W0s W0 ph O O;  e : ℝ;  left : es.is e;  left_1 : fs.is (1 - e);  e2 : e = 0 ∨ e = 1
  --> g : ℝ;  left_2 : et.is g;  left_3 : ft.is (1 - g);  g2 : g = 0 ∨ g = 1
  have : W0.has fun s _ _ => w s 0 0 := by
    obtain ⟨f, a, b, c⟩ := d_W0.has hw; have z := nr z1
    --> d_c : Ld c✝ (i 0 0);  bNorml : Norml f✝ W2 W1;  d_a : Mad a✝ ft x et v27;  d_b : Mad b✝ ft v27 et x
    --> o8 : Ld (o 8) a✝;  o9 : Ld (o 9) b✝;  o15 : Ld (o 15) f✝;  d_c2 : Mad c2 r y0 (K 1 0) c✝
    --> f : ℂ × ℂ × ℂ → ℂ;  a : ∀ (p : ℂ × ℂ × ℂ), ‖p.1‖ ≤ 1 → ‖p.2.1‖ ≤ 1 → ‖p.2.2‖ ≤ 1 → AnalyticAt ℂ f p
    --> b : ∀ {s u t : ℂ}, W0.cx s u t (f (s, u, t))
    --> c : ∀ {s u t : ℝ}, InR s u t → f (↑s, ↑u, ↑t) = ↑(w s u t);  z : ‖↑0‖ ≤ 1
    exact ⟨fun p => f (p.1,(0:ℝ),(0:ℝ)), by fp, fun i => by rw [m_W0.1]; exact b ⟨i.1, z, z⟩, fun i => c ⟨i.1, z1, z1⟩⟩
  --> this : W0.has fun s x x_1 => w s 0 0
  get ⟨μ, μ0, hf, _⟩ := bNorml.ex; get m2 := mem o; get ⟨-, k⟩ := bSlivC.gen; get l0 := bRcp.ne in0; get x1 := k_t0.le; get x2 := k_t1.le
  --> μ : ℝ;  μ0 : μ ≠ 0;  hf : f.is (1 / μ)
  --> right : W2.has fun s u t => (1 - e + -e) * (l.v * y1.v) * (φ t + -φ (-t1.v)) * w ((l.v * s + 1 / 2) * (φ t + -φ (-t1.v)) + φ (-t1.v)) 0 0 * X.W ((l.v * s + 1 / 2) * (φ t + -φ (-t1.v)) + φ (-t1.v)) u (y1.v * t + y0.v) * μ
  --> k : ∀ (z : ℝ), |z - 0| ≤ W.N * W0.N * (mis.N * 2) → V9.re 0 0 0 z;  l0 : l.v ≠ 0;  x1 : |?m.2295| ≤ 1
  --> x2 : |?m.2304| ≤ 1
  have B := (mx.b3 G (d_W.has hW)).wt (d_W0.has hw)
  --> x1 : |(-t1.v)| ≤ 1;  x2 : |t1.v| ≤ 1;  B : B2 (wt w (X.g G)) (W.N * W0.N)
  have P := @I2_flip (wt w (X.g G)) (φ (-t1.v)) (φ t1.v) _ _ e2 g2 (x.rv · 0 0) fun _ => y1.v*t1.v+y0.v
  --> d_P : Ld P✝ (i 0 2);  d_v3 : CompT v3 P✝ Y O O
  --> P : (II (wt w (X.g G)) ((1 - e) * φ (-t1.v) + e * φ t1.v) ((1 - e) * φ t1.v + e * φ (-t1.v)) (fun s => (1 - g) * x.rv s 0 0 + g * (y1.v * t1.v + y0.v)) fun s => (1 - g) * (y1.v * t1.v + y0.v) + g * x.rv s 0 0) = (1 - 2 * e) * (1 - 2 * g) * II (wt w (X.g G)) (φ (-t1.v)) (φ t1.v) (fun x_1 => x.rv x_1 0 0) fun x => y1.v * t1.v + y0.v
  have Q (G) := @I2_flip G (-(1/2/l.v)) (1/2/l.v) _ _ (.inl rfl) g2 (fun _ => -t1.v) fun _ => t1.v
  --> Q : ∀ (G : ℝ → ℝ → ℝ), (II G ((1 - 0) * -(1 / 2 / l.v) + 0 * (1 / 2 / l.v)) ((1 - 0) * (1 / 2 / l.v) + 0 * -(1 / 2 / l.v)) (fun s => (1 - g) * -t1.v + g * t1.v) fun s => (1 - g) * t1.v + g * -t1.v) = (1 - 2 * 0) * (1 - 2 * g) * II G (-(1 / 2 / l.v)) (1 / 2 / l.v) (fun x => -t1.v) fun x => t1.v
  refine ⟨_, _, m2, o17.has K.is.has, _, _, _, _, _, _, _, _, _, ?r1, ?r2, o15.is hf, o10.re (conv _ _ (k _ ?_) (congrArg₂ (·-1/μ*·) P (Q _)).symm)⟩
  --> ⊢ Rg (o 6) (o 7) (o 8) (o 9) ((1 - e) * φ (-t1.v) + e * φ t1.v) ((1 - e) * φ t1.v + e * φ (-t1.v)) (fun s => (1 - g) * x.rv s 0 0 + g * (y1.v * t1.v + y0.v)) fun s => (1 - g) * (y1.v * t1.v + y0.v) + g * x.rv s 0 0
  case r1 | r2 => exact ⟨by tm, by tm, ⟨by fp, by tm⟩, by fp, by tm⟩
  have φ1 (t) (h : |t| ≤ 1) : |φ t| ≤ 1 := (k_sg.r ⟨z1, z1, h⟩ hφ.re).le
  have Y1 : En (y1.v*·+y0.v) := ⟨by fp, fun t h => (k_Y.r ⟨z1, z1, h⟩ (by tm)).le⟩
  get A := k_x.en; have C : En fun _ => _ := ⟨measurable_const, fun _ _ => Y1.2 _ x2⟩; have cφ := continuous_iff_continuousAt.2 fun t => (dφ t).continuousAt
  --> A : En fun x_1 => x.rv x_1 0 0;  C : En fun x => y1.v * t1.v + y0.v;  cφ : Continuous φ  ⊢ (long)
  rw [B.subst A C dφ (by fp) φ1 x1 x2, show II .. = _ from .trans ?_ (congrArg ((1-2*e)*μ*·) (fan_eq B dφ (by fp) l0 y1.v y0.v (-t1.v) t1.v))]
  --> ⊢ |((1 - 2 * e) * (1 - 2 * g) * ∫ (s : ℝ) in -t1.v..t1.v, (∫ (t : ℝ) in x.rv (φ s) 0 0..y1.v * t1.v + y0.v, wt w (X.g G) (φ s) t) * p1.rv 0 0 s) - 1 / μ * ((1 - 2 * 0) * (1 - 2 * g) * ((1 - 2 * e) * μ * ∫ (s : ℝ) in -t1.v..t1.v, (∫ (t : ℝ) in y1.v * s + y0.v..y1.v * t1.v + y0.v, wt w (X.g G) (φ s) t) * p1.rv 0 0 s)) - 0| ≤ W.N * W0.N * (mis.N * 2)
  · have B' := B.comp (f := fun s _ => φ s) (k := fun _ t => t) (by fp)
    --> B' : B2 (fun s t => wt w (X.g G) (φ s) t) (W.N * W0.N)
    have ii {a} (A : En a) := (B'.ii x1 x2 A C).mul_continuousOn (g := (p1.rv 0 0 ·)) (by fp)
    --> ii : ∀ {a : ℝ → ℝ}, En a → IntervalIntegrable (fun x => (∫ (t : ℝ) in a x..y1.v * t1.v + y0.v, wt w (X.g G) (φ x) t) * p1.rv 0 0 x) MeasureTheory.volume (-t1.v) t1.v
    rw [show ∀ a b : ℝ, |(1-2*e)*(1-2*g)*a-1/μ*((1-2*0)*(1-2*g)*((1-2*e)*μ*b))-0| = |a-b| by intros; field_simp; /-> a_1 b_1 : ℝ  ⊢ |(1 - 2 * e) * (1 - 2 * g) * (a_1 - (1 - 2 * 0) * b_1) - 0| = |a_1 - b_1| -/ rcases e2 with rfl | rfl <;> rcases g2 with rfl | rfl <;> norm_num [abs_sub_comm],
      ← integral_sub (ii (a := fun s => x.rv (φ s) 0 0) ⟨by fp, fun s h => A.2 _ (φ1 s h)⟩) (ii Y1)]
    --> ⊢ |∫ (x_1 : ℝ) in -t1.v..t1.v, (∫ (t : ℝ) in x.rv (φ x_1) 0 0..y1.v * t1.v + y0.v, wt w (X.g G) (φ x_1) t) * p1.rv 0 0 x_1 - (∫ (t : ℝ) in y1.v * x_1 + y0.v..y1.v * t1.v + y0.v, wt w (X.g G) (φ x_1) t) * p1.rv 0 0 x_1| ≤ W.N * W0.N * (mis.N * 2)
    grw [int_le (M := W.N*W0.N*mis.N) fun t m => ?_, abs_sub, x1, x2]; /-> ⊢ W.N * W0.N * mis.N * (1 + 1) ≤ W.N * W0.N * (mis.N * 2) -/ linarith only
    --> t : ℝ;  m : t ∈ uIcc (-t1.v) t1.v
    --> ⊢ |(∫ (t_1 : ℝ) in x.rv (φ t) 0 0..y1.v * t1.v + y0.v, wt w (X.g G) (φ t) t_1) * p1.rv 0 0 t - (∫ (t_1 : ℝ) in y1.v * t + y0.v..y1.v * t1.v + y0.v, wt w (X.g G) (φ t) t_1) * p1.rv 0 0 t| ≤ W.N * W0.N * mis.N
    get k := mis.le ⟨z1, z1, in_le m x1 x2⟩
    --> k : |(x.rv (φ t) 0 0 + -(y1.v * t + y0.v)) * p1.rv 0 0 t| ≤ mis.N
    grw [← k, ← sub_mul, ← (B.b1 _).add _ (y1.v*t+y0.v), add_sub_cancel_right, abs_mul, abs_mul, B.le1 le_rfl, mul_assoc, sub_eq_add_neg]
  simp only [II, ← integral_const_mul]; refine integral_congr fun s m => integral_congr fun t n => ?_
  --> s : ℝ;  m : s ∈ uIcc (-(1 / 2 / l.v)) (1 / 2 / l.v);  t : ℝ;  n : t ∈ uIcc (-t1.v) t1.v  ⊢ (long)
  get r1 := k_ro.le; have I : InR s 0 t := ⟨in_le m (by rwa [abs_neg]) r1, z1, in_le n x1 x2⟩; get k := k_ph.r I
  --> k : |(l.v * s + 1 / 2) * (φ t + -φ (-t1.v)) + φ (-t1.v)| < 1  ⊢ (long)
  simp only [wt, I.cl, InR.cl ⟨k.le, z1, Y1.2 t I.3⟩, InR.cl ⟨k.le, z1, z1⟩]; simp only [cl3, St.g]; ring_nf

end LG
end
/-! Tables: what they claim, how they are closed and how they are used. -/
noncomputable section
namespace LG
opts
open Set Real

inductive Tab (θ : ℝ) (o : Fr) : Prop
  | mk (zc zr zD ze : ℝ) (za zb zP zde zet : ℝ → ℝ) (zd : ℝ → ℝ → ℝ) (zV : TM) (t0 : (o 0).is zc) (t1 : (o 1).is zr) (t2 : (o 20).is zD) (t3 : (o 23).is ze)
    (t4 : (o 8).has fun s _ _ => za s) (t5 : (o 9).has fun s _ _ => zb s) (t6 : (o 18).has fun _ _ t => zP t) (t7 : (o 21).has fun _ _ t => zde t) (t8 : (o 22).has fun _ _ t => zet t)
    (t9 : (o 19).has fun s _ t => zd s t) (tV : Ld (o 24) zV) (tv : Any7 zV)
    (claim : ∀ (T : Test) (Δ a b), T.ok θ → Dk Δ zD → IsR Δ → |a| < 1 ∧ za (rl T.σ a) = a → |b| < 1 ∧ zb (rl T.σ b) = b →
      ‖T.int (St.g ⟨zc, zr, fun s _ t => s*zde t+zP t, fun s u t => u*zet t+zd s t, fun _ _ t => rl Δ t, fun _ _ _ => 1⟩ KM) a b-zV.lin T.σ T.υ T.ω‖ ≤ T.k*ze)
variable {i j : ℕ → Fr} {o : Fr} {θ κ z : ℝ} {R X Y WY M er a b c r P d D W tc tr ta tb Pr dr Dm de et eps TV : TM} {x : St} {p w : R3}

theorem FGoalO.tab (G : FGoalO j (i 3)) (F : FFinO i o) (e : i 0 = i 3) : ∃ θ0, ∀ θ, (θ0 ≤ θ ∨ ∀ x, Mem (i 3) x → Op (64/63*θ) (x.g KM) (i 2)) → Tab θ (i 3) := by
  cases G; cases F; rw [e] at d_W; get k := k_kf.r in0; have k := (abs_lt.1 k).2
  --> c r a b Pr dr Dm de et P d D eps TV : TM;  m_c : Any0 c;  m_r : Any0 r;  m_a : Any1 a;  m_b : Any1 b
  --> m_Pr : Any4 Pr;  o18 : Ld (i 3 18) Pr;  m_dr : Any5 dr;  o19 : Ld (i 3 19) dr;  m_Dm : Any0 Dm
  --> o20 : Ld (i 3 20) Dm;  m_de : Any4 de;  o21 : Ld (i 3 21) de;  m_et : Any4 et;  o22 : Ld (i 3 22) et
  --> d_P : Mad P (K 1 1) de (K 1 0) Pr;  d_d : Mad d (K 1 256) et (K 1 0) dr;  d_D : Noise D Dm (K 1 0) O O
  --> o0 : Ld (i 3 0) c;  o1 : Ld (i 3 1) r;  o2 : Ld (i 3 2) P;  o3 : Ld (i 3 3) d;  o4 : Ld (i 3 4) D
  --> o5 : Ld (i 3 5) (K 1 0);  k7_a : Chk7 a;  k7_b : Chk7 b;  o8 : Ld (i 3 8) a;  o9 : Ld (i 3 9) b
  --> m_eps : Any0 eps;  o23 : Ld (i 3 23) eps;  m_TV : Any7 TV;  o24 : Ld (i 3 24) TV
  --> W Aa Ab Ba Bb Vc Va TV_1 eps_1 tot v10 kf : TM;  d_W : Ld W (i 3 5);  d_Aa : Ld Aa (i 2 8)
  --> d_Ab : Ld Ab (i 2 9);  k7_Aa : Chk7 Aa;  k7_Ab : Chk7 Ab;  d_Ba : Ld Ba (i 3 8);  d_Bb : Ld Bb (i 3 9)
  --> k7_Ba : Chk7 Ba;  k7_Bb : Chk7 Bb;  d_Vc : Ld Vc (i 2 10);  bAdjO : AdjO Va W Aa Ab Ba Bb Vc
  --> d_TV : Ld TV_1 (i 3 24);  d_eps : Ld eps_1 (i 3 23);  d_tot : Mad tot (K 1 0) Va (K (-1) 0) TV_1
  --> d_v10 : Mad v10 (K (-(63 / 64)) 0) eps_1 (K 1 0) (K 1 0);  d_kf : Noise kf tot (K 1 0) (K 1 0) v10
  --> k_kf : Chk kf;  k✝ : |tot.N + (-(63 / 64 * eps.v) + 1)| < 1;  k : tot.N + (-(63 / 64 * eps.v) + 1) < 1
  have e0 : 0 < eps.v := by linarith [show 0 ≤ tot.N by positivity]
  refine ⟨((i 3 5).N*2+TV.L)/eps.v, fun θ h => ?_⟩
  --> θ : ℝ
  --> h : ((i 3 5).N * 2 + TV.L) / eps.v ≤ θ ∨ ∀ (x : St), Mem (i 3) x → Op (64 / 63 * θ) (x.g KM) (i 2)
  apply Tab.mk c.v r.v Dm.v eps.v (a.rv · 0 0) (b.rv · 0 0) (Pr.rv 0 0) (de.rv 0 0) (et.rv 0 0) (dr.rv · 0 ·) TV
  --> ⊢ (i 3 0).is c.v
  iterate 12 tm
  --> ⊢ ∀ (T : Test) (Δ : ℂ → ℂ) (a_1 b_1 : ℝ), T.ok θ → Dk Δ Dm.v → IsR Δ → |a_1| < 1 ∧ a.rv (rl T.σ a_1) 0 0 = a_1 → |b_1| < 1 ∧ b.rv (rl T.σ b_1) 0 0 = b_1 → ‖↑(T.int ({ c := c.v, r := r.v, P := fun s x t => s * de.rv 0 0 t + Pr.rv 0 0 t, d := fun s u t => u * et.rv 0 0 t + dr.rv s 0 t, D := fun x x_1 t => rl Δ t, W := fun x x_1 x_2 => 1 }.g KM) a_1 b_1) - TV.lin T.σ T.υ T.ω‖ ≤ T.k * eps.v
  intro T Δ x y ok dΔ rΔ fa fb
  --> T : Test;  Δ : ℂ → ℂ;  x y : ℝ;  ok : T.ok θ;  dΔ : Dk Δ Dm.v;  rΔ : IsR Δ
  --> fa : |x| < 1 ∧ a.rv (rl T.σ x) 0 0 = x;  fb : |y| < 1 ∧ b.rv (rl T.σ y) 0 0 = y
  --> ⊢ ‖↑(T.int … x y) - TV.lin T.σ T.υ T.ω‖ ≤ T.k * eps.v
  have : D.has fun _ _ t => rl Δ t := ⟨fun p => Δ p.2.2, by cases dΔ; fp, fun i => d_D.gen 0 0 (by
    --> e : i✝ 0 = i✝ 3;  o18 : Ld (i✝ 3 18) Pr;  o19 : Ld (i✝ 3 19) dr;  o20 : Ld (i✝ 3 20) Dm
    --> o21 : Ld (i✝ 3 21) de;  o22 : Ld (i✝ 3 22) et;  o0 : Ld (i✝ 3 0) c;  o1 : Ld (i✝ 3 1) r
    --> o2 : Ld (i✝ 3 2) P;  o3 : Ld (i✝ 3 3) d;  o4 : Ld (i✝ 3 4) D;  o5 : Ld (i✝ 3 5) (K 1 0)
    --> o8 : Ld (i✝ 3 8) a;  o9 : Ld (i✝ 3 9) b;  o23 : Ld (i✝ 3 23) eps;  o24 : Ld (i✝ 3 24) TV
    --> d_W : Ld W (i✝ 3 5);  d_Aa : Ld Aa (i✝ 2 8);  d_Ab : Ld Ab (i✝ 2 9);  d_Ba : Ld Ba (i✝ 3 8)
    --> d_Bb : Ld Bb (i✝ 3 9);  d_Vc : Ld Vc (i✝ 2 10);  d_TV : Ld TV_1 (i✝ 3 24);  d_eps : Ld eps_1 (i✝ 3 23)
    --> h : ((i✝ 3 5).N * 2 + TV.L) / eps.v ≤ θ ∨ ∀ (x : St), Mem (i✝ 3) x → Op (64 / 63 * θ) (x.g KM) (i✝ 2)
    --> s✝ u✝ t✝ : ℂ;  i : In s✝ u✝ t✝  ⊢ ‖Δ (s✝, u✝, t✝).2.2 - 0 * 0‖ ≤ Dm.N * (K 1 0).N
    grw [← (K.is (c := 1)).re.le in0, ← m_Dm.is.re.le in0]; simpa using (dΔ.2 _ i.3).trans (le_abs_self _)) O.is.1 O.is.1 i, fun i => rl_eq rΔ i.3⟩
  --> this : D.has fun x x_1 t => rl Δ t
  get m := mem (i 3); generalize St.mk .. = X at m ⊢; have k0 := T.dω.pos; have θ0 := ok.1
  --> X : St;  m : Mem (i 3) X;  k0 : 0 ≤ T.k;  θ0 : 0 < θ
  --> ⊢ ‖↑(T.int (X.g KM) x y) - TV.lin T.σ T.υ T.ω‖ ≤ T.k * eps.v
  obtain h | h := h
  --> h : ((i 3 5).N * 2 + TV.L) / eps.v ≤ θ
  · let U : Test := {T with k := T.k/θ, dω := ⟨T.dω.1, fun t i => (le_div_iff₀' θ0).2 (ok.2 t i)⟩}
    have p : |T.int (X.g KM) x y| ≤ _ := int_le fun t _ => ((m.b3 KM m.hW).b1 U).2 t
    --> p : |T.int (X.g KM) x y| ≤ U.k * (i 3 5).N * |x - y|
    have q := U.dω.av_le (TV.av T.dσ T.dυ T.dω) fun t h => TV.ev_le (T.dσ.inv T.dυ h)
    --> q : ‖TV.lin T.σ T.υ T.ω‖ ≤ U.k * TV.L
    dsimp only [U] at p q; rw [div_le_comm₀ e0 θ0] at h
    --> h : ((i 3 5).N * 2 + TV.L) / θ ≤ eps.v;  p : |T.int (X.g KM) x y| ≤ T.k / θ * (i 3 5).N * |x - y|
    --> q : ‖TV.lin T.σ T.υ T.ω‖ ≤ T.k / θ * TV.L
    grw [norm_sub_le, Complex.norm_real, norm_eq_abs, p, q, abs_sub, fa.1, fb.1, ← h]; apply le_of_eq; /-> ⊢ T.k / θ * (i 3 5).N * (1 + 1) + T.k / θ * TV.L = T.k * (((i 3 5).N * 2 + TV.L) / θ) -/ ring
  --> h : ∀ (x : St), Mem (i 3) x → Op (64 / 63 * θ) (x.g KM) (i 2)
  let U : Test := {T with k := 64/63*T.k, dω := ⟨T.dω.1, fun t i => by linarith [T.dω.2 t i]⟩}
  obtain ⟨_, _, _, _, _⟩ := h X m U ⟨by positivity, fun t i => by dsimp only [U]; linarith [ok.2 t i]⟩
  --> w w_1 : ℝ;  left : Fix (i 2 8) U w;  left_1 : Fix (i 2 9) U w_1
  --> right : (i 2 10).op U.σ U.υ U.ω U.k ↑(U.int (X.g KM) w w_1)
  have : Fix a U x := ⟨fa.1.le, conv _ _ m_a.has.re fa.2⟩
  have : Fix b U y := ⟨fb.1.le, conv _ _ m_b.has.re fb.2⟩
  tm! bAdjO.adj (m.bdO KM d_W) U; tm! tot.op U.σ U.υ U.ω U.k
  --> this✝ : Va.op U.σ U.υ U.ω U.k ↑(U.int (X.g KM) x y)
  --> this : tot.op U.σ U.υ U.ω U.k (↑(U.int (X.g KM) x y) + -TV.lin U.σ U.υ U.ω)
  exact (this.le U.dσ U.dυ U.dω).trans (by dsimp only [U]; /-> ⊢ 64 / 63 * T.k * tot.N ≤ T.k * eps.v -/ linear_combination 64/63*T.k*k.le)

def LEnd (R : TM) (κ z : ℝ) (p : R3) : Prop := ∃ X, Chk X ∧ X.has p ∧ ∀ {s u a}, InR s u a → p s u a = a → ∀ t, R.re s u t (κ*a+z)
theorem LookEnd.ex (F : LookEnd R a X Y) (f : ℝ → ℝ) (hY : Y.has fun _ _ t => κ*t+z) (h : X.has p) (k : a.has fun s _ _ => f s) : LEnd R κ z fun s u t => f (p s u t) := by
  cases F
  --> Ph x0 x1 x2 x3 x4 x5 x6 : TM;  k_Xi : Chk X;  d_Ph : CompS Ph a X O O;  k7_a : Chk7 a
  --> d_x0 : Noise x0 a (K 1 0) O O;  k_x0 : Chk x0;  d_x1 : CompT x1 Ph x0 O O;  k_x1 : Chk x1
  --> d_x2 : CompT x2 Ph x1 O O;  k_x2 : Chk x2;  d_x3 : CompT x3 Ph x2 O O;  k_x3 : Chk x3
  --> d_x4 : CompT x4 Ph x3 O O;  k_x4 : Chk x4;  d_x5 : CompT x5 Ph x4 O O;  k_x5 : Chk x5
  --> d_x6 : CompT x6 Ph x5 O O;  k_x6 : Chk x6;  d_z0 : CompT R Y x6 O O
  have l : x0.has fun s u t => f (p s u t) := by
    obtain ⟨b, g⟩ := h; obtain ⟨c, _, d, e⟩ := k
    --> b : ℂ × ℂ × ℂ → ℂ;  g : X.Ext b p;  c : ℂ × ℂ × ℂ → ℂ
    --> a3 : ∀ (p : ℂ × ℂ × ℂ), ‖p.1‖ ≤ 1 → ‖p.2.1‖ ≤ 1 → ‖p.2.2‖ ≤ 1 → AnalyticAt ℂ c p
    --> d : ∀ {s u t : ℂ}, a.cx s u t (c (s, u, t));  e : ∀ {s u t : ℝ}, InR s u t → c (↑s, ↑u, ↑t) = ↑(f s)
    refine ⟨fun p => c (b p,p.2), fun p i j l => by have := g.1; have := (k_Xi.c ⟨i, j, l⟩ g.cx).le; fp, fun i => d_x0.gen 0 0 ?_ O.is.1 O.is.1 i, fun h => by simp [g.3 h, e ⟨(k_Xi.r h g.has.re).le, h.2, h.3⟩]⟩
    --> s✝ u✝ t✝ : ℂ;  i : In s✝ u✝ t✝  ⊢ ‖c (b (s✝, u✝, t✝), (s✝, u✝, t✝).2) - 0 * 0‖ ≤ a.N * (K 1 0).N
    grw [← (K.is (c := 1)).re.le in0]; /-> ⊢ ‖c (b (s✝, u✝, t✝), (s✝, u✝, t✝).2) - 0 * 0‖ ≤ a.N * |1| -/ simpa using d.le ⟨(k_Xi.c i g.2).le, i.2, i.3⟩
  refine ⟨x0, k_x0, l, fun {s u x} i e => ?_⟩
  --> s u x : ℝ;  i : InR s u x;  e : (fun s u t => f (p s u t)) s u x = x
  --> ⊢ ∀ (t : ℝ), R.re s u t (κ * x + z)
  have : Ph.re s u x x := by tm; /-> ⊢ f (p s u x) = x -/ exact e
  have this (t) : x0.re s u t x := d_x0.genr 0 0 (by grw [← (K.is (c := 1)).re.le in0]; /-> t : ℝ  ⊢ |x - 0 * 0| ≤ a.N * |1| -/ simpa [e] using k.re.le ⟨(k_Xi.r i h.re).le, i.2, i.3⟩)
  tm
theorem Look.ex (F : Look Y WY M er a b c r P d D W tc tr ta tb Pr dr Dm de et eps TV) (H : Tab θ o) (x : St)
    (_ : c.is x.c) (_ : r.is x.r) (_ : P.has x.P) (_ : d.has x.d) (hD : D.has x.D) (_ : W.has x.W) (_ : Ld tc (o 0)) (_ : Ld tr (o 1)) (_ : Ld ta (o 8)) (_ : Ld tb (o 9))
    (_ : Ld Pr (o 18)) (_ : Ld dr (o 19)) (_ : Ld Dm (o 20)) (_ : Ld de (o 21)) (_ : Ld et (o 22)) (_ : Ld eps (o 23)) (_ : Ld TV (o 24)) :
    ∃ (κ z : ℝ) (e1 : TM), Chk Y ∧ Y.Ext (fun p => κ*p.2.2+z) (fun _ _ t => κ*t+z) ∧ Noise er WY e1 O O ∧ ∃ p q, LEnd a κ z p ∧ LEnd b κ z q ∧
      ∀ (T : Test) (a b), T.ok θ → |a| < 1 ∧ T.on p a = a → |b| < 1 ∧ T.on q b = b → ∃ f I, WY.an T.σ T.υ f ∧ M.op T.σ T.υ (fun t => T.ω t*f t) (T.k*WY.N) I ∧
        ‖T.int (fun s u t => x.g KM s u (κ*t+z)*κ) a b-I‖ ≤ T.k*(WY.N*e1.N) := by
  cases F; cases H; get ⟨e, _, _, e2⟩ := bFlg.ex; get ⟨r0, m0, _⟩ := bInver.ex; obtain ⟨_, _, _, R1⟩ := bInver'; obtain ⟨_, _, _, R2⟩ := bInver''
  --> f0 f1 k ep v4 m ir v7 Jo v9 v10 v11 y0 v13 m1 id m2 ie v19 v20 Xi dX v23 v24 U v26 kD M1 v29 e1 Ya Yb : TM
  --> bFlg : Flg f0 f1;  m_k : Any0 k;  d_ep : Mad ep (K 1 0) f1 (K (-1) 0) f0
  --> d_v4 : Mad v4 (K (-1) 0) ep O O;  bInver : Inver m ir r (K 1 0);  d_v7 : Scale v7 tr m
  --> d_Jo : Mad Jo ir v7 O O;  d_v9 : Scale v9 (K (-(1 / 4)) 0) k;  d_v10 : Mad v10 (K 1 0) tc (K 1 0) v9
  --> d_v11 : Mad v11 ep v10 (K (-1) 0) c;  d_y0 : Scale y0 v11 m;  d_v13 : Mad v13 ep Jo O O
  --> d_Y : Mad Y v13 (K 1 65536) ir y0;  k_Y : Chk Y;  d_v19 : CompT v19 P Y v4 Pr
  --> d_v20 : Scale v20 v19 m1;  d_Xi : Mad Xi id v20 O O;  k_Xi : Chk Xi;  m_Xi : Mask5 Xi
  --> d_dX : CompS dX dr Xi O O;  d_v23 : CompT v23 d Y (K (-1) 0) dX;  d_v24 : Scale v24 v23 m2
  --> d_U : Mad U ie v24 O O;  k_U : Chk U;  d_v26 : Mad v26 (K 1 0) (K 1 0) (K (-1) 0) Dm
  --> d_kD : Noise kD D (K 1 0) (K 1 0) v26;  k_kD : Chk kD;  d_M1 : CompS1 M1 TV Xi O O
  --> d_v29 : CompT v29 W Y O O;  d_WY : Mad WY Jo v29 O O;  d_M : CompU1 M M1 U O O
  --> d_e1 : Noise e1 eps (K 1 0) O O;  d_er : Noise er WY e1 O O;  bLookEnd : LookEnd Ya ta Xi Y
  --> bLookEnd' : LookEnd Yb tb Xi Y;  d_a : Mad a f1 Ya f0 Yb;  d_b : Mad b f1 Yb f0 Ya;  zc zr zD ze : ℝ
  --> za zb zP zde zet : ℝ → ℝ;  zd : ℝ → ℝ → ℝ;  zV : TM;  t0 : (o 0).is zc;  t1 : (o 1).is zr
  --> t2 : (o 20).is zD;  t3 : (o 23).is ze;  t4 : (o 8).has fun s x x_1 => za s
  --> t5 : (o 9).has fun s x x_1 => zb s;  t6 : (o 18).has fun x x_1 t => zP t
  --> t7 : (o 21).has fun x x_1 t => zde t;  t8 : (o 22).has fun x x_1 t => zet t
  --> t9 : (o 19).has fun s x t => zd s t;  tV : Ld (o 24) zV;  tv : Any7 zV
  --> claim : ∀ (T : Test) (Δ : ℂ → ℂ) (a b : ℝ), T.ok θ → Dk Δ zD → IsR Δ → |a| < 1 ∧ za (rl T.σ a) = a → |b| < 1 ∧ zb (rl T.σ b) = b → ‖↑(T.int ({ c := zc, r := zr, P := fun s x t => s * zde t + zP t, d := fun s u t => u * zet t + zd s t, D := fun x x_1 t => rl Δ t, W := fun x x_1 x_2 => 1 }.g KM) a b) - zV.lin T.σ T.υ T.ω‖ ≤ T.k * ze
  --> e : ℝ;  left : f0.is e;  left_1 : f1.is (1 - e);  e2 : e = 0 ∨ e = 1;  r0 : x.r ≠ 0;  m0 : ↑m.int ≠ 0
  --> right : ir.is (1 / (x.r * ↑m.int));  xm : TM;  m_m : Any0 m1;  d_xm : Scale xm de m1
  --> R1 : Rcp id xm ep;  xm_1 : TM;  m_m_1 : Any0 m2;  d_xm_1 : Scale xm_1 et m2;  R2 : Rcp ie xm_1 (K 1 0)
  obtain ⟨ε, eε, _⟩ : ∃ ε, ε = 1-2*e ∧ ep.is ε := ⟨_, rfl, by tm⟩
  obtain ⟨z, ez⟩ : ∃ z, z = 1/(x.r*m.int)*((ε*(zc-k.int/4)-x.c)*m.int) := ⟨_, rfl⟩
  have : Jo.is (zr/x.r) := by tm; /-> ⊢ 1 / (x.r * ↑m.int) * (zr * ↑m.int) = zr / x.r -/ field_simp
  have eY : Y.Ext (fun p => ↑(ε*(zr/x.r))*p.2.2+z) fun _ _ t => ε*(zr/x.r)*t+z := ⟨by fp, by simp only [ez]; tm, by simp⟩
  --> eY : Y.Ext (fun p => ↑(ε * (zr / x.r)) * p.2.2 + ↑z) fun x_1 x_2 t => ε * (zr / x.r) * t + z
  have hY := eY.has; get hX := Xi.has; get la := bLookEnd.ex za hY hX; get lb := bLookEnd'.ex zb hY hX
  --> hY : Y.has fun x_1 x_2 t => ε * (zr / x.r) * t + z
  --> hX : Xi.has fun s u t => ε / (zde t * ↑m1.int) * ((x.P s u (ε * (zr / x.r) * t + z) + -(ε * zP t)) * ↑m1.int)
  --> la : LEnd Ya (ε * (zr / x.r)) z fun s u t => za (ε / (zde t * ↑m1.int) * ((x.P s u (ε * (zr / x.r) * t + z) + -(ε * zP t)) * ↑m1.int))
  --> lb : LEnd Yb (ε * (zr / x.r)) z fun s u t => zb (ε / (zde t * ↑m1.int) * ((x.P s u (ε * (zr / x.r) * t + z) + -(ε * zP t)) * ↑m1.int))
  refine ⟨_, _, e1, k_Y, eY, d_er, ?_⟩
  --> ⊢ ∃ p q, LEnd a (ε * (zr / x.r)) z p ∧ LEnd b (ε * (zr / x.r)) z q ∧ ∀ (T : Test) (a b : ℝ), T.ok θ → |a| < 1 ∧ T.on p a = a → |b| < 1 ∧ T.on q b = b → ∃ f I, WY.an T.σ T.υ f ∧ … ∧ ‖↑(T.int (fun s u t => x.g KM s u (ε * (zr / x.r) * t + z) * (ε * (zr / x.r))) a b) - I‖ ≤ T.k * (WY.N * e1.N)
  suffices ∃ p q, LEnd Ya (ε*(zr/x.r)) z p ∧ LEnd Yb (ε*(zr/x.r)) z q ∧ ∀ (T : Test) (a b), T.ok θ → |a| < 1 ∧ T.on p a = a → |b| < 1 ∧ T.on q b = b → ∃ f I, WY.an T.σ T.υ f ∧
      M.op T.σ T.υ (fun t => T.ω t*f t) (T.k*WY.N) I ∧ ‖T.int (fun s u t => x.g KM s u (ε*(zr/x.r)*t+z)*(zr/x.r)) a b-I‖ ≤ T.k*(WY.N*e1.N) by
    --> this : ∃ p q, LEnd Ya (ε * (zr / x.r)) z p ∧ LEnd Yb (ε * (zr / x.r)) z q ∧ ∀ (T : Test) (a b : ℝ), T.ok θ → |a| < 1 ∧ T.on p a = a → |b| < 1 ∧ T.on q b = b → ∃ f I, WY.an T.σ T.υ f ∧ M.op T.σ T.υ (fun t => T.ω t * f t) (T.k * WY.N) I ∧ ‖↑(T.int (fun s u t => x.g KM s u (ε * (zr / x.r) * t + z) * (zr / x.r)) a b) - I‖ ≤ T.k * (WY.N * e1.N)
    obtain ⟨p, q, la, lb, h⟩ := this
    --> this : Jo.is (zr / x.r);  p q : ℝ → ℝ → ℝ → ℝ;  la : LEnd Ya (ε * (zr / x.r)) z p
    --> lb : LEnd Yb (ε * (zr / x.r)) z q
    --> h : ∀ (T : Test) (a b : ℝ), T.ok θ → |a| < 1 ∧ T.on p a = a → |b| < 1 ∧ T.on q b = b → ∃ f I, WY.an T.σ T.υ f ∧ M.op T.σ T.υ (fun t => T.ω t * f t) (T.k * WY.N) I ∧ ‖↑(T.int (fun s u t => x.g KM s u (ε * (zr / x.r) * t + z) * (zr / x.r)) a b) - I‖ ≤ T.k * (WY.N * e1.N)
    have tr {A B p} (h : LEnd A (ε*(zr/x.r)) z p) (k : ∀ s u t x, A.re s u t x → B.re s u t x) : LEnd B (ε*(zr/x.r)) z p := h.imp fun _ h => ⟨h.1, h.2.1, fun i e t => k _ _ _ _ (h.2.2 i e t)⟩
    have := Ya.has_rv; have := Yb.has_rv
    --> this✝ : Ya.has Ya.rv;  this : Yb.has Yb.rv
    rcases e2 with rfl | rfl <;> norm_num at eε <;> subst eε
    --> left : f0.is 0;  left_1 : f1.is (1 - 0);  right_1 : ep.is 1
    --> ez : z = 1 / (x.r * ↑m.int) * ((1 * (zc - ↑k.int / 4) - x.c) * ↑m.int)
    --> eY : Y.Ext (fun p => ↑(1 * (zr / x.r)) * p.2.2 + ↑z) fun x_1 x_2 t => 1 * (zr / x.r) * t + z
    --> hY : Y.has fun x_1 x_2 t => 1 * (zr / x.r) * t + z
    --> hX : Xi.has fun s u t => 1 / (zde t * ↑m1.int) * ((x.P s u (1 * (zr / x.r) * t + z) + -(1 * zP t)) * ↑m1.int)
    --> la✝ : LEnd Ya (1 * (zr / x.r)) z fun s u t => za (1 / (zde t * ↑m1.int) * ((x.P s u (1 * (zr / x.r) * t + z) + -(1 * zP t)) * ↑m1.int))
    --> lb✝ : LEnd Yb (1 * (zr / x.r)) z fun s u t => zb (1 / (zde t * ↑m1.int) * ((x.P s u (1 * (zr / x.r) * t + z) + -(1 * zP t)) * ↑m1.int))
    --> la : LEnd Ya (1 * (zr / x.r)) z p;  lb : LEnd Yb (1 * (zr / x.r)) z q
    --> h : ∀ (T : Test) (a b : ℝ), T.ok θ → |a| < 1 ∧ T.on p a = a → |b| < 1 ∧ T.on q b = b → ∃ f I, WY.an T.σ T.υ f ∧ … ∧ ‖↑(T.int (fun s u t => x.g KM s u (1 * (zr / x.r) * t + z) * (zr / x.r)) a b) - I‖ ≤ T.k * (WY.N * e1.N)
    --> tr : ∀ {A B : TM} {p : ℝ → ℝ → ℝ → ℝ}, LEnd A (1 * (zr / x.r)) z p → … → LEnd B (1 * (zr / x.r)) z p
    --> ⊢ ∃ p q, LEnd a (1 * (zr / x.r)) z p ∧ LEnd b (1 * (zr / x.r)) z q ∧ ∀ (T : Test) (a b : ℝ), T.ok θ → |a| < 1 ∧ T.on p a = a → |b| < 1 ∧ T.on q b = b → ∃ f I, WY.an T.σ T.υ f ∧ … ∧ ‖↑(T.int (fun s u t => x.g KM s u (1 * (zr / x.r) * t + z) * (1 * (zr / x.r))) a b) - I‖ ≤ T.k * (WY.N * e1.N)
    · exact ⟨p, q, tr la (by tm), tr lb (by tm), by simpa only [one_mul] using h⟩
    --> left : f0.is 1;  left_1 : f1.is (1 - 1);  right_1 : ep.is (-1)
    --> ez : z = 1 / (x.r * ↑m.int) * ((-1 * (zc - ↑k.int / 4) - x.c) * ↑m.int)
    --> eY : Y.Ext (fun p => ↑(-1 * (zr / x.r)) * p.2.2 + ↑z) fun x_1 x_2 t => -1 * (zr / x.r) * t + z
    --> hY : Y.has fun x_1 x_2 t => -1 * (zr / x.r) * t + z
    --> hX : Xi.has fun s u t => -1 / (zde t * ↑m1.int) * ((x.P s u (-1 * (zr / x.r) * t + z) + -(-1 * zP t)) * ↑m1.int)
    --> la✝ : LEnd Ya (-1 * (zr / x.r)) z fun s u t => za (-1 / (zde t * ↑m1.int) * ((x.P s u (-1 * (zr / x.r) * t + z) + -(-1 * zP t)) * ↑m1.int))
    --> lb✝ : LEnd Yb (-1 * (zr / x.r)) z fun s u t => zb (-1 / (zde t * ↑m1.int) * ((x.P s u (-1 * (zr / x.r) * t + z) + -(-1 * zP t)) * ↑m1.int))
    --> la : LEnd Ya (-1 * (zr / x.r)) z p;  lb : LEnd Yb (-1 * (zr / x.r)) z q
    --> h : ∀ (T : Test) (a b : ℝ), T.ok θ → |a| < 1 ∧ T.on p a = a → |b| < 1 ∧ T.on q b = b → ∃ f I, WY.an T.σ T.υ f ∧ … ∧ ‖↑(T.int (fun s u t => x.g KM s u (-1 * (zr / x.r) * t + z) * (zr / x.r)) a b) - I‖ ≤ T.k * (WY.N * e1.N)
    --> tr : ∀ {A B : TM} {p : ℝ → ℝ → ℝ → ℝ}, LEnd A (-1 * (zr / x.r)) z p → … → LEnd B (-1 * (zr / x.r)) z p
    --> ⊢ ∃ p q, LEnd a (-1 * (zr / x.r)) z p ∧ LEnd b (-1 * (zr / x.r)) z q ∧ ∀ (T : Test) (a b : ℝ), T.ok θ → |a| < 1 ∧ T.on p a = a → |b| < 1 ∧ T.on q b = b → ∃ f I, WY.an T.σ T.υ f ∧ … ∧ ‖↑(T.int (fun s u t => x.g KM s u (-1 * (zr / x.r) * t + z) * (-1 * (zr / x.r))) a b) - I‖ ≤ T.k * (WY.N * e1.N)
    · exact ⟨q, p, tr lb (by tm), tr la (by tm), fun T a b k i j => by simpa [Test.int, Test.on, cl3, intervalIntegral.integral_symm a] using h T b a k j i⟩
  refine ⟨_, _, la, lb, fun T a b ok fa fb => ?_⟩
  --> d_a : Mad a✝ f1 Ya f0 Yb;  d_b : Mad b✝ f1 Yb f0 Ya;  T : Test;  a b : ℝ;  ok : T.ok θ
  --> fa : |a| < 1 ∧ T.on (fun s u t => za (ε / (zde t * ↑m1.int) * ((x.P s u (ε * (zr / x.r) * t + z) + -(ε * zP t)) * ↑m1.int))) a = a
  --> fb : |b| < 1 ∧ T.on (fun s u t => zb (ε / (zde t * ↑m1.int) * ((x.P s u (ε * (zr / x.r) * t + z) + -(ε * zP t)) * ↑m1.int))) b = b
  get hU := U.has; get hW := WY.has; obtain ⟨σ, aσ, rσ, eσ⟩ := hX.on T; obtain ⟨υ, aυ, rυ, eυ⟩ := hU.on T; obtain ⟨f, af, rf, ef⟩ := hW.on T; obtain ⟨δ, aδ, cδ, eδ⟩ := hD
  --> hU : U.has fun s u t => 1 / (zet t * ↑m2.int) * ((x.d s u (ε * (zr / x.r) * t + z) + -zd (ε / (zde t * ↑m1.int) * ((x.P s u (ε * (zr / x.r) * t + z) + -(ε * zP t)) * ↑m1.int)) t) * ↑m2.int)
  --> hW : WY.has fun s u t => zr / x.r * x.W s u (ε * (zr / x.r) * t + z);  σ : ℂ → ℂ
  --> aσ : Xi.an T.σ T.υ σ;  rσ : IsR σ
  --> eσ : ∀ (t : ℝ), |t| ≤ 1 → σ ↑t = ↑(T.on (fun s u t => ε / (zde t * ↑m1.int) * ((x.P s u (ε * (zr / x.r) * t + z) + -(ε * zP t)) * ↑m1.int)) t)
  --> υ : ℂ → ℂ;  aυ : U.an T.σ T.υ υ;  rυ : IsR υ
  --> eυ : ∀ (t : ℝ), |t| ≤ 1 → υ ↑t = ↑(T.on (fun s u t => 1 / (zet t * ↑m2.int) * ((x.d s u (ε * (zr / x.r) * t + z) + -zd (ε / (zde t * ↑m1.int) * ((x.P s u (ε * (zr / x.r) * t + z) + -(ε * zP t)) * ↑m1.int)) t) * ↑m2.int)) t)
  --> f : ℂ → ℂ;  af : WY.an T.σ T.υ f;  rf : IsR f
  --> ef : ∀ (t : ℝ), |t| ≤ 1 → f ↑t = ↑(T.on (fun s u t => zr / x.r * x.W s u (ε * (zr / x.r) * t + z)) t)
  --> δ : ℂ × ℂ × ℂ → ℂ;  aδ : ∀ (p : ℂ × ℂ × ℂ), ‖p.1‖ ≤ 1 → ‖p.2.1‖ ≤ 1 → ‖p.2.2‖ ≤ 1 → AnalyticAt ℂ δ p
  --> cδ : ∀ {s u t : ℂ}, D.cx s u t (δ (s, u, t))
  --> eδ : ∀ {s u t : ℝ}, InR s u t → δ (↑s, ↑u, ↑t) = ↑(x.D s u t)
  have eΔ (t : ℝ) (h : |t| ≤ 1) : δ (T.σ t,T.υ t,↑(ε*(zr/x.r))*t+z) = _ := .trans (by simp [rl_eq T.rσ h, rl_eq T.rυ h]) (eδ ⟨T.dσ.rl t, T.dυ.rl t, (k_Y.r (T.inr h) hY.re).le⟩)
  --> eΔ : ∀ (t : ℝ), |t| ≤ 1 → δ (T.σ ↑t, T.υ ↑t, ↑(ε * (zr / x.r)) * ↑t + ↑z) = ↑(x.D (rl T.σ t) (rl T.υ t) (ε * (zr / x.r) * t + z))
  have rr {f : ℂ → ℂ} {g : ℝ → ℝ} {t : ℝ} (e : ∀ t : ℝ, |t| ≤ 1 → f t = g t) (h : |t| < 1) : rl f t = g t := by simp [rl, cl_eq h.le, e t h.le]
  let V : Test := ⟨σ, υ, _, _, (aσ.self k_Xi).dk, (aυ.self k_U).dk, T.dω.mul (af.dk T.dσ T.dυ), rσ, rυ, fun t h => by simp [rl_eq T.rω h, rl_eq rf h]⟩
  have k0 := T.dω.pos
  --> k0 : 0 ≤ T.k
  have l := claim V (fun t => δ (T.σ t,T.υ t,↑(ε*(zr/x.r))*t+z)) a b ⟨ok.1, fun t h => by dsimp only [V]; /-> t : ℂ;  h : ‖t‖ ≤ 1  ⊢ θ * ‖T.ω t * f t‖ ≤ T.k * WY.N -/ grw [norm_mul, ← mul_assoc, ok.2 t h, (af.dk T.dσ T.dυ).2 t h]⟩
    (by
      --> ⊢ Dk (fun t => δ (T.σ t, T.υ t, ↑(ε * (zr / x.r)) * t + ↑z)) zD
      get k := k_kD.r in0
      --> m_k : Any0 k✝;  d_v9 : Scale v9 (K (-(1 / 4)) 0) k✝
      --> ez : z = 1 / (x.r * ↑m.int) * ((ε * (zc - ↑k✝.int / 4) - x.c) * ↑m.int);  k : |D.N + (1 + -zD)| < 1
      constructor <;> intro t h <;> have i := T.inc h (k_Y.c (T.inc h h) eY.2).le
      --> t : ℂ;  h : ‖t‖ ≤ 1;  i : In (T.σ t) (T.υ t) (↑(ε * (zr / x.r)) * (T.σ t, T.υ t, t).2.2 + ↑z)
      --> ⊢ AnalyticAt ℂ (fun t => δ (T.σ t, T.υ t, ↑(ε * (zr / x.r)) * t + ↑z)) t
      · have := T.dσ.1; have := T.dυ.1; cases i; /-> this✝ : ∀ (t : ℂ), ‖t‖ ≤ 1 → AnalyticAt ℂ T.σ t;  this : ∀ (t : ℂ), ‖t‖ ≤ 1 → AnalyticAt ℂ T.υ t;  hs : ‖T.σ t‖ ≤ 1;  hu : ‖T.υ t‖ ≤ 1;  ht : ‖↑(ε * (zr / x.r)) * (T.σ t, T.υ t, t).2.2 + ↑z‖ ≤ 1 -/ fp
      --> t : ℂ;  h : ‖t‖ ≤ 1;  i : In (T.σ t) (T.υ t) (↑(ε * (zr / x.r)) * (T.σ t, T.υ t, t).2.2 + ↑z)
      --> ⊢ ‖δ (T.σ t, T.υ t, ↑(ε * (zr / x.r)) * t + ↑z)‖ ≤ zD
      · exact (cδ.le i).trans (by gr k)) (fun t h => by simp only [eΔ t h, Complex.ofReal_re]) ⟨fa.1, (congrArg za (rr eσ fa.1)).trans fa.2⟩ ⟨fb.1, (congrArg zb (rr eσ fb.1)).trans fb.2⟩
  --> l : ‖↑(V.int ({ c := zc, r := zr, P := fun s x t => s * zde t + zP t, d := fun s u t => u * zet t + zd s t, D := fun x_1 x_2 t => rl (fun t => δ (T.σ t, T.υ t, ↑(ε * (zr / x.r)) * t + ↑z)) t, W := fun x x_1 x_2 => 1 }.g KM) a b) - zV.lin V.σ V.υ V.ω‖ ≤ V.k * ze
  have : Xi.an T.σ υ σ := ⟨aσ.1, fun t i => by have := aσ.2 t (T.inc i.3 i.3); rw [m_Xi.1] at this ⊢; /-> t : ℂ;  i : In (T.σ t) (υ t) t;  this : ‖σ t - Xi.ev (if 5 % 2 = 1 then T.σ t else 0) (if 5 / 2 % 2 = 1 then T.υ t else 0) (if 5 / 4 % 2 = 1 then t else 0)‖ ≤ Xi.e  ⊢ ‖σ t - Xi.ev (if 5 % 2 = 1 then T.σ t else 0) (if 5 / 2 % 2 = 1 then υ t else 0) (if 5 / 4 % 2 = 1 then t else 0)‖ ≤ Xi.e -/ exact this⟩
  get hM := M.op T.σ T.υ V.ω V.k; get n := e1.le in0; get n' := eps.le in0
  --> hM : M.op T.σ T.υ V.ω V.k (zV.lin σ υ V.ω);  n : |eps.N| ≤ e1.N;  n' : |ze| ≤ eps.N
  refine ⟨f, _, af, hM, le_of_eq_of_le ?_ (l.trans (by dsimp only [V]; /-> ⊢ T.k * WY.N * ze ≤ T.k * (WY.N * e1.N) -/ grw [← n, ← le_abs_self eps.N, ← n', ← le_abs_self ze, mul_assoc]))⟩
  --> ⊢ ‖… - zV.lin σ υ V.ω‖ = ‖↑(V.int ({ c := zc, r := zr, P := fun s x t => s * zde t + zP t, d := fun s u t => u * zet t + zd s t, D := fun x_1 x_2 t => rl (fun t => δ (T.σ t, T.υ t, ↑(ε * (zr / x.r)) * t + ↑z)) t, W := fun x x_1 x_2 => 1 }.g KM) a b) - zV.lin V.σ V.υ V.ω‖
  congr 3; refine intervalIntegral.integral_congr fun t i => ?_
  --> t : ℝ;  i : t ∈ uIcc a b  ⊢ rl T.ω t * T.on (cl3 fun s u t => …) t = rl V.ω t * V.on (cl3 …) t
  have h := in_lt i fa.1 fb.1; have I := T.inr h.le; get n1 := R1.ne I; get n2 := R2.ne I; rw [mul_ne_zero_iff] at n1 n2; cases n1; cases n2
  --> h : |t| < 1;  I : InR (rl T.σ t) (rl T.υ t) t;  left_2 : zde t ≠ 0;  right_2 : ↑m1.int ≠ 0
  --> left_3 : zet t ≠ 0;  right_3 : ↑m2.int ≠ 0
  have : rl V.ω t = rl T.ω t*rl f t := rr (g := fun t => rl T.ω t*rl f t) (fun t h => by simp [V, rl_eq T.rω h, rl_eq rf h]) h
  simp only [Test.on, I.cl, (V.inr h.le).cl, St.g, KM, this, rr ef h]; simp only [V, rr eσ h, rr eυ h]; rw [rr (f := fun t => δ (T.σ t,T.υ t,↑(ε*(zr/x.r))*t+z)) eΔ h]
  rw [← (sym_Gm ..).eq (c := ε) (α := 2*π*(zc+zr*t)) (β := 2*π*(x.c+x.r*(ε*(zr/x.r)*t+z))) (by gr eε e2) (if e = 0 then -k.int else k.int)
    (by rw [ez, eε]; /-> ⊢ 2 * π * (x.c + x.r * ((1 - 2 * e) * (zr / x.r) * t + 1 / (x.r * ↑m.int) * (((1 - 2 * e) * (zc - ↑k.int / 4) - x.c) * ↑m.int))) = (1 - 2 * e) * (2 * π * (zc + zr * t)) + ↑(if e = 0 then -k.int else k.int) * (π / 2) -/ rcases e2 with rfl | rfl <;> simp <;> field_simp <;> ring)]
  field_simp; obtain e | e : ε = 1 ∨ ε = -1 := by gr eε e2
  all_goals rw [e]; ring_nf
theorem FLookO.res (F : FLookO i o) (H : Tab θ (i 3)) (mx : Mem (i 0) x) : Op θ (x.g KM) o := fun T ok => by
  --> ⊢ ∃ a b, Fix (o 8) T a ∧ Fix (o 9) T b ∧ (o 10).op T.σ T.υ T.ω T.k ↑(T.int (x.g KM) a b)
  cases F; cases id mx; get ⟨κ, z, e1, -, eY, d_er, p, q, ⟨A, ka, ha, ea⟩, ⟨B, kb, hb, eb⟩, h⟩ := bLook.ex H x
  --> c r P d D W tc tr ta tb Pr dr Dm de et eps TV Y WY M er a b V1 V9 : TM;  d_c : Ld c (i 0 0)
  --> d_r : Ld r (i 0 1);  d_P : Ld P (i 0 2);  d_d : Ld d (i 0 3);  d_D : Ld D (i 0 4);  d_W : Ld W (i 0 5)
  --> d_tc : Ld tc (i 3 0);  d_tr : Ld tr (i 3 1);  d_ta : Ld ta (i 3 8);  d_tb : Ld tb (i 3 9)
  --> d_Pr : Ld Pr (i 3 18);  d_dr : Ld dr (i 3 19);  d_Dm : Ld Dm (i 3 20);  d_de : Ld de (i 3 21)
  --> d_et : Ld et (i 3 22);  d_eps : Ld eps (i 3 23);  d_TV : Ld TV (i 3 24)
  --> bLook : Look Y WY M er a b c r P d D W tc tr ta tb Pr dr Dm de et eps TV
  --> d_V1 : Mad1 V1 M WY (K 1 0) er;  bPull : Pull V9 V1 Y (K 1 0);  o10 : Ld (o 10) V9;  o8 : Ld (o 8) a
  --> o9 : Ld (o 9) b;  hc : (i 0 0).is x.c;  hr : (i 0 1).is x.r;  hP : (i 0 2).has x.P
  --> hd : (i 0 3).has x.d;  hD : (i 0 4).has x.D;  hW : (i 0 5).has x.W;  κ z : ℝ;  e1 : TM
  --> eY : Y.Ext (fun p => ↑κ * p.2.2 + ↑z) fun x x_1 t => κ * t + z;  d_er : Noise er WY e1 O O
  --> p q : ℝ → ℝ → ℝ → ℝ;  A : TM;  ka : Chk A;  ha : A.has p
  --> ea : ∀ {s u a_1 : ℝ}, InR s u a_1 → p s u a_1 = a_1 → ∀ (t : ℝ), a.re s u t (κ * a_1 + z)
  --> h : ∀ (T : Test) (a b : ℝ), T.ok θ → |a| < 1 ∧ T.on p a = a → |b| < 1 ∧ T.on q b = b → ∃ f I, WY.an T.σ T.υ f ∧ M.op T.σ T.υ (fun t => T.ω t * f t) (T.k * WY.N) I ∧ ‖↑(T.int (fun s u t => x.g KM s u (κ * t + z) * κ) a b) - I‖ ≤ T.k * (WY.N * e1.N)
  --> B : TM;  kb : Chk B;  hb : B.has q
  --> eb : ∀ {s u a : ℝ}, InR s u a → q s u a = a → ∀ (t : ℝ), b.re s u t (κ * a + z)
  obtain ⟨U, ok, u, v, w⟩ := bPull.ex eY K.is T (by simp [kap]) (fun _ _ t _ _ _ => (hasDerivAt_const_mul κ).add_const z) K.is.has (mx.b3 KM hW) ok
  --> U : Test;  ok : U.ok θ;  u : ∀ {I : ℂ}, V1.op U.σ U.υ U.ω U.k I → V9.op T.σ T.υ T.ω T.k I
  --> v : ∀ {A : TM} {a : ℝ}, |a| ≤ 1 → (∀ (t : ℝ), A.re (rl U.σ a) (rl U.υ a) t (U.on (fun x x_1 t => κ * t + z) a)) → Fix A T (U.on (fun x x_1 t => κ * t + z) a)
  --> w : ∀ {a b : ℝ}, |a| < 1 → |b| < 1 → T.int (x.g KM) (U.on (fun x x_1 t => κ * t + z) a) (U.on (fun x x_1 t => κ * t + z) b) = U.int (fun s u t => x.g KM s u (κ * t + z) * κ) a b
  obtain ⟨a, fa, -⟩ := ka.fix U ha; obtain ⟨b, fb, -⟩ := kb.fix U hb; obtain ⟨f, I, _, _, e⟩ := h U a b ok ⟨fa.1, fa.2⟩ ⟨fb.1, fb.2⟩
  --> bLook : Look Y WY M er a✝ b✝ c r P d D W tc tr ta tb Pr dr Dm de et eps TV;  o8 : Ld (o 8) a✝
  --> o9 : Ld (o 9) b✝;  ea : ∀ {s u a : ℝ}, InR s u a → p s u a = a → ∀ (t : ℝ), a✝.re s u t (κ * a + z)
  --> eb : ∀ {s u a : ℝ}, InR s u a → q s u a = a → ∀ (t : ℝ), b✝.re s u t (κ * a + z);  a : ℝ
  --> fa : U.IsFix p a;  b : ℝ;  fb : U.IsFix q b;  f : ℂ → ℂ;  I : ℂ;  left : WY.an U.σ U.υ f
  --> left_1 : M.op U.σ U.υ (fun t => U.ω t * f t) (U.k * WY.N) I
  --> e : ‖↑(U.int (fun s u t => x.g KM s u (κ * t + z) * κ) a b) - I‖ ≤ U.k * (WY.N * e1.N)
  refine ⟨_, _, o8.Fix (v fa.1.le (ea (U.inr fa.1.le) fa.2)), o9.Fix (v fb.1.le (eb (U.inr fb.1.le) fb.2)), o10.op (u ?_)⟩
  --> ⊢ V1.op U.σ U.υ U.ω U.k ↑(T.int (x.g KM) (U.on (fun x x_1 t => κ * t + z) a) (U.on (fun x x_1 t => κ * t + z) b))
  have : er ⊨ U _ := d_er.op0 e; rw [w fa.1 fb.1]; /-> this : er.op U.σ U.υ U.ω U.k (↑(U.int (fun s u t => x.g KM s u (κ * t + z) * κ) a b) - I)  ⊢ V1.op U.σ U.υ U.ω U.k ↑(U.int (fun s u t => x.g KM s u (κ * t + z) * κ) a b) -/ tm
theorem LEnd.ex (h : LEnd R κ z p) : ∃ a : ℝ → ℝ, Ed R (κ*a ·+z) ∧ ∀ s, |s| ≤ 1 → |a s| < 1 ∧ p s 0 (a s) = a s := by
  obtain ⟨X, k, ⟨f, e⟩, h⟩ := h; have z := nr z1
  --> X : TM;  k : Chk X;  h : ∀ {s u a : ℝ}, InR s u a → p s u a = a → ∀ (t : ℝ), R.re s u t (κ * a + z✝)
  --> f : ℂ × ℂ × ℂ → ℂ;  e : X.Ext f p;  z : ‖↑0‖ ≤ 1
  --> ⊢ ∃ a, (Ed R fun x => κ * a x + z✝) ∧ ∀ (s : ℝ), |s| ≤ 1 → |a s| < 1 ∧ p s 0 (a s) = a s
  have F {s : ℝ} (i : |s| ≤ 1) : Fam (fun q : ℂ × ℂ => f (q.1,(0:ℝ),q.2)) (s:ℂ) := fun t j => ⟨by have := e.1; have := nr i; fp, k.c ⟨nr i, z, j⟩ e.2⟩
  refine ⟨fun s => (fix fun t => f (cl s,(0:ℝ),t)).re, (and_iff_right_of_imp fun k => ⟨Continuous.measurable (continuous_iff_continuousAt.2 fun s => ?_), re_of fun i => h ⟨i.1, z1, (k _ i.1).1.le⟩ (k _ i.1).2 0⟩).2 fun s i => ?_⟩
  swap; /-> k : ∀ (s : ℝ), |s| ≤ 1 → |(fun s => (fix fun t => f (↑(cl s), ↑0, t)).re) s| < 1 ∧ p s 0 ((fun s => (fix fun t => f (↑(cl s), ↑0, t)).re) s) = (fun s => (fix fun t => f (↑(cl s), ↑0, t)).re) s;  s : ℝ  ⊢ ContinuousAt (fun x => κ * (fun s => (fix fun t => f (↑(cl s), ↑0, t)).re) x + z✝) s -/ exact ((Complex.continuous_re.continuousAt.comp ((F (cl_le s)).an.continuousAt.comp (f := fun s => (cl s:ℂ)) (by fp))).const_mul κ).add_const _
  --> s : ℝ;  i : |s| ≤ 1
  --> ⊢ |(fun s => (fix fun t => f (↑(cl s), ↑0, t)).re) s| < 1 ∧ p s 0 ((fun s => (fix fun t => f (↑(cl s), ↑0, t)).re) s) = (fun s => (fix fun t => f (↑(cl s), ↑0, t)).re) s
  have S := (F i).self; obtain ⟨a, b, c, -⟩ := S.real fun t j => by simp only [e.3 ⟨i, z1, j⟩, Complex.ofReal_re]
  --> S : Self fun t => f ((↑s, t).1, ↑0, (↑s, t).2);  a : ℝ;  b : |a| < 1
  --> c : (fix fun t => f ((↑s, t).1, ↑0, (↑s, t).2)) = ↑a
  have := S.spec.2; simp only [cl_eq i, c, e.3 ⟨i, z1, b.le⟩] at this ⊢; /-> this : ↑(p s 0 a) = ↑a  ⊢ |(↑a).re| < 1 ∧ p s 0 (↑a).re = (↑a).re -/ exact ⟨b, mod_cast this⟩
theorem FLookC.res (F : FLookC i o) (H : Tab 1 (i 3)) (mx : Mem (i 0) x) (hw : (i 0 17).has w) : Res (wt w (x.g KM)) o := by
  cases F; cases id mx; get ⟨κ, z, e1, kY, eY, d_er, p, q, la, lb, h⟩ := bLook.ex H x
  --> c r P d D W W0 tc tr ta tb Pr dr Dm de et eps TV Y WY M er a b V1 sa sb V2 V9 : TM
  --> d_c : Ld c (i 0 0);  d_r : Ld r (i 0 1);  d_P : Ld P (i 0 2);  d_d : Ld d (i 0 3);  d_D : Ld D (i 0 4)
  --> d_W : Ld W (i 0 5);  d_W0 : Ld W0 (i 0 17);  d_tc : Ld tc (i 3 0);  d_tr : Ld tr (i 3 1)
  --> d_ta : Ld ta (i 3 8);  d_tb : Ld tb (i 3 9);  d_Pr : Ld Pr (i 3 18);  d_dr : Ld dr (i 3 19)
  --> d_Dm : Ld Dm (i 3 20);  d_de : Ld de (i 3 21);  d_et : Ld et (i 3 22);  d_eps : Ld eps (i 3 23)
  --> d_TV : Ld TV (i 3 24);  bLook : Look Y WY M er a b c r P d D W tc tr ta tb Pr dr Dm de et eps TV
  --> d_V1 : Mad2 V1 M WY (K 1 0) er;  m_sa : Any0 sa;  m_sb : Any0 sb;  d_V2 : Mad V2 W0 V1 O O
  --> bPrims : Prims V9 V2 sa sb;  o10 : Ld (o 10) V9;  o6 : Ld (o 6) sa;  o7 : Ld (o 7) sb
  --> o8 : Ld (o 8) a;  o9 : Ld (o 9) b;  hc : (i 0 0).is x.c;  hr : (i 0 1).is x.r;  hP : (i 0 2).has x.P
  --> hd : (i 0 3).has x.d;  hD : (i 0 4).has x.D;  hW : (i 0 5).has x.W;  κ z : ℝ;  e1 : TM;  kY : Chk Y
  --> eY : Y.Ext (fun p => ↑κ * p.2.2 + ↑z) fun x x_1 t => κ * t + z;  d_er : Noise er WY e1 O O
  --> p q : ℝ → ℝ → ℝ → ℝ;  la : LEnd a κ z p;  lb : LEnd b κ z q
  --> h : ∀ (T : Test) (a b : ℝ), T.ok 1 → |a| < 1 ∧ T.on p a = a → |b| < 1 ∧ T.on q b = b → ∃ f I, WY.an T.σ T.υ f ∧ M.op T.σ T.υ (fun t => T.ω t * f t) (T.k * WY.N) I ∧ ‖↑(T.int (fun s u t => x.g KM s u (κ * t + z) * κ) a b) - I‖ ≤ T.k * (WY.N * e1.N)
  obtain ⟨a, ea, fa⟩ := la.ex; obtain ⟨b, eb, fb⟩ := lb.ex
  --> bLook : Look Y WY M er a✝ b✝ c r P d D W tc tr ta tb Pr dr Dm de et eps TV;  o8 : Ld (o 8) a✝
  --> o9 : Ld (o 9) b✝;  la : LEnd a✝ κ z p;  lb : LEnd b✝ κ z q;  a : ℝ → ℝ
  --> ea : Ed a✝ fun x => κ * a x + z;  fa : ∀ (s : ℝ), |s| ≤ 1 → |a s| < 1 ∧ p s 0 (a s) = a s;  b : ℝ → ℝ
  --> eb : Ed b✝ fun x => κ * b x + z;  fb : ∀ (s : ℝ), |s| ≤ 1 → |b s| < 1 ∧ q s 0 (b s) = b s
  refine ⟨sa.v, sb.v, _, _, ⟨by tm, by tm, o8.Ed ea, o9.Ed eb⟩, o10.re (bPrims.real (((mx.b3 KM hW).wt hw).meas ea.1 eb.1) fun s => re_of fun i => ?_)⟩
  --> H : Tab 1 (i✝ 3);  mx : Mem (i✝ 0) x;  hw : (i✝ 0 17).has w;  d_c : Ld c (i✝ 0 0)
  --> d_r : Ld r (i✝ 0 1);  d_P : Ld P (i✝ 0 2);  d_d : Ld d (i✝ 0 3);  d_D : Ld D (i✝ 0 4)
  --> d_W : Ld W (i✝ 0 5);  d_W0 : Ld W0 (i✝ 0 17);  d_tc : Ld tc (i✝ 3 0);  d_tr : Ld tr (i✝ 3 1)
  --> d_ta : Ld ta (i✝ 3 8);  d_tb : Ld tb (i✝ 3 9);  d_Pr : Ld Pr (i✝ 3 18);  d_dr : Ld dr (i✝ 3 19)
  --> d_Dm : Ld Dm (i✝ 3 20);  d_de : Ld de (i✝ 3 21);  d_et : Ld et (i✝ 3 22);  d_eps : Ld eps (i✝ 3 23)
  --> d_TV : Ld TV (i✝ 3 24);  hc : (i✝ 0 0).is x.c;  hr : (i✝ 0 1).is x.r;  hP : (i✝ 0 2).has x.P
  --> hd : (i✝ 0 3).has x.d;  hD : (i✝ 0 4).has x.D;  hW : (i✝ 0 5).has x.W;  s : ℝ;  i : InR s 0 0
  --> ⊢ V2.re s 0 0 (∫ (t : ℝ) in (fun x => κ * a x + z) s..(fun x => κ * b x + z) s, wt w (x.g KM) s t)
  let T : Test := ⟨_, _, _, 1, dk_const (nr i.1), dk_const (nr z1), dk_const norm_one.le, by simp [IsR], by simp [IsR], by simp [IsR]⟩
  obtain ⟨f, I, u, v, e⟩ := h T (a s) (b s) (by simp [Test.ok, T]) (fa s i.1) (fb s i.1)
  --> f : ℂ → ℂ;  I : ℂ;  u : WY.an T.σ T.υ f;  v : M.op T.σ T.υ (fun t => T.ω t * f t) (T.k * WY.N) I
  --> e : ‖↑(T.int (fun s u t => x.g KM s u (κ * t + z) * κ) (a s) (b s)) - I‖ ≤ T.k * (WY.N * e1.N)
  have n : er.cx s (0:ℝ) (0:ℝ) _ := d_er.gen 0 0 (by rw [mul_zero, sub_zero]; /-> ⊢ ‖?m.480‖ ≤ WY.N * e1.N -/ exact e.trans_eq (one_mul _))
  --> n : er.cx (↑s) (↑0) (↑0) (↑(T.int (fun s u t => x.g KM s u (κ * t + z) * κ) (a s) (b s)) - I)
  have : V1.re s 0 0 (T.int (fun s u t => x.g KM s u (κ*t+z)*κ) (a s) (b s)) :=
    conv (V1.cx s (0:ℝ) (0:ℝ)) _ ((d_V1.fma (s := s) (u := (0:ℝ)) u).near (x := I) (fun _ => by simpa [T] using v T.dσ T.dυ (T.dω.mul (u.dk T.dσ T.dυ))) K.is.1 n) (by change _ = Complex.ofReal _; /-> ⊢ I + ↑1 * (↑(T.int (fun s u t => x.g KM s u (κ * t + z) * κ) (a s) (b s)) - I) = ↑(T.int (fun s u t => x.g KM s u (κ * t + z) * κ) (a s) (b s)) -/ simp)
  tm; simp only [wt, i.cl, intervalIntegral.integral_mul_const]
  --> ⊢ w s 0 0 * T.int (fun s u t => x.g KM s u (κ * t + z) * κ) (a s) (b s) = (∫ (x_1 : ℝ) in κ * a s + z..κ * b s + z, cl3 (x.g KM) s 0 x_1) * w s 0 0
  rw [mul_comm, ← intervalIntegral.mul_integral_comp_mul_add, ← intervalIntegral.integral_const_mul]; congr 1; refine intervalIntegral.integral_congr fun t m => ?_
  --> t : ℝ;  m : t ∈ uIcc (a s) (b s)
  --> ⊢ rl T.ω t * T.on (cl3 fun s u t => x.g KM s u (κ * t + z) * κ) t = κ * cl3 (x.g KM) s 0 (κ * t + z)
  have I : InR s 0 t := ⟨i.1, z1, (in_lt m (fa s i.1).1 (fb s i.1).1).le⟩
  rw [InR.cl ⟨i.1, z1, (kY.r I eY.has.re).le⟩]; /-> ⊢ rl T.ω t * T.on (cl3 fun s u t => x.g KM s u (κ * t + z) * κ) t = κ * x.g KM s 0 (κ * t + z) -/ simp [T, rl, Test.on, I.cl, mul_comm]

end LG
end
/-! The Lyapunov exponent is the mean of `log (σ / cos φ)`. -/
noncomputable section
namespace LG
opts
open Real Set Filter Topology MeasureTheory Problem
variable {α h B : ℝ} {l m : ℤ × ℤ} {z : ℝ × ℝ}

theorem octant (a : α ∈ Ioc 0 (π/4)) : 0 < sin α ∧ sin α ≤ cos α ∧ sin α ≤ 4/5 := by
  obtain ⟨a, b⟩ := a
  --> a : 0 < α;  b : α ≤ π / 4
  have i := sin_pos_of_pos_of_lt_pi a (by linarith)
  --> i : 0 < sin α
  have j : sin α ≤ cos α := by rw [← sin_pi_div_two_sub]; /-> ⊢ sin α ≤ sin (π / 2 - α) -/ apply sin_le_sin_of_le_of_le_pi_div_two <;> linarith
  exact ⟨i, j, by nlinarith [sin_sq α]⟩
theorem first_of (a : 0 < XX α h) : First α h (nxt α h) := (nxt_iff.1 rfl).resolve_right fun e => by simp [XX, e.1, dot] at a
theorem short (a : α ∈ Ioc 0 (π/4)) (b : |h| ≤ 1) {n : ℕ} (n1 : 1 ≤ n) (c : 5/2*sin α ≤ 1+h ∨ -1 ≤ HH (n,1) α h) : 0 < XX α h ∧ SS α h ≤ 5*n+5/2 := by
  obtain ⟨i, j, k⟩ := octant a; have c0 := i.trans_le j; have c1 := cos_le_one α
  --> i : 0 < sin α;  j : sin α ≤ cos α;  k : sin α ≤ 4 / 5;  c0 : 0 < cos α;  c1 : cos α ≤ 1
  suffices ∃ m, Met α h m ∧ 5*dot m α ≤ 5*n+5/2 by
    --> this : ∃ m, Met α h m ∧ 5 * dot m α ≤ 5 * ↑n + 5 / 2
    obtain ⟨m, u, v⟩ := this; obtain ⟨l, f⟩ := u.first
    --> m : ℤ × ℤ;  u : Met α h m;  v : 5 * dot m α ≤ 5 * ↑n + 5 / 2;  l : ℤ × ℤ;  f : First α h l
    rw [XX, f.nxt]; /-> ⊢ 0 < 5 * dot l α ∧ SS α h ≤ 5 * ↑n + 5 / 2 -/ constructor <;> linarith [f.1.1, f.2 m u, (f.bd (by linarith)).2]
  by_cases e : 5/2*sin α ≤ 1+h
  --> e : 5 / 2 * sin α ≤ 1 + h
  · use (1,0); rify at n1; simp [Met, dot, HH, crs]; /-> n1 : 1 ≤ ↑n  ⊢ (0 < cos α ∧ |5 / 2 * sin α - h| ≤ 1) ∧ 5 * cos α ≤ 5 * ↑n + 5 / 2 -/ gr i c0 c1 b e n1
  --> e : ¬5 / 2 * sin α ≤ 1 + h
  replace c := c.resolve_left e
  --> c : -1 ≤ HH (↑n, 1) α h
  have d (n : ℕ) (n1 : 1 ≤ n) (a : |HH (n,1) α h| ≤ 1) : ∃ m, Met α h m ∧ 5*dot m α ≤ 5*n+5/2 :=
    ⟨_, ⟨by unfold dot; positivity, a⟩, le_of_sq_le_sq (by have := dot_crs (n,1) (n,1) α; rify at n1 this; linarith [sq_nonneg (crs (n,1) α)]) (by positivity)⟩
  induction n, n1 using Nat.le_induction with
  --> c : -1 ≤ HH (↑1, 1) α h  ⊢ ∃ m, Met α h m ∧ 5 * dot m α ≤ 5 * ↑1 + 5 / 2
  | base => exact d 1 le_rfl (abs_le.2 ⟨c, by simp [HH, crs]; /-> ⊢ 5 / 2 * (sin α - cos α) ≤ 1 + h -/ gr j b⟩)
  | succ n n1 ih =>
    --> ih : -1 ≤ HH (↑n, 1) α h → ∃ m, Met α h m ∧ 5 * dot m α ≤ 5 * ↑n + 5 / 2
    --> c : -1 ≤ HH (↑(n + 1), 1) α h  ⊢ ∃ m, Met α h m ∧ 5 * dot m α ≤ 5 * ↑(n + 1) + 5 / 2
    by_cases f : -1 ≤ HH (n,1) α h
    --> f : -1 ≤ HH (↑n, 1) α h
    · exact (ih f).imp fun _ a => ⟨a.1, a.2.trans (by simp)⟩
    --> f : ¬-1 ≤ HH (↑n, 1) α h
    · exact d _ (by simp) (abs_le.2 ⟨c, by simp [HH, crs] at f ⊢; /-> f : 5 / 2 * (↑n * sin α - cos α) + 1 < h  ⊢ 5 / 2 * ((↑n + 1) * sin α - cos α) ≤ 1 + h -/ linarith⟩)
theorem finite_flight (a : sin (2*α) ≠ 0) (b : |h| ≤ 1) : 0 < XX α h ∧ SS α h*|sin (2*α)| ≤ 40 := by
  obtain ⟨c, k, e, m⟩ : ∃ (c : ℝ) (k : ℤ), (c = 1 ∨ c = -1) ∧ c*α+k*(π/2) ∈ Icc 0 (π/4) := by
    obtain ⟨k, m, -⟩ := existsUnique_add_zsmul_mem_Ico pi_div_two_pos α (-π/4); simp at m
    --> k : ℤ;  m : -π / 4 ≤ α + ↑k * (π / 2) ∧ α + ↑k * (π / 2) < -π / 4 + π / 2
    obtain e | e := le_total 0 (α+k*(π/2)) <;> [use 1, k; use -1, -k] <;> simp <;> gr e m
  generalize f : c*α+k*(π/2) = β at m
  --> β : ℝ;  f : c * α + ↑k * (π / 2) = β;  m : β ∈ Icc 0 (π / 4)
  have g : |sin (2*β)| = |sin (2*α)| := Sym.eq (f := fun α _ => |sin (2*α)|) ⟨by simp [mul_add, mul_div_cancel₀], by simp⟩ e k f.symm h
  rw [← sym_SS.eq e k f.symm, ← Sym.eq ⟨fun _ _ => (sym_per ..).1, fun _ _ => (sym_neg ..).1⟩ e k f.symm, ← g]
  --> ⊢ 0 < XX β (c * h) ∧ SS β (c * h) * |sin (2 * β)| ≤ 40
  have m : β ∈ Ioc 0 (π/4) := ⟨m.1.lt_of_ne fun e => a (by simpa [← e] using g.symm), m.2⟩
  have b : |c*h| ≤ 1 := by rcases e with rfl | rfl <;> simpa
  obtain ⟨i, -, j⟩ := octant m
  --> i : 0 < sin β;  j : sin β ≤ 4 / 5
  have u := Nat.le_ceil (2/sin β); have v := Nat.ceil_lt_add_one (a := 2/sin β) (by positivity); field_simp at u v
  --> u : 2 ≤ sin β * ↑⌈2 / sin β⌉₊;  v : sin β * ↑⌈2 / sin β⌉₊ < 2 + sin β
  refine (short m b (n := ⌈2/sin β⌉₊) (by simpa) (.inr (by simp [HH, crs]; linarith [cos_le_one β, abs_le.1 b]))).imp_right fun w => ?_
  --> w : SS β (c * h) ≤ 5 * ↑⌈2 / sin β⌉₊ + 5 / 2  ⊢ SS β (c * h) * |sin (2 * β)| ≤ 40
  grw [w, sin_two_mul, abs_mul, abs_cos_le_one, abs_of_pos] <;> linarith
def sg (α h : ℝ) : ℝ := SS α h-co h
theorem sg_ge (α) (b : |h| ≤ 1) : 11/5 ≤ sg α h := (frac_le (co_le h) (sig_ge α b)).1
theorem log_sg (a : sin (2*α) ≠ 0) (b : |h| ≤ 1) : |log (sg α h)| ≤ log 40-log (sin (2*α)) := by
  have := sg_ge α b
  --> this : 11 / 5 ≤ sg α h
  rw [abs_of_nonneg (log_nonneg (by linarith)), le_sub_iff_add_le, ← log_abs (sin _), ← log_mul (by positivity) (by simpa)]
  --> ⊢ log (sg α h * |sin (2 * α)|) ≤ log 40
  gcongr; /-> ⊢ sg α h * |sin (2 * α)| ≤ 40 -/ grw [← (finite_flight a b).2, sg, ← (co_le h).1, sub_zero]

theorem apart (e : l ≠ m) (a : |HH l α h| ≤ 1) (b : |HH m α h| ≤ 1) : 1/5+2/5*(co (HH l α h)+co (HH m α h)) ≤ |dot l α-dot m α| := by
  have := one_le_sq (sub_ne_zero.2 e) α
  --> this : 1 ≤ dot (l - m) α ^ 2 + crs (l - m) α ^ 2
  rw [dot_sub, show crs (l-m) α = 2/5*(HH l α h-HH m α h) by simp [HH, crs_sub]; ring] at this
  --> this : 1 ≤ (dot l α - dot m α) ^ 2 + (2 / 5 * (HH l α h - HH m α h)) ^ 2
  exact le_of_sq_le_sq (by rw [sq_abs]; linarith [co_sq a, co_sq b, co_le (HH l α h), co_le (HH m α h), sq_nonneg (HH l α h+HH m α h), sq_nonneg (co (HH l α h)-co (HH m α h))]) (by simp)
@[simp] theorem co_neg : co (-h) = co h := by simp [co]
def bm (z : ℝ × ℝ) (B : ℝ) : Beam := ⟨⟨cos z.1*co z.2+sin z.1*z.2, sin z.1*co z.2-cos z.1*z.2⟩, ⟨cos z.1, sin z.1⟩, 5*B⟩
def tau (z : ℝ × ℝ) : ℝ := XX z.1 z.2-2*co z.2-2*co (hT z.1 z.2)
def md : ℝ → ℝ := toIocMod two_pi_pos 0
def shear (g : ℝ → ℝ) (z : ℝ × ℝ) : ℝ × ℝ := (md (z.1+g z.2), z.2)
def T0 (z : ℝ × ℝ) : ℝ × ℝ := shear (2*arcsin ·+π) (z.1, -hT z.1 z.2)
def nb (z : ℝ × ℝ) (B : ℝ) : ℝ := B/(1+tau z*B)+1/co (hT z.1 z.2)
@[simp] theorem cos_md : cos (md α) = cos α := cos_periodic.sub_zsmul_eq _
@[simp] theorem sin_md : sin (md α) = sin α := sin_periodic.sub_zsmul_eq _
theorem bounce_eq (a : 0 < XX z.1 z.2) (b : |z.2| ≤ 1) (B) : 1 ≤ tau z ∧ flight (bm z B) = tau z/5 ∧ bounce (bm z B) = bm (T0 z) (nb z B) := by
  obtain ⟨α, h⟩ := z; dsimp only at a b; have F := first_of a; have c := co_sq b; have c' := co_sq F.1.2
  --> α h : ℝ;  a : 0 < XX α h;  b : |h| ≤ 1;  F : First α h (nxt α h);  c : co h ^ 2 = 1 - h ^ 2
  --> c' : co (HH (nxt α h) α h) ^ 2 = 1 - HH (nxt α h) α h ^ 2
  --> ⊢ 1 ≤ tau (α, h) ∧ flight (bm (α, h) B) = tau (α, h) / 5 ∧ bounce (bm (α, h) B) = bm (T0 (α, h)) (nb (α, h) B)
  have eτ : tau (α,h) = 5*dot (nxt α h) α-2*co h-2*co (HH (nxt α h) α h) := rfl
  have eh : hT α h = HH (nxt α h) α h := rfl
  generalize nxt α h = l at *
  --> l : ℤ × ℤ;  F : First α h l;  c' : co (HH l α h) ^ 2 = 1 - HH l α h ^ 2
  --> eτ : tau (α, h) = 5 * dot l α - 2 * co h - 2 * co (HH l α h);  eh : hT α h = HH l α h
  have H0 : HH 0 α h = -h ∧ dot 0 α = 0 := by simp [HH, crs, dot]
  have ap {m} (e : m ≠ 0) (a) := @apart α h m 0 e a (by simpa [H0])
  --> ap : ∀ {m : ℤ × ℤ}, m ≠ 0 → |HH m α h| ≤ 1 → 1 / 5 + 2 / 5 * (co (HH m α h) + co (HH 0 α h)) ≤ |dot m α - dot 0 α|
  simp only [H0, co_neg, sub_zero] at ap
  --> ap : ∀ {m : ℤ × ℤ}, m ≠ 0 → |HH m α h| ≤ 1 → 1 / 5 + 2 / 5 * (co (HH m α h) + co h) ≤ |dot m α|
  have τ1 : 1 ≤ tau (α,h) := by have := ap F.1.ne F.1.2; rw [abs_of_pos F.1.1] at this; /-> this : 1 / 5 + 2 / 5 * (co (HH l α h) + co h) ≤ dot l α -/ linarith
  have rot (x y : ℝ) : ‖(⟨cos α*x-sin α*y, sin α*x+cos α*y⟩ : ℂ)‖ ≤ 2/5 ↔ x^2+y^2 ≤ (2/5)^2 := by
    rw [Complex.norm_eq_sqrt_sq_add_sq, sqrt_le_left (by norm_num)]; convert Iff.rfl using 2; /-> ⊢ x ^ 2 + y ^ 2 = ….re ^ 2 + { re := cos α * x - sin α * y, im := sin α * x + cos α * y }.im ^ 2 -/ linear_combination -(x^2+y^2)*sin_sq α
  have P (m : ℤ × ℤ) (t) : (⟨(position (bm (α,h) B) t).re-m.1, (position (bm (α,h) B) t).im-m.2⟩ : ℂ) =
      ⟨cos α*(t+2/5*co h-dot m α)-sin α*(2/5*HH m α h), sin α*(t+2/5*co h-dot m α)+cos α*(2/5*HH m α h)⟩ := by
    have := sin_sq α; simp [position, bm, radius, dot, HH, crs]; /-> this : sin α ^ 2 = 1 - cos α ^ 2  ⊢ 2 / 5 * (cos α * co h + sin α * h) + t * cos α - ↑m.1 = cos α * (t + 2 / 5 * co h - (↑m.1 * cos α + ↑m.2 * sin α)) - sin α * (2 / 5 * (5 / 2 * (↑m.1 * sin α - ↑m.2 * cos α) - h)) ∧ 2 / 5 * (sin α * co h - cos α * h) + t * sin α - ↑m.2 = sin α * (t + 2 / 5 * co h - (↑m.1 * cos α + ↑m.2 * sin α)) + cos α * (2 / 5 * (5 / 2 * (↑m.1 * sin α - ↑m.2 * cos α) - h)) -/ gr this
  have Q := P l (tau (α,h)/5); have R := (congrArg (‖·‖ ≤ 2/5) Q).mpr ((rot ..).2 (by rw [eτ]; linarith))
  --> Q : { re := (position (bm (α, h) B) (tau (α, h) / 5)).re - ↑l.1, im := (position (bm (α, h) B) (tau (α, h) / 5)).im - ↑l.2 } = { re := cos α * (tau (α, h) / 5 + 2 / 5 * co h - dot l α) - sin α * (2 / 5 * HH l α h), im := sin α * (tau (α, h) / 5 + 2 / 5 * co h - dot l α) + cos α * (2 / 5 * HH l α h) }
  --> R : ‖{ re := (position (bm (α, h) B) (tau (α, h) / 5)).re - ↑l.1, im := (position (bm (α, h) B) (tau (α, h) / 5)).im - ↑l.2 }‖ ≤ 2 / 5
  have rd {x : ℝ} {n : ℤ} (a : |x-n| ≤ 2/5) : round x = n := by rw [round_eq, Int.floor_eq_iff]; /-> ⊢ ↑n ≤ x + 1 / 2 ∧ x + 1 / 2 < ↑n + 1 -/ gr a
  have r1 := rd ((Complex.abs_re_le_norm _).trans R); have r2 := rd ((Complex.abs_im_le_norm _).trans R)
  --> r1 : round (position (bm (α, h) B) (tau (α, h) / 5)).re = l.1
  --> r2 : round (position (bm (α, h) B) (tau (α, h) / 5)).im = l.2
  have E : flight (bm (α,h) B) = tau (α,h)/5 := IsLeast.csInf_eq ⟨⟨by linarith, by rwa [offset, r1, r2]⟩, fun t ⟨i, j⟩ => by
    --> t : ℝ;  x✝ : t ∈ {t | 0 < t ∧ ‖offset (position (bm (α, h) B) t)‖ ≤ radius};  i : 0 < t
    --> j : ‖offset (position (bm (α, h) B) t)‖ ≤ radius  ⊢ tau (α, h) / 5 ≤ t
    obtain ⟨m, j⟩ : ∃ m, (t+2/5*co h-dot m α)^2+(2/5*HH m α h)^2 ≤ (2/5)^2 := ⟨(round (position (bm (α,h) B) t).re,round (position (bm (α,h) B) t).im), (rot ..).1 (by rwa [← P])⟩
    have u : |HH m α h| ≤ 1 := (sq_le_one_iff_abs_le_one _).1 (by linarith [sq_nonneg (t+2/5*co h-dot m α)])
    have v := abs_le_of_sq_le_sq' (a := t+2/5*co h-dot m α) (b := 2/5*co (HH m α h)) (by linarith [co_sq u]) (by simp [co])
    --> v : -(2 / 5 * co (HH m α h)) ≤ t + 2 / 5 * co h - dot m α ∧ t + 2 / 5 * co h - dot m α ≤ 2 / 5 * co (HH m α h)
    have w := ap (by rintro rfl; simp [H0] at v; linarith) u
    --> w : 1 / 5 + 2 / 5 * (co (HH m α h) + co h) ≤ |dot m α|
    have k := F.2 m ⟨by have p := co_le h; gr p v w i, u⟩
    --> k : dot l α ≤ dot m α
    obtain rfl | e := eq_or_ne m l
    --> F : First α h m;  c' : co (HH m α h) ^ 2 = 1 - HH m α h ^ 2
    --> eτ : tau (α, h) = 5 * dot m α - 2 * co h - 2 * co (HH m α h);  eh : hT α h = HH m α h
    --> Q : { re := … - ↑m.1, im := … - ↑m.2 } = { re := cos α * (tau (α, h) / 5 + 2 / 5 * co h - dot m α) - sin α * (2 / 5 * HH m α h), im := sin α * (tau (α, h) / 5 + 2 / 5 * co h - dot m α) + cos α * (2 / 5 * HH m α h) }
    --> R : ‖{ re := … - ↑m.1, im := … - ↑m.2 }‖ ≤ 2 / 5
    --> r1 : round (position (bm (α, h) B) (tau (α, h) / 5)).re = m.1
    --> r2 : round (position (bm (α, h) B) (tau (α, h) / 5)).im = m.2;  k : dot m α ≤ dot m α
    · linarith
    --> e : m ≠ l
    have p := apart e u F.1.2; rw [abs_of_nonneg (by linarith)] at p; /-> p : 1 / 5 + 2 / 5 * (co (HH m α h) + co (HH l α h)) ≤ dot m α - dot l α -/ linarith [co_le (HH l α h)]⟩
  refine ⟨τ1, E, ?_⟩
  --> ⊢ bounce (bm (α, h) B) = bm (T0 (α, h)) (nb (α, h) B)
  simp only [bounce, E, offset, r1, r2, Q]; rw [show tau (α,h)/5+2/5*co h-dot l α = -2/5*co (HH l α h) by linarith]
  simp only [T0, nb, eh]; generalize HH l α h = k at c' ⊢; have s := sin_sq α
  --> k : ℝ;  c' : co k ^ 2 = 1 - k ^ 2;  s : sin α ^ 2 = 1 - cos α ^ 2  ⊢ (long)
  rw [show -(_+_) = co k by simp [bm, radius, -Complex.ofReal_div]; /-> ⊢ -(sin α * ((sin α * (-2 / 5 * co k) + cos α * (2 / 5 * k)) / (2 / 5))) + -(cos α * ((cos α * (-2 / 5 * co k) - sin α * (2 / 5 * k)) / (2 / 5))) = co k -/ gr s]
  simp [bm, shear, radius, Complex.ext_iff, -Complex.ofReal_div, cos_add, sin_add, two_mul, cos_arcsin, ← co.eq_1, sin_arcsin (x := k) (by nlinarith only [c']) (by nlinarith only [c'])]
  refine ⟨by gr c', by gr c', by ring⟩

abbrev μ1 : Measure ℝ := volume.restrict (Ioc 0 (2*π))
abbrev μ2 : Measure ℝ := volume.restrict (Icc (-1) 1)
abbrev μμ : Measure (ℝ × ℝ) := μ1.prod μ2
theorem mp_md (x : ℝ) : MeasurePreserving (fun α => md (α+x)) μ1 μ1 := by
  have := Fact.mk two_pi_pos
  --> this : Fact (0 < 2 * π)
  have := (measurePreserving_subtype_coe measurableSet_Ioc).comp ((AddCircle.measurePreserving_equivIoc (2*π) (a := 0)).comp
    ((measurePreserving_add_right _ (x : AddCircle (2*π))).comp (AddCircle.measurePreserving_mk _ 0)))
  --> this : MeasurePreserving (Subtype.val ∘ ⇑(AddCircle.equivIoc (2 * π) 0) ∘ (fun x_1 => x_1 + ↑x) ∘ QuotientAddGroup.mk) (volume.restrict (Ioc 0 (0 + 2 * π))) (volume.restrict (Ioc 0 (0 + 2 * π)))
  convert this <;> first | rfl | simp
theorem mp_shear {g} (m : Measurable g) : MeasurePreserving (shear g) μμ μμ :=
  have : Measurable md := by simpa using (mp_md 0).1
  Measure.measurePreserving_swap.comp (((MeasurePreserving.id μ2).skew_product (by fp) (.of_forall fun h => (mp_md (g h)).2)).comp Measure.measurePreserving_swap)
theorem First.rev (F : First α h l) (b : |h| ≤ 1) : First α (HH l α h) l := by
  refine ⟨⟨F.1.1, by simpa [HH]⟩, fun m a => not_lt.1 fun c => ?_⟩
  --> m : ℤ × ℤ;  a : Met α (HH l α h) m;  c : dot m α < dot l α  ⊢ False
  have := F.2 (l-m) ⟨by simpa [dot_sub], by rw [← abs_neg]; convert a.2 using 2; simp [HH, crs_sub]; /-> ⊢ h - 5 / 2 * (crs l α - crs m α) = 5 / 2 * crs m α - (5 / 2 * crs l α - h) -/ ring⟩
  --> this : dot l α ≤ dot (l - m) α
  rw [dot_sub] at this; /-> this : dot l α ≤ dot l α - dot m α -/ linarith [a.1]
theorem mp_hT (e : sin (2*α) ≠ 0) : MeasurePreserving (hT α) μ2 μ2 := by
  have m : Measurable (hT α) := by fp
  have n : Measurable (nxt α) := meas_nxt.of_uncurry_left
  let C l := {h | |h| ≤ 1 ∧ nxt α h = l}
  have mC (l) : MeasurableSet (C l) := measurableSet_setOf.2 (by fp)
  have i (l h) (a : h ∈ C l) : HH l α h ∈ C l := have F := a.2 ▸ first_of (finite_flight e a.1).1; ⟨F.1.2, (F.rev a.1).nxt⟩
  refine ⟨m, ?_⟩
  --> ⊢ Measure.map (hT α) μ2 = μ2
  rw [μ2, show Icc (-1) 1 = ⋃ l, C l by ext; simp [C, abs_le, -Prod.exists], Measure.restrict_iUnion (fun l m e => disjoint_left.2 fun _ a b => e (a.2.symm.trans b.2)) mC, Measure.map_sum m.aemeasurable]
  --> ⊢ (Measure.sum fun i => Measure.map (hT α) (volume.restrict (C i))) = Measure.sum fun i => volume.restrict (C i)
  congr 1; funext l
  --> l : ℤ × ℤ  ⊢ Measure.map (hT α) (volume.restrict (C l)) = volume.restrict (C l)
  rw [Measure.map_congr (g := HH l α) (ae_restrict_of_forall_mem (mC l) fun h a => by rw [hT, a.2])]
  --> ⊢ Measure.map (HH l α) (volume.restrict (C l)) = volume.restrict (C l)
  have := ((Measure.measurePreserving_sub_left volume (5/2*crs l α)).restrict_preimage (mC l)).2
  --> this : Measure.map (fun t => 5 / 2 * crs l α - t) (volume.restrict ((fun t => 5 / 2 * crs l α - t) ⁻¹' C l)) = volume.restrict (C l)
  rwa [show (5/2*crs l α-·) ⁻¹' C l = C l from Subset.antisymm (fun h a => by simpa [HH] using i l _ a) (i l)] at this
theorem ae_sin : ∀ᵐ α ∂μ1, sin (2*α) ≠ 0 := ae_restrict_of_ae <|
  ((countable_range fun n : ℤ => n*π/2).ae_notMem _).mono fun α a b => a ((sin_eq_zero_iff.1 b).imp fun n e => by linarith)
theorem mp_T0 : MeasurePreserving T0 μμ μμ := (mp_shear (by fp)).comp <| (MeasurePreserving.id μ1).skew_product (g := (-hT · ·)) (by fp) <| ae_sin.mono fun α e =>
  (MeasurePreserving.comp (g := Neg.neg) (by simpa using (Measure.measurePreserving_neg volume).restrict_preimage (s := Icc (-1:ℝ) 1) (by simp)) (mp_hT e)).2
def Ok (z : ℝ × ℝ) : Prop := sin (2*z.1) ≠ 0 ∧ |z.2| < 1
theorem ae_ok : ∀ᵐ z ∂μμ, Ok z := (Measure.quasiMeasurePreserving_fst.ae ae_sin).and <| Measure.quasiMeasurePreserving_snd.ae (p := (|·| < (1:ℝ))) <| by
  --> ⊢ ∀ᵐ (x : ℝ) ∂μ2, |x| < 1
  rw [μ2, ← restrict_Ioo_eq_restrict_Icc]; /-> ⊢ ∀ᵐ (x : ℝ) ∂volume.restrict (Ioo (-1) 1), |x| < 1 -/ exact ae_restrict_of_forall_mem measurableSet_Ioo fun _ => abs_lt.2
theorem Ok.co (a : Ok z) : 0 < co z.2 := by simpa [LG.co] using a.2
theorem int_sg : Integrable (fun z => log (sg z.1 z.2)) μμ :=
  (Integrable.comp_fst (f := fun α => log 40-log (sin (2*α))) ((integrable_const _).sub (MeromorphicOn.intervalIntegrable_log (f := fun α => sin (2*α)) fun _ _ => AnalyticAt.meromorphicAt (by fp)).1) μ2).mono'
    (Measurable.aestronglyMeasurable (by unfold sg; fp)) (ae_ok.mono fun z a => log_sg a.1 a.2.le)
theorem int_co : ∫ z, log (co z.2) ∂μμ = 4*π*(log 2-1) := by
  rw [integral_fun_snd fun h => log (co h), integral_Icc_eq_integral_Ioo, setIntegral_congr_fun (g := fun h => (log (1+h)+log (1-h))/2) measurableSet_Ioo fun h ⟨a, b⟩ => by
    --> h : ℝ;  x✝ : h ∈ Ioo (-1) 1;  a : -1 < h;  b : h < 1
    --> ⊢ log (co h) = (fun h => (log (1 + h) + log (1 - h)) / 2) h
    dsimp only; /-> ⊢ log (co h) = (log (1 + h) + log (1 - h)) / 2 -/ rw [co, log_sqrt, ← log_mul] <;> [ring_nf; linarith; linarith; nlinarith]]
  --> ⊢ μ1.real univ • ∫ (x : ℝ) in Ioo (-1) 1, (log (1 + x) + log (1 - x)) / 2 ∂volume = 4 * π * (log 2 - 1)
  rw [← integral_Ioc_eq_integral_Ioo, ← intervalIntegral.integral_of_le (by simp), intervalIntegral.integral_div, intervalIntegral.integral_add]
  --> ⊢ μ1.real univ • (((∫ (x : ℝ) in -1..1, log (1 + x)) + ∫ (x : ℝ) in -1..1, log (1 - x)) / 2) = 4 * π * (log 2 - 1)
  · norm_num [pi_pos.le]; /-> ⊢ 2 * π * (2 * log 2 - 2) = 4 * π * (log 2 - 1) -/ ring
  --> ⊢ IntervalIntegrable (fun x => log (1 + x)) volume (-1) 1
  all_goals exact MeromorphicOn.intervalIntegrable_log fun _ _ => by fp

def Th (z : ℝ × ℝ) (B : ℝ) : ℝ := co z.2*(1+(sg z.1 z.2-co z.2)*B)/sg z.1 z.2
theorem Th_bd (a : Ok z) (b : co z.2*B ∈ Icc 1 2) : Th z B ∈ Icc 1 2 := by
  have := sg_ge z.1 a.2.le; have := co_le z.2
  --> this✝ : 11 / 5 ≤ sg z.1 z.2;  this : 0 ≤ co z.2 ∧ co z.2 ≤ 1
  rw [mem_Icc, Th, le_div_iff₀, div_le_iff₀] <;> and_intros <;> nlinarith [b.1, b.2]
theorem Ok.bounce (a : Ok z) (B) : 1 ≤ tau z ∧ flight (bm z B) = tau z/5 ∧ bounce (bm z B) = bm (T0 z) (nb z B) := bounce_eq (finite_flight a.1 a.2.le).1 a.2.le B
theorem nb_bd (a : Ok z) (b : Ok (T0 z)) (c : 0 ≤ B) : 0 ≤ nb z B ∧ co (T0 z).2*nb z B ∈ Icc 1 2 := by
  have t := (a.bounce B).1; have p := b.co; simp only [T0, shear, co_neg] at p ⊢
  --> t : 1 ≤ tau z;  p : 0 < co (hT z.1 z.2)  ⊢ 0 ≤ nb z B ∧ co (hT z.1 z.2) * nb z B ∈ Icc 1 2
  rw [nb, mul_add, mul_one_div_cancel p.ne']
  --> ⊢ 0 ≤ B / (1 + tau z * B) + 1 / co (hT z.1 z.2) ∧ co (hT z.1 z.2) * (B / (1 + tau z * B)) + 1 ∈ Icc 1 2
  refine ⟨by positivity, le_add_of_nonneg_left (by positivity), ?_⟩
  --> ⊢ co (hT z.1 z.2) * (B / (1 + tau z * B)) + 1 ≤ 2
  grw [(co_le _).2, div_le_one_of_le₀] <;> nlinarith
theorem wide_eq (a : Ok z) (b : Ok (T0 z)) (c : 0 ≤ B) : widening (bm z B) = log (sg z.1 z.2)-log (co z.2)+(log (Th z B)-log (Th (T0 z) (nb z B))) := by
  obtain ⟨t, e, -⟩ := a.bounce B; have p := a.co; have q := b.co; have r := sg_ge z.1 a.2.le; have s := sg_ge (T0 z).1 b.2.le
  --> t : 1 ≤ tau z;  e : flight (bm z B) = tau z / 5;  p : 0 < co z.2;  q : 0 < co (T0 z).2
  --> r : 11 / 5 ≤ sg z.1 z.2;  s : 11 / 5 ≤ sg (T0 z).1 (T0 z).2
  have u := (Th_bd b (nb_bd a b c).2).1
  --> u : 1 ≤ Th (T0 z) (nb z B)
  have f : SS (T0 z).1 (-1*hT z.1 z.2) = SS (aT z.1 z.2) _ := sym_SS.eq (.inr rfl) (2-4*toIocDiv two_pi_pos 0 (z.1+(2*arcsin (-hT z.1 z.2)+π))) (by simp [T0, shear, md, toIocMod, aT, -self_sub_toIocDiv_zsmul, -self_sub_toIocDiv_mul]; ring) _
  --> f : SS (T0 z).1 (-1 * hT z.1 z.2) = SS (aT z.1 z.2) (hT z.1 z.2)
  have g := (first_of (finite_flight a.1 a.2.le).1).eq (by linarith [a.2]); rw [← hT, ← XX, ← f, neg_one_mul] at g
  --> g : SS z.1 z.2 = XX z.1 z.2 - co (hT z.1 z.2) - co (hT z.1 z.2) ^ 2 / (SS (T0 z).1 (-hT z.1 z.2) - co (hT z.1 z.2))
  have k : co (hT z.1 z.2) = co (T0 z).2 := co_neg.symm
  have g : sg z.1 z.2 = tau z+co z.2+co (T0 z).2-co (T0 z).2^2/sg (T0 z).1 (T0 z).2 := by rw [sg, sg, g, tau, k]; simp only [T0, shear]; /-> ⊢ XX z.1 z.2 - co (-hT z.1 z.2) - co (-hT z.1 z.2) ^ 2 / (SS (md (z.1 + (2 * arcsin (-hT z.1 z.2) + π))) (-hT z.1 z.2) - co (-hT z.1 z.2)) - co z.2 = XX z.1 z.2 - 2 * co z.2 - 2 * co (-hT z.1 z.2) + co z.2 + co (-hT z.1 z.2) - co (-hT z.1 z.2) ^ 2 / (SS (md (z.1 + (2 * arcsin (-hT z.1 z.2) + π))) (-hT z.1 z.2) - co (-hT z.1 z.2)) -/ ring
  rw [show Th z B = (1+tau z*B)*Th (T0 z) (nb z B)*co z.2/sg z.1 z.2 by rw [Th, Th, nb, k, g]; congr 1; field_simp; ring, log_div, log_mul, log_mul] <;> try positivity
  --> ⊢ widening (bm z B) = log (sg z.1 z.2) - log (co z.2) + (log (1 + tau z * B) + log (Th (T0 z) (nb z B)) + log (co z.2) - log (sg z.1 z.2) - log (Th (T0 z) (nb z B)))
  rw [widening, e, bm]; /-> ⊢ log (1 + tau z / 5 * { normal := { re := cos z.1 * co z.2 + sin z.1 * z.2, im := sin z.1 * co z.2 - cos z.1 * z.2 }, velocity := { re := cos z.1, im := sin z.1 }, curvature := 5 * B }.curvature) = … -/ ring_nf
def Bk (z : ℝ × ℝ) : ℕ → ℝ
  | 0 => 0
  | k+1 => nb (T0^[k] z) (Bk z k)
theorem orbit (a : ∀ k, Ok (T0^[k] z)) (k) : 0 ≤ Bk z k ∧ bounce^[k] (bm z 0) = bm (T0^[k] z) (Bk z k) := by
  induction k with
  --> ⊢ 0 ≤ Bk z 0 ∧ bounce^[0] (bm z 0) = bm (T0^[0] z) (Bk z 0)
  | zero => simp [Bk]
  --> ih : 0 ≤ Bk z k ∧ bounce^[k] (bm z 0) = bm (T0^[k] z) (Bk z k)
  --> ⊢ 0 ≤ Bk z (k + 1) ∧ bounce^[k + 1] (bm z 0) = bm (T0^[k + 1] z) (Bk z (k + 1))
  | succ k ih => have b := a (k+1); simp only [Function.iterate_succ_apply', ih.2] at b ⊢; /-> b : Ok (T0 (T0^[k] z))  ⊢ 0 ≤ Bk z (k + 1) ∧ bounce (bm (T0^[k] z) (Bk z k)) = bm (T0 (T0^[k] z)) (Bk z (k + 1)) -/ exact ⟨(nb_bd (a k) b ih.1).1, ((a k).bounce _).2.2⟩
theorem mp_int {T} {f : ℝ × ℝ → ℝ} (a : MeasurePreserving T μμ μμ) (b : Integrable f μμ) : Integrable (fun z => f (T z)) μμ ∧ ∫ z, f (T z) ∂μμ = ∫ z, f z ∂μμ :=
  ⟨a.integrable_comp_of_integrable b, by rw [← integral_map a.1.aemeasurable (a.2.symm ▸ b.1), a.2]⟩
theorem int1 (f : ℝ → ℝ) : ∫ x, f x ∂μ1 = ∫ x in 0..2*π, f x := (intervalIntegral.integral_of_le two_pi_pos.le).symm
theorem int2 (f : ℝ → ℝ) : ∫ x, f x ∂μ2 = ∫ x in -1..1, f x := by rw [intervalIntegral.integral_of_le (by simp), integral_Icc_eq_integral_Ioc]
theorem int_sin (f : ℝ → ℝ) (a : 0 ≤ α) (b : α ≤ π/2) : ∫ x in -(π/2)..α, f (sin x)*cos x = ∫ x in -1..sin α, f x := by
  simpa using intervalIntegral.integral_comp_mul_deriv_of_deriv_nonneg (a := -(π/2)) (b := α) (g := f) (by fp) (fun x _ => hasDerivAt_sin x) fun x m => cos_nonneg_of_mem_Icc (by gr m a b)
theorem mean_eq {k} {f : ℝ × ℝ → ℝ} (a : Integrable f μμ) (e : ∀ᵐ z ∂μμ, f z = widening (bounce^[k] (bm z 0))) : meanWidening k = (∫ z, f z ∂μμ)/(4*π) := by
  obtain ⟨b, c⟩ := mp_int (mp_shear measurable_arcsin) (a.congr e)
  --> b : Integrable (fun z => widening (bounce^[k] (bm (shear arcsin z) 0))) μμ
  --> c : ∫ (z : ℝ × ℝ), widening (bounce^[k] (bm (shear arcsin z) 0)) ∂μμ = ∫ (z : ℝ × ℝ), widening (bounce^[k] (bm z 0)) ∂μμ
  rw [integral_congr_ae e, ← c, integral_prod _ b, int1, meanWidening]; congr 2 with θ
  --> θ : ℝ
  --> ⊢ ∫ (φ : ℝ) in -(π / 2)..π / 2, cos φ * widening (bounce^[k] (start θ φ)) = ∫ (y : ℝ), widening (bounce^[k] (bm (shear arcsin (θ, y)) 0)) ∂μ2
  have := @int_sin (π/2); simp only [sin_pi_div_two] at this
  --> this : ∀ (f : ℝ → ℝ), 0 ≤ π / 2 → π / 2 ≤ π / 2 → ∫ (x : ℝ) in -(π / 2)..π / 2, f (sin x) * cos x = ∫ (x : ℝ) in -1..1, f x
  rw [int2, ← this _ pi_div_two_pos.le le_rfl]; refine intervalIntegral.integral_congr fun φ m => ?_
  --> φ : ℝ;  m : φ ∈ uIcc (-(π / 2)) (π / 2)
  --> ⊢ cos φ * widening (bounce^[k] (start θ φ)) = widening (bounce^[k] (bm (shear arcsin (θ, sin φ)) 0)) * cos φ
  rw [uIcc_of_le (by linarith [pi_pos])] at m; have s := sin_sq φ
  --> m : φ ∈ Icc (-(π / 2)) (π / 2);  s : sin φ ^ 2 = 1 - cos φ ^ 2
  rw [mul_comm]; congr 3; simp [start, bm, shear, arcsin_sin' m, co, ← cos_eq_sqrt_one_sub_sin_sq m.1 m.2, sin_add, cos_add]; /-> ⊢ cos θ = (cos θ * cos φ - sin θ * sin φ) * cos φ + (sin θ * cos φ + cos θ * sin φ) * sin φ ∧ sin θ = (sin θ * cos φ + cos θ * sin φ) * cos φ - (cos θ * cos φ - sin θ * sin φ) * sin φ -/ gr s
theorem value_eq : value = (∫ z, log (sg z.1 z.2) ∂μμ)/(4*π)-(log 2-1) := by
  have ok : ∀ᵐ z ∂μμ, ∀ k, Ok (T0^[k] z) := ae_all_iff.2 fun k => (mp_T0.iterate k).quasiMeasurePreserving.ae ae_ok
  have it := Function.iterate_succ_apply' T0; have mT (k) := (mp_T0.iterate k).1
  --> it : ∀ (n : ℕ) (x : ℝ × ℝ), T0^[n.succ] x = T0 (T0^[n] x);  mT : ∀ (k : ℕ), Measurable T0^[k]
  let f k z := log (Th (T0^[k+1] z) (Bk z (k+1)))
  have bd (k) : ∀ᵐ z ∂μμ, ‖f k z‖ ≤ log 2 := ok.mono fun z a => by
    --> k : ℕ;  z : ℝ × ℝ;  a : ∀ (k : ℕ), Ok (T0^[k] z)  ⊢ ‖f k z‖ ≤ log 2
    obtain ⟨b, c⟩ := Th_bd (B := Bk z (k+1)) (a (k+1)) (it .. ▸ (nb_bd (a k) (it .. ▸ a _) (orbit a k).1).2)
    --> b : 1 ≤ Th (T0^[k + 1] z) (Bk z (k + 1));  c : Th (T0^[k + 1] z) (Bk z (k + 1)) ≤ 2
    rw [norm_of_nonneg (log_nonneg b)]; /-> ⊢ log (Th (T0^[k + 1] z) (Bk z (k + 1))) ≤ log 2 -/ gcongr
  have mB (k) : Measurable (Bk · k) := by have := meas_nxt; /-> this : Measurable fun z => nxt z.1 z.2 -/ induction k <;> simp only [Bk, nb, tau, XX, dot] <;> fp
  have i (k) : Integrable (f k) μμ := .of_bound (Measurable.aestronglyMeasurable (by unfold f Th sg; fp)) _ (bd k)
  have c : Integrable (fun z => log (co z.2)) μμ := .of_integral_ne_zero (int_co ▸ mul_ne_zero (by positivity) (by linarith [log_two_lt_d9]))
  let m k := (∫ z, f k z ∂μμ)/(4*π)
  generalize eL : (∫ z, log (sg z.1 z.2) ∂μμ)/(4*π)-(log 2-1) = L
  --> L : ℝ;  eL : (∫ (z : ℝ × ℝ), log (sg z.1 z.2) ∂μμ) / (4 * π) - (log 2 - 1) = L  ⊢ value = L
  have e (k) : meanWidening (k+1) = L+(m k-m (k+1)) := by
    obtain ⟨a, b⟩ := mp_int (mp_T0.iterate (k+1)) (int_sg.sub' c)
    --> a : Integrable (fun z => log (sg (T0^[k + 1] z).1 (T0^[k + 1] z).2) - log (co (T0^[k + 1] z).2)) μμ
    --> b : ∫ (z : ℝ × ℝ), log (sg (T0^[k + 1] z).1 (T0^[k + 1] z).2) - log (co (T0^[k + 1] z).2) ∂μμ = ∫ (z : ℝ × ℝ), log (sg z.1 z.2) - log (co z.2) ∂μμ
    rw [mean_eq (a.fun_add ((i k).sub' (i (k+1)))) (ok.mono fun z a => ?_), integral_add a ((i k).sub' (i _)), b, integral_sub (i _) (i _), integral_sub int_sg c, int_co, ← eL]
    --> ⊢ (∫ (a : ℝ × ℝ), log (sg a.1 a.2) ∂μμ - 4 * π * (log 2 - 1) + (∫ (a : ℝ × ℝ), f k a ∂μμ - ∫ (a : ℝ × ℝ), f (k + 1) a ∂μμ)) / (4 * π) = (∫ (z : ℝ × ℝ), log (sg z.1 z.2) ∂μμ) / (4 * π) - (log 2 - 1) + (m k - m (k + 1))
    · unfold m; /-> ⊢ … = … + ((∫ (z : ℝ × ℝ), f k z ∂μμ) / (4 * π) - (∫ (z : ℝ × ℝ), f (k + 1) z ∂μμ) / (4 * π)) -/ field_simp
    --> z : ℝ × ℝ;  a : ∀ (k : ℕ), Ok (T0^[k] z)
    --> ⊢ log (sg (T0^[k + 1] z).1 (T0^[k + 1] z).2) - log (co (T0^[k + 1] z).2) + (f k z - f (k + 1) z) = widening (bounce^[k + 1] (bm z 0))
    rw [(orbit a _).2, wide_eq (a _) (it .. ▸ a _) (orbit a _).1, ← it]; /-> ⊢ … = log (sg (T0^[k + 1] z).1 (T0^[k + 1] z).2) - log (co (T0^[k + 1] z).2) + (log (Th (T0^[k + 1] z) (Bk z (k + 1))) - log (Th (T0^[(k + 1).succ] z) (nb (T0^[k + 1] z) (Bk z (k + 1))))) -/ rfl
  refine Tendsto.limsup_eq ((tendsto_add_atTop_iff_nat 1).1 ?_)
  --> ⊢ Tendsto (fun n => (∑ k ∈ Finset.range (n + 1), meanWidening k) / ↑(n + 1)) atTop (𝓝 L)
  have b (k) := abs_le.1 (norm_integral_le_of_norm_le_const (bd k))
  --> b : ∀ (k : ℕ), -(log 2 * μμ.real univ) ≤ ∫ (x : ℝ × ℝ), f k x ∂μμ ∧ ∫ (x : ℝ × ℝ), f k x ∂μμ ≤ log 2 * μμ.real univ
  convert! (tendsto_bdd_div_atTop_nhds_zero (f := fun k => m 0-L-m k) (.of_forall fun k => sub_le_sub_left (div_le_div_of_nonneg_right (b k).2 (mul_pos four_pos pi_pos).le) (m 0-L))
    (.of_forall fun k => sub_le_sub_left (div_le_div_of_nonneg_right (b k).1 (mul_pos four_pos pi_pos).le) (m 0-L)) (tendsto_natCast_atTop_atTop.comp (tendsto_add_atTop_nat 1))).const_add L using 2 with k
  --> k : ℕ
  --> ⊢ (∑ k ∈ Finset.range (k + 1), meanWidening k) / ↑(k + 1) = L + (m 0 - L - m k) / (Nat.cast ∘ fun a => a + 1) k
  · simp only [Finset.sum_range_succ', e, Finset.sum_add_distrib, Finset.sum_range_sub']; simp [meanWidening, widening, start]; field_simp; /-> ⊢ ↑k * L + (m 0 - m k) = L * (↑k + 1) + (m 0 - L - m k) -/ ring
  --> ⊢ L = L + 0
  · simp

end LG
end
/-! The exponent is the root's integral plus the very long flights, which are bounded by hand. -/
noncomputable section
namespace LG
opts
open Real Set intervalIntegral
open MeasureTheory (volume Integrable integral_prod integral_prod_symm)
variable {α h x y z p q C k m M : ℝ} {N n s : ℕ} {f g g' : ℝ → ℝ}

def tf (N : ℕ) (α h : ℝ) : ℝ := if |h| ≤ 1 ∧ 5*N+5/2 < SS α h then log (sg α h) else 0
def tB (N : ℕ) (α : ℝ) : ℝ := ∫ h in -1..1, tf N α h
theorem tB_eq : z*tB N α = ∫ a in 0..2, z*tf N α (a-1) := by norm_num [tB]
theorem tf_b1 (a : α ∈ Ioc 0 (π/4)) (z N) : ∃ M, B1 (fun a => z*tf N α (a-1)) M := by
  refine ⟨_, .const_mul (.ite (measurableSet_setOf.2 (by fp)) (by unfold sg; fp) (by fp)) _, fun t => norm_mul_le_of_le (α := ℝ) (r₂ := |log 40-log (sin (2*α))|) le_rfl ?_⟩
  --> t : ℝ  ⊢ ‖tf N α (t - 1)‖ ≤ |log 40 - log (sin (2 * α))|
  unfold tf; split_ifs with e; swap; /-> e : ¬(|t - 1| ≤ 1 ∧ 5 * ↑N + 5 / 2 < SS α (t - 1))  ⊢ ‖0‖ ≤ |log 40 - log (sin (2 * α))| -/ simp
  --> e : |t - 1| ≤ 1 ∧ 5 * ↑N + 5 / 2 < SS α (t - 1)
  --> ⊢ ‖log (sg α (t - 1))‖ ≤ |log 40 - log (sin (2 * α))|
  exact (log_sg (by have := octant a; simp [sin_two_mul]; gr this) e.1).trans (le_abs_self _)
theorem int_ftc (l : p ≤ q) (i : IntervalIntegrable f volume p q) (d : ∀ x ∈ Ioo p q, ∃ d, HasDerivAt g d x ∧ f x ≤ d) (c : Continuous g) (e : g q-g p = C) : ∫ x in p..q, f x ≤ C := by
  choose! d a b using d
  --> d : ℝ → ℝ;  a : ∀ x ∈ Ioo p q, HasDerivAt g (d x) x;  b : ∀ x ∈ Ioo p q, f x ≤ d x
  exact e ▸ integral_le_sub_of_hasDeriv_right_of_le l c.continuousOn (fun x m => (a x m).hasDerivWithinAt) ((intervalIntegrable_iff_integrableOn_Icc_of_le l).1 i) b
def Ph (k m x : ℝ) : ℝ := k*(4/3*x*√x)+m*(x^2/2)
theorem B1.piece (B : B1 f M) (C k m) (l : 0 ≤ p) (u : p ≤ q) (b : ∀ a, p < a → a < q → f a ≤ C+k*(√a+√(p+q-a))+m*(p+q-a)) : ∫ a in p..q, f a ≤ C*(q-p)+Ph k m q-Ph k m p := by
  have D {x} (h : 0 < x) : HasDerivAt (fun x => x*√x) (3/2*√x) x := ((hasDerivAt_id' x).mul (hasDerivAt_sqrt h.ne')).congr_deriv (by field_simp; rw [sq_sqrt h.le]; /-> x : ℝ;  h : 0 < x  ⊢ x * 2 + x = x * 3 -/ ring)
  refine int_ftc (g := fun a => C*a+2/3*k*(a*√a-(p+q-a)*√(p+q-a))-m/2*(p+q-a)^2) u B.ii (fun a ⟨i, j⟩ => ?_) (by fp) (by simp [Ph]; /-> ⊢ C * q + 2 / 3 * k * (q * √q - p * √p) - m / 2 * p ^ 2 - (C * p + 2 / 3 * k * (p * √p - q * √q) - m / 2 * q ^ 2) = C * (q - p) + (k * (4 / 3 * q * √q) + m * (q ^ 2 / 2)) - (k * (4 / 3 * p * √p) + m * (p ^ 2 / 2)) -/ ring)
  --> a : ℝ;  x✝ : a ∈ Ioo p q;  i : p < a;  j : a < q
  --> ⊢ ∃ d, HasDerivAt (fun a => C * a + 2 / 3 * k * (a * √a - (p + q - a) * √(p + q - a)) - m / 2 * (p + q - a) ^ 2) d a ∧ f a ≤ d
  have d := (hasDerivAt_id' a).const_sub (p+q)
  --> d : HasDerivAt (fun x => p + q - x) (-1) a
  exact ⟨_, ((hasDerivAt_const_mul C).add (((D (l.trans_lt i)).sub ((D (sub_pos.2 (by linarith))).comp a d)).const_mul _)).sub ((d.fun_pow 2).const_mul _), by push_cast; /-> ⊢ f a ≤ C + 2 / 3 * k * (3 / 2 * √a - 3 / 2 * √(p + q - a) * -1) - m / 2 * (2 * (p + q - a) ^ 1 * -1) -/ linarith [b a i j]⟩
theorem tf_zero (a : α ∈ Ioc 0 (π/4)) (n1 : 20 ≤ N) (c : 5/2*sin α ≤ 1+h ∨ -1 ≤ HH (N,1) α h) : tf N α h = 0 := if_neg fun e => e.2.not_ge (short a e.1 (by omega) c).2
theorem tB_cut (a : α ∈ Ioc 0 (π/4)) (n1 : 20 ≤ N) : z*tB N α = ∫ a in 0..5/2*sin α, z*tf N α (a-1) := by
  obtain ⟨_, B⟩ := tf_b1 a z N; have := octant a
  --> w : ℝ;  B : B1 (fun a => z * tf N α (a - 1)) w;  this : 0 < sin α ∧ sin α ≤ cos α ∧ sin α ≤ 4 / 5
  rw [tB_eq, ← B.add 0 (5/2*sin α), add_eq_left, integral_congr (g := 0) fun x m => ?_]; /-> ⊢ ∫ (x : ℝ) in 5 / 2 * sin α..2, 0 x = 0 -/ simp
  --> x : ℝ;  m : x ∈ uIcc (5 / 2 * sin α) 2  ⊢ z * tf N α (x - 1) = 0 x
  exact mul_eq_zero_of_right _ (tf_zero a n1 (by rw [mem_uIcc] at m; /-> m : 5 / 2 * sin α ≤ x ∧ x ≤ 2 ∨ 2 ≤ x ∧ x ≤ 5 / 2 * sin α  ⊢ 5 / 2 * sin α ≤ 1 + (x - 1) ∨ -1 ≤ HH (↑N, 1) α (x - 1) -/ gr m this))

def spn (n : ℕ) : ℝ := √(25*n^2+9)
def ang (n : ℕ) : ℝ := 2*arctan (1/(spn n+(5*n:ℕ)))
def uu (n : ℕ) (α : ℝ) : ℝ := 5/2*(n*sin α-cos α)+2
theorem spn_bd (n) : spn n^2 = 25*n^2+9 ∧ 5*n < spn n := ⟨sq_sqrt (by positivity), lt_sqrt_of_sq_lt (by linarith)⟩
theorem ang_anti (a : n ≤ N) : ang N ≤ ang n := by unfold ang spn; /-> ⊢ 2 * arctan (1 / (√(25 * ↑N ^ 2 + 9) + ↑(5 * N))) ≤ 2 * arctan (1 / (√(25 * ↑n ^ 2 + 9) + ↑(5 * n))) -/ gcongr
theorem ang_pos (n) : 0 < ang n := by unfold ang spn; /-> ⊢ 0 < 2 * arctan (1 / (√(25 * ↑n ^ 2 + 9) + ↑(5 * n))) -/ positivity
theorem ang_le (a : 19 ≤ n) : ang n ≤ 1/95 := by
  have (x) (h : 0 ≤ x) : arctan x ≤ x := by simpa using le_tan (by positivity) (arctan_lt_pi_div_two x)
  grw [ang_anti a, ang, ← (spn_bd _).2, this] <;> norm_num
theorem uu_ang (n) : uu n (ang n) = 0 := by
  obtain ⟨a, b⟩ := spn_bd n; have : 0 < spn n := b.trans_le' (by simp)
  --> a : spn n ^ 2 = 25 * ↑n ^ 2 + 9;  b : 5 * ↑n < spn n
  have e : 9*(1/(spn n+(5*n:ℕ)))^2+10*n*(1/(spn n+(5*n:ℕ))) = 1 := by push_cast; field_simp; /-> ⊢ 9 + ↑n * (spn n + 5 * ↑n) * 10 = (spn n + 5 * ↑n) ^ 2 -/ linarith
  rw [uu, ang, sin_two_mul, cos_two_mul]; generalize 1/(spn n+(5*n:ℕ)) = t at e ⊢
  --> t : ℝ;  e : 9 * t ^ 2 + 10 * ↑n * t = 1
  --> ⊢ 5 / 2 * (↑n * (2 * sin (arctan t) * cos (arctan t)) - (2 * cos (arctan t) ^ 2 - 1)) + 2 = 0
  have c := cos_sq_arctan t; field_simp at c; rw [← tan_mul_cos (cos_arctan_pos t).ne', tan_arctan]; /-> c : cos (arctan t) ^ 2 * (1 + t ^ 2) = 1  ⊢ 5 / 2 * (↑n * (2 * (t * cos (arctan t)) * cos (arctan t)) - (2 * cos (arctan t) ^ 2 - 1)) + 2 = 0 -/ gr e c
theorem uu_mono (n) (a : 0 < x) (b : x ≤ y) (c : y ≤ 1/95) : sin x ≤ sin y ∧ uu n x ≤ uu n y := by
  have p := two_le_pi; have i := sin_le_sin_of_le_of_le_pi_div_two (by linarith) (by linarith) b; have := cos_le_cos_of_nonneg_of_le_pi a.le (by linarith) b
  --> p : 2 ≤ π;  i : sin x ≤ sin y;  this : cos y ≤ cos x
  exact ⟨i, by unfold uu; /-> ⊢ 5 / 2 * (↑n * sin x - cos x) + 2 ≤ 5 / 2 * (↑n * sin y - cos y) + 2 -/ gcongr⟩
theorem small (a : 0 < α) (b : α ≤ 1/95) : α ∈ Ioc 0 (π/4) ∧ 0 < sin α ∧ sin α ≤ 1/95 ∧ ∀ {a}, 0 < a → a < 5/2*sin α → Cor α (a-1) := by
  have m : α ∈ Ioc 0 (π/4) := ⟨a, by linarith [two_le_pi]⟩
  have c := octant m; have := sin_le a.le
  --> c : 0 < sin α ∧ sin α ≤ cos α ∧ sin α ≤ 4 / 5;  this : sin α ≤ α
  exact ⟨m, c.1, by linarith, by intros; /-> a_1 : ℝ;  a_2 : 0 < a_1;  a_3 : a_1 < 5 / 2 * sin α  ⊢ Cor α (a_1 - 1) -/ constructor <;> linarith⟩
theorem HH_uu {a} : HH (n,1) α (a-1) = uu n α-a-1 := by simp [HH, crs, uu]; /-> ⊢ 5 / 2 * (↑n * sin α - cos α) - (a - 1) = 5 / 2 * (↑n * sin α - cos α) + 2 - a - 1 -/ ring
theorem letter {a b L} (H : Cor α (a-1)) (a0 : 0 < a) (y0 : 5/2*sin α ≤ y) (e : uu n α-a = b) (b0 : 0 < b) (b1 : b < 5/2*sin α) (L0 : 3 < L) (L1 : L ≤ spn n) (M1 : spn n ≤ M) :
    log (spn n)-log (sg α (a-1)) ≤ (√2*(√a+√b)+0.91*b)/(L-3) ∧ log (sg α (a-1))-log (spn n) ≤ 16*y/L/L-√(2-y)*(√a+√b)/M := by
  have E : HH (n,1) α (a-1) = b-1 := e ▸ HH_uu
  have F := H.first (n := n) (by linarith) (by linarith); have S := F.eq H.le; have X0 := F.1.1
  --> F : First α (a - 1) (↑n, 1)
  --> S : SS α (a - 1) = 5 * dot (↑n, 1) α - co (HH (↑n, 1) α (a - 1)) - co (HH (↑n, 1) α (a - 1)) ^ 2 / (SS (aT α (a - 1)) (HH (↑n, 1) α (a - 1)) - co (HH (↑n, 1) α (a - 1)))
  --> X0 : 0 < dot (↑n, 1) α
  have f := frac_le (co_le _) (sig_ge (aT α (a-1)) F.1.2); have c := co_sq F.1.2; rw [E] at S f c
  --> S : SS α (a - 1) = 5 * dot (↑n, 1) α - co (b - 1) - co (b - 1) ^ 2 / (SS (aT α (a - 1)) (b - 1) - co (b - 1))
  --> f : 11 / 5 ≤ SS (aT α (a - 1)) (b - 1) - co (b - 1) ∧ 0 ≤ co (b - 1) ^ 2 / (SS (aT α (a - 1)) (b - 1) - co (b - 1)) ∧ co (b - 1) ^ 2 / (SS (aT α (a - 1)) (b - 1) - co (b - 1)) ≤ 2 / 5 * co (b - 1)
  --> c : co (b - 1) ^ 2 = 1 - (b - 1) ^ 2
  have q : co (b-1)^2/(SS (aT α (a-1)) (b-1)-co (b-1)) ≤ 0.91*b := by grw [← f.1]; /-> ⊢ co (b - 1) ^ 2 / (11 / 5) ≤ 0.91 * b -/ linarith [sq_nonneg b]
  have cb {a} (i : 0 < a) (j : a ≤ y) : √(2-y)*√a ≤ co (a-1) ∧ co (a-1) ≤ √2*√a := by
    simp only [← sqrt_mul' _ i.le]; /-> ⊢ √((2 - y) * a) ≤ co (a - 1) ∧ co (a - 1) ≤ √(2 * a) -/ constructor <;> apply sqrt_le_sqrt <;> nlinarith only [i, j]
  obtain ⟨-, s1, -, -, a1⟩ := H; have ca := cb a0 (by linarith); have cb := cb b0 (by linarith); have y1 : 0 < y := by linarith
  --> s1 : sin α ≤ 1 / 27;  a1 : 1 + (a - 1) < 5 / 2 * sin α
  --> ca : √(2 - y) * √a ≤ co (a - 1) ∧ co (a - 1) ≤ √2 * √a
  --> cb : √(2 - y) * √b ≤ co (b - 1) ∧ co (b - 1) ≤ √2 * √b
  have d := dot_crs (n,1) (n,1) α; rw [show crs (n,1) α = 2/5*(a+b-2) by rw [HH] at E; linarith] at d; push_cast at d
  --> d : dot (↑n, 1) α * dot (↑n, 1) α + 2 / 5 * (a + b - 2) * (2 / 5 * (a + b - 2)) = ↑n * ↑n + 1 * 1
  have X1 : spn n ≤ 5*dot (n,1) α := le_of_sq_le_sq (by linarith [spn_bd n, mul_pos (add_pos a0 b0) (show 0 < 4-a-b by linarith)]) (by positivity)
  have X2 : 5*dot (n,1) α-spn n ≤ 16*y/spn n := (le_div_iff₀ (by linarith)).2 (by linarith [spn_bd n, sq_nonneg (a+b), sq_nonneg (5*dot (n,1) α-spn n)])
  have s : L-3 ≤ sg α (a-1) := by rw [sg]; /-> ⊢ L - 3 ≤ SS α (a - 1) - co (a - 1) -/ linarith [co_le (a-1), co_le (b-1)]
  constructor <;> refine (log_sub_le (by linarith) (by linarith)).trans ?_
  --> ⊢ (spn n - sg α (a - 1)) / sg α (a - 1) ≤ (√2 * (√a + √b) + 0.91 * b) / (L - 3)
  · exact div_le_div₀ (by positivity) (by rw [sg]; linarith) (by linarith) s
  --> ⊢ (sg α (a - 1) - spn n) / spn n ≤ 16 * y / L / L - √(2 - y) * (√a + √b) / M
  calc _ ≤ (16*y/spn n-√(2-y)*(√a+√b))/spn n := div_le_div_of_nonneg_right (by rw [sg]; linarith) (by linarith)
    _ ≤ _ := by have : 0 < spn n := (by linarith); rw [sub_div]; /-> ⊢ 16 * y / spn n / spn n - √(2 - y) * (√a + √b) / spn n ≤ 16 * y / L / L - √(2 - y) * (√a + √b) / M -/ gcongr

def slb (N s n : ℕ) : ℝ :=
  let a := ang (n+1); let b := ang n; let x := 5/2*sin a; let y := 5/2*sin b; let c := 5/2*(cos a-cos b); let v := y-x-2*(b-a)-n*c; let L := spn (n+1); let M := spn (n+2)
  let d := if s = 0 then 0 else 16*y/L^2; let k := if s = 0 then -(√2/(L-3)) else -(√(2-y)/M); let m := if s = 0 then -(0.91/(L-3)) else 0; let e := if s = 0 then y else x
  if n < N then (log M+d+if s = 0 then k*(2*√y)+m*y else 0)*v else (log L+d)*(c-v)+(log M+d)*v+Ph k m e*(b-a)
theorem slab_le (N0 : 20 ≤ N) (n0 : N ≤ n+1) (hs : s = 0 ∧ z = -1 ∨ s = 1 ∧ z = 1) (I : ∀ {p q}, IntervalIntegrable (z*tB N ·) volume p q) : ∫ α in ang (n+1)..ang n, z*tB N α ≤ z*slb N s n := by
  delta slb; beta_reduce; extract_lets a b x y c v L M d k m e
  --> a b x y c v L M d k m e : ℝ
  --> ⊢ … ≤ z * if n < N then (log M + d + if s = 0 then k * (2 * √y) + m * y else 0) * v else (log L + d) * (c - v) + (log M + d) * v + Ph k m e * (b - a)
  suffices ∃ A B C, A*(c-v)+B*v+C*(b-a) = _ ∧ ∀ α ∈ Ioo a b, z*tB N α ≤ z*(A*uu (n+1) α-B*uu n α+C) by
    --> this : ∃ A B C, A * (c - v) + B * v + C * (b - a) = ?m.142 A B C ∧ ∀ α ∈ Ioo a b, z * tB N α ≤ z * (A * uu (n + 1) α - B * uu n α + C)
    obtain ⟨A, B, C, e, h⟩ := this
    --> A B C : ℝ;  e : A * (c - v) + B * v + C * (b - a) = ?m.142 A B C
    --> h : ∀ α ∈ Ioo a b, z * tB N α ≤ z * (A * uu (n + 1) α - B * uu n α + C)
    --> ⊢ … ≤ z * if n < N then … else … + Ph k m e✝ * (b - a)
    refine int_ftc (g := fun α => z*C*α+2*z*(A-B)*α+5/2*z*(B*n-A*(n+1))*cos α+5/2*z*(B-A)*sin α) (ang_anti (by simp)) I (fun α m =>
      ⟨_, (((hasDerivAt_const_mul _).add (hasDerivAt_const_mul _)).add ((hasDerivAt_cos α).const_mul _)).add ((hasDerivAt_sin α).const_mul _), (h α m).trans_eq (by simp [uu]; ring)⟩) (by fp) (.trans (by ring) (congrArg (z*·) e))
  --> ⊢ ∃ A B C, (A * (c - v) + B * v + C * (b - a) = …) ∧ ∀ α ∈ Ioo a b, z * tB N α ≤ z * (A * uu (n + 1) α - B * uu n α + C)
  have L0 : 3 < L := lt_sqrt_of_sq_lt (by norm_num; /-> ⊢ 0 < (↑n + 1) ^ 2 -/ positivity)
  have LM : L ≤ M := by unfold L M spn; gcongr; /-> ⊢ 1 ≤ 2 -/ simp
  have k0 : z*k ≤ 0 ∧ m = 0 ∧ s = 1 ∧ z = 1 ∨ 0 ≤ z*k ∧ 0 ≤ z*m ∧ s = 0 := by
    have := sub_pos.2 L0; have := L0.trans_le LM
    --> this✝ : 0 < L - 3;  this : 3 < M
    obtain ⟨rfl, rfl⟩ | ⟨rfl, rfl⟩ := hs <;> simp [k, m] <;> and_intros <;> positivity
  generalize eB : (if s = 0 then k*(2*√y)+m*y else 0) = B
  --> B : ℝ;  eB : (if s = 0 then k * (2 * √y) + m * y else 0) = B
  --> ⊢ ∃ A B_1 C, (A * (c - v) + B_1 * v + C * (b - a) = if n < N then (log M + d + B) * v else …) ∧ ∀ α ∈ Ioo a b, z * tB N α ≤ z * (A * uu (n + 1) α - B_1 * uu n α + C)
  refine ⟨if n < N then 0 else log L+d, log M+d+if n < N then B else 0, if n < N then 0 else Ph k m e, by split_ifs <;> ring, fun α ⟨i, j⟩ => ?_⟩
  --> α : ℝ;  x✝ : α ∈ Ioo a b;  i : a < α;  j : α < b
  --> ⊢ z * tB N α ≤ z * ((if n < N then 0 else log L + d) * uu (n + 1) α - (log M + d + if n < N then B else 0) * uu n α + if n < N then 0 else Ph k m e)
  have b1 : b ≤ _ := ang_le (by omega); have α0 := (ang_pos _).trans i; have α1 := j.le.trans b1
  --> b1 : b ≤ 1 / 95;  α0 : 0 < α;  α1 : α ≤ 1 / 95
  obtain ⟨o, s0, -, H⟩ := small α0 α1; obtain ⟨x1, u0⟩ := uu_mono (n+1) (ang_pos _) i.le α1; obtain ⟨y1, u1⟩ := uu_mono n α0 j.le b1; rw [uu_ang] at u0 u1
  --> o : α ∈ Ioc 0 (π / 4);  s0 : 0 < sin α;  H : ∀ {a : ℝ}, 0 < a → a < 5 / 2 * sin α → Cor α (a - 1)
  --> x1 : sin (ang (n + 1)) ≤ sin α;  u0 : 0 ≤ uu (n + 1) α;  y1 : sin α ≤ sin b;  u1 : uu n α ≤ 0
  have x1 : x ≤ 5/2*sin α := by unfold x; /-> ⊢ 5 / 2 * sin a ≤ 5 / 2 * sin α -/ gcongr
  have y1 : 5/2*sin α ≤ y := by unfold y; /-> ⊢ 5 / 2 * sin α ≤ 5 / 2 * sin b -/ gcongr
  have us (n) : uu (n+1) α = uu n α+5/2*sin α := by simp [uu]; /-> ⊢ 5 / 2 * ((↑n + 1) * sin α - cos α) + 2 = 5 / 2 * (↑n * sin α - cos α) + 2 + 5 / 2 * sin α -/ ring
  have u2 := us n; have u3 : uu (n+2) α = _ := us (n+1)
  --> u2 : uu (n + 1) α = uu n α + 5 / 2 * sin α;  u3 : uu (n + 2) α = uu (n + 1) α + 5 / 2 * sin α
  have um {n N} (h : N ≤ n) : uu N α ≤ uu n α := by unfold uu; /-> ⊢ 5 / 2 * (↑N * sin α - cos α) + 2 ≤ 5 / 2 * (↑n * sin α - cos α) + 2 -/ gcongr
  have pt (n a b) (a0 : 0 < a) (a1 : a < 5/2*sin α) (e : uu n α-a = b) (b0 : 0 < b) (b1 : b < 5/2*sin α) (L1 : L ≤ spn n) (M1 : spn n ≤ M) (h : uu N α < a) : z*tf N α (a-1) ≤ z*(log (spn n)+d)+z*k*(√a+√b)+z*m*b := by
    obtain ⟨p, q⟩ := letter (H a0 a1) a0 y1 e b0 b1 L0 L1 M1
    --> p : log (spn n) - log (sg α (a - 1)) ≤ (√2 * (√a + √b) + 0.91 * b) / (L - 3)
    --> q : log (sg α (a - 1)) - log (spn n) ≤ 16 * y / L / L - √(2 - y) * (√a + √b) / M
    rw [tf, if_pos ⟨by have := octant o; gr this a0 a1, (H a0 a1).gr (by rw [HH_uu]; /-> ⊢ uu N α - a - 1 < -1 -/ gr h)⟩]
    --> ⊢ z * log (sg α (a - 1)) ≤ z * (log (spn n) + d) + z * k * (√a + √b) + z * m * b
    obtain ⟨rfl, rfl⟩ | ⟨rfl, rfl⟩ := hs <;> simp only [d, k, m, one_ne_zero, ↓reduceIte] <;> [linear_combination p; linear_combination q]
  obtain ⟨_, P⟩ := tf_b1 o z N; rw [tB_cut o N0, ← P.add 0 (uu (n+1) α)]
  --> w : ℝ;  P : B1 (fun a => z * tf N α (a - 1)) w
  --> ⊢ (∫ (t : ℝ) in 0..uu (n + 1) α, z * tf N α (t - 1)) + ∫ (t : ℝ) in uu (n + 1) α..5 / 2 * sin α, z * tf N α (t - 1) ≤ …
  have p2 (a) (i : uu (n+1) α < a) (j) := pt (n+2) a (uu (n+1) α+5/2*sin α-a) (u0.trans_lt i) j (by rw [u3]) (by gr j u0) (by gr i) LM le_rfl ((um n0).trans_lt i)
  --> p2 : ∀ (a : ℝ), uu (n + 1) α < a → a < 5 / 2 * sin α → z * tf N α (a - 1) ≤ z * (log (spn (n + 2)) + d) + z * k * (√a + √(uu (n + 1) α + 5 / 2 * sin α - a)) + z * m * (uu (n + 1) α + 5 / 2 * sin α - a)
  have ue : uu (n+1) α ≤ 5/2*sin α := by gr u1 u2
  split_ifs with h
  --> h : n < N  ⊢ … ≤ z * (0 * uu (n + 1) α - (log M + d + B) * uu n α + 0)
  · grw [P.piece 0 0 0 le_rfl u0 fun a i j => ?_, P.piece (z*(log M+d)+z*B) 0 0 u0 ue fun a i j => (p2 a i j).trans ?_]
    --> ⊢ 0 * (uu (n + 1) α - 0) + Ph 0 0 (uu (n + 1) α) - Ph 0 0 0 + ((z * (log M + d) + z * B) * (5 / 2 * sin α - uu (n + 1) α) + Ph 0 0 (5 / 2 * sin α) - Ph 0 0 (uu (n + 1) α)) ≤ …
    · simp [Ph, u2]; /-> ⊢ z * ((log M + d + B) * uu n α) ≤ (z * (log M + d) + z * B) * uu n α -/ linarith only
    swap; /-> x✝ : α ∈ Ioo a✝ b;  i✝ : a✝ < α;  i : 0 < a;  j : a < uu (n + 1) α  ⊢ z * tf N α (a - 1) ≤ 0 + 0 * (√a + √(0 + uu (n + 1) α - a)) + 0 * (0 + uu (n + 1) α - a) -/ · rw [tf_zero (h := a-1) o N0 (.inr (by rw [HH_uu, n0.antisymm h]; linarith only [j]))]; /-> ⊢ z * 0 ≤ 0 + 0 * (√a + √(0 + uu (n + 1) α - a)) + 0 * (0 + uu (n + 1) α - a) -/ simp
    --> x✝ : α ∈ Ioo a✝ b;  i✝ : a✝ < α;  i : uu (n + 1) α < a;  j : a < 5 / 2 * sin α
    --> ⊢ z * (log (spn (n + 2)) + d) + z * k * (√a + √(uu (n + 1) α + 5 / 2 * sin α - a)) + z * m * (uu (n + 1) α + 5 / 2 * sin α - a) ≤ z * (log M + d) + z * B + 0 * (√a + √(uu (n + 1) α + 5 / 2 * sin α - a)) + 0 * (uu (n + 1) α + 5 / 2 * sin α - a)
    obtain ⟨p, q, rfl, rfl⟩ | ⟨p, q, rfl⟩ := k0
    --> eB : (if 1 = 0 then k * (2 * √y) + m * y else 0) = B;  q : m = 0
    --> I : ∀ {p q : ℝ}, IntervalIntegrable (fun x => 1 * tB N x) volume p q
    --> P : B1 (fun a => 1 * tf N α (a - 1)) w;  hs : 1 = 0 ∧ 1 = -1 ∨ 1 = 1 ∧ 1 = 1
    --> pt : ∀ (n : ℕ) (a b : ℝ), 0 < a → a < 5 / 2 * sin α → uu n α - a = b → 0 < b → b < 5 / 2 * sin α → L ≤ spn n → spn n ≤ M → uu N α < a → 1 * tf N α (a - 1) ≤ 1 * (log (spn n) + d) + 1 * k * (√a + √b) + 1 * m * b
    --> p2 : ∀ (a : ℝ), uu (n + 1) α < a → a < 5 / 2 * sin α → 1 * tf N α (a - 1) ≤ 1 * (log (spn (n + 2)) + d) + 1 * k * … + 1 * m * (uu (n + 1) α + 5 / 2 * sin α - a)
    --> p : 1 * k ≤ 0
    --> ⊢ 1 * (log (spn (n + 2)) + d) + 1 * k * … + 1 * m * (uu (n + 1) α + 5 / 2 * sin α - a) ≤ 1 * (log M + d) + 1 * B + … + …
    · simpa [← eB, q, M] using mul_nonpos_of_nonpos_of_nonneg p (add_nonneg (sqrt_nonneg _) (sqrt_nonneg _))
    --> hs : 0 = 0 ∧ z = -1 ∨ 0 = 1 ∧ z = 1;  eB : (if 0 = 0 then k * (2 * √y) + m * y else 0) = B
    --> p : 0 ≤ z * k;  q : 0 ≤ z * m
    grw [show uu (n+1) α+5/2*sin α-a ≤ y by gr i y1, j, y1, ← eB, if_pos rfl]; /-> ⊢ z * (log (spn (n + 2)) + d) + z * k * (√y + √y) + z * m * y ≤ z * (log M + d) + z * (k * (2 * √y) + m * y) + 0 * (√a + √(uu (n + 1) α + 5 / 2 * sin α - y)) + 0 * (uu (n + 1) α + 5 / 2 * sin α - y) -/ linarith only
  --> h : ¬n < N  ⊢ … ≤ z * ((log L + d) * uu (n + 1) α - (log M + d + 0) * uu n α + Ph k m e)
  have : Ph (z*k) (z*m) (5/2*sin α) ≤ Ph (z*k) (z*m) e := by
    obtain ⟨p, q, rfl, -⟩ | ⟨p, q, rfl⟩ := k0 <;> simp only [Ph, e, q, one_ne_zero, ↓reduceIte, mul_zero, zero_mul, add_zero]
    --> hs : 1 = 0 ∧ z = -1 ∨ 1 = 1 ∧ z = 1;  eB : (if 1 = 0 then k * (2 * √y) + m * y else 0) = B
    --> p : z * k ≤ 0;  q : m = 0
    --> ⊢ z * k * (4 / 3 * (5 / 2 * sin α) * √(5 / 2 * sin α)) ≤ z * k * (4 / 3 * x * √x)
    exacts [mul_le_mul_of_nonpos_left (by gcongr) p, by have : 0 ≤ y := (by gr y1 s0); /-> hs : 0 = 0 ∧ z = -1 ∨ 0 = 1 ∧ z = 1;  eB : (if 0 = 0 then k * (2 * √y) + m * y else 0) = B;  p : 0 ≤ z * k;  q : 0 ≤ z * m  ⊢ … + z * m * ((5 / 2 * sin α) ^ 2 / 2) ≤ z * k * (4 / 3 * y * √y) + z * m * (y ^ 2 / 2) -/ gcongr]
  grw [P.piece _ _ _ u0 ue p2, P.piece _ _ _ le_rfl u0 fun a i j => pt (n+1) a _ i (j.trans_le ue) (by simp) (by gr j) (by gr i ue) le_rfl LM (((um (not_lt.1 h)).trans u1).trans_lt i)]
  --> ⊢ z * (log (spn (n + 1)) + d) * (uu (n + 1) α - 0) + Ph (z * k) (z * m) (uu (n + 1) α) - Ph (z * k) (z * m) 0 + (z * (log (spn (n + 2)) + d) * (5 / 2 * sin α - uu (n + 1) α) + Ph (z * k) (z * m) (5 / 2 * sin α) - Ph (z * k) (z * m) (uu (n + 1) α)) ≤ …
  simp only [Ph, u2] at this ⊢; /-> this : z * k * (4 / 3 * (5 / 2 * sin α) * √(5 / 2 * sin α)) + z * m * ((5 / 2 * sin α) ^ 2 / 2) ≤ z * k * (4 / 3 * e * √e) + z * m * (e ^ 2 / 2)  ⊢ (long) -/ linarith only [this]
theorem last_le (N0 : 20 ≤ N) (n0 : N ≤ n) (hs : z = -1 ∨ z = 1) (I : ∀ {p q}, IntervalIntegrable (z*tB N ·) volume p q) :
    ∫ α in 0..ang n, z*tB N α ≤ z*(sin (ang n)^2*(5/8-5/4*log (sin (ang n))))+11*sin (ang n)^3 := by
  refine int_ftc (g := (fun x => z*x*(5/8*x+5/4*negMulLog x)+11*x^3) ∘ sin) (ang_pos _).le I (fun α ⟨i, j⟩ => ?_) (by fp) (by simp [negMulLog]; /-> ⊢ z * sin (ang n) * (5 / 8 * sin (ang n) + -(5 / 4 * (sin (ang n) * log (sin (ang n))))) = … -/ ring)
  --> α : ℝ;  x✝ : α ∈ Ioo 0 (ang n);  i : 0 < α;  j : α < ang n
  --> ⊢ ∃ d, HasDerivAt ((fun x => z * x * (5 / 8 * x + 5 / 4 * x.negMulLog) + 11 * x ^ 3) ∘ sin) d α ∧ z * tB N α ≤ d
  have j := j.le.trans (ang_anti n0); have b1 := @ang_le N (by omega); obtain ⟨o, s0, s1, H⟩ := small i (j.trans b1)
  --> j : α ≤ ang N;  b1 : ang N ≤ 1 / 95;  o : α ∈ Ioc 0 (π / 4);  s0 : 0 < sin α;  s1 : sin α ≤ 1 / 95
  --> H : ∀ {a : ℝ}, 0 < a → a < 5 / 2 * sin α → Cor α (a - 1)
  have u := (uu_mono N i j b1).2; rw [uu_ang] at u; obtain ⟨_, P⟩ := tf_b1 o z N
  --> u : uu N α ≤ 0;  w : ℝ;  P : B1 (fun a => z * tf N α (a - 1)) w
  refine ⟨_, (((hasDerivAt_const_mul _).fun_mul ((hasDerivAt_const_mul _).fun_add ((hasDerivAt_negMulLog s0.ne').const_mul _))).add ((hasDerivAt_pow ..).const_mul _)).comp α (hasDerivAt_sin α), ?_⟩
  --> ⊢ z * tB N α ≤ (z * (5 / 8 * sin α + 5 / 4 * (sin α).negMulLog) + z * sin α * (5 / 8 + 5 / 4 * (-log (sin α) - 1)) + 11 * (↑3 * sin α ^ (3 - 1))) * cos α
  grw [tB_cut o N0, P.piece (11*sin α-z*log (sin α)) 0 0 le_rfl (by positivity) fun a i j => ?_]
  --> ⊢ (11 * sin α - z * log (sin α)) * (5 / 2 * sin α - 0) + Ph 0 0 (5 / 2 * sin α) - Ph 0 0 0 ≤ …
  · obtain ⟨c, -, d⟩ := (H s0 (by linarith)).cos; obtain ⟨p, q⟩ := abs_lt.1 (abs_log_mul_self_lt _ s0 (by linarith))
    --> c : 1 - sin α ^ 2 ≤ cos α;  d : cos α ≤ 1;  p : -1 < log (sin α) * sin α;  q : log (sin α) * sin α < 1
    simp [Ph, negMulLog]; have : 0 ≤ sin α^2*(cos α-99/100) := mul_nonneg (sq_nonneg _) (by nlinarith only [c, s0, s1])
    --> ⊢ (11 * sin α - z * log (sin α)) * (5 / 2 * sin α) ≤ (z * (5 / 8 * sin α + -(5 / 4 * (sin α * log (sin α)))) + … + 11 * (3 * sin α ^ 2)) * cos α
    rcases hs with rfl | rfl <;> nlinarith only [this, c, d, p, q]
  --> a : ℝ;  i : 0 < a;  j : a < 5 / 2 * sin α
  --> ⊢ z * tf N α (a - 1) ≤ 11 * sin α - z * log (sin α) + 0 * (√a + √(0 + 5 / 2 * sin α - a)) + 0 * (0 + 5 / 2 * sin α - a)
  have H := H i j; have b := H.bd; rw [add_sub_cancel, abs_of_pos i] at b; have a1 : |a-1| ≤ 1 := by gr i j s1
  --> H : Cor α (a - 1)
  --> b : 1 - 2 * a - 7 / 5 * sin α ≤ SS α (a - 1) * sin α ∧ SS α (a - 1) * sin α ≤ 1 + 2 * a + 6 * sin α
  have g := sg_ge α a1; have p : 0 < sg α (a-1)*sin α := by positivity
  --> g : 11 / 5 ≤ sg α (a - 1)
  have q : 1-8*sin α ≤ sg α (a-1)*sin α ∧ sg α (a-1)*sin α ≤ 1+11*sin α := by rw [sg]; /-> ⊢ 1 - 8 * sin α ≤ (SS α (a - 1) - co (a - 1)) * sin α ∧ (SS α (a - 1) - co (a - 1)) * sin α ≤ 1 + 11 * sin α -/ constructor <;> nlinarith only [b, j, s0, co_le (a-1)]
  have r : (sg α (a-1)*sin α)⁻¹ ≤ 1+11*sin α := (inv_le_iff_one_le_mul₀ p).2 (by nlinarith only [q, s0, s1])
  rw [tf, if_pos ⟨a1, H.gr (by rw [HH_uu]; gr u i)⟩]
  --> ⊢ z * log (sg α (a - 1)) ≤ …
  rcases hs with rfl | rfl <;> linarith only [q, r, log_le_sub_one_of_pos p, one_sub_inv_le_log_of_pos p, log_mul (left_ne_zero_of_mul p.ne') s0.ne']
theorem tail_le (N0 : 20 ≤ N) (n0 : 0 < n) (hs : s = 0 ∧ z = -1 ∨ s = 1 ∧ z = 1) (I : ∀ {p q}, IntervalIntegrable (z*tB N ·) volume p q) (e : sin (ang (N-1+n)) = x) :
    z*∫ α in 0..π/4, tB N α ≤ z*(x^2*(5/8-5/4*log x))+11*x^3+z*∑ j ∈ .range n, slb N s (N-1+j) := by
  grw [← integral_const_mul, ← integral_add_adjacent_intervals (b := ang (N-1+n)) I I, last_le N0 (by omega) (by tauto) I, e]; gcongr; clear n0 e
  --> ⊢ ∫ (x : ℝ) in ang (N - 1 + n)..π / 4, z * tB N x ≤ z * ∑ j ∈ Finset.range n, slb N s (N - 1 + j)
  induction n with
  --> ih : ∫ (x : ℝ) in ang (N - 1 + n)..π / 4, z * tB N x ≤ z * ∑ j ∈ Finset.range n, slb N s (N - 1 + j)
  --> ⊢ ∫ (x : ℝ) in ang (N - 1 + (n + 1))..π / 4, z * tB N x ≤ z * ∑ j ∈ Finset.range (n + 1), slb N s (N - 1 + j)
  | succ n ih => grw [← add_assoc, ← integral_add_adjacent_intervals (b := ang (N-1+n)) I I, ih, slab_le N0 (by omega) hs I, Finset.sum_range_succ]; /-> ⊢ z * slb N s (N - 1 + n) + z * ∑ j ∈ Finset.range n, slb N s (N - 1 + j) ≤ z * (∑ x ∈ Finset.range n, slb N s (N - 1 + x) + slb N s (N - 1 + n)) -/ linarith
  | zero =>
    --> ⊢ ∫ (x : ℝ) in ang (N - 1 + 0)..π / 4, z * tB N x ≤ z * ∑ j ∈ Finset.range 0, slb N s (N - 1 + j)
    rw [integral_congr (g := 0) fun α m => ?_]; /-> ⊢ ∫ (x : ℝ) in ang (N - 1 + 0)..π / 4, 0 x ≤ z * ∑ j ∈ Finset.range 0, slb N s (N - 1 + j) -/ simp
    --> α : ℝ;  m : α ∈ uIcc (ang (N - 1 + 0)) (π / 4)  ⊢ z * tB N α = 0 α
    have p := ang_pos (N-1); rw [add_zero, uIcc_of_le (by linarith [@ang_le (N-1) (by omega), two_le_pi])] at m; obtain ⟨i, j⟩ := m
    --> p : 0 < ang (N - 1);  i : ang (N - 1) ≤ α;  j : α ≤ π / 4
    have : uu (N-1) (ang (N-1)) ≤ uu (N-1) α := by
      have := sin_le_sin_of_le_of_le_pi_div_two (by linarith) (by linarith) i; have := cos_le_cos_of_nonneg_of_le_pi p.le (by linarith) i; unfold uu; /-> this✝ : sin (ang (N - 1)) ≤ sin α;  this : cos α ≤ cos (ang (N - 1))  ⊢ 5 / 2 * (↑(N - 1) * sin (ang (N - 1)) - cos (ang (N - 1))) + 2 ≤ 5 / 2 * (↑(N - 1) * sin α - cos α) + 2 -/ gcongr
    rw [uu_ang, uu, Nat.cast_pred (by omega)] at this
    --> this : 0 ≤ 5 / 2 * ((↑N - 1) * sin α - cos α) + 2
    simp [tB, fun h => @tf_zero α h N ⟨p.trans_le i, j⟩ N0 (by simp [HH, crs]; /-> h : ℝ  ⊢ 5 / 2 * sin α ≤ 1 + h ∨ h ≤ 5 / 2 * (↑N * sin α - cos α) + 1 -/ gr this)]

theorem quarter (p : f.Periodic (π/2)) (i : Integrable f μ1) : (∀ {p q}, IntervalIntegrable f volume p q) ∧ ∀ x, ∫ α, f α ∂μ1 = 4*∫ α in x..x+π/2, f α := by
  have I := (p.int_mul 4).intervalIntegrable₀ (by positivity) (by convert (intervalIntegrable_iff_integrableOn_Ioc_of_le two_pi_pos.le).2 i using 1; /-> ⊢ ↑4 * (π / 2) = 2 * π -/ tmeq)
  --> I : ∀ (a₁ a₂ : ℝ), IntervalIntegrable f volume a₁ a₂
  refine ⟨I _ _, fun x => ?_⟩; rw [int1, p.intervalIntegral_add_eq x 0]; convert p.intervalIntegral_add_zsmul_eq 4 0 I using 1 <;> simp; /-> x : ℝ  ⊢ ∫ (x : ℝ) in 0..2 * π, f x = ∫ (x : ℝ) in 0..4 * (π / 2), f x -/ ring_nf
theorem int_even (e : ∀ x, f (-x) = f x) (i : IntervalIntegrable f volume 0 x) : ∫ t in -x..x, f t = 2*∫ t in 0..x, f t := by
  have := integral_comp_neg (a := 0) (b := x) f; simp only [e, neg_zero] at this
  rw [← integral_add_adjacent_intervals (by simpa [e] using IntervalIntegrable.iff_comp_neg (by simp) |>.1 i.symm) i, this, two_mul]
def rA (N : ℕ) (h : ℝ) : ℝ := ∫ α, Gr N α h (co h) 0 ∂μ1
theorem rA_eq (x) : rA N h = 4*∫ α in x..x+π/2, Gr N α h (co h) 0 :=
  (quarter ((sym_Gr N (co h) 0).per · _) (.of_bound ((KR N).meas.comp (measurable_prodMk_right (y := (h, co h, 0)))).aestronglyMeasurable 1 (.of_forall fun _ => (KR N).le _ _ _ 0))).2 x
theorem value_split (N1 : N ≤ 100000) : (∀ {p q}, IntervalIntegrable (tB N) volume p q) ∧ value = 1-log 2+2/π*(∫ α in 0..π/4, tB N α)+8/π*∫ h in -1..0, rA N h := by
  have i : Integrable (fun z => Gr N z.1 z.2 (co z.2) 0) μμ :=
    .of_bound ((KR N).meas.comp (f := fun z : ℝ × ℝ => (z.1, z.2, co z.2, 0)) (by fp)).aestronglyMeasurable 1 (.of_forall fun _ => (KR N).le _ _ _ 0)
  have e : ∀ᵐ z ∂μμ, log (sg z.1 z.2)-16*Gr N z.1 z.2 (co z.2) 0 = tf N z.1 z.2 := ae_ok.mono fun z a => by
    --> z : ℝ × ℝ;  a : Ok z  ⊢ log (sg z.1 z.2) - 16 * Gr N z.1 z.2 (co z.2) 0 = tf N z.1 z.2
    have a := a.2.le; have b := sg_ge z.1 a; have c := @log_le_16 (sg z.1 z.2); have d := co_le z.2; rify at N1
    --> a : |z.2| ≤ 1;  b : 11 / 5 ≤ sg z.1 z.2
    --> c : 0 < sg z.1 z.2 → sg z.1 z.2 ≤ 2000000 → log (sg z.1 z.2) ≤ 16;  d : 0 ≤ co z.2 ∧ co z.2 ≤ 1
    --> N1 : ↑N ≤ 100000
    unfold tf Gr; unfold sg at *; rw [max_eq_left (by linarith)]; /-> b : 11 / 5 ≤ SS z.1 z.2 - co z.2;  c : 0 < SS z.1 z.2 - co z.2 → SS z.1 z.2 - co z.2 ≤ 2000000 → log (SS z.1 z.2 - co z.2) ≤ 16  ⊢ (log (SS z.1 z.2 - co z.2) - 16 * if SS z.1 z.2 ≤ 5 * ↑N + 5 / 2 then min 1 (log (SS z.1 z.2 - co z.2) / 16) else 0) = if |z.2| ≤ 1 ∧ 5 * ↑N + 5 / 2 < SS z.1 z.2 then log (SS z.1 z.2 - co z.2) else 0 -/ gr a b c d N1
  have j := (int_sg.sub' (i.const_mul 16)).congr e; have e := MeasureTheory.integral_congr_ae e; have k := j.integral_prod_left
  --> j : Integrable (fun x => tf N x.1 x.2) μμ
  --> e : ∫ (a : ℝ × ℝ), log (sg a.1 a.2) - 16 * Gr N a.1 a.2 (co a.2) 0 ∂μμ = ∫ (a : ℝ × ℝ), tf N a.1 a.2 ∂μμ
  --> k : Integrable (fun x => ∫ (y : ℝ), tf N (x, y).1 (x, y).2 ∂μ2) μ1
  rw [MeasureTheory.integral_sub int_sg (i.const_mul _), MeasureTheory.integral_const_mul, integral_prod _ j, integral_prod_symm _ i] at e
  --> e : ∫ (a : ℝ × ℝ), log (sg a.1 a.2) ∂μμ - 16 * ∫ (y : ℝ), ∫ (x : ℝ), Gr N (x, y).1 (x, y).2 (co (x, y).2) 0 ∂μ1 ∂μ2 = ∫ (x : ℝ), ∫ (y : ℝ), tf N (x, y).1 (x, y).2 ∂μ2 ∂μ1
  simp only [int2, ← tB.eq_1, ← rA.eq_1] at k e
  --> k : Integrable (fun x => tB N x) μ1
  --> e : ∫ (a : ℝ × ℝ), log (sg a.1 a.2) ∂μμ - 16 * ∫ (y : ℝ) in -1..1, rA N y = ∫ (x : ℝ), tB N x ∂μ1
  obtain ⟨I, q⟩ := quarter (by simp [tB, tf, sg, sym_SS.per]) k
  --> I : ∀ {p q : ℝ}, IntervalIntegrable (fun x => tB N x) volume p q
  --> q : ∀ (x : ℝ), ∫ (α : ℝ), tB N α ∂μ1 = 4 * ∫ (α : ℝ) in x..x + π / 2, tB N α
  have p : IntervalIntegrable (rA N) volume (-1) 1 := (intervalIntegrable_iff_integrableOn_Icc_of_le (by simp)).2 i.integral_prod_right
  have p := int_even (x := -1) (fun h => by rw [rA_eq 0, rA_eq (-(π/2))]; simp only [← (sym_Gr ..).neg _ h]; rw [integral_comp_neg (Gr N · (-h) _ 0)]; simp) (p.mono_set (by simp [Icc_subset_Icc]))
  --> p : ∫ (t : ℝ) in - -1..-1, rA N t = 2 * ∫ (t : ℝ) in 0..-1, rA N t
  rw [neg_neg, integral_symm, integral_symm _ 0, neg_eq_iff_eq_neg] at p
  --> p : ∫ (x : ℝ) in -1..1, rA N x = -(2 * -∫ (x : ℝ) in -1..0, rA N x)
  rw [p, q (-(π/4)), show -(π/4)+π/2 = π/4 by ring, int_even (fun α => by rw [tB, ← neg_neg 1, ← integral_comp_neg]; simp only [tB, tf, sg, sym_SS.neg]; simp) I, sub_eq_iff_eq_add] at e
  --> e : ∫ (a : ℝ × ℝ), log (sg a.1 a.2) ∂μμ = 4 * (2 * ∫ (t : ℝ) in 0..π / 4, tB N t) + 16 * -(2 * -∫ (x : ℝ) in -1..0, rA N x)
  exact ⟨I, by rw [value_eq, e]; /-> ⊢ (4 * (2 * ∫ (t : ℝ) in 0..π / 4, tB N t) + 16 * -(2 * -∫ (x : ℝ) in -1..0, rA N x)) / (4 * π) - (log 2 - 1) = … -/ ring⟩

theorem FRootF.ex {i j o v e} (G : FFinC i o) (F : FRootF j (i 3)) (kok : KOK (j 8) N) (e0 : i 0 = i 3) (h : ∀ X w, Mem (i 3) X → (i 3 17).has w → Res (wt w (X.g (KR N))) (i 2))
    (hv : (i 3 24).is v) (he : (i 3 23).is e) : ∃ I, |I-v| ≤ e ∧ 8/π*∫ h in -1..0, rA N h = 5*π*I := by
  cases F; cases kok; get ⟨_, _⟩ := bCs.ex; get m := mem (i 3); get w := (i 3 17).has
  --> C S c a b sb sa co si eps TV : TM;  d_C : Ld C (j 8 0);  d_S : Ld S (j 8 1);  m_c : Any0 c
  --> m_a : Any1 a;  d_b : Mad b (K 1 0) a (K 1 0) (K 1 0);  bRcp : Rcp sb (K (5 / 4) 0) (K 1 0)
  --> d_sa : Mad sa (K (-1) 0) sb O O;  bCs : Cs co si (K (-(1 / 4)) 0) (K (5 / 16) 1) C S
  --> o0 : Ld (i 3 0) c;  o1 : Ld (i 3 1) (K (1 / 4) 0);  o2 : Ld (i 3 2) si;  o3 : Ld (i 3 3) co
  --> o4 : Ld (i 3 4) O;  o5 : Ld (i 3 5) (K 1 0);  o17 : Ld (i 3 17) co;  o6 : Ld (i 3 6) sa
  --> o7 : Ld (i 3 7) sb;  o8 : Ld (i 3 8) a;  o9 : Ld (i 3 9) b;  m_eps : Any0 eps;  o23 : Ld (i 3 23) eps
  --> m_TV : Any0 TV;  o24 : Ld (i 3 24) TV;  sC : Ser (j 8 0) (aC 0);  sS : Ser (j 8 1) (aC 1)
  --> sP : Ser (j 8 2) aP;  sX : Ser (j 8 3) aX;  s2 : (j 8 4).is (1 / (2 * π))
  --> sN : (j 8 5).is (1 / (↑N + 1 / 2));  N0 : 20 ≤ N;  N1 : N ≤ 100000
  --> left : co.has fun s u t => cos (π * (-(1 / 4) + 5 / 16 * s))
  --> right : si.has fun s u t => sin (π * (-(1 / 4) + 5 / 16 * s))
  --> m : Mem (i 3) { c := c.v, r := 1 / 4, P := fun s u t => sin (π * (-(1 / 4) + 5 / 16 * s)), d := fun s u t => cos (π * (-(1 / 4) + 5 / 16 * s)), D := fun x x_1 x_2 => 0, W := fun x x_1 x_2 => 1 }
  --> w : (i 3 17).has fun s u t => cos (π * (-(1 / 4) + 5 / 16 * s))
  have r : Rg (i 3 6) (i 3 7) (i 3 8) (i 3 9) (-4/5) (4/5) (a.rv · 0 0) (a.rv · 0 0+1) := ⟨by tm, by tm, by tm, by fp, by tm⟩
  refine ⟨_, G.le (e0 ▸ m.bd w _) (h _ _ m w) r hv he, ?_⟩
  --> ⊢ 8 / π * ∫ (h : ℝ) in -1..0, rA N h = 5 * π * II (wt (fun s u t => cos (π * (-(1 / 4) + 5 / 16 * s))) ({ c := c.v, r := 1 / 4, P := fun s u t => sin (π * (-(1 / 4) + 5 / 16 * s)), d := fun s u t => cos (π * (-(1 / 4) + 5 / 16 * s)), D := fun x x_1 x_2 => 0, W := fun x x_1 x_2 => 1 }.g (KR N))) (-4 / 5) (4 / 5) (fun x => a.rv x 0 0) fun x => a.rv x 0 0 + 1
  cases G; have A := k_Ba.en (d_Ba.Ed r.3); have B := k_Bb.en (d_Bb.Ed r.4); clear * - A B
  --> A : En fun x => a.rv x 0 0;  B : En fun x => a.rv x 0 0 + 1
  rw [II, eq_comm, integral_congr (g := fun s => rA N (sin (5*π/16*s-π/4))*cos (5*π/16*s-π/4)/(2*π)) fun s m => ?_, integral_div, integral_comp_mul_sub (fun x => rA N (sin x)*cos x) (by positivity)]
  --> ⊢ 5 * π * (((5 * π / 16)⁻¹ • ∫ (x : ℝ) in 5 * π / 16 * (-4 / 5) - π / 4..5 * π / 16 * (4 / 5) - π / 4, rA N (sin x) * cos x) / (2 * π)) = 8 / π * ∫ (h : ℝ) in -1..0, rA N h
  · rw [← sin_zero, ← int_sin _ le_rfl (by positivity), smul_eq_mul]; field_simp; /-> ⊢ 16 * ∫ (x : ℝ) in π * (-4 ^ 2 - 16) / (16 * 4)..π * (4 ^ 2 - 16) / (16 * 4), rA N (sin x) * cos x = 2 * 8 * ∫ (x : ℝ) in -(π / 2)..0, rA N (sin x) * cos x -/ ring_nf
  --> s : ℝ;  m : s ∈ uIcc (-4 / 5) (4 / 5)
  --> ⊢ ∫ (t : ℝ) in a.rv s 0 0..a.rv s 0 0 + 1, wt … … s t = (fun s => rA N (sin (5 * π / 16 * s - π / 4)) * cos (5 * π / 16 * s - π / 4) / (2 * π)) s
  have s1 : |s| ≤ 1 := in_le m (by norm_num) (by norm_num)
  rw [integral_congr (g := fun t => Gr N (π/2*t+2*π*c.v) (sin (5*π/16*s-π/4)) (cos (5*π/16*s-π/4)) 0*cos (5*π/16*s-π/4)) fun t n => ?_]
  --> ⊢ ∫ (x : ℝ) in a.rv s 0 0..a.rv s 0 0 + 1, Gr N (π / 2 * x + 2 * π * c.v) (sin (5 * π / 16 * s - π / 4)) (cos (5 * π / 16 * s - π / 4)) 0 * cos (5 * π / 16 * s - π / 4) = …
  · norm_num at m
    --> m : -(4 / 5) ≤ s ∧ s ≤ 4 / 5
    rw [integral_mul_const, integral_comp_mul_add (Gr N · _ _ 0) (by positivity)]; dsimp only
    --> ⊢ ((π / 2)⁻¹ • ∫ (x : ℝ) in π / 2 * a.rv s 0 0 + 2 * π * c.v..π / 2 * (a.rv s 0 0 + 1) + 2 * π * c.v, Gr N x (sin (5 * π / 16 * s - π / 4)) (cos (5 * π / 16 * s - π / 4)) 0) * cos (5 * π / 16 * s - π / 4) = …
    rw [rA_eq (π/2*a.rv s 0 0+2*π*c.v), co, ← cos_eq_sqrt_one_sub_sin_sq, smul_eq_mul] <;> [ring_nf; nlinarith [pi_pos]; nlinarith [pi_pos]]
  --> t : ℝ;  n : t ∈ uIcc (a.rv s 0 0) (a.rv s 0 0 + 1)
  --> ⊢ … = (fun t => Gr N (π / 2 * t + 2 * π * c.v) (sin (5 * π / 16 * s - π / 4)) (cos (5 * π / 16 * s - π / 4)) 0 * cos (5 * π / 16 * s - π / 4)) t
  simp only [wt, InR.cl ⟨s1, z1, z1⟩, InR.cl ⟨s1, z1, in_le n (A.2 s s1) (B.2 s s1)⟩, St.g, KR]; /-> ⊢ 1 * Gr N (2 * π * (c.v + 1 / 4 * t)) (sin (π * (-(1 / 4) + 5 / 16 * s))) (cos (π * (-(1 / 4) + 5 / 16 * s))) 0 * cos (π * (-(1 / 4) + 5 / 16 * s)) = … -/ ring_nf
theorem value_le {v e} (N0 : 20 ≤ N) (N1 : N ≤ 100000) (n0 : 0 < n) (hs : s < 2) : (∃ I, |I-v| ≤ e ∧ 8/π*∫ h in -1..0, rA N h = 5*π*I) → sin (ang (N-1+n)) = x →
    (2*s-1)*value ≤ (2*s-1)*(1-log 2+2/π*(∑ j ∈ .range n, slb N s (N-1+j)+x^2*(5/8-5/4*log x)+(2*s-1)*11*x^3)+5*π*(v+(2*s-1)*e)) := by
  rintro ⟨I, a, b⟩ c; obtain ⟨i, j⟩ := value_split N1; rw [abs_le] at a
  --> I : ℝ;  a : -e ≤ I - v ∧ I - v ≤ e;  b : 8 / π * ∫ (h : ℝ) in -1..0, rA N h = 5 * π * I
  --> c : sin (ang (N - 1 + n)) = x;  i : ∀ {p q : ℝ}, IntervalIntegrable (tB N) volume p q
  --> j : value = (1 - log 2 + 2 / π * ∫ (α : ℝ) in 0..π / 4, tB N α) + 8 / π * ∫ (h : ℝ) in -1..0, rA N h
  have := tail_le (s := s) (z := 2*s-1) N0 n0 (by interval_cases s <;> norm_num) (i.const_mul _) c
  --> this : (2 * ↑s - 1) * ∫ (α : ℝ) in 0..π / 4, tB N α ≤ (2 * ↑s - 1) * (x ^ 2 * (5 / 8 - 5 / 4 * log x)) + 11 * x ^ 3 + (2 * ↑s - 1) * ∑ j ∈ Finset.range n, slb N s (N - 1 + j)
  rw [j, b]; /-> ⊢ (2 * ↑s - 1) * ((1 - log 2 + 2 / π * ∫ (α : ℝ) in 0..π / 4, tB N α) + 5 * π * I) ≤ … -/ interval_cases s <;> push_cast at this ⊢ <;> [linear_combination 2/π*this+5*π*a.1; linear_combination 2/π*this+5*π*a.2]

end LG
end
/-! The frames make up a proof. -/
noncomputable section
namespace LG
opts
open Numerics Finset
variable (F : Facts) {f g c q : ℕ} {θ : ℝ}
theorem series_le (q k) : |series q k| ≤ 6000*(1/4)^k := by
  have p := Real.two_le_pi; rw [one_div_pow, mul_one_div]; unfold series; split_ifs with _ _ _ e
  --> p : 2 ≤ Real.pi;  _ : q < 2
  --> ⊢ |(-1) ^ k * Real.pi ^ (2 * k + q) / ↑(2 * k + q).factorial / 2| ≤ 6000 / 4 ^ k
  · have := Real.pow_div_factorial_le_exp (2*4) (by simp) (2*k+q); rw [← Real.exp_one_rpow, mul_pow] at this
    --> this : 2 ^ (2 * k + q) * 4 ^ (2 * k + q) / ↑(2 * k + q).factorial ≤ Real.exp 1 ^ (2 * 4)
    grw [Real.exp_one_lt_d9, ← pow_le_pow_right₀ one_le_two (Nat.le_add_right ..), pow_mul] at this; norm_num at this
    simp [abs_div, abs_of_pos Real.pi_pos]; grw [Real.pi_le_four, le_div_iff₀ (by simp)]; linear_combination this/2
  --> p : 2 ≤ Real.pi;  _✝ : ¬q < 2;  _ : q = 2  ⊢ |1 / 4 ^ k / ↑(2 * k + 1)| ≤ 6000 / 4 ^ k
  all_goals rw [abs_of_nonneg (by positivity)]; (try rw [Nat.eq_zero_of_not_pos e]); push_cast; field_simp; nlinarith
include F
theorem conf (l : f < NF) : Conf (FY f) (fun s => out (SRC f s)) (out f) := (ctx F l).conf F (frame_ok F l).1.2
theorem ser_ok (q) (h : q < 6 := by simp) : Ser (out 0 q) (series q) := ⟨fun {a b c} I => by
  --> ⊢ ‖∑' (j : ℕ), ↑(series q j) * a ^ j - (out 0 q).ev a b c‖ ≤ (out 0 q).e
  obtain ⟨m, e⟩ := ok_iff.1 (F.2.2.2.2.1 q h); have v {j} := top_v (j := j) (q := q) F (nf0 F) F.2.2.2.1.2.1 (by omega)
  --> m : ∀ j < VN (OUT (FT 0) q), MON (OUT (FT 0) q) j < 64
  --> e : ∑ k ∈ range 64, |series q k - ∑ j ∈ range (VN (OUT (FT 0) q)), if MON (OUT (FT 0) q) j = k then top 0 (OFF (OUT (FT 0) q) + j) else 0| + 8000 / 4 ^ 64 ≤ |top 0 (OFF (OUT (FT 0) q) + VN (OUT (FT 0) q))|
  --> v : ∀ {j : ℕ}, j ≤ VN (OUT (FT 0) q) → top 0 (OFF (OUT (FT 0) q) + j) = (sto 0).v (OFF (OUT (FT 0) q) + j)
  rw [out]; generalize OUT (FT 0) q = u at *; rw [v le_rfl] at e; refine le_trans ?_ e
  --> u : ℕ;  m : ∀ j < VN u, MON u j < 64
  --> e : ∑ k ∈ range 64, |series q k - ∑ j ∈ range (VN u), if MON u j = k then top 0 (OFF u + j) else 0| + 8000 / 4 ^ 64 ≤ |(sto 0).v (OFF u + VN u)|
  --> v : ∀ {j : ℕ}, j ≤ VN u → top 0 (OFF u + j) = (sto 0).v (OFF u + j)
  --> ⊢ ‖∑' (j : ℕ), ↑(series q j) * a ^ j - ((sto 0).tm u).ev a b c‖ ≤ ∑ k ∈ range 64, |series q k - ∑ j ∈ range (VN u), if MON u j = k then top 0 (OFF u + j) else 0| + 8000 / 4 ^ 64
  have p (k) : ‖a^k‖ ≤ 1 := by grw [norm_pow, I.1, one_pow]
  have s (k) := (norm_mul_le_of_le ((Complex.norm_real _).trans_le (series_le q k)) (p k)).trans_eq (mul_one _)
  --> s : ∀ (k : ℕ), ‖↑(series q k) * a ^ k‖ ≤ 6000 * (1 / 4) ^ k
  grw [norm_sub_le_norm_sub_add_norm_sub _ (∑ k ∈ range 64, series q k*a^k), norm_sub_rev, add_comm,
    norm_sub_le_of_geometric_bound_of_hasSum (by norm_num) s (Summable.of_norm_bounded (.mul_left _ (by norm_num)) s).hasSum]
  --> ⊢ ‖∑ k ∈ range 64, ↑(series q k) * a ^ k - ((sto 0).tm u).ev a b c‖ + 6000 * (1 / 4) ^ 64 / (1 - 1 / 4) ≤ …
  refine add_le_add (le_of_eq_of_le ?_ (norm_sum_le_of_le _ fun k _ => (norm_mul_le_of_le (Complex.norm_real _).le (p k)).trans_eq (mul_one _))) (by norm_num)
  --> ⊢ … = ‖∑ b ∈ range 64, ↑(series q b - ∑ j ∈ range (VN u), if MON u j = b then top 0 (OFF u + j) else 0) * a ^ b‖
  push_cast [sub_mul, sum_sub_distrib, sum_mul]; rw [sum_comm, ev_ap, tm_ap]; congr! 3 with j l; rw [mem_range] at l; have m := m j l
  --> j : ℕ;  l : j < VN u;  m : MON u j < 64
  --> ⊢ ↑((sto 0).v (OFF u + j)) * mon (MON u j) a b c = ∑ x ∈ range 64, ↑(if MON u j = x then top 0 (OFF u + j) else 0) * a ^ x
  simp (disch := omega) [v l.le, apply_ite Complex.ofReal, m, mon, Nat.div_eq_of_lt, Nat.mod_eq_of_lt]⟩
theorem kok : KOK (out (SRC f 8)) N := by
  have k (q) (h : q = 4 ∨ q = 5) : (out 0 q).is (series q 0) := ⟨conv _ _ (ser_ok F q (by omega)).1 (by rw [tsum_eq_single 0] <;> rcases h with rfl | rfl <;> simp +contextual [series])⟩
  obtain ⟨a, b, -⟩ := F.2.2.2.2.2.1
  --> a : 20 ≤ N;  b : N ≤ 100000
  exact ⟨ser_ok F 0, ser_ok F 1, conv _ _ (ser_ok F 2) (by ext; simp [series, aP]), ser_ok F 3, k 4 (by simp), k 5 (by simp), a, b⟩
theorem open_ok (t : ∀ f < NF, FY f = 2 → Tab θ (out f)) (l : f ≤ NF) (r : result f g c 0 = 1) (x) (m : Mem (out c) x) : Op θ (x.g KM) (out g) := by
  induction f using Nat.strong_induction_on generalizing g c x with | _ f ih
  --> ih : ∀ m < f, ∀ {g c : ℕ}, m ≤ NF → result m g c 0 = 1 → ∀ (x : St), Mem (out c) x → Op θ (x.g KM) (out g)
  obtain ⟨lt, rfl, p, q⟩ := ok_iff.1 r; have l := lt.trans_le l; have C := conf F l; have ih {h c} := @ih g lt h c l.le
  --> lt : g < f;  r : result f g (SRC g 0) 0 = 1;  m : Mem (out (SRC g 0)) x;  p : 10 < FY g
  --> q : FY g / 17 = 0;  l : g < NF;  C : Conf (FY g) (fun s => out (SRC g s)) (out g)
  --> ih : ∀ {h c : ℕ}, result g h c 0 = 1 → ∀ (x : St), Mem (out c) x → Op θ (x.g KM) (out h)
  obtain ⟨-, -, -, a, -, b, -, -, d⟩ := ok_iff.1 (pw_ok F l).2; have : FY g < 17 := by omega
  --> a : FY g ≠ 11 ∨ FY (SRC g 1) = 4 ∧ SRC (SRC g 1) 0 = SRC g 0 ∧ result g (SRC g 2) (SRC g 1) 0 = 1
  --> b : FY g ≠ 12 ∧ FY g ≠ 18 ∧ FY g ≠ 23 ∨ result g (SRC g 1) (SRC g 0) (FY g / 17) = 1 ∧ result g (SRC g 2) (SRC g 0) (FY g / 17) = 1
  --> d : FY g ≠ 13 ∧ FY g ≠ 19 ∨ FY (SRC g 3) = 2
  interval_cases FY g
  --> p : 10 < 11;  q : 11 / 17 = 0;  C : Conf 11 (fun s => out (SRC g s)) (out g)
  --> a : 11 ≠ 11 ∨ FY (SRC g 1) = 4 ∧ SRC (SRC g 1) 0 = SRC g 0 ∧ result g (SRC g 2) (SRC g 1) 0 = 1
  --> b : 11 ≠ 12 ∧ 11 ≠ 18 ∧ 11 ≠ 23 ∨ result g (SRC g 1) (SRC g 0) (11 / 17) = 1 ∧ result g (SRC g 2) (SRC g 0) (11 / 17) = 1
  --> d : 11 ≠ 13 ∧ 11 ≠ 19 ∨ FY (SRC g 3) = 2;  this : 11 < 17
  · obtain ⟨y, e, r⟩ := a.neg_resolve_left rfl; obtain ⟨_, m', w⟩ := ((conf F (src_lt F l 1)).f4 y).fwd (kok F) (x := x) (by rwa [e])
    --> y : FY (SRC g 1) = 4;  e : SRC (SRC g 1) 0 = SRC g 0;  r : result g (SRC g 2) (SRC g 1) 0 = 1
    --> m' : Mem (out (SRC g 1)) w✝;  w : FwO (x.g KM) (w✝.g KM) (out (SRC g 1))
    exact (C.f11 rfl).res (m.b3 KM m.hW) (m'.bdO KM) w (ih r _ m')
  --> p : 10 < 12;  q : 12 / 17 = 0;  C : Conf 12 (fun s => out (SRC g s)) (out g)
  --> a : 12 ≠ 11 ∨ FY (SRC g 1) = 4 ∧ SRC (SRC g 1) 0 = SRC g 0 ∧ result g (SRC g 2) (SRC g 1) 0 = 1
  --> b : 12 ≠ 12 ∧ 12 ≠ 18 ∧ 12 ≠ 23 ∨ result g (SRC g 1) (SRC g 0) (12 / 17) = 1 ∧ result g (SRC g 2) (SRC g 0) (12 / 17) = 1
  --> d : 12 ≠ 13 ∧ 12 ≠ 19 ∨ FY (SRC g 3) = 2;  this : 12 < 17
  · obtain ⟨r, s⟩ := b.resolve_left (by simp); /-> r : result g (SRC g 1) (SRC g 0) (12 / 17) = 1;  s : result g (SRC g 2) (SRC g 0) (12 / 17) = 1 -/ exact (C.f12 rfl).res (m.bdO KM) (ih r x m) (ih s x m)
  --> p : 10 < 13;  q : 13 / 17 = 0;  C : Conf 13 (fun s => out (SRC g s)) (out g)
  --> a : 13 ≠ 11 ∨ FY (SRC g 1) = 4 ∧ SRC (SRC g 1) 0 = SRC g 0 ∧ result g (SRC g 2) (SRC g 1) 0 = 1
  --> b : 13 ≠ 12 ∧ 13 ≠ 18 ∧ 13 ≠ 23 ∨ result g (SRC g 1) (SRC g 0) (13 / 17) = 1 ∧ result g (SRC g 2) (SRC g 0) (13 / 17) = 1
  --> d : 13 ≠ 13 ∧ 13 ≠ 19 ∨ FY (SRC g 3) = 2;  this : 13 < 17
  exacts [(C.f13 rfl).res (t _ (src_lt F l 3) (by gr d)) m, (C.f14 rfl).res m, (C.f15 rfl).res (kok F) m, (C.f16 rfl).res (m.bdO KM)]
theorem tab_ok : ∀ f < NF, FY f = 2 → Tab 1 (out f) := by
  let P θ := ∀ f < NF, FY f = 2 → Tab θ (out f)
  have this (f) (l : f < NF) (y : FY f = 2) : ∃ θ0, ∀ θ, θ0 ≤ θ ∨ P (64/63*θ) → Tab θ (out f) := by
    obtain ⟨k, z, a, b, r⟩ := (ok_iff.1 (pw_ok F l).2).2.1.neg_resolve_left y
    --> k : FIN f < NF;  z : FY (FIN f) = 9;  a : SRC (FIN f) 0 = f;  b : SRC (FIN f) 3 = f
    --> r : result NF (SRC (FIN f) 2) f 0 = 1
    obtain ⟨θ, h⟩ := FGoalO.tab (by rw [b]; exact (conf F l).f2 y) ((conf F k).f9 z) (j := fun s => out (SRC f s)) (by rw [a, b])
    --> θ : ℝ
    --> h : ∀ (θ_1 : ℝ), (θ ≤ θ_1 ∨ ∀ (x : St), Mem (out (SRC (FIN f) 3)) x → Op (64 / 63 * θ_1) (x.g KM) (out (SRC (FIN f) 2))) → Tab θ_1 (out (SRC (FIN f) 3))
    rw [b] at h; /-> h : ∀ (θ_1 : ℝ), (θ ≤ θ_1 ∨ ∀ (x : St), Mem (out f) x → …) → Tab θ_1 (out f) -/ exact ⟨θ, fun θ p => h θ (p.imp_right (open_ok F · le_rfl r))⟩
  choose! b h using this
  --> b : ℕ → ℝ;  h : ∀ f < NF, FY f = 2 → ∀ (θ : ℝ), b f ≤ θ ∨ P (64 / 63 * θ) → Tab θ (out f)
  obtain ⟨n, e⟩ := pow_unbounded_of_one_lt (y := 64/63) (∑ f ∈ range NF, |b f|) (by norm_num)
  --> n : ℕ;  e : ∑ f ∈ range NF, |b f| < (64 / 63) ^ n
  replace e : P ((64/63)^n) := fun f l y => h f l y _ (.inl (by grw [← e, ← single_le_sum (by simp) (mem_range.2 l), ← le_abs_self]))
  induction n with
  --> e : P ((64 / 63) ^ 0)
  | zero => exact pow_zero (64/63:ℝ) ▸ e
  --> ih : P ((64 / 63) ^ n) → ∀ f < NF, FY f = 2 → Tab 1 (out f);  e : P ((64 / 63) ^ (n + 1))
  | succ n ih => exact ih fun f l y => h f l y _ (.inr (by rwa [← pow_succ']))
def knd (c : ℕ) : Kind := if RT c = 1 then KR N else KM
theorem closed_ok (l : f ≤ NF) (r : result f g c 1 = 1) (x w) (m : Mem (out c) x) (hw : (out c 17).has w) : Res (wt w (x.g (knd c))) (out g) := by
  induction f using Nat.strong_induction_on generalizing g c x w with | _ f ih
  --> ih : ∀ m < f, ∀ {g c : ℕ}, m ≤ NF → result m g c 1 = 1 → ∀ (x : St) (w : ℝ → ℝ → ℝ → ℝ), Mem (out c) x → (out c 17).has w → Res (wt w (x.g (knd c))) (out g)
  obtain ⟨lt, rfl, p, q⟩ := ok_iff.1 r; have l := lt.trans_le l; have C := conf F l; have ih {h c} := @ih g lt h c l.le; have B : Bd _ _ := m.bd hw (knd (SRC g 0))
  --> lt : g < f;  r : result f g (SRC g 0) 1 = 1;  m : Mem (out (SRC g 0)) x
  --> hw : (out (SRC g 0) 17).has w;  p : 10 < FY g;  q : FY g / 17 = 1;  l : g < NF
  --> C : Conf (FY g) (fun s => out (SRC g s)) (out g)
  --> ih : ∀ {h c : ℕ}, result g h c 1 = 1 → ∀ (x : St) (w : ℝ → ℝ → ℝ → ℝ), Mem (out c) x → (out c 17).has w → Res (wt w (x.g (knd c))) (out h)
  --> B : Bd (out (SRC g 0)) (wt w (x.g (knd (SRC g 0))))  ⊢ Res (wt w (x.g (knd (SRC g 0)))) (out g)
  obtain ⟨_, -, gl, -, a, b, r0, r1, d⟩ := ok_iff.1 (pw_ok F l).2; have : 17 ≤ FY g := by omega
  --> left : FY g < 26
  --> gl : FY g ≠ 25 ∨ FIN g < NF ∧ FY (FIN g) = 10 ∧ SRC (FIN g) 0 = SRC g 0 ∧ SRC (FIN g) 3 = g ∧ result g (SRC (FIN g) 2) (SRC g 0) 1 = 1
  --> a : FY g ≠ 17 ∨ (FY (SRC g 1) = 5 ∧ RT (SRC g 0) = 0 ∧ RT (SRC g 1) = 0 ∨ FY (SRC g 1) = 6 ∧ RT (SRC g 0) = 1 ∧ RT (SRC g 1) = 0 ∨ (FY (SRC g 1) = 7 ∨ FY (SRC g 1) = 8) ∧ RT (SRC g 0) = RT (SRC g 1)) ∧ SRC (SRC g 1) 0 = SRC g 0 ∧ result g (SRC g 2) (SRC g 1) 1 = 1
  --> b : FY g ≠ 12 ∧ FY g ≠ 18 ∧ FY g ≠ 23 ∨ result g (SRC g 1) (SRC g 0) (FY g / 17) = 1 ∧ result g (SRC g 2) (SRC g 0) (FY g / 17) = 1
  --> r0 : FY g < 19 ∨ FY g > 21 ∨ RT (SRC g 0) = 0;  r1 : FY g ≠ 24 ∨ RT (SRC g 0) = 1
  --> d : FY g ≠ 13 ∧ FY g ≠ 19 ∨ FY (SRC g 3) = 2
  interval_cases FY g
  --> p : 10 < 17;  q : 17 / 17 = 1;  C : Conf 17 (fun s => out (SRC g s)) (out g);  left : 17 < 26
  --> gl : 17 ≠ 25 ∨ …;  a : 17 ≠ 17 ∨ …
  --> b : 17 ≠ 12 ∧ 17 ≠ 18 ∧ 17 ≠ 23 ∨ result g (SRC g 1) (SRC g 0) (17 / 17) = 1 ∧ result g (SRC g 2) (SRC g 0) (17 / 17) = 1
  --> r0 : 17 < 19 ∨ 17 > 21 ∨ RT (SRC g 0) = 0;  r1 : 17 ≠ 24 ∨ RT (SRC g 0) = 1
  --> d : 17 ≠ 13 ∧ 17 ≠ 19 ∨ FY (SRC g 3) = 2;  this : 17 ≤ 17
  · obtain ⟨y, e, r⟩ := a.neg_resolve_left rfl; have D := conf F (src_lt F l 1)
    --> y : FY (SRC g 1) = 5 ∧ RT (SRC g 0) = 0 ∧ RT (SRC g 1) = 0 ∨ FY (SRC g 1) = 6 ∧ RT (SRC g 0) = 1 ∧ RT (SRC g 1) = 0 ∨ (FY (SRC g 1) = 7 ∨ FY (SRC g 1) = 8) ∧ RT (SRC g 0) = RT (SRC g 1)
    --> e : SRC (SRC g 1) 0 = SRC g 0;  r : result g (SRC g 2) (SRC g 1) 1 = 1
    --> D : Conf (FY (SRC g 1)) (fun s => out (SRC (SRC g 1) s)) (out (SRC g 1))
    have : FwC (knd (SRC g 0)) (knd (SRC g 1)) (out (SRC (SRC g 1) 0)) (out (SRC g 1)) := by
      obtain ⟨y, e⟩ | ⟨y, e⟩ | ⟨y | y, e⟩ := y <;> simp only [knd, e]
      --> y : FY (SRC g 1) = 5;  e : RT (SRC g 0) = 0 ∧ RT (SRC g 1) = 0
      --> ⊢ FwC (if 0 = 1 then KR N else KM) (if 0 = 1 then KR N else KM) (out (SRC (SRC g 1) 0)) (out (SRC g 1))
      exacts [(D.f5 y).fwd (kok F), (D.f6 y).fwd (kok F), (D.f7 y).fwd _, (D.f8 y).fwd _]
    rw [e] at this; obtain ⟨_, _, m, hw, w⟩ := this x w m hw; /-> hw✝ : (out (SRC g 0) 17).has w✝;  B : Bd (out (SRC g 0)) (wt w✝ (x.g (knd (SRC g 0))));  this : FwC (knd (SRC g 0)) (knd (SRC g 1)) (out (SRC g 0)) (out (SRC g 1));  w_1 : St;  w_2 : ℝ → ℝ → ℝ → ℝ;  m : Mem (out (SRC g 1)) w_1;  hw : (out (SRC g 1) 17).has w_2;  w : Fwd (wt w✝ (x.g (knd (SRC g 0)))) (wt w_2 (w_1.g (knd (SRC g 1)))) (out (SRC g 1))  ⊢ Res (wt w✝ (x.g (knd (SRC g 0)))) (out g) -/ exact (C.f17 rfl).res (m.bd hw _) w (ih r _ _ m hw)
  --> p : 10 < 18;  q : 18 / 17 = 1;  C : Conf 18 (fun s => out (SRC g s)) (out g);  left : 18 < 26
  --> gl : 18 ≠ 25 ∨ …;  a : 18 ≠ 17 ∨ …
  --> b : 18 ≠ 12 ∧ 18 ≠ 18 ∧ 18 ≠ 23 ∨ result g (SRC g 1) (SRC g 0) (18 / 17) = 1 ∧ result g (SRC g 2) (SRC g 0) (18 / 17) = 1
  --> r0 : 18 < 19 ∨ 18 > 21 ∨ RT (SRC g 0) = 0;  r1 : 18 ≠ 24 ∨ RT (SRC g 0) = 1
  --> d : 18 ≠ 13 ∧ 18 ≠ 19 ∨ FY (SRC g 3) = 2;  this : 17 ≤ 18
  all_goals simp at b r0 r1; try simp only [knd, r0, zero_ne_one, if_false]
  --> b : result g (SRC g 1) (SRC g 0) 1 = 1 ∧ result g (SRC g 2) (SRC g 0) 1 = 1;  r0 r1 : True
  --> ⊢ Res (wt w (x.g (if RT (SRC g 0) = 1 then KR N else KM))) (out g)
  exacts [(C.f18 rfl).res B (ih b.1 x w m hw) (ih b.2 x w m hw), (C.f19 rfl).res (tab_ok F _ (src_lt F l 3) (by gr d)) m hw, (C.f20 rfl).res m hw, (C.f21 rfl).res (kok F) m hw,
    (C.f22 rfl).res B, (C.f23 rfl).res B (ih b.1 x w m hw) (ih b.2 x w m hw), by rw [if_pos r1]; exact (C.f24 rfl).res (kok F) m, by
    --> p : 10 < 25;  q : 25 / 17 = 1;  C : Conf 25 (fun s => out (SRC g s)) (out g);  left : 25 < 26
    --> gl : 25 ≠ 25 ∨ …;  a : 25 ≠ 17 ∨ …;  d : 25 ≠ 13 ∧ 25 ≠ 19 ∨ FY (SRC g 3) = 2;  this : 17 ≤ 25
    --> b : True
    obtain ⟨k, z, a, b, r⟩ := gl.neg_resolve_left rfl
    --> k : FIN g < NF;  z : FY (FIN g) = 10;  a : SRC (FIN g) 0 = SRC g 0;  b : SRC (FIN g) 3 = g
    --> r : result g (SRC (FIN g) 2) (SRC g 0) 1 = 1
    have := fun G => FGoalC.res (j := fun s => out (SRC g s)) (g := wt w (x.g (knd (SRC g 0)))) G ((conf F k).f10 z)
    --> this : FGoalC (fun s => out (SRC g s)) (out (SRC (FIN g) 3)) → Bd (out (SRC (FIN g) 0)) (wt w (x.g (knd (SRC g 0)))) → Res (wt w (x.g (knd (SRC g 0)))) (out (SRC (FIN g) 2)) → Res (wt w (x.g (knd (SRC g 0)))) (out (SRC (FIN g) 3))
    rw [a, b] at this; /-> this : FGoalC (fun s => out (SRC g s)) (out g) → Bd (out (SRC g 0)) (wt w (x.g (knd (SRC g 0)))) → … → Res (wt w (x.g (knd (SRC g 0)))) (out g) -/ exact this (C.f25 rfl) B (ih r x w m hw)]
theorem total_ok (s : ℕ) (h : s < 2) : (2*s-1)*value ≤ (2*s-1)*total s := by
  obtain ⟨n, -, y, rt, z, e, r, -⟩ := F.2.2.2.1; obtain ⟨a, b, c, t, v⟩ := F.2.2.2.2.2.1; have k : NF-1 < NF := by omega
  --> n : 0 < NF;  y : FY ROOT = 1;  rt : RT ROOT = 1;  z : FY (NF - 1) = 10;  e : SRC (NF - 1) 3 = ROOT
  --> r : result NF (SRC (NF - 1) 2) ROOT 1 = 1;  a : 20 ≤ N;  b : N ≤ 100000;  c : 0 < SLABS
  --> t : BAT ROOT = 0;  v : ∀ q < 2, VN (OUT (FT ROOT) (23 + q)) = 1 ∧ MON (OUT (FT ROOT) (23 + q)) 0 = 0
  have l : ROOT < NF := src_lt F k 0
  have v (q) (h : q < 2) : (out ROOT (23+q)).is (top ROOT (OFF (OUT (FT ROOT) (23+q))+0)) := ⟨by rw [top_v F l t (by omega) (by omega)]; /-> q : ℕ;  h : q < 2  ⊢ ∀ {s u t : ℂ}, (out ROOT (23 + q)).cx s u t ↑((sto ROOT).v (OFF (OUT (FT ROOT) (23 + q)) + 0)) -/ simp [TM.cx, out, ev_ap, tm_ap, v q h, mon]⟩
  have := @FRootF.ex N _ (fun s => out (SRC ROOT s)) _ (top ROOT (OFF (OUT (FT ROOT) 24))) (top ROOT (OFF (OUT (FT ROOT) 23))) ((conf F k).f10 z); rw [e] at this
  have r := closed_ok F le_rfl r; rw [knd, if_pos rt] at r
  --> r : ∀ (x : St) (w : ℝ → ℝ → ℝ → ℝ), Mem (out ROOT) x → (out ROOT 17).has w → Res (wt w (x.g (KR N))) (out (SRC (NF - 1) 2))
  exact value_le a b c h (this ((conf F l).f1 y) (kok F) rfl r (v 1 one_lt_two) (v 0 two_pos)) rfl
theorem bounds : total 0 ≤ value ∧ value ≤ total 1 := by have a := total_ok F 0; have b := total_ok F 1; norm_num at a b; /-> a : total 0 ≤ value;  b : value ≤ total 1 -/ exact ⟨a, b⟩

end LG
end
theorem main : Facts → Lower (1.7025531593404668892354) :=
  fun F => F.2.2.2.2.2.2.1.1.trans (LG.bounds F).1
```

## Numerical facts for the upper bound

The proof assumes some finite numerical facts, as the proposition `Facts`, with their definitions in the namespace `Numerics`. They were checked in ball arithmetic by a generated program, which isn't shown.

## Proof for the upper bound

What is the same as in the lower bound's proof, or nearly so, is left out.

```lean
-- Left out here: 872 repetitive declarations (commandOpts, _aux_Proof___macroRules_LG_tacticFp_1, tacticGr___, …, bounds).
theorem main : Facts → Upper (1.7025531593404669245264) :=
  fun F => (LG.bounds F).2.trans F.2.2.2.2.2.2.1.2
```
